# Sixteen nucleons with a Wigner force: bounds proved in Lean

## Problem

I want a rigorous lower bound on the ground-state energy of a model of the nucleus of oxygen-16, in MeV. There are sixteen nonrelativistic nucleons in empty space, with ħ²/2m = 20.735 MeV fm². They are fermions, with four in each of the four states of spin and isospin. Two that are r fm apart have the energy 144.86 exp(−(r/0.82)²) − 83.34 exp(−(r/1.6)²) MeV, a potential of Volkov's form with no exchange term, and there is no Coulomb force. Such a force binds four nucleons about as strongly as nature does, but it doesn't saturate, so it binds sixteen far too strongly. The known value, an estimate from my own fixed-node diffusion Monte Carlo calculation, is -1131 MeV.

Please use the method of Hall and Post, which bounds a translation-invariant system by problems with fewer particles, in a form that takes account of the Pauli principle. Give me the tightest bound that you can get from it.

## Result

The exact value is between -1138.007 and -1127.026. The bounds differ by 0.96% of the size of the lower one. The proof may go beyond the method asked for, which alone could give a much weaker bound.

## The claim in Lean 4

```lean
import Mathlib

open MeasureTheory

abbrev Space := EuclideanSpace ℝ (Fin 3)

/-- The number of nucleons. -/
abbrev nucleons : ℕ := 16

/-- The height of the potential's repulsive part, in MeV. -/
noncomputable def repulsion : ℝ := 144.86

/-- The depth of its attractive part, in MeV. -/
noncomputable def attraction : ℝ := 83.34

/-- The energy in MeV of two nucleons that are `r` fm apart. -/
noncomputable def pair (r : ℝ) : ℝ :=
  repulsion * Real.exp (-(r / 0.82) ^ 2) - attraction * Real.exp (-(r / 1.6) ^ 2)

/-- The potential energy of particles at `x`. -/
noncomputable def potential {N : ℕ} (x : Fin N → Space) : ℝ :=
  ∑ i, ∑ j ∈ Finset.Iio i, pair ‖x i - x j‖

/-- `ψ` is a normalised state of `N` nucleons, of which number `i` has the state `i % 4` of spin and
isospin. -/
def IsState (N : ℕ) (ψ : (Fin N → Space) → ℝ) : Prop :=
  ContDiff ℝ (⊤ : ℕ∞) ψ ∧ HasCompactSupport ψ ∧
    (∀ i j : Fin N, i ≠ j → i.val % 4 = j.val % 4 → ∀ x, ψ (x ∘ Equiv.swap i j) = -ψ x) ∧
    ∫ x, ψ x ^ 2 = 1

noncomputable def kinetic {N : ℕ} (ψ : (Fin N → Space) → ℝ) : ℝ :=
  20.735 * ∫ x, ∑ i, ∑ k, fderiv ℝ ψ x (Pi.single i (EuclideanSpace.single k 1)) ^ 2

/-- The mean energy of `ψ`, if particles at `x` have the potential energy `V x`. -/
noncomputable def energy {N : ℕ} (V ψ : (Fin N → Space) → ℝ) : ℝ :=
  kinetic ψ + ∫ x, V x * ψ x ^ 2

/-- Every state has energy at least `bound`. -/
def Claim (bound : ℝ) : Prop :=
  ∀ ψ, IsState nucleons ψ → bound ≤ energy potential ψ
```

## Numerical facts

These assertions were checked in ball arithmetic. The proof assumes them, as the proposition `Facts` about exact real numbers, with their definitions in the namespace `Numerics`. A body of `...` stands for an array in the certificate.

```python
# Moshinsky brackets, by recursion. A state (a, b, c, d) has radial numbers a and c and angular momenta b and d.
def mTop() -> Nat: ...
def mRows() -> Nat: ...
def mCols() -> Nat: ...
def mMax(L: Nat) -> Nat: ...
def mBase(e: Nat, L: Nat) -> Nat: ...
def mCol(L: Nat, a: Nat, b: Nat, c: Nat, d: Nat) -> Nat: ...
def mLab(r: Nat, i: Nat) -> Nat: ...
def mt(r: Nat) -> Nat: ...
def gen(t: Nat) -> Nat: return t // 2 if t < 4 else min(t - 2, 4)
def dL(g: Nat) -> Nat: return 1 if g < 2 else 0
def u1(t: Nat) -> Nat: return 1 if t == 1 or t == 4 or t == 7 or t == 9 else 0
def v1(t: Nat) -> Nat: return 1 if t == 0 or t == 4 or t == 6 or t == 8 else 0
def u2(t: Nat) -> Nat: return 1 if t == 3 or t == 5 or t == 8 or t == 9 else 0
def v2(t: Nat) -> Nat: return 1 if t == 2 or t == 5 or t == 6 or t == 7 else 0
def midx(L: Nat, a: Nat, b: Nat, c: Nat, d: Nat) -> Nat: return mBase((2 * a + b + (2 * c + d)), L) + mCol(L, a, b, c, d)
def den(l: Nat) -> Real: return (2 * real(l) - 1) * (2 * real(l) + 1)
def coef(t: Nat, b: Nat, d: Nat, j: Real) -> Real: return (-(j * (j - 1)) / den(b) if t == 1 else -(j * (j - 1)) / den(d) if t == 3 else -((2 * real(b) - j) * (2 * real(b) - j - 1)) / den(b) if t == 7 else
    -((2 * real(d) - j) * (2 * real(d) - j - 1)) / den(d) if t == 8 else j * (j - 1) * ((2 * real(b) + 2 * real(d) - j) * (2 * real(b) + 2 * real(d) - j + 1) / den(b) / den(d)) if t == 9 else 1)
@table(10, mTop() + 1, mTop() + 1, mTop() + 1)
def mco(t: Nat, b: Nat, d: Nat, L: Nat) -> Real: return coef(t, b, d, b + d - L)
@table(5, 5)
def sg(g: Nat, h: Nat) -> Real: return ((-sqrt(1 / 2) if g + h == 0 else sqrt(1 / 2)) if g < 2 else (1 if h == 2 else -1 if h == 3 else 0) if g == 4 else -(1 / 2) if g + h == 7 else 1 / 2)
@table(mRows(), mCols())
def mU(r: Nat, j: Nat) -> Real:
    L = mLab(r, 4)
    a = mLab(r, 0)
    b = mLab(r, 1)
    c = mLab(r, 2)
    d = mLab(r, 3)
    i = mBase((2 * a + b + (2 * c + d)), L) + j
    w = mLab(i, 0)
    x = mLab(i, 1)
    y = mLab(i, 2)
    z = mLab(i, 3)
    t = mt(r)
    K = L - dL(gen(t))
    def old(p: Nat, q: Nat) -> Real: return mU(p, q) if p < r else 0
    def gain(s: Nat) -> Real: return (sg(gen(t), gen(s)) * (mco(s, (x + u1(s) - v1(s)), (z + u2(s) - v2(s)), K) * old(midx(K, (a - u1(t)), (b + u1(t) - v1(t)), (c - u2(t)), (d + u2(t) - v2(t))), mCol(K, (w - u1(s)), (x + u1(s) - v1(s)), (y - u2(s)), (z + u2(s) - v2(s)))))
        if dL(gen(s)) == dL(gen(t)) and (u1(s) <= w and u2(s) <= y and v1(s) <= x + u1(s) and v2(s) <= z + u2(s) and (K <= (x + u1(s) - v1(s)) + (z + u2(s) - v2(s)) and (x + u1(s) - v1(s)) <= (z + u2(s) - v2(s)) + K and (z + u2(s) - v2(s)) <= (x + u1(s) - v1(s)) + K)) else 0)
    def loss(s: Nat) -> Real: return mco(s, (b + u1(t) - v1(t)), (d + u2(t) - v2(t)), K) * old(midx(L, ((a - u1(t)) + u1(s)), ((b + u1(t) - v1(t)) + v1(s) - u1(s)), ((c - u2(t)) + u2(s)), ((d + u2(t) - v2(t)) + v2(s) - u2(s))), j) if s != t and gen(s) == gen(t) and (u1(s) <= (b + u1(t) - v1(t)) + v1(s) and u2(s) <= (d + u2(t) - v2(t)) + v2(s) and (L <= ((b + u1(t) - v1(t)) + v1(s) - u1(s)) + ((d + u2(t) - v2(t)) + v2(s) - u2(s)) and ((b + u1(t) - v1(t)) + v1(s) - u1(s)) <= ((d + u2(t) - v2(t)) + v2(s) - u2(s)) + L and ((d + u2(t) - v2(t)) + v2(s) - u2(s)) <= ((b + u1(t) - v1(t)) + v1(s) - u1(s)) + L)) else 0
    # Sums of under eight terms don't start threads.
    return ((((-1) ** L if x == L and z == L else 0) if t == 10 else sum(gain(s) for s in range(5)) + sum(gain(5 + s) for s in range(5)) - (sum(loss(s) for s in range(5)) + sum(loss(5 + s) for s in range(5))))
        if mLab(i, 4) == L and (2 * w + x + (2 * y + z)) == (2 * a + b + (2 * c + d)) else 0)
def mM(L: Nat) -> Nat: return min(mMax(L), mTop())
assert all(not ((L <= b + d and b <= d + L and d <= b + L) and (2 * a + b + (2 * c + d)) <= mM(L)) or (
    (mLab(midx(L, a, b, c, d), 0) == a and mLab(midx(L, a, b, c, d), 1) == b and mLab(midx(L, a, b, c, d), 2) == c and mLab(midx(L, a, b, c, d), 3) == d and mLab(midx(L, a, b, c, d), 4) == L) and
    ((mt(midx(L, a, b, c, d)) == 10 and a == 0 and c == 0 and b == L and d == L and L < 2) or
     ((mt(midx(L, a, b, c, d)) == 0 or mt(midx(L, a, b, c, d)) == 2 or mt(midx(L, a, b, c, d)) == 4 or mt(midx(L, a, b, c, d)) == 5 or mt(midx(L, a, b, c, d)) == 6) and dL(gen(mt(midx(L, a, b, c, d)))) <= L and (u1(mt(midx(L, a, b, c, d))) <= a and u2(mt(midx(L, a, b, c, d))) <= c and v1(mt(midx(L, a, b, c, d))) <= b + u1(mt(midx(L, a, b, c, d))) and v2(mt(midx(L, a, b, c, d))) <= d + u2(mt(midx(L, a, b, c, d))) and ((L - dL(gen(mt(midx(L, a, b, c, d))))) <= (b + u1(mt(midx(L, a, b, c, d))) - v1(mt(midx(L, a, b, c, d)))) + (d + u2(mt(midx(L, a, b, c, d))) - v2(mt(midx(L, a, b, c, d)))) and (b + u1(mt(midx(L, a, b, c, d))) - v1(mt(midx(L, a, b, c, d)))) <= (d + u2(mt(midx(L, a, b, c, d))) - v2(mt(midx(L, a, b, c, d)))) + (L - dL(gen(mt(midx(L, a, b, c, d))))) and (d + u2(mt(midx(L, a, b, c, d))) - v2(mt(midx(L, a, b, c, d)))) <= (b + u1(mt(midx(L, a, b, c, d))) - v1(mt(midx(L, a, b, c, d)))) + (L - dL(gen(mt(midx(L, a, b, c, d))))))) and (2 * (a - u1(mt(midx(L, a, b, c, d)))) + (b + u1(mt(midx(L, a, b, c, d))) - v1(mt(midx(L, a, b, c, d)))) + (2 * (c - u2(mt(midx(L, a, b, c, d)))) + (d + u2(mt(midx(L, a, b, c, d))) - v2(mt(midx(L, a, b, c, d)))))) <= mM(L - dL(gen(mt(midx(L, a, b, c, d)))))
      and midx(L - dL(gen(mt(midx(L, a, b, c, d)))), (a - u1(mt(midx(L, a, b, c, d)))), (b + u1(mt(midx(L, a, b, c, d))) - v1(mt(midx(L, a, b, c, d)))), (c - u2(mt(midx(L, a, b, c, d)))), (d + u2(mt(midx(L, a, b, c, d))) - v2(mt(midx(L, a, b, c, d))))) < midx(L, a, b, c, d)
      and all(not (s != mt(midx(L, a, b, c, d)) and gen(s) == gen(mt(midx(L, a, b, c, d))) and (u1(s) <= (b + u1(mt(midx(L, a, b, c, d))) - v1(mt(midx(L, a, b, c, d)))) + v1(s) and u2(s) <= (d + u2(mt(midx(L, a, b, c, d))) - v2(mt(midx(L, a, b, c, d)))) + v2(s) and (L <= ((b + u1(mt(midx(L, a, b, c, d))) - v1(mt(midx(L, a, b, c, d)))) + v1(s) - u1(s)) + ((d + u2(mt(midx(L, a, b, c, d))) - v2(mt(midx(L, a, b, c, d)))) + v2(s) - u2(s)) and ((b + u1(mt(midx(L, a, b, c, d))) - v1(mt(midx(L, a, b, c, d)))) + v1(s) - u1(s)) <= ((d + u2(mt(midx(L, a, b, c, d))) - v2(mt(midx(L, a, b, c, d)))) + v2(s) - u2(s)) + L and ((d + u2(mt(midx(L, a, b, c, d))) - v2(mt(midx(L, a, b, c, d)))) + v2(s) - u2(s)) <= ((b + u1(mt(midx(L, a, b, c, d))) - v1(mt(midx(L, a, b, c, d)))) + v1(s) - u1(s)) + L))) or midx(L, ((a - u1(mt(midx(L, a, b, c, d)))) + u1(s)), ((b + u1(mt(midx(L, a, b, c, d))) - v1(mt(midx(L, a, b, c, d)))) + v1(s) - u1(s)), ((c - u2(mt(midx(L, a, b, c, d)))) + u2(s)), ((d + u2(mt(midx(L, a, b, c, d))) - v2(mt(midx(L, a, b, c, d)))) + v2(s) - u2(s))) < midx(L, a, b, c, d) for s in range(10))))) for L in range(mTop() + 1) for a in range(mTop() + 1) for b in range(mTop() + 1) for c in range(mTop() + 1) for d in range(mTop() + 1))

# The potentials of the certificates: polynomials in exp(-beta x^2), given by Chebyshev coefficients.
# Polynomial 3c is the pair potential W of certificate c, 3c+1 its one-body potential w, 3c+2 its multiplier h, and the last is z.
nP = 16
vRep = real(144.86)
vAtt = real(83.34)
def nC() -> Nat: ...
def nJ() -> Nat: ...
def beta() -> Real: ...
def osc() -> Real: ...
def cheb(f: Nat, k: Nat) -> Real: ...
def lamP(c: Nat) -> Real: ...
def shift(u: Nat) -> Real: ...
@table(nJ(), nJ())
def chebMon(k: Nat, j: Nat) -> Real: return (-1) ** k if j == 0 else 0 if k < j else (-1) ** (k + j) * k * factorial(k + j - 1) * real(4) ** j / (factorial(k - j) * factorial(2 * j))
@table(3 * nC() + 1, nJ())
def mon(f: Nat, j: Nat) -> Real: return sum(cheb(f, k) * chebMon(k, j) for k in range(nJ()))
# One-body operator 2c is certificate c's relative motion, and 2c+1 its single particle: kin p^2 + sum of pc exp(-pb x^2).
def kin(u: Nat) -> Real: return (1 - lamP(u // 2)) * 2 * 20.735 / nP if u % 2 == 0 else lamP(u // 2) * 20.735
def pc(u: Nat, j: Nat) -> Real: return ((-mon(3 * (u // 2), j) if u % 2 == 0 else mon(3 * (u // 2) + 1, j)) if j < nJ() else
    shift(u) if j == nJ() else 0 if u % 2 == 1 else vRep if j == nJ() + 1 else -vAtt)
def pb(u: Nat, j: Nat) -> Real: return (j * ((2 - u % 2) * beta()) if j < nJ() else 0 if j == nJ() else 2 / 0.82 ** 2 if j == nJ() + 1 else 2 / 1.6 ** 2)
assert 0 < beta() and 0 < osc() and 2 <= nP and 0 < nC() and all(0 <= lamP(c) and lamP(c) <= lamP(0) for c in range(nC())) and lamP(0) <= 1

# Each one-body operator is at least a matrix fesh on the oscillator shells up to rE, by Feshbach's method with trial functions.
def nB() -> Nat: ...
def nE() -> Nat: ...
def rE(c: Nat) -> Nat: ...
def rEta(u: Nat) -> Real: ...
def trial(u: Nat, l: Nat, n: Nat, m: Nat) -> Real: ...
@table(nE() + nB() + 1)
def gamT(m: Nat) -> Real: return prod(r + 3 / 2 for r in range(m))
@table(nB() + 1, nE() + 1)
def nu1(n: Nat, l: Nat) -> Real: return factorial(l) * factorial(n) * gamT(l + n) / gamT(l)
def volT(t: Real) -> Real: return pi * t * sqrt(pi * t)
@table(nB() + 1, nE() + 1)
def nuT(n: Nat, l: Nat) -> Real: return nu1(n, l) * osc() ** (l + 2 * n) * volT(osc())
@table(nE() + 1, nB() + 1, nB() + 1)
def shf(l: Nat, n: Nat, i: Nat) -> Real: return gamT(l + n) / gamT(l + i) * choose(n, i)
def wid(b: Real) -> Real: return 1 / (1 / osc() + b)
@table(2 * nC(), nJ() + 3, nJ() + 3, 2 * nB() + 1)
def pwA(u: Nat, j: Nat, k: Nat, p: Nat) -> Real: return pc(u, j) * pc(u, k) * volT(wid(pb(u, j) + pb(u, k))) * (wid(pb(u, j) + pb(u, k)) - osc()) ** p
@table(2 * nC(), nJ() + 3, nJ() + 3, 2 * nB() + nE() + 1)
def pwB(u: Nat, j: Nat, k: Nat, q: Nat) -> Real: return wid(pb(u, j) + pb(u, k)) ** q
@table(2 * nC(), 2, 2 * nB() + 1, 2 * nB() + nE() + 1)
def mom(u: Nat, o: Nat, p: Nat, q: Nat) -> Real: return (sum(pc(u, j) * volT(wid(pb(u, j))) * (wid(pb(u, j)) - osc()) ** p * wid(pb(u, j)) ** q for j in range(nJ() + 3)) if o == 0 else
    sum(pwA(u, j, k, p) * pwB(u, j, k, q) for j in range(nJ() + 3) for k in range(nJ() + 3)))
@table(2 * nC(), 2, nE() + 1, nB() + 1, nB() + 1)
def potM(u: Nat, o: Nat, l: Nat, n: Nat, m: Nat) -> Real: return sum(shf(l, n, i) * shf(l, m, i) * nu1(i, l) * mom(u, o, n - i + (m - i), l + 2 * i) for i in range(min(n, m) + 1))
@table(nE() + 1, nB() + 1, nB() + 1)
def kinM(l: Nat, n: Nat, m: Nat) -> Real: return ((-1 / osc() ** 2 if m == n + 1 else 0) + ((2 * real(n) + l + 3 / 2) / osc() if m == n else 0) + (-(n * (real(n) + l + 1 / 2)) if m == n - 1 else 0))
@table(2 * nC(), nE() + 1, nE() // 2 + 1, nB() + 1)
def tv(u: Nat, l: Nat, n: Nat, m: Nat) -> Real: return (1 / nuT(n, l) if m == n else 0) if 2 * m + l <= rE(u // 2) else trial(u, l, n, m) if m < nB() else 0
@table(2 * nC(), nE() + 1, nE() // 2 + 1, nB() + 1)
def tk(u: Nat, l: Nat, n: Nat, m: Nat) -> Real: return kin(u) * sum(tv(u, l, n, i) * kinM(l, i, m) for i in range(nB() + 1))
@table(2 * nC(), 2, nE() + 1, nE() // 2 + 1, nB() + 1)
def tu(u: Nat, o: Nat, l: Nat, n: Nat, m: Nat) -> Real: return sum(tv(u, l, n, i) * potM(u, o, l, i, m) for i in range(nB() + 1))
@table(2 * nC(), nE() + 1, nE() // 2 + 1, nB() + 1)
def ta(u: Nat, l: Nat, n: Nat, m: Nat) -> Real: return -tu(u, 0, l, n, m) / nuT(m, l) if 2 * m + l <= rE(u // 2) else tk(u, l, n, m)
@table(2 * nC(), nE() + 1, nE() // 2 + 1, nE() // 2 + 1)
def fesh(u: Nat, l: Nat, n: Nat, k: Nat) -> Real: return (sum(tv(u, l, k, m) * (tk(u, l, n, m) * nuT(m, l) + tu(u, 0, l, n, m)) for m in range(nB() + 1))
    - (sum(ta(u, l, k, m) * (ta(u, l, n, m) * nuT(m, l) + tu(u, 0, l, n, m)) for m in range(nB() + 1))
       + (sum(ta(u, l, n, m) * tu(u, 0, l, k, m) for m in range(nB() + 1)) + sum(tv(u, l, k, m) * tu(u, 1, l, n, m) for m in range(nB() + 1)))) / rEta(u))

# Tensor operators with integer entries, and their recoupling coefficients.
def gL() -> Nat: ...
def gK() -> Nat: ...
def gP() -> Nat: ...
def pIdx(a: Nat, c: Nat) -> Nat: ...
def pLab(p: Nat, i: Nat) -> Nat: ...
def upN(a: Nat, k: Nat) -> Real: return 0 if k == 0 else real(a) + 1 - k
@table(2 * gK() + 1, 2 * gL() + 1)
def pascal(n: Nat, k: Nat) -> Nat: return 1 if k == 0 else 0 if n == 0 else pascal(n - 1, k - 1) + pascal(n - 1, k)
@table(gL(), gL(), gK(), 2 * gL(), 2 * gL())
def ten0(a: Nat, c: Nat, K: Nat, p: Nat, r: Nat) -> Real: return (sum(real(pascal(a + c - K, i)) * pascal(a + K - c, p - i) * pascal(c + K - a, r - i) * (-1) ** (r - i) for i in range(min(p, r) + 1))
    if (a < gL() and c < gL() and a + c < gK()) and (K <= a + c and a <= c + K and c <= a + K) else 0)
def ten(a: Nat, c: Nat, K: Nat, m: Nat, p: Nat, r: Nat) -> Real: return 0 if 2 * a < p or 2 * c < r or 2 * K < m or p + c + K != m + r + a else ten0(a, c, K, p, r)
assert all(not a + c < gK() or (pLab(pIdx(a, c), 0) == a and pLab(pIdx(a, c), 1) == c and all(not (K <= a + c and a <= c + K and c <= a + K) or all(
    (real(p) + 1) * ten(a, c, K, m, p + 1, r) - upN(2 * c, r) * ten(a, c, K, m, p, r - 1) == upN(2 * K, m) * ten(a, c, K, m - 1, p, r) and
    upN(2 * a, p) * ten(a, c, K, m, p - 1, r) - (real(r) + 1) * ten(a, c, K, m, p, r + 1) == (real(m) + 1) * ten(a, c, K, m + 1, p, r) for m in range(2 * K + 1) for p in range(2 * a + 1) for r in range(2 * c + 1)) for K in range(gK()))) for a in range(gL()) for c in range(gL()))
@table(gK() + gL(), 2 * (gK() + gL()))
def wtN(K: Nat, m: Nat) -> Real: return factorial(m) * factorial(2 * K - m)
def eta1(a: Nat, b: Nat, j: Nat, k: Nat) -> Real: return factorial(a - k) * factorial(b - (j - k))
@table(nE() + 1, nE() + 1, 2 * nE() + 1)
def eta2(a: Nat, b: Nat, j: Nat) -> Real: return sum(choose(j, i) * eta1(2 * a, 2 * b, j, i) for i in range(j + 1))
@table(nE() + 1, nE() + 1, 2 * nE() + 1, 2 * nE() + 1)
def etaN(a: Nat, b: Nat, j: Nat, k: Nat) -> Real: return (-1) ** k * eta1(2 * a, 2 * b, j, k) / eta2(a, b, j)
@table(nE() + 1, nE() + 1, 2 * nE() + 1)
def nrmN(a: Nat, b: Nat, L: Nat) -> Real: return sum(etaN(a, b, a + b - L, k) ** 2 * choose(2 * a, k) * choose(2 * b, a + b - L - k) for k in range(a + b - L + 1))
def gkN(a: Nat, b: Nat, c: Nat, d: Nat, K: Nat, p: Nat, q: Nat, r: Nat, s: Nat) -> Real:
    m = p + c + K - (r + a)
    return wtN(K, m) * ten(a, c, K, m, p, r) * ten(d, b, K, m, s, q) if m < 2 * K + 1 else 0
def pandya0(a: Nat, b: Nat, c: Nat, d: Nat, K: Nat, L: Nat) -> Real: return (sum(etaN(a, b, a + b - L, p) * sum(etaN(c, d, c + d - L, r) * gkN(a, b, c, d, K, p, a + b - L - p, r, c + d - L - r) for r in range(c + d - L + 1)) for p in range(a + b - L + 1))
    if (a + c) % 2 == (d + b) % 2 and (K <= a + c and a <= c + K and c <= a + K) and (K <= d + b and d <= b + K and b <= d + K) and (L <= a + b and a <= b + L and b <= a + L) and (L <= c + d and c <= d + L and d <= c + L) else 0)
@table(gP(), gP(), gK(), gK())
def pandya(o: Nat, v: Nat, L: Nat, K: Nat) -> Real: return pandya0(pLab(o, 0), pLab(v, 1), pLab(o, 1), pLab(v, 0), K, L)
@table(gL(), gL(), gK())
def okN(a: Nat, c: Nat, K: Nat) -> Real: return sum(wtN(a, p) * gkN(a, c, c, a, K, p, 0, 0, p) for p in range(2 * a + 1)) / factorial(2 * a)

# Certificate n. The matrices of condition G, for channel h and rank K, are indexed by operators |a b><c d|.
def gHas(n: Nat, a: Nat, b: Nat, c: Nat, d: Nat) -> Nat: ...
def orbit(a: Nat, b: Nat) -> Nat: ...
def gPlace(n: Nat, K: Nat, o: Nat, v: Nat) -> Nat: ...
def gPos(n: Nat, K: Nat, a: Nat, b: Nat, c: Nat, d: Nat) -> Nat: return gPlace(n, K, orbit(a, b), orbit(c, d))
def gSize(n: Nat, K: Nat, p: Nat) -> Nat: ...
def gOff(n: Nat, K: Nat, p: Nat) -> Nat: ...
def gDat(h: Nat, i: Nat) -> Real: ...
def gEntry(n: Nat, h: Nat, K: Nat, p: Nat, i: Nat, j: Nat) -> Real: return gDat(h, gOff(n, K, p) + max(i, j) * (max(i, j) + 1) // 2 + min(i, j))
assert all(psd(gSize(n, K, p), lambda i, j: gEntry(n, h, K, p, i, j)) for n in range(nC()) for h in range(2) for K in range(gK()) for p in range(2))
def gM(n: Nat, h: Nat, K: Nat, a: Nat, b: Nat, c: Nat, d: Nat, w: Nat, x: Nat, y: Nat, z: Nat) -> Real: return (gEntry(n, h, K, (b + d) % 2, gPos(n, K, a, b, c, d), gPos(n, K, w, x, y, z))
    if (((b < gL() and d < gL() and b + d < gK()) and gHas(n, a, b, c, d) == 1) and (K <= b + d and b <= d + K and d <= b + K) and gPos(n, K, a, b, c, d) < gSize(n, K, (b + d) % 2)) and (((x < gL() and z < gL() and x + z < gK()) and gHas(n, w, x, y, z) == 1) and (K <= x + z and x <= z + K and z <= x + K) and gPos(n, K, w, x, y, z) < gSize(n, K, (x + z) % 2)) and (b + d) % 2 == (x + z) % 2 else 0)
def gTwo(n: Nat, L: Nat, s: Real, t: Real, a: Nat, b: Nat, c: Nat, d: Nat, w: Nat, x: Nat, y: Nat, z: Nat) -> Real: return (sum((s * gM(n, 0, K, a, b, c, d, w, x, y, z) + t * gM(n, 1, K, a, b, c, d, w, x, y, z)) * pandya(pIdx(b, d), pIdx(x, z), L, K) for K in range(gK()))
    if (((b < gL() and d < gL() and b + d < gK()) and gHas(n, a, b, c, d) == 1) and ((x < gL() and z < gL() and x + z < gK()) and gHas(n, w, x, y, z) == 1) and (b + d) % 2 == (x + z) % 2) else 0)
@table(nC(), nE() + 1, nE() // 2 + 1, nE() // 2 + 1)
def gOne(n: Nat, l: Nat, c: Nat, y: Nat) -> Real: return sum(sum((gM(n, 0, K, a, b, c, l, a, b, y, l) + 15 * gM(n, 1, K, a, b, c, l, a, b, y, l)) * (nuT(a, b) * okN(b, l, K)) for K in range(gK()))
    if (((b < gL() and l < gL() and b + l < gK()) and gHas(n, a, b, c, l) == 1) and ((b < gL() and l < gL() and b + l < gK()) and gHas(n, a, b, y, l) == 1) and (b + l) % 2 == (b + l) % 2) else 0 for a in range(rE(n) // 2 + 1) for b in range(rE(n) + 1 - 2 * a))

# The one-body and relative matrices are cut down to the states that the two-body matrix retains.
def qConst(n: Nat) -> Real: ...
def qShell(n: Nat, e: Nat) -> Real: ...
def qMax(n: Nat, L: Nat) -> Nat: ...
def qCut(n: Nat, L: Nat, l: Nat, c: Nat, d: Nat) -> Nat: ...
def qOne(n: Nat, l: Nat, q: Nat, i: Nat, j: Nat) -> Real: ...
def qRel(n: Nat, l: Nat, q: Nat, i: Nat, j: Nat) -> Real: ...
def sSize(n: Nat, L: Nat) -> Nat: ...
def sPlace(n: Nat, L: Nat, o: Nat, v: Nat) -> Nat: ...
def sIdx(n: Nat, L: Nat, a: Nat, b: Nat, c: Nat, d: Nat) -> Nat: return sPlace(n, L, orbit(a, b), orbit(c, d)) if 0 < sSize(n, L) else 0
def sLab(n: Nat, L: Nat, i: Nat, k: Nat) -> Nat: ...
def idN(l: Nat, i: Nat, j: Nat) -> Real: return 1 / nuT(i, l) if i == j else 0
def oneF(n: Nat, l: Nat, i: Nat, j: Nat) -> Real: return (fesh(2 * n + 1, l, i, j) - gOne(n, l, i, j)) / (real(nP) - 1)
def oneX(n: Nat, q: Nat, l: Nat, i: Nat, j: Nat) -> Real: return (qOne(n, l, q, i, j) if i < q and j < q else 0) - qShell(n, 2 * i + l) * idN(l, i, j)
def relX(n: Nat, q: Nat, l: Nat, i: Nat, j: Nat) -> Real: return qRel(n, l, q, i, j) if i <= j and j < q else 0
assert all(0 <= qConst(n) and all(psd((rE(n) - l) // 2 + 1, lambda i, j: oneF(n, l, i, j) + qConst(n) * idN(l, i, j)) and
    all(psd((rE(n) - l) // 2 + 1, lambda i, j: oneF(n, l, i, j) - oneX(n, q, l, i, j)) and
        psd((rE(n) - l) // 2 + 1, lambda i, j: fesh(2 * n, l, i, j) - relX(n, q, l, i, j)) for q in range((rE(n) - l) // 2 + 2)) for l in range(rE(n) + 1)) for n in range(nC()))
def mSize(e: Nat, L: Nat) -> Nat: ...
assert all(all(((L <= mLab(mBase(e, L) + j, 1) + mLab(mBase(e, L) + j, 3) and mLab(mBase(e, L) + j, 1) <= mLab(mBase(e, L) + j, 3) + L and mLab(mBase(e, L) + j, 3) <= mLab(mBase(e, L) + j, 1) + L) and (2 * mLab(mBase(e, L) + j, 0) + mLab(mBase(e, L) + j, 1) + (2 * mLab(mBase(e, L) + j, 2) + mLab(mBase(e, L) + j, 3))) == e) and mCol(L, mLab(mBase(e, L) + j, 0), mLab(mBase(e, L) + j, 1), mLab(mBase(e, L) + j, 2), mLab(mBase(e, L) + j, 3)) == j for e in range(mM(L) + 1) for j in range(mSize(e, L))) and
    all(not ((L <= b + d and b <= d + L and d <= b + L) and (2 * a + b + (2 * c + d)) <= mM(L)) or mCol(L, a, b, c, d) < mSize((2 * a + b + (2 * c + d)), L) for a in range(mTop() + 1) for b in range(mTop() + 1) for c in range(mTop() + 1) for d in range(mTop() + 1)) for L in range(mTop() + 1))
def relW(n: Nat, L: Nat, k: Nat, a: Nat, b: Nat, c: Nat, d: Nat) -> Real: return relX(n, (qMax(n, L) + 2 - (b + (2 * c + d))) // 2, b, a, a + k) * (nrmN(b, d, L) / nuT(c, d))
@table(nC(), mTop() + 1, mTop() + 1, mTop() // 2 + 1, mCols())
def relT(n: Nat, L: Nat, e: Nat, k: Nat, j: Nat) -> Real: return relW(n, L, k, mLab(mBase(e, L) + j, 0), mLab(mBase(e, L) + j, 1), mLab(mBase(e, L) + j, 2), mLab(mBase(e, L) + j, 3)) if j < mSize(e, L) else 0
@table(mTop() + 1, mTop() + 1, mTop() // 2 + 1, mCols())
def relR(L: Nat, e: Nat, k: Nat, j: Nat) -> Nat: return midx(L, mLab(mBase(e, L) + j, 0) + k, mLab(mBase(e, L) + j, 1), mLab(mBase(e, L) + j, 2), mLab(mBase(e, L) + j, 3)) if j < mSize(e, L) and e + 2 * k <= mTop() else 0
def relK(n: Nat, L: Nat, e: Nat, f: Nat, i: Nat, m: Nat) -> Real: return (sum(mU(mBase(e, L) + j, i) * relT(n, L, e, (f - e) // 2, j) * mU(relR(L, e, (f - e) // 2, j), m) for j in range(mSize(e, L)))
    if e <= f and e % 2 == f % 2 else 0)
def oneK(n: Nat, L: Nat, t: Real, a: Nat, b: Nat, c: Nat, d: Nat, w: Nat, x: Nat, y: Nat, z: Nat) -> Real: return ((oneX(n, qCut(n, L, b, c, d), b, a, w) + t * idN(b, a, w)) * (nrmN(b, d, L) / nuT(c, d)) if c == y and d == z and b == x else 0)
def total(n: Nat, L: Nat, a: Nat, b: Nat, c: Nat, d: Nat, w: Nat, x: Nat, y: Nat, z: Nat) -> Real: return ((relK(n, L, (2 * a + b + (2 * c + d)), (2 * w + x + (2 * y + z)), mCol(L, a, b, c, d), mCol(L, w, x, y, z)) if (2 * a + b + (2 * c + d)) <= qMax(n, L) and (2 * w + x + (2 * y + z)) <= qMax(n, L) else 0)
    + oneK(n, L, qConst(n), a, b, c, d, w, x, y, z) + oneK(n, L, 0, c, d, a, b, y, z, w, x)
    - (2 * gTwo(n, L, 1, -1, a, b, w, x, y, z, c, d) + (-1) ** (d + b - L) * gTwo(n, L, 0, -4, c, d, w, x, y, z, a, b) + (-1) ** (z + x - L) * gTwo(n, L, 0, -4, a, b, y, z, w, x, c, d)))
assert all(qMax(n, L) <= mM(L) and qMax(n, L) <= rE(n) and all(qCut(n, L, b, c, d) < (rE(n) - b) // 2 + 2 and (not (L <= b + d and b <= d + L and d <= b + L) or
    (sIdx(n, L, a, b, c, d) < sSize(n, L) and sLab(n, L, sIdx(n, L, a, b, c, d), 0) == a and sLab(n, L, sIdx(n, L, a, b, c, d), 1) == b and sLab(n, L, sIdx(n, L, a, b, c, d), 2) == c and sLab(n, L, sIdx(n, L, a, b, c, d), 3) == d) or
    (not sIdx(n, L, a, b, c, d) < sSize(n, L) and qMax(n, L) < (2 * a + b + (2 * c + d)) and qCut(n, L, b, c, d) <= a and qCut(n, L, d, a, b) <= c and 0 <= total(n, L, a, b, c, d, a, b, c, d))) for a in range(rE(n) // 2 + 1) for b in range(rE(n) + 1 - 2 * a) for c in range(rE(n) // 2 + 1) for d in range(rE(n) + 1 - 2 * c)) for n in range(nC()) for L in range(2 * rE(n) + 1))
assert all(not ((b < gL() and d < gL() and b + d < gK()) and gHas(n, a, b, c, d) == 1) or all(not (((b < gL() and d < gL() and b + d < gK()) and gHas(n, a, b, c, d) == 1) and ((x < gL() and z < gL() and x + z < gK()) and gHas(n, w, x, y, z) == 1) and (b + d) % 2 == (x + z) % 2) or
    all(not ((L <= b + z and b <= z + L and z <= b + L) and (L <= d + x and d <= x + L and x <= d + L)) or (sIdx(n, L, a, b, y, z) < sSize(n, L) and sIdx(n, L, y, z, a, b) < sSize(n, L) and sIdx(n, L, c, d, w, x) < sSize(n, L) and sIdx(n, L, w, x, c, d) < sSize(n, L)) for L in range(gK())) for w in range(rE(n) // 2 + 1) for x in range(rE(n) + 1 - 2 * w) for y in range(rE(n) // 2 + 1) for z in range(rE(n) + 1 - 2 * y)) for n in range(nC()) for a in range(rE(n) // 2 + 1) for b in range(rE(n) + 1 - 2 * a) for c in range(rE(n) // 2 + 1) for d in range(rE(n) + 1 - 2 * c))
def block(n: Nat, L: Nat, i: Nat, j: Nat) -> Real: return total(n, L, sLab(n, L, i, 0), sLab(n, L, i, 1), sLab(n, L, i, 2), sLab(n, L, i, 3), sLab(n, L, j, 0), sLab(n, L, j, 1), sLab(n, L, j, 2), sLab(n, L, j, 3))
assert all(not 49 * a + 7 * b + c < 2 * rE(n) + 1 or psd(sSize(n, 49 * a + 7 * b + c), lambda i, j: block(n, 49 * a + 7 * b + c, i, j)) for n in range(nC()) for a in range(7) for b in range(7) for c in range(7)) and all(rE(n) < 170 for n in range(nC()))

# The frame, and the pointwise inequalities. Number q mixes certificates cc and cd where the variable Z is between cLo and cHi.
def frameL() -> Real: ...
def frameG() -> Real: ...
def zNode(c: Nat) -> Real: ...
def zMax() -> Real: ...
def energyLow() -> Real: return -1138.007
def gS(s: Real) -> Real: return 1 / sqrt(sqrt(sqrt(1 + s ** 4 / frameG() ** 8)))
def fG(x: Real) -> Real: return x * gS(x ** 2)
def zStep(c: Nat) -> Real: return (zNode(c + 1) - zNode(c) - 1 / 64) / 4
def cc(q: Nat) -> Nat: return 0 if q == 0 else nC() - 1 if q == 1 else (q - 2) // 10
def cd(q: Nat) -> Nat: return cc(q) if q < 2 else cc(q) + 1
def ck(q: Nat) -> Nat: return (q - 2) // 2 % 5
def cT(q: Nat) -> Real: return 0 if q < 2 else sin(pi / 8 * ck(q)) ** 2
def cSlope(q: Nat) -> Real: return 0 if q < 2 else pi / 8 / zStep(cc(q))
def cLo(q: Nat) -> Real: return -zMax() if q == 0 else zNode(cc(q)) if q == 1 else zNode(cc(q)) + (ck(q) - 1) * zStep(cc(q))
def cHi(q: Nat) -> Real: return zNode(0) if q == 0 else zMax() if q == 1 else zNode(cc(q)) + min(ck(q) + 1, 4) * zStep(cc(q)) + 1 / 64
def cS() -> Real: return (1 - lamP(0)) * 20.735 * frameL() ** 2 / 4 / nP
def cE(c: Nat) -> Real: return -(nP * shift(2 * c + 1) + nP * (real(nP) - 1) / 2 * (shift(2 * c) + qConst(c))) - energyLow() - 3 / 4 * 20.735 * frameL()
assert 0 < frameL() and 0 < frameG() and nP * sum(abs(mon(3 * nC(), j)) for j in range(nJ())) <= zMax() and all(0 < zStep(c) for c in range(nC() - 1))

# Each function is within an error of its chord on each cell of a grid, whose last cell is unbounded.
nQ = 10 * nC() - 8
def nX(q: Nat) -> Nat: ...
def mX() -> Nat: ...
def nR() -> Nat: ...
def xn(q: Nat, i: Nat) -> Nat: ...
def mu(q: Nat, s: Nat, i: Nat) -> Real: ...
def dels(q: Nat, l: Nat, r: Nat, i: Nat) -> Real: ...
def nx(q: Nat, i: Nat) -> Nat: return min(i + 1, nX(q))
@table(nQ, mX())
def xl(q: Nat, i: Nat) -> Real: return xn(q, i) / 1024
def xr(q: Nat, i: Nat) -> Real: return xl(q, nx(q, i))
def mixP(q: Nat, f: Nat, j: Nat) -> Real: return ((1 - cT(q)) * mon(3 * cc(q) + f, j) + cT(q) * mon(3 * cd(q) + f, j) if f < 3 else
    q % 2 * cSlope(q) / frameL() * (mon(3 * cc(q) + 2, j) - mon(3 * cd(q) + 2, j)) if f == 3 else mon(3 * nC(), j))
@table(nQ, 8, nJ())
def qp(q: Nat, f: Nat, j: Nat) -> Real: return (mixP(q, f, j) if f < 5 else (pc(q, j) if q < 2 * nC() else 0) if f == 7 else
    -2 * beta() * (real(j) + 1) * mixP(q, 2 * f - 8, j + 1) if j + 1 < nJ() else 0)
def poly(q: Nat, f: Nat, y: Real) -> Real: return sum(qp(q, f, j) * y ** j for j in range(nJ()))
def taylor(q: Nat, f: Nat, y: Real, k: Nat) -> Real: return sum(qp(q, f, j) * choose(j, k) * y ** (j - k) for j in range(nJ()))
def polyErr(q: Nat, f: Nat, a: Real, b: Real, e: Real) -> Real: return sum(abs(taylor(q, f, (a + b) / 2, k)) * (0 if k == 0 else e if k == 1 else (1 if k == 2 else 2) * (abs(b - a) / 2 + e) ** k) for k in range(nJ()))
def prodErr(a: Real, b: Real, e: Real, c: Real, d: Real, f: Real) -> Real: return max(abs(a), abs(b)) * f + e * (max(abs(c), abs(d)) + f)
def mulErr(a: Real, b: Real, e: Real, c: Real, d: Real, f: Real) -> Real: return prodErr(a, b, e, c, d, f) + abs((b - a) * (d - c)) / 4
def fY(x: Real) -> Real: return exp(-beta() * x ** 2)
def fQ(x: Real) -> Real: return x * fY(x)
def fD(x: Real) -> Real: return 2 * gS(x ** 2) ** 1 + gS(x ** 2) ** 9
def fP(q: Nat, f: Nat, x: Real) -> Real: return poly(q, f, fY(x))
def eY(q: Nat, i: Nat) -> Real: return fY(xl(q, i)) if i == nX(q) else (xr(q, i) - xl(q, i)) / 4 * (2 * beta() * (xr(q, i) * fY(xl(q, i)) - xl(q, i) * fY(xr(q, i))))
def eQ(q: Nat, i: Nat) -> Real: return fQ(xl(q, i)) if i == nX(q) else mulErr(xl(q, i), xr(q, i), 0, fY(xl(q, i)), fY(xr(q, i)), eY(q, i))
def eg(q: Nat, i: Nat, n: Nat) -> Real: return (gS(xl(q, i) ** 2) ** n if i == nX(q) else
    (xr(q, i) - xl(q, i)) / 4 * (n / frameG() ** 8 * (xr(q, i) ** 7 * gS(xl(q, i) ** 2) ** (n + 8) - xl(q, i) ** 7 * gS(xr(q, i) ** 2) ** (n + 8))))
def eG(q: Nat, i: Nat) -> Real: return frameG() - fG(xl(q, i)) if i == nX(q) else (xr(q, i) - xl(q, i)) / 4 * (gS(xl(q, i) ** 2) ** 9 - gS(xr(q, i) ** 2) ** 9)
def eP(q: Nat, f: Nat, i: Nat) -> Real: return polyErr(q, f, fY(xl(q, i)), fY(xr(q, i)), eY(q, i))
def fZ(q: Nat, x: Real) -> Real: return fP(q, 6, x) * fQ(x)
def eZ(q: Nat, i: Nat) -> Real: return mulErr(fP(q, 6, xl(q, i)), fP(q, 6, xr(q, i)), eP(q, 6, i), fQ(xl(q, i)), fQ(xr(q, i)), eQ(q, i))
def feat(q: Nat, f: Nat, x: Real) -> Real: return (fP(q, 2, x) * fG(x) + cS() * fG(x) if f == 0 else fG(x) if f == 1 else fP(q, 3, x) * fG(x) if f == 2 else fZ(q, x) if f == 3 else fP(q, 4, x) if f == 4 else
    fP(q, 1, x) + 1 / frameL() * (fP(q, 2, x) * fD(x) + fP(q, 5, x) * (fQ(x) * fG(x))) + 20.735 * cSlope(q) ** 2 * (fZ(q, x) * fZ(q, x)))
@table(nQ, 6, mX())
def fv(q: Nat, f: Nat, i: Nat) -> Real: return feat(q, f, xl(q, i))
@table(nQ, 6, mX())
def fe(q: Nat, f: Nat, i: Nat) -> Real: return (mulErr(fP(q, 2, xl(q, i)), fP(q, 2, xr(q, i)), eP(q, 2, i), fG(xl(q, i)), fG(xr(q, i)), eG(q, i)) + abs(cS()) * eG(q, i) if f == 0 else eG(q, i) if f == 1 else
    mulErr(fP(q, 3, xl(q, i)), fP(q, 3, xr(q, i)), eP(q, 3, i), fG(xl(q, i)), fG(xr(q, i)), eG(q, i)) if f == 2 else eZ(q, i) if f == 3 else eP(q, 4, i) if f == 4 else
    eP(q, 1, i) + abs(1 / frameL()) * (mulErr(fP(q, 2, xl(q, i)), fP(q, 2, xr(q, i)), eP(q, 2, i), fD(xl(q, i)), fD(xr(q, i)), abs(2) * eg(q, i, 1) + eg(q, i, 9)) + mulErr(fP(q, 5, xl(q, i)), fP(q, 5, xr(q, i)), eP(q, 5, i), fQ(xl(q, i)) * fG(xl(q, i)), fQ(xr(q, i)) * fG(xr(q, i)), mulErr(fQ(xl(q, i)), fQ(xr(q, i)), eQ(q, i), fG(xl(q, i)), fG(xr(q, i)), eG(q, i))))
    + abs(20.735 * cSlope(q) ** 2) * mulErr(fZ(q, xl(q, i)), fZ(q, xr(q, i)), eZ(q, i), fZ(q, xl(q, i)), fZ(q, xr(q, i)), eZ(q, i)))
def kDel(q: Nat, l: Nat, i: Nat, j: Nat) -> Real: return sum(dels(q, l, r, i) * dels(q, l, r, j) for r in range(nR()))
def kOne(q: Nat, p: Nat, i: Nat, j: Nat) -> Real: return ((mu(q, 0, i) - mu(q, 1, i)) * fv(q, 4, j) - kDel(q, 0, i, j) + kDel(q, 2, i, j) / 2 - 3 / 8 * kDel(q, 4, i, j) if p == 0 else
    fv(q, 0, i) * fv(q, 1, j) + fv(q, 2, i) * fv(q, 3, j) - kDel(q, 1, i, j) + 3 / 2 * kDel(q, 3, i, j) if p == 1 else
    30 / 8 * kDel(q, 4, i, j) - 3 / 2 * kDel(q, 2, i, j) if p == 2 else -(5 / 2) * kDel(q, 3, i, j) if p == 3 else -(35 / 8) * kDel(q, 4, i, j))
def kSum(q: Nat, i: Nat, j: Nat) -> Real: return sum(kOne(q, p, i, j) for p in range(5))
def kErr(q: Nat, i: Nat, j: Nat) -> Real: return (prodErr(mu(q, 0, i) - mu(q, 1, i), mu(q, 0, nx(q, i)) - mu(q, 1, nx(q, i)), 0, fv(q, 4, j), fv(q, 4, nx(q, j)), fe(q, 4, j))
    + prodErr(fv(q, 0, i), fv(q, 0, nx(q, i)), fe(q, 0, i), fv(q, 1, j), fv(q, 1, nx(q, j)), fe(q, 1, j)) + prodErr(fv(q, 2, i), fv(q, 2, nx(q, i)), fe(q, 2, i), fv(q, 3, j), fv(q, 3, nx(q, j)), fe(q, 3, j)))
@table(nQ, mX())
def dVal(q: Nat, i: Nat) -> Real: return kSum(q, i, i) - fv(q, 5, i) - cHi(q) * mu(q, 0, i) + cLo(q) * mu(q, 1, i) + ((1 - cT(q)) * cE(cc(q)) + cT(q) * cE(cd(q))) / nP
@table(nQ, mX())
def dErr(q: Nat, i: Nat) -> Real: return kErr(q, i, i) + fe(q, 5, i) + abs(kSum(q, i, i) - kSum(q, i, nx(q, i)) - kSum(q, nx(q, i), i) + kSum(q, nx(q, i), nx(q, i))) / 4
@table(nQ, 5, mX(), mX())
def kMon(q: Nat, p: Nat, i: Nat, j: Nat) -> Real: return kOne(q, p, i, j) + kOne(q, p, j, i) + ((dVal(q, i) + dVal(q, j)) / (real(nP) - 1) if p == 0 else 0) if i <= nX(q) and j <= nX(q) else 0
def eExp(g: Real, a: Real, b: Real) -> Real: return (b - a) / 4 * (g * (exp(-g * a) - exp(-g * b)))
@table(nQ, mX())
def wErr(q: Nat, k: Nat) -> Real: return polyErr(q, 0, fY(xl(q, k)), fY(xr(q, k)), fY(xl(q, k)) if k == nX(q) else eExp(beta(), xl(q, k) ** 2, xr(q, k) ** 2))
@table(nQ, 2, mX())
def wB(q: Nat, o: Nat, k: Nat) -> Real: return (fP(q, 0, xr(q, k)) - fP(q, 0, xl(q, k))) / (xr(q, k) ** 2 - xl(q, k) ** 2) if o == 0 and k < nX(q) else 0
@table(nQ, 2, mX())
def wA(q: Nat, o: Nat, k: Nat) -> Real: return min(fP(q, 0, xl(q, k)) - wB(q, o, k) * xl(q, k) ** 2, fP(q, 0, xr(q, k)) - wB(q, o, k) * xr(q, k) ** 2) - wErr(q, k)
def quartic(a: Real, b: Real, c: Real, d: Real, e: Real, s: Real, t: Real) -> Real:
    u = a + s * (b + s * (c + s * (d + s * e)))
    v = a + t * (b + t * (c + t * (d + t * e)))
    m = s + t
    w = t - s
    return min(min(u, v), (u + v - w * w * (c + 1.5 * m * (d + m * e) + w * (abs(d) + 5 * abs(e)))) * 0.5)
def halved(n: Nat, a: Real, b: Real, c: Real, d: Real, e: Real, s: Real, t: Real) -> Real: return (quartic(a, b, c, d, e, s, t) if n == 0 or t < s + 0.0937 else
    min(halved(n - 1, a, b, c, d, e, s, (s + t) / 2), halved(n - 1, a, b, c, d, e, (s + t) / 2, t)))
def corners(q: Nat, i: Nat, j: Nat, B: Real, s: Real, t: Real) -> Real: return min(min(halved(5, B * (xl(q, i) ** 2 + xl(q, j) ** 2) + kMon(q, 0, i, j), kMon(q, 1, i, j) - 2 * B * xl(q, i) * xl(q, j), kMon(q, 2, i, j), kMon(q, 3, i, j), kMon(q, 4, i, j), s, t),
        halved(5, B * (xl(q, i) ** 2 + xl(q, nx(q, j)) ** 2) + kMon(q, 0, i, nx(q, j)), kMon(q, 1, i, nx(q, j)) - 2 * B * xl(q, i) * xl(q, nx(q, j)), kMon(q, 2, i, nx(q, j)), kMon(q, 3, i, nx(q, j)), kMon(q, 4, i, nx(q, j)), s, t)),
        min(halved(5, B * (xl(q, nx(q, i)) ** 2 + xl(q, j) ** 2) + kMon(q, 0, nx(q, i), j), kMon(q, 1, nx(q, i), j) - 2 * B * xl(q, nx(q, i)) * xl(q, j), kMon(q, 2, nx(q, i), j), kMon(q, 3, nx(q, i), j), kMon(q, 4, nx(q, i), j), s, t),
        halved(5, B * (xl(q, nx(q, i)) ** 2 + xl(q, nx(q, j)) ** 2) + kMon(q, 0, nx(q, i), nx(q, j)), kMon(q, 1, nx(q, i), nx(q, j)) - 2 * B * xl(q, nx(q, i)) * xl(q, nx(q, j)), kMon(q, 2, nx(q, i), nx(q, j)), kMon(q, 3, nx(q, i), nx(q, j)), kMon(q, 4, nx(q, i), nx(q, j)), s, t)))
def cell(q: Nat, i: Nat, j: Nat, k: Nat, err: Real) -> Real:
    o = 1 if i == nX(q) else 0
    B = wB(q, o, k)
    c = wA(q, o, k) - err - abs(B) * (((xr(q, i) - xl(q, i)) ** 2 + (xr(q, j) - xl(q, j)) ** 2) / 4)
    s = -1 if k == nX(q) or xn(q, i) == 0 or xn(q, j) == 0 else max(-1, 1 - (xr(q, k) ** 2 - max(0, xl(q, i) - xr(q, j)) ** 2) / (2 * xl(q, i) * xl(q, j)))
    t = 1 if i == nX(q) else min(1, 1 - (xl(q, k) ** 2 - max(xr(q, i) - xl(q, j), xr(q, j) - xl(q, i)) ** 2) / (2 * xr(q, i) * xr(q, j)))
    return c + corners(q, i, j, B, s, t)
@table(nQ, mX(), mX())
def pErr(q: Nat, i: Nat, j: Nat) -> Real: return kErr(q, i, j) + kErr(q, j, i) + (dErr(q, i) + dErr(q, j)) / (real(nP) - 1) if j <= i and i <= nX(q) else 0
@table(nQ, mX(), mX())
def anyAngle(q: Nat, i: Nat, j: Nat) -> Real: return pErr(q, i, j) - corners(q, i, j, 0, -1, 1) if j <= i and i <= nX(q) else 0
assert all(xn(q, 0) == 0 and all(xn(q, i) < xn(q, i + 1) for i in range(nX(q))) and 1 <= 2 * beta() * xl(q, nX(q)) ** 2 and all(0 <= mu(q, s, i) for s in range(2) for i in range(nX(q) + 1)) and nX(q) < mX() for q in range(nQ))
assert all(not i <= nX(q) or all((i < nX(q) and xn(q, nx(q, i)) + xn(q, nx(q, j)) < xn(q, k)) or
    (k < nX(q) and xn(q, nx(q, k)) + xn(q, nx(q, j)) < xn(q, i)) or anyAngle(q, i, j) <= wA(q, 1, k) or 0 <= cell(q, i, j, k, pErr(q, i, j)) for j in range(i + 1) for k in range(nX(q) + 1)) for i in range(mX()) for q in range(nQ))
# Outside the retained shells each one-body operator is at least rEta, by a localised oscillator inequality.
def rGam(u: Nat) -> Real: ...
def gapL(u: Nat, s: Real) -> Real: return (2 * real(rE(u // 2)) + 5) * (1 / osc() - rGam(u)) - (1 / osc() - rGam(u)) ** 2 * s
def gapF(u: Nat, s: Real) -> Real: return (poly(u, 7, exp(-((2 - u % 2) * beta()) * s)) + sum(pc(u, nJ() + j) * exp(-pb(u, nJ() + j) * s) for j in range(3))
    + kin(u) * (exp(-rGam(u) * s) * gapL(u, s)) + -(kin(u) * rGam(u)) * exp(-(rGam(u) / 2) * s))
def gapN() -> Nat: ...
def gapS(i: Nat) -> Real: ...
def gapY(g: Real, i: Nat) -> Real: return (0 if g == 0 else exp(-g * gapS(i))) if i == gapN() else eExp(g, gapS(i), gapS(min(i + 1, gapN())))
def gapE(u: Nat, i: Nat) -> Real:
    a = gapS(i)
    b = gapS(min(i + 1, gapN()))
    g = (2 - u % 2) * beta()
    return (polyErr(u, 7, exp(-g * a), exp(-g * b), gapY(g, i)) + sum(abs(pc(u, nJ() + j)) * gapY(pb(u, nJ() + j), i) for j in range(3)) + abs(kin(u)) *
        (2 * (exp(-(rGam(u) / 2) * a) * (abs(gapL(u, 0)) + (1 / osc() - rGam(u)) ** 2 * (2 / rGam(u)))) if i == gapN() else
        mulErr(exp(-rGam(u) * a), exp(-rGam(u) * b), gapY(rGam(u), i), gapL(u, a), gapL(u, b), 0)) + abs(-(kin(u) * rGam(u))) * gapY(rGam(u) / 2, i))
assert gapS(0) == 0 and all(0 <= gapS(i) for i in range(gapN() + 1)) and all(0 < rEta(u) and rE(u // 2) < 2 * nB() and 0 < rGam(u) and 0 < 1 / osc() - rGam(u) and
    all(rEta(u) <= min(gapF(u, gapS(i)), gapF(u, gapS(min(i + 1, gapN())))) - gapE(u, i) for i in range(gapN() + 1)) for u in range(2 * nC()))

# The upper bound, for sixteen nucleons. The trial function is the shell-model determinant times a sum of products of two pair Gaussians.
# Graph g has four weighted edges and a marked one, on uM vertices. Variants 1 and 2 put a Gaussian of the force on the marked edge.
def uT() -> Real: ...
def uG() -> Nat: ...
def uM(g: Nat) -> Nat: ...
def uEdge(g: Nat, s: Nat, e: Nat) -> Nat: ...
def uWeight(g: Nat, s: Nat) -> Nat: ...
def uB(g: Nat, u: Nat, s: Nat) -> Real: return uWeight(g, s) / 1024 if s < 4 else 0 if u == 0 else 1 / 0.82 ** 2 if u == 1 else 1 / 1.6 ** 2
@table(6, uG(), 3, 10, 10)
def uC(s: Nat, g: Nat, u: Nat, i: Nat, j: Nat) -> Real:
    a = uEdge(g, s - 1, 0)
    b = uEdge(g, s - 1, 1)
    return ((uT() / 2 if i == j else 0) if s == 0 else uC(s - 1, g, u, i, j) - 2 * uB(g, u, s - 1) * (uC(s - 1, g, u, i, a) - uC(s - 1, g, u, i, b)) * (uC(s - 1, g, u, j, a) - uC(s - 1, g, u, j, b))
        / (1 + 2 * uB(g, u, s - 1) * (uC(s - 1, g, u, a, a) - uC(s - 1, g, u, a, b) - (uC(s - 1, g, u, b, a) - uC(s - 1, g, u, b, b)))))
def uD(s: Nat, g: Nat, u: Nat, i: Nat) -> Real: return uC(s, g, u, i, uEdge(g, s, 0)) - uC(s, g, u, i, uEdge(g, s, 1))
def uZ(g: Nat, u: Nat, n: Nat) -> Real: return prod(1 / sqrt(1 + 2 * uB(g, u, s) * (uD(s, g, u, uEdge(g, s, 0)) - uD(s, g, u, uEdge(g, s, 1)))) for s in range(n))
def uH(g: Nat, u: Nat, v: Nat, j: Nat) -> Real: return uC(5, g, u, v, j) if v < uM(g) else uC(5, g, u, uEdge(g, 4, 0), j) - uC(5, g, u, uEdge(g, 4, 1), j)
@table(3 * uG(), 11, 11)
def uF(b: Nat, v: Nat, w: Nat) -> Real: return uH(b // 3, b % 3, v, w) if w < uM(b // 3) else uH(b // 3, b % 3, v, uEdge(b // 3, 4, 0)) - uH(b // 3, b % 3, v, uEdge(b // 3, 4, 1))
# Gaussian moments by Wick's rule. The exponents are the digits of a number in base 3.
def uAll() -> Nat: ...
def uOf(p: Nat) -> Nat: ...
def uOff(b: Nat) -> Nat: ...
def uLow(n: Nat) -> Nat: ...
@table(12)
def p3(v: Nat) -> Nat: return 3 ** v
@table(uAll())
def uW(p: Nat) -> Real:
    b = uOf(p)
    n = p - uOff(b)
    v = uLow(n)
    def old(q: Nat) -> Real: return uW(q) if q < p else 0
    def pairing(w: Nat) -> Real: return (n - p3(v)) // p3(w) % 3 * (uF(b, v, w) * old(uOff(b) + (n - p3(v) - p3(w)))) if 0 < (n - p3(v)) // p3(w) % 3 else 0
    return uZ(b // 3, b % 3, 5) if n == 0 else sum(pairing(w) for w in range(6)) + sum(pairing(6 + w) for w in range(5))
def uCut(g: Nat, v: Nat) -> Nat: ...
assert 0 < uT() and all(n == 0 or (uLow(n) < 11 and 0 < n // p3(uLow(n)) % 3) for n in range(p3(11))) and all(uM(g) <= 10 and all(uEdge(g, s, e) < uM(g) for s in range(5) for e in range(2)) and
    all(uOf(uOff(3 * g + u) + n) == 3 * g + u for u in range(3) for n in range(p3(uM(g) + (1 if u == 0 else 0)))) and
    all(uCut(g, v) == 0 or (v <= uEdge(g, 4, 0) and all((v <= uEdge(g, s, 0) and v <= uEdge(g, s, 1)) or (uEdge(g, s, 0) < v and uEdge(g, s, 1) < v) for s in range(5))) for v in range(uM(g) + 1)) for g in range(uG()))
# The symmetrised square of the determinant. A product of two orbitals has one of ten types, and a key counts types in base 17.
def uType(h: Nat, k: Nat) -> Nat: ...
def uExp(t: Nat, d: Nat) -> Nat: ...
def uPerm(r: Nat, h: Nat) -> Nat: ...
def uJ() -> Nat: ...
def uIdx(a: Nat, b: Nat, c: Nat, d: Nat) -> Nat: ...
def uN(j: Nat, t: Nat) -> Nat: ...
@table(24)
def uSign(r: Nat) -> Real: return prod(1 if j <= i or uPerm(r, i) < uPerm(r, j) else -1 for j in range(4) for i in range(4))
@table(24, 10)
def uCount(r: Nat, t: Nat) -> Nat: return sum(1 if uType(h, uPerm(r, h)) == t else 0 for h in range(4))
@table(uJ())
def uCo(j: Nat) -> Real: return sum(uSign(a) * uSign(b) * uSign(c) * uSign(d) if uIdx(a, b, c, d) == j else 0 for a in range(24) for b in range(24) for c in range(24) for d in range(24))
assert (all(uType(h, k) < 10 and all(uExp(uType(h, k), d) == (1 if h == d + 1 else 0) + (1 if k == d + 1 else 0) for d in range(3)) for h in range(4) for k in range(4)) and all(uExp(t, d) < 3 for t in range(10) for d in range(3))
    and all(all(uPerm(r, h) < 4 and all(uPerm(r, k) != uPerm(r, h) for k in range(h)) for h in range(4)) and all(uPerm(s, 0) != uPerm(r, 0) or uPerm(s, 1) != uPerm(r, 1) or uPerm(s, 2) != uPerm(r, 2) for s in range(r)) for r in range(24))
    and all(uIdx(a, b, c, d) < uJ() and all(uN(uIdx(a, b, c, d), t) == uCount(a, t) + uCount(b, t) + uCount(c, t) + uCount(d, t) for t in range(10)) for a in range(24) for b in range(24) for c in range(24) for d in range(24)))
def uNu(t: Nat) -> Real: return prod(1 if uExp(t, d) == 0 else 0 if uExp(t, d) == 1 else uT() / 2 for d in range(3))
@table(10, 17, 17)
def uFall(t: Nat, n: Nat, c: Nat) -> Real: return factorial(c) * choose(n, c) * uNu(t) ** (n - c)
def uLam0(k: Nat) -> Real: return sum(uCo(j) * prod(uFall(t, uN(j, t), k // 17 ** t % 17) for t in range(10)) for j in range(uJ()))
def uKeys() -> Nat: ...
def uKey(i: Nat) -> Nat: ...
def uHash(h: Nat, k: Nat) -> Nat: ...
@table(uKeys())
def uLamT(i: Nat) -> Real: return uLam0(uKey(i))
def uLam(k: Nat) -> Real:
    i = uHash(0, k % 1419857) + uHash(1, k // 1419857)
    return uLamT(i) if uKey(i) == k else uLam0(k)
def energyUp() -> Real: return -1127.026
@table(3)
def uV(u: Nat) -> Real: return -energyUp() / 240 if u == 0 else vRep / 2 if u == 1 else -vAtt / 2
def uP(b: Nat, x: Nat, y: Nat, z: Nat) -> Real: return uW(uOff(b) + x) * uW(uOff(b) + y) * uW(uOff(b) + z)
def uLeaf(g: Nat, o: Nat, x: Nat, y: Nat, z: Nat) -> Real: return (uV(0) * uP(3 * g + 0, x, y, z) + uV(1) * uP(3 * g + 1, x, y, z) + uV(2) * uP(3 * g + 2, x, y, z) if o == 0 else
    uP(3 * g + 0, x + 2 * p3(uM(g)), y, z) + uP(3 * g + 0, x, y + 2 * p3(uM(g)), z) + uP(3 * g + 0, x, y, z + 2 * p3(uM(g))))
@table(10)
def p17(t: Nat) -> Nat: return 17 ** t
def uRec(v: Nat, g: Nat, o: Nat, x: Nat, y: Nat, z: Nat, k: Nat) -> Real: return (0 if uCut(g, v) != 0 and (x % 2 == 1 or y % 2 == 1 or z % 2 == 1) else uLam(k) * uLeaf(g, o, x, y, z) if v == 0 else
    sum(uRec(v - 1, g, o, 3 * x + uExp(t, 0), 3 * y + uExp(t, 1), 3 * z + uExp(t, 2), k + p17(t)) for t in range(10)))
@table(uG(), 2)
def uVal(g: Nat, o: Nat) -> Real: return factorial(16 - uM(g)) * uRec(uM(g), g, o, 0, 0, 0, 0)
# Node n is a pair of Gaussians, with the weights uA. Marking a pair of nucleons turns it into a graph.
def uNodes() -> Nat: ...
def uA(n: Nat, h: Nat, i: Nat, j: Nat) -> Nat: ...
def uGraph(n: Nat, i: Nat, j: Nat) -> Nat: ...
def uMap(n: Nat, i: Nat, j: Nat, x: Nat) -> Nat: ...
def uEd(a: Nat, b: Nat, i: Nat, j: Nat) -> Nat: return (1 if a == i and b == j else 0) + (1 if b == i and a == j else 0)
assert all(i == j or (uGraph(n, i, j) < uG() and all(uMap(n, i, j, x) < 16 and all(uMap(n, i, j, y) != uMap(n, i, j, x) for y in range(x)) for x in range(16)) and
    0 < uEd(uEdge(uGraph(n, i, j), 4, 0), uEdge(uGraph(n, i, j), 4, 1), uMap(n, i, j, i), uMap(n, i, j, j)) and
    all(uA(n, 0, x, y) + uA(n, 1, x, y) == sum(uWeight(uGraph(n, i, j), s) * uEd(uEdge(uGraph(n, i, j), s, 0), uEdge(uGraph(n, i, j), s, 1), uMap(n, i, j, x), uMap(n, i, j, y)) for s in range(4)) for x in range(16) for y in range(16))) for n in range(uNodes()) for i in range(16) for j in range(16))
def uK(n: Nat, h: Nat, i: Nat, j: Nat) -> Real: return uA(n, h, i, j) / 512 + 1 / (16 * uT())
@table(uNodes())
def uNode(n: Nat) -> Real: return sum(0 if i == j else uVal(uGraph(n, i, j), 0) + 20.735 / 2 *
    sum(uK(n, 0, i, j) * uK(n, 1, i, k) + uK(n, 0, i, k) * uK(n, 1, i, j) - uK(n, 0, k, i) * uK(n, 1, k, j) for k in range(16)) * uVal(uGraph(n, i, j), 1) for i in range(16) for j in range(16))
# Term k of the trial function has the edges (a, b) and (c, d), or (c, b), summed over distinct nucleons a, b, c and d.
def uTerms() -> Nat: ...
def uTerm(k: Nat, s: Nat) -> Nat: ...
def uCoef(k: Nat) -> Real: ...
def uTm(k: Nat, a: Nat, b: Nat, c: Nat, d: Nat, i: Nat, j: Nat) -> Nat: return uTerm(k, 0) * uEd(a, b, i, j) + uTerm(k, 1) * uEd(c, d, i, j) + uTerm(k, 2) * uEd(c, b, i, j)
def uPats() -> Nat: ...
def uPat(a: Nat, b: Nat, c: Nat, d: Nat) -> Nat: ...
def uRep(p: Nat, s: Nat) -> Nat: ...
def uMove(a: Nat, b: Nat, c: Nat, d: Nat, x: Nat) -> Nat: ...
def uLink(k: Nat, l: Nat, p: Nat) -> Nat: ...
def uTurn(k: Nat, l: Nat, p: Nat, x: Nat) -> Nat: ...
assert all(not (a != b and a != c and a != d and b != c and b != d and c != d) or (uPat(a, b, c, d) < uPats() and all(uMove(a, b, c, d, x) < 16 and all(uMove(a, b, c, d, y) != uMove(a, b, c, d, x) for y in range(x)) for x in range(16)) and all(uMove(a, b, c, d, x) == x for x in range(4)) and
    uMove(a, b, c, d, a) == uRep(uPat(a, b, c, d), 0) and uMove(a, b, c, d, b) == uRep(uPat(a, b, c, d), 1) and uMove(a, b, c, d, c) == uRep(uPat(a, b, c, d), 2) and uMove(a, b, c, d, d) == uRep(uPat(a, b, c, d), 3)) for a in range(16) for b in range(16) for c in range(16) for d in range(16))
assert all(uLink(k, l, p) < uNodes() and all(uTurn(k, l, p, x) < 16 and all(uTurn(k, l, p, y) != uTurn(k, l, p, x) for y in range(x)) for x in range(16)) and all(
    uTm(k, 0, 1, 2, 3, x, y) == uA(uLink(k, l, p), 0, uTurn(k, l, p, x), uTurn(k, l, p, y)) and
    uTm(l, uRep(p, 0), uRep(p, 1), uRep(p, 2), uRep(p, 3), x, y) == uA(uLink(k, l, p), 1, uTurn(k, l, p, x), uTurn(k, l, p, y)) for x in range(16) for y in range(16)) for k in range(uTerms()) for l in range(uTerms()) for p in range(uPats()))
assert sum(uCoef(k) * uCoef(l) * sum(uNode(uLink(k, l, uPat(a, b, c, d))) if (a != b and a != c and a != d and b != c and b != d and c != d) else 0 for a in range(16) for b in range(16) for c in range(16) for d in range(16)) for k in range(uTerms()) for l in range(uTerms())) < 0
```

The certificate's arrays, by value or by size: trial: 8 × 37 × 19 × 64; gHas: 4 × 19 × 37 × 19 × 37; gPlace: 4 × 20 × 361 × 361; gSize: 4 × 20 × 2; gOff: 4 × 20 × 2; qShell: 4 × 37; qMax: 4 × 73; qCut: 4 × 73 × 37 × 19 × 37; qOne: 4 × 37 × 20 × 19 × 19; qRel: 4 × 37 × 20 × 19 × 19; sSize: 4 × 73; sPlace: 4 × 25 × 361 × 361; sLab: 4 × 25 × 9000 × 4; mTop = 24; mRows = 23341; mCols = 324; mMax: 225; mBase: 25 × 25; mSize: 25 × 25; mCol: 25 × 13 × 25 × 13 × 25; mLab: 23665 × 5; mt: 23341; nC = 4; nJ = 21; beta = 0.045454545454545456; osc = 0.6723999999999999; cheb: 13 × 21; lamP = [0.77, 0.3, 0.2, 0.0]; shift: 8; nB = 64; nE = 36; rE = [36, 32, 34, 32]; rEta: 8; rGam: 8; gL = 19; gK = 20; gP = 208; pIdx: 19 × 19; pLab: 208 × 2; orbit: 19 × 37; gDat: 2 × 1273410; qConst = [13.480637716291186, 7.813572522960051, 8.127764825453088, 1e-07]; frameL = 1.9203770988935442; frameG = 2.7; zNode = [1.0, 2.8, 4.7, 6.5]; zMax = 1000000.0; nX: 32; mX = 548; nR = 5; xn: 32 × 548; mu: 32 × 2 × 548; dels: 32 × 5 × 5 × 548; gapN = 6000; gapS: 6001; uT = 0.84; uG = 3579; uM: 3579; uEdge: 3579 × 5 × 2; uWeight: 3579 × 4; uAll = 14500305; uOf: 14500305; uOff: 10737; uLow: 177147; uCut: 3579 × 11; uType = [[0, 1, 2, 3], [1, 4, 5, 6], [2, 5, 7, 8], [3, 6, 8, 9]]; uExp = [[0, 0, 0], [1, 0, 0], [0, 1, 0], [0, 0, 1], [2, 0, 0], [1, 1, 0], [1, 0, 1], [0, 2, 0], [0, 1, 1], [0, 0, 2]]; uPerm: 24 × 4; uJ = 2355; uIdx: 24 × 24 × 24 × 24; uN: 2355 × 10; uKeys = 25850; uKey: 25850; uHash: 2 × 1419857; uNodes = 1239; uA: 1239 × 2 × 16 × 16; uGraph: 1239 × 16 × 16; uMap: 1239 × 16 × 16 × 16; uTerms = 15; uTerm: 15 × 3; uCoef: 15; ….

## Proof

Comments that start with `-->` or `/->` are Lean's own output: what is new in the first goal and its hypotheses before the next tactic, apart from very long entries. In them, … is a subterm that hasn't changed since that goal or hypothesis was last shown.

```lean
-- Left out here: 20 repetitive declarations (FactM0, FactA0, FactQ0, …, P3).
noncomputable section
namespace HP
section Poly
open Finset MvPolynomial

lemma pd_comm {σ : Type} (i j : σ) (p : MvPolynomial σ ℂ) :
    pderiv i (pderiv j p) = pderiv j (pderiv i p) := by
  classical
  induction p using MvPolynomial.induction_on with
  --> a : ℂ  ⊢ (pderiv i) ((pderiv j) (C a)) = (pderiv j) ((pderiv i) (C a))
  | C a => simp
  --> q : MvPolynomial σ ℂ;  hp : (pderiv i) ((pderiv j) p) = (pderiv j) ((pderiv i) p)
  --> hq : (pderiv i) ((pderiv j) q) = (pderiv j) ((pderiv i) q)
  --> ⊢ (pderiv i) ((pderiv j) (p + q)) = (pderiv j) ((pderiv i) (p + q))
  | add p q hp hq => simp [hp, hq]
  | mul_X p k hp =>
    --> k : σ;  hp : (pderiv i) ((pderiv j) p) = (pderiv j) ((pderiv i) p)
    --> ⊢ (pderiv i) ((pderiv j) (p * X k)) = (pderiv j) ((pderiv i) (p * X k))
    have h : ∀ a b : σ, pderiv a (pderiv b (X k : MvPolynomial σ ℂ)) = 0 := by
      intro a b; rw [pderiv_X, Pi.single_apply]; /-> a b : σ  ⊢ (pderiv a) (if k = b then 1 else 0) = 0 -/ split_ifs <;> simp
    simp only [pderiv_mul, map_add, hp, h]; /-> ⊢ (pderiv j) ((pderiv i) p) * X k + (pderiv j) p * (pderiv i) (X k) + ((pderiv i) p * (pderiv j) (X k) + p * 0) = (pderiv j) ((pderiv i) p) * X k + (pderiv i) p * (pderiv j) (X k) + ((pderiv j) p * (pderiv i) (X k) + p * 0) -/ ring

def pd {σ : Type} (i : σ) : MvPolynomial σ ℂ →ₗ[ℝ] MvPolynomial σ ℂ :=
  (pderiv (R := ℂ) i).toLinearMap.restrictScalars ℝ
lemma pd_mul {σ : Type} (i : σ) (p q : MvPolynomial σ ℂ) : pd i (p * q) = pd i p * q + p * pd i q :=
  pderiv_mul
@[simp] lemma pd_X {σ : Type} [DecidableEq σ] (i j : σ) :
    pd i (X j) = if j = i then 1 else 0 := by
  show pderiv i _ = _; /-> ⊢ (pderiv i) (X j) = if j = i then 1 else 0 -/ rw [pderiv_X, Pi.single_apply]
@[simp] lemma pd_C {σ : Type} (i : σ) (a : ℂ) : pd i (C a) = 0 := pderiv_C
@[simp] lemma pd_one {σ : Type} (i : σ) : pd i 1 = 0 := pderiv_one
lemma pdc {σ : Type} (i j : σ) (p : MvPolynomial σ ℂ) : pd i (pd j p) = pd j (pd i p) := pd_comm i j p
@[simp] lemma pd10 (p : P3) : pd 1 (pd 0 p) = pd 0 (pd 1 p) := pdc _ _ _
@[simp] lemma pd20 (p : P3) : pd 2 (pd 0 p) = pd 0 (pd 2 p) := pdc _ _ _
@[simp] lemma pd21 (p : P3) : pd 2 (pd 1 p) = pd 1 (pd 2 p) := pdc _ _ _

def xd {σ : Type} (i j : σ) : MvPolynomial σ ℂ →ₗ[ℝ] MvPolynomial σ ℂ :=
  LinearMap.mulLeft ℝ (X i) ∘ₗ pd j
@[simp] lemma xd_apply {σ : Type} (i j : σ) (p) : xd i j p = X i * pd j p := rfl
def Dp : P3 →ₗ[ℝ] P3 := xd 1 0 + xd 1 0 + xd 2 1
def Dm : P3 →ₗ[ℝ] P3 := xd 1 2 + xd 1 2 + xd 0 1
def Dz : P3 →ₗ[ℝ] P3 := xd 0 0 - xd 2 2
def Eu : P3 →ₗ[ℝ] P3 := xd 0 0 + xd 1 1 + xd 2 2
def La : P3 →ₗ[ℝ] P3 := pd 1 ∘ₗ pd 1 - (pd 0 ∘ₗ pd 2 + pd 0 ∘ₗ pd 2 + pd 0 ∘ₗ pd 2 + pd 0 ∘ₗ pd 2)
def sq3 : P3 := X 1 * X 1 - X 0 * X 2

macro "p3" : tactic => `(tactic| (simp [Dp, Dm, Dz, Eu, La, sq3, pd_mul, Algebra.smul_def, map_ofNat] <;> ring))
lemma Dp_mul (p q : P3) : Dp (p * q) = Dp p * q + p * Dp q := by p3
lemma Dm_mul (p q : P3) : Dm (p * q) = Dm p * q + p * Dm q := by p3
lemma Eu_mul (p q : P3) : Eu (p * q) = Eu p * q + p * Eu q := by p3
lemma Dp_0 (p : P3) : Dp (X 0 * p) = X 0 * Dp p + (2:ℝ) • (X 1 * p) := by p3
lemma Dp_1 (p : P3) : Dp (X 1 * p) = X 1 * Dp p + X 2 * p := by p3
lemma Dp_2 (p : P3) : Dp (X 2 * p) = X 2 * Dp p := by p3
lemma Dp_s (p : P3) : Dp (sq3 * p) = sq3 * Dp p := by p3
lemma Eu_s (p : P3) : Eu (sq3 * p) = sq3 * Eu p + (2:ℝ) • (sq3 * p) := by p3
lemma La_s (p : P3) : La (sq3 * p) = sq3 * La p + (6:ℝ) • p + (4:ℝ) • Eu p := by p3
lemma Dm_Dp (p : P3) : Dm (Dp p) = Dp (Dm p) + (2:ℝ) • Dz p := by p3
lemma Dz_Dp (p : P3) : Dz (Dp p) = Dp (Dz p) - Dp p := by p3
lemma Eu_Dp (p : P3) : Eu (Dp p) = Dp (Eu p) := by p3
lemma La_Dp (p : P3) : La (Dp p) = Dp (La p) := by p3

def H (l : ℕ) : ℕ → P3
  | 0 => X 0 ^ l
  | k + 1 => (2 * l - k : ℝ)⁻¹ • Dp (H l k)

lemma pd_pow (l : ℕ) : pd 1 (X 0 ^ l : P3) = 0 ∧ pd 2 (X 0 ^ l : P3) = 0 ∧
    X 0 * pd 0 (X 0 ^ l : P3) = (l:ℝ) • X 0 ^ l := by
  induction l with
  --> ⊢ (pd 1) (X 0 ^ 0) = 0 ∧ (pd 2) (X 0 ^ 0) = 0 ∧ X 0 * (pd 0) (X 0 ^ 0) = ↑0 • X 0 ^ 0
  | zero => simp
  | succ l ih =>
    --> ih : (pd 1) (X 0 ^ l) = 0 ∧ (pd 2) (X 0 ^ l) = 0 ∧ X 0 * (pd 0) (X 0 ^ l) = ↑l • X 0 ^ l
    --> ⊢ (pd 1) (X 0 ^ (l + 1)) = 0 ∧ (pd 2) (X 0 ^ (l + 1)) = 0 ∧ X 0 * (pd 0) (X 0 ^ (l + 1)) = ↑(l + 1) • X 0 ^ (l + 1)
    simp only [pow_succ', pd_mul, ih.1, ih.2.1, ih.2.2]
    --> ⊢ (pd 1) (X 0) * X 0 ^ l + X 0 * 0 = 0 ∧ (pd 2) (X 0) * X 0 ^ l + X 0 * 0 = 0 ∧ X 0 * ((pd 0) (X 0) * X 0 ^ l + ↑l • X 0 ^ l) = ↑(l + 1) • (X 0 * X 0 ^ l)
    simp [Algebra.smul_def]; /-> ⊢ X 0 * (X 0 ^ l + ↑l * X 0 ^ l) = (↑l + 1) * (X 0 * X 0 ^ l) -/ ring

lemma H_ops (l k : ℕ) : La (H l k) = 0 ∧ Eu (H l k) = (l:ℝ) • H l k ∧
    Dz (H l k) = (l - k : ℝ) • H l k := by
  induction k with
  --> ⊢ La (H l 0) = 0 ∧ Eu (H l 0) = ↑l • H l 0 ∧ Dz (H l 0) = (↑l - ↑0) • H l 0
  | zero => simp [H, La, Eu, Dz, pd_pow]
  | succ k ih =>
    --> ih : La (H l k) = 0 ∧ Eu (H l k) = ↑l • H l k ∧ Dz (H l k) = (↑l - ↑k) • H l k
    --> ⊢ La (H l (k + 1)) = 0 ∧ Eu (H l (k + 1)) = ↑l • H l (k + 1) ∧ Dz (H l (k + 1)) = (↑l - ↑(k + 1)) • H l (k + 1)
    simp only [H, map_smul, La_Dp, Eu_Dp, Dz_Dp, ih.1, ih.2.1, ih.2.2]
    --> ⊢ (2 * ↑l - ↑k)⁻¹ • Dp 0 = 0 ∧ (2 * ↑l - ↑k)⁻¹ • ↑l • Dp (H l k) = ↑l • (2 * ↑l - ↑k)⁻¹ • Dp (H l k) ∧ (2 * ↑l - ↑k)⁻¹ • ((↑l - ↑k) • Dp (H l k) - Dp (H l k)) = (↑l - ↑(k + 1)) • (2 * ↑l - ↑k)⁻¹ • Dp (H l k)
    refine ⟨by simp, by module, by push_cast; /-> ⊢ (2 * ↑l - ↑k)⁻¹ • ((↑l - ↑k) • Dp (H l k) - Dp (H l k)) = (↑l - (↑k + 1)) • (2 * ↑l - ↑k)⁻¹ • Dp (H l k) -/ module⟩

lemma Dp_H' (l k : ℕ) (h : k ≠ 2 * l) : Dp (H l k) = (2 * l - k : ℝ) • H l (k + 1) := by
  rw [H, smul_inv_smul₀]; rw [sub_ne_zero]; /-> ⊢ 2 * ↑l ≠ ↑k -/ exact_mod_cast h.symm

lemma Dp_H (l k : ℕ) : Dp (H l k) = (2 * l - k : ℝ) • H l (k + 1) := by
  by_cases h : k = 2 * l
  swap; /-> h : ¬k = 2 * l -/ exact Dp_H' l k h
  --> h : k = 2 * l
  have h1 : ∀ k, ∃ c : ℝ, H l k = c • Dp^[k] (X 0 ^ l) := by
    intro k; induction k with
    --> ⊢ ∃ c, H l 0 = c • (⇑Dp)^[0] (X 0 ^ l)
    | zero => exact ⟨1, by simp [H]⟩
    | succ k ih =>
      --> h : k✝ = 2 * l;  ih : ∃ c, H l k = c • (⇑Dp)^[k] (X 0 ^ l)
      --> ⊢ ∃ c, H l (k + 1) = c • (⇑Dp)^[k + 1] (X 0 ^ l)
      obtain ⟨c, hc⟩ := ih
      --> c : ℝ;  hc : H l k = c • (⇑Dp)^[k] (X 0 ^ l)
      exact ⟨_ * c, by rw [H, hc, map_smul, smul_smul, Function.iterate_succ_apply']⟩
  have h2 : ∀ (p : P3) (k : ℕ), Dp^[k+2] (X 0 * p) = X 0 * Dp^[k+2] p +
      (2 * (k + 2) : ℝ) • (X 1 * Dp^[k+1] p) + ((k + 2) * (k + 1) : ℝ) • (X 2 * Dp^[k] p) := by
    intro p k; induction k with
    | zero =>
      --> p : P3
      --> ⊢ (⇑Dp)^[0 + 2] (X 0 * p) = X 0 * (⇑Dp)^[0 + 2] p + (2 * (↑0 + 2)) • (X 1 * (⇑Dp)^[0 + 1] p) + ((↑0 + 2) * (↑0 + 1)) • (X 2 * (⇑Dp)^[0] p)
      simp only [Function.iterate_succ_apply', Function.iterate_zero_apply, Dp_0, Dp_1, map_add, map_smul]
      --> ⊢ X 0 * Dp (Dp p) + 2 • (X 1 * Dp p) + 2 • (X 1 * Dp p + X 2 * p) = X 0 * Dp (Dp p) + (2 * (↑0 + 2)) • (X 1 * Dp p) + ((↑0 + 2) * (↑0 + 1)) • (X 2 * p)
      push_cast; /-> ⊢ … = X 0 * Dp (Dp p) + (2 * (0 + 2)) • (X 1 * Dp p) + ((0 + 2) * (0 + 1)) • (X 2 * p) -/ module
    | succ k ih =>
      --> h : k✝ = 2 * l;  p : P3
      --> ih : (⇑Dp)^[k + 2] (X 0 * p) = X 0 * (⇑Dp)^[k + 2] p + (2 * (↑k + 2)) • (X 1 * (⇑Dp)^[k + 1] p) + ((↑k + 2) * (↑k + 1)) • (X 2 * (⇑Dp)^[k] p)
      --> ⊢ (⇑Dp)^[k + 1 + 2] (X 0 * p) = X 0 * (⇑Dp)^[k + 1 + 2] p + (2 * (↑(k + 1) + 2)) • (X 1 * (⇑Dp)^[k + 1 + 1] p) + ((↑(k + 1) + 2) * (↑(k + 1) + 1)) • (X 2 * (⇑Dp)^[k + 1] p)
      rw [Function.iterate_succ_apply', ih]
      --> ⊢ Dp (X 0 * (⇑Dp)^[k + 2] p + (2 * (↑k + 2)) • (X 1 * (⇑Dp)^[k + 1] p) + ((↑k + 2) * (↑k + 1)) • (X 2 * (⇑Dp)^[k] p)) = …
      simp only [Function.iterate_succ_apply', Dp_0, Dp_1, Dp_2, map_add, map_smul]
      --> ⊢ X 0 * Dp (Dp (Dp ((⇑Dp)^[k] p))) + 2 • (X 1 * Dp (Dp ((⇑Dp)^[k] p))) + (2 * (↑k + 2)) • (X 1 * Dp (Dp ((⇑Dp)^[k] p)) + X 2 * Dp ((⇑Dp)^[k] p)) + ((↑k + 2) * (↑k + 1)) • (X 2 * Dp ((⇑Dp)^[k] p)) = X 0 * Dp (Dp (Dp ((⇑Dp)^[k] p))) + (2 * (↑(k + 1) + 2)) • (X 1 * Dp (Dp ((⇑Dp)^[k] p))) + ((↑(k + 1) + 2) * (↑(k + 1) + 1)) • (X 2 * Dp ((⇑Dp)^[k] p))
      push_cast; /-> ⊢ … = X 0 * Dp (Dp (Dp ((⇑Dp)^[k] p))) + (2 * (↑k + 1 + 2)) • (X 1 * Dp (Dp ((⇑Dp)^[k] p))) + ((↑k + 1 + 2) * (↑k + 1 + 1)) • (X 2 * Dp ((⇑Dp)^[k] p)) -/ module
  have h3 : ∀ l, Dp^[2 * l + 1] (X 0 ^ l) = 0 := by
    intro l; induction l with
    --> ⊢ (⇑Dp)^[2 * 0 + 1] (X 0 ^ 0) = 0
    | zero => simp [Dp]
    | succ l ih =>
      --> h : k = 2 * l✝;  h1 : ∀ (k : ℕ), ∃ c, H l✝ k = c • (⇑Dp)^[k] (X 0 ^ l✝)
      --> ih : (⇑Dp)^[2 * l + 1] (X 0 ^ l) = 0  ⊢ (⇑Dp)^[2 * (l + 1) + 1] (X 0 ^ (l + 1)) = 0
      rw [pow_succ', show 2 * (l + 1) + 1 = (2 * l + 1) + 2 by ring, h2,
        Function.iterate_succ_apply' _ (2 * l + 1 + 1), Function.iterate_succ_apply' _ (2 * l + 1), ih]
      --> ⊢ X 0 * Dp (Dp 0) + (2 * (↑(2 * l + 1) + 2)) • (X 1 * Dp 0) + ((↑(2 * l + 1) + 2) * (↑(2 * l + 1) + 1)) • (X 2 * 0) = 0
      simp
  obtain ⟨c, hc⟩ := h1 k
  --> c : ℝ;  hc : H l k = c • (⇑Dp)^[k] (X 0 ^ l)
  have := h3 l
  --> this : (⇑Dp)^[2 * l + 1] (X 0 ^ l) = 0
  rw [Function.iterate_succ_apply'] at this
  --> this : Dp ((⇑Dp)^[2 * l] (X 0 ^ l)) = 0
  rw [hc, map_smul, h, this]; /-> ⊢ c • 0 = (2 * ↑l - ↑(2 * l)) • H l (2 * l + 1) -/ simp

lemma Dp_V (l k : ℕ) : (k:ℝ) • Dp (H l (k - 1)) = (k * (2 * l + 1 - k) : ℝ) • H l k := by
  cases k with
  --> ⊢ ↑0 • Dp (H l (0 - 1)) = (↑0 * (2 * ↑l + 1 - ↑0)) • H l 0
  | zero => simp
  --> ⊢ ↑(k + 1) • Dp (H l (k + 1 - 1)) = (↑(k + 1) * (2 * ↑l + 1 - ↑(k + 1))) • H l (k + 1)
  | succ k => rw [Nat.add_sub_cancel, Dp_H]; push_cast; /-> ⊢ (↑k + 1) • (2 * ↑l - ↑k) • H l (k + 1) = ((↑k + 1) * (2 * ↑l + 1 - (↑k + 1))) • H l (k + 1) -/ module
lemma Dp_U (l k : ℕ) : (k * (k - 1) : ℝ) • Dp (H l (k - 2)) =
    (k * (k - 1) * (2 * l + 2 - k) : ℝ) • H l (k - 1) := by
  rcases k with _ | _ | k
  --> ⊢ (↑0 * (↑0 - 1)) • Dp (H l (0 - 2)) = (↑0 * (↑0 - 1) * (2 * ↑l + 2 - ↑0)) • H l (0 - 1)
  · simp
  --> ⊢ (↑(0 + 1) * (↑(0 + 1) - 1)) • Dp (H l (0 + 1 - 2)) = (↑(0 + 1) * (↑(0 + 1) - 1) * (2 * ↑l + 2 - ↑(0 + 1))) • H l (0 + 1 - 1)
  · simp
  --> ⊢ (↑(k + 1 + 1) * (↑(k + 1 + 1) - 1)) • Dp (H l (k + 1 + 1 - 2)) = (↑(k + 1 + 1) * (↑(k + 1 + 1) - 1) * (2 * ↑l + 2 - ↑(k + 1 + 1))) • H l (k + 1 + 1 - 1)
  · rw [show k + 1 + 1 - 2 = k by omega, Nat.add_sub_cancel, Dp_H]; push_cast; /-> ⊢ ((↑k + 1 + 1) * (↑k + 1 + 1 - 1)) • (2 * ↑l - ↑k) • H l (k + 1) = ((↑k + 1 + 1) * (↑k + 1 + 1 - 1) * (2 * ↑l + 2 - (↑k + 1 + 1))) • H l (k + 1) -/ module

lemma Dm_H (l k : ℕ) (h : k ≤ 2 * l) : Dm (H l k) = (k:ℝ) • H l (k - 1) := by
  induction k with
  --> h : 0 ≤ 2 * l  ⊢ Dm (H l 0) = ↑0 • H l (0 - 1)
  | zero => simp [H, Dm, pd_pow]
  | succ k ih =>
    --> ih : k ≤ 2 * l → Dm (H l k) = ↑k • H l (k - 1);  h : k + 1 ≤ 2 * l
    --> ⊢ Dm (H l (k + 1)) = ↑(k + 1) • H l (k + 1 - 1)
    have hk : (2 * l - k : ℝ) ≠ 0 := by rw [sub_ne_zero]; norm_cast; /-> ⊢ ¬2 * l = k -/ omega
    rw [H, map_smul, inv_smul_eq_iff₀ hk, Dm_Dp, ih (by omega), map_smul, Dp_V, (H_ops l k).2.2,
      Nat.add_sub_cancel]
    --> ⊢ (↑k * (2 * ↑l + 1 - ↑k)) • H l k + 2 • (↑l - ↑k) • H l k = (2 * ↑l - ↑k) • ↑(k + 1) • H l k
    push_cast; /-> ⊢ (↑k * (2 * ↑l + 1 - ↑k)) • H l k + 2 • (↑l - ↑k) • H l k = (2 * ↑l - ↑k) • (↑k + 1) • H l k -/ module

def dd (l : ℕ) : ℝ := (2 * l - 1) * (2 * l + 1)
lemma dd_ne (l : ℕ) : dd l ≠ 0 := by
  refine mul_ne_zero ?_ (by positivity); rw [sub_ne_zero]; norm_cast; /-> ⊢ ¬2 * l = 1 -/ omega

lemma H_one (l : ℕ) : H (l + 1) 1 = X 1 * X 0 ^ l := by
  have : Dp (X 0 ^ (l + 1)) = (2 * (l + 1) : ℝ) • (X 1 * X 0 ^ l) := by
    induction l with
    --> ⊢ Dp (X 0 ^ (0 + 1)) = (2 * (↑0 + 1)) • (X 1 * X 0 ^ 0)
    | zero => p3
    --> ih : Dp (X 0 ^ (l + 1)) = (2 * (↑l + 1)) • (X 1 * X 0 ^ l)
    --> ⊢ Dp (X 0 ^ (l + 1 + 1)) = (2 * (↑(l + 1) + 1)) • (X 1 * X 0 ^ (l + 1))
    | succ l ih => rw [pow_succ', Dp_0, ih]; /-> ⊢ X 0 * (2 * (↑l + 1)) • (X 1 * X 0 ^ l) + 2 • (X 1 * X 0 ^ (l + 1)) = … -/ p3
  rw [H, H, this]; push_cast; rw [sub_zero, inv_smul_smul₀]; /-> ⊢ 2 * (↑l + 1) ≠ 0 -/ positivity

lemma H_mul0 (l k : ℕ) (h : k ≤ 2 * l) :
    dd l • (X 0 * H l k) = dd l • H (l+1) k - (k * (k - 1) : ℝ) • (sq3 * H (l-1) (k-2)) ∧
    dd l • (X 1 * H l k) = dd l • H (l+1) (k+1) + (k * (2 * l - k) : ℝ) • (sq3 * H (l-1) (k-1)) ∧
    dd l • (X 2 * H l k) = dd l • H (l+1) (k+2) -
      ((2 * l - k) * (2 * l - k - 1) : ℝ) • (sq3 * H (l-1) k) := by
  induction k with
  | zero =>
    --> h : 0 ≤ 2 * l
    --> ⊢ dd l • (X 0 * H l 0) = dd l • H (l + 1) 0 - (↑0 * (↑0 - 1)) • (sq3 * H (l - 1) (0 - 2)) ∧ dd l • (X 1 * H l 0) = dd l • H (l + 1) (0 + 1) + (↑0 * (2 * ↑l - ↑0)) • (sq3 * H (l - 1) (0 - 1)) ∧ dd l • (X 2 * H l 0) = dd l • H (l + 1) (0 + 2) - ((2 * ↑l - ↑0) * (2 * ↑l - ↑0 - 1)) • (sq3 * H (l - 1) 0)
    refine ⟨by simp [H, pow_succ'], by rw [H_one]; simp [H], ?_⟩
    --> ⊢ dd l • (X 2 * H l 0) = dd l • H (l + 1) (0 + 2) - ((2 * ↑l - ↑0) * (2 * ↑l - ↑0 - 1)) • (sq3 * H (l - 1) 0)
    have h2 : dd l • H (l + 1) (0 + 2) = (2 * l - 1 : ℝ) • Dp (H (l + 1) 1) := by
      rw [Dp_H, dd]; push_cast; /-> ⊢ ((2 * ↑l - 1) * (2 * ↑l + 1)) • H (l + 1) 2 = (2 * ↑l - 1) • (2 * (↑l + 1) - 1) • H (l + 1) 2 -/ module
    rw [h2, H_one, Dp_1]
    --> ⊢ dd l • (X 2 * H l 0) = (2 * ↑l - 1) • (X 1 * Dp (X 0 ^ l) + X 2 * X 0 ^ l) - …
    cases l with
    --> h : 0 ≤ 2 * 0;  h2 : dd 0 • H (0 + 1) (0 + 2) = (2 * ↑0 - 1) • Dp (H (0 + 1) 1)
    --> ⊢ dd 0 • (X 2 * H 0 0) = (2 * ↑0 - 1) • (X 1 * Dp (X 0 ^ 0) + X 2 * X 0 ^ 0) - ((2 * ↑0 - ↑0) * (2 * ↑0 - ↑0 - 1)) • (sq3 * H (0 - 1) 0)
    | zero => simp [H, dd, Dp]
    | succ l =>
      --> h : 0 ≤ 2 * (l + 1)
      --> h2 : dd (l + 1) • H (l + 1 + 1) (0 + 2) = (2 * ↑(l + 1) - 1) • Dp (H (l + 1 + 1) 1)
      --> ⊢ dd (l + 1) • (X 2 * H (l + 1) 0) = (2 * ↑(l + 1) - 1) • (X 1 * Dp (X 0 ^ (l + 1)) + X 2 * X 0 ^ (l + 1)) - ((2 * ↑(l + 1) - ↑0) * (2 * ↑(l + 1) - ↑0 - 1)) • (sq3 * H (l + 1 - 1) 0)
      have := Dp_H (l + 1) 0
      --> this : Dp (H (l + 1) 0) = (2 * ↑(l + 1) - ↑0) • H (l + 1) (0 + 1)
      rw [H_one, H] at this
      --> this : Dp (X 0 ^ (l + 1)) = (2 * ↑(l + 1) - ↑0) • (X 1 * X 0 ^ l)
      rw [this]; simp only [H, dd]; /-> ⊢ ((2 * ↑(l + 1) - 1) * (2 * ↑(l + 1) + 1)) • (X 2 * X 0 ^ (l + 1)) = (2 * ↑(l + 1) - 1) • (X 1 * (2 * ↑(l + 1) - ↑0) • (X 1 * X 0 ^ l) + X 2 * X 0 ^ (l + 1)) - … • (sq3 * X 0 ^ (l + 1 - 1)) -/ p3
  | succ k ih =>
    --> ih : k ≤ 2 * l → dd l • (X 0 * H l k) = dd l • H (l + 1) k - (↑k * (↑k - 1)) • (sq3 * H (l - 1) (k - 2)) ∧ dd l • (X 1 * H l k) = dd l • H (l + 1) (k + 1) + (↑k * (2 * ↑l - ↑k)) • (sq3 * H (l - 1) (k - 1)) ∧ dd l • (X 2 * H l k) = dd l • H (l + 1) (k + 2) - ((2 * ↑l - ↑k) * (2 * ↑l - ↑k - 1)) • (sq3 * H (l - 1) k)
    --> h : k + 1 ≤ 2 * l
    --> ⊢ dd l • (X 0 * H l (k + 1)) = dd l • H (l + 1) (k + 1) - (↑(k + 1) * (↑(k + 1) - 1)) • (sq3 * H (l - 1) (k + 1 - 2)) ∧ dd l • (X 1 * H l (k + 1)) = dd l • H (l + 1) (k + 1 + 1) + (↑(k + 1) * (2 * ↑l - ↑(k + 1))) • (sq3 * H (l - 1) (k + 1 - 1)) ∧ dd l • (X 2 * H l (k + 1)) = dd l • H (l + 1) (k + 1 + 2) - ((2 * ↑l - ↑(k + 1)) * (2 * ↑l - ↑(k + 1) - 1)) • (sq3 * H (l - 1) (k + 1))
    obtain ⟨a0, a1, a2⟩ := ih (by omega)
    --> a0 : dd l • (X 0 * H l k) = dd l • H (l + 1) k - (↑k * (↑k - 1)) • (sq3 * H (l - 1) (k - 2))
    --> a1 : dd l • (X 1 * H l k) = dd l • H (l + 1) (k + 1) + (↑k * (2 * ↑l - ↑k)) • (sq3 * H (l - 1) (k - 1))
    --> a2 : dd l • (X 2 * H l k) = dd l • H (l + 1) (k + 2) - ((2 * ↑l - ↑k) * (2 * ↑l - ↑k - 1)) • (sq3 * H (l - 1) k)
    obtain ⟨l, rfl⟩ : ∃ m, l = m + 1 := ⟨l - 1, by omega⟩
    have hk : (2 * (l + 1) - k : ℝ) ≠ 0 := by rw [sub_ne_zero]; norm_cast; /-> ⊢ ¬2 * (l + 1) = k -/ omega
    have u := congrArg (sq3 * ·) (Dp_U l k)
    --> u : sq3 * (↑k * (↑k - 1)) • Dp (H l (k - 2)) = sq3 * (↑k * (↑k - 1) * (2 * ↑l + 2 - ↑k)) • H l (k - 1)
    --> ⊢ (long)
    have v := congrArg (sq3 * ·) (Dp_V l k)
    --> v : sq3 * ↑k • Dp (H l (k - 1)) = sq3 * (↑k * (2 * ↑l + 1 - ↑k)) • H l k  ⊢ (long)
    have b0 := congrArg Dp a0
    --> b0 : Dp (dd (l + 1) • (X 0 * H (l + 1) k)) = Dp (dd (l + 1) • H (l + 1 + 1) k - (↑k * (↑k - 1)) • (sq3 * H (l + 1 - 1) (k - 2)))
    --> ⊢ (long)
    have b1 := congrArg Dp a1
    --> b1 : Dp (dd (l + 1) • (X 1 * H (l + 1) k)) = Dp (dd (l + 1) • H (l + 1 + 1) (k + 1) + (↑k * (2 * ↑(l + 1) - ↑k)) • (sq3 * H (l + 1 - 1) (k - 1)))
    --> ⊢ (long)
    have b2 := congrArg Dp a2
    --> b2 : Dp (dd (l + 1) • (X 2 * H (l + 1) k)) = Dp (dd (l + 1) • H (l + 1 + 1) (k + 2) - ((2 * ↑(l + 1) - ↑k) * (2 * ↑(l + 1) - ↑k - 1)) • (sq3 * H (l + 1 - 1) k))
    --> ⊢ (long)
    clear ih
    simp only [map_add, map_sub, map_smul, Dp_0, Dp_1, Dp_2, Dp_s, Nat.add_sub_cancel, Dp_H (l + 1),
      Dp_H (l + 1 + 1), Dp_H l k, mul_smul_comm, show k + 1 - 2 = k - 1 by omega,
      show k + 1 + 2 = k + 2 + 1 from rfl, show k + 1 + 1 = k + 2 from rfl] at *
    --> a0 : dd (l + 1) • (X 0 * H (l + 1) k) = dd (l + 1) • H (l + 1 + 1) k - (↑k * (↑k - 1)) • (sq3 * H l (k - 2))
    --> a1 : dd (l + 1) • (X 1 * H (l + 1) k) = dd (l + 1) • H (l + 1 + 1) (k + 1) + (↑k * (2 * ↑(l + 1) - ↑k)) • (sq3 * H l (k - 1))
    --> a2 : dd (l + 1) • (X 2 * H (l + 1) k) = dd (l + 1) • H (l + 1 + 1) (k + 2) - … • (sq3 * H l k)
    --> u : (↑k * (↑k - 1)) • (sq3 * Dp (H l (k - 2))) = (↑k * (↑k - 1) * (2 * ↑l + 2 - ↑k)) • (sq3 * H l (k - 1))
    --> v : ↑k • (sq3 * Dp (H l (k - 1))) = (↑k * (2 * ↑l + 1 - ↑k)) • (sq3 * H l k)
    --> b0 : dd (l + 1) • ((2 * ↑(l + 1) - ↑k) • (X 0 * H (l + 1) (k + 1)) + 2 • (X 1 * H (l + 1) k)) = dd (l + 1) • (2 * ↑(l + 1 + 1) - ↑k) • H (l + 1 + 1) (k + 1) - (↑k * (↑k - 1)) • (sq3 * Dp (H l (k - 2)))
    --> b1 : dd (l + 1) • ((2 * ↑(l + 1) - ↑k) • (X 1 * H (l + 1) (k + 1)) + X 2 * H (l + 1) k) = dd (l + 1) • (2 * ↑(l + 1 + 1) - ↑(k + 1)) • H (l + 1 + 1) (k + 2) + (↑k * (2 * ↑(l + 1) - ↑k)) • (sq3 * Dp (H l (k - 1)))
    --> b2 : dd (l + 1) • (2 * ↑(l + 1) - ↑k) • (X 2 * H (l + 1) (k + 1)) = dd (l + 1) • (2 * ↑(l + 1 + 1) - ↑(k + 2)) • H (l + 1 + 1) (k + 2 + 1) - … • (2 * ↑l - ↑k) • (sq3 * H l (k + 1))
    --> ⊢ (long)
    generalize dd (l + 1) = D at *
    --> D : ℝ;  a0 : D • (X 0 * H (l + 1) k) = D • H (l + 1 + 1) k - (↑k * (↑k - 1)) • (sq3 * H l (k - 2))
    --> a1 : D • (X 1 * H (l + 1) k) = D • H (l + 1 + 1) (k + 1) + (↑k * (2 * ↑(l + 1) - ↑k)) • (sq3 * H l (k - 1))
    --> a2 : D • (X 2 * H (l + 1) k) = D • H (l + 1 + 1) (k + 2) - …;  b0 : D • … = D • … - …
    --> b1 : D • … = D • … + …;  b2 : D • … = D • … - …
    --> ⊢ D • (X 0 * H (l + 1) (k + 1)) = D • H (l + 1 + 1) (k + 1) - (↑(k + 1) * (↑(k + 1) - 1)) • (sq3 * H l (k - 1)) ∧ D • (X 1 * H (l + 1) (k + 1)) = D • H (l + 1 + 1) (k + 2) + (↑(k + 1) * (2 * ↑(l + 1) - ↑(k + 1))) • (sq3 * H l k) ∧ D • (X 2 * H (l + 1) (k + 1)) = D • H (l + 1 + 1) (k + 2 + 1) - ((2 * ↑(l + 1) - ↑(k + 1)) * (2 * ↑(l + 1) - ↑(k + 1) - 1)) • (sq3 * H l (k + 1))
    push_cast at *
    --> a1 : D • (X 1 * H (l + 1) k) = D • H (l + 1 + 1) (k + 1) + (↑k * (2 * (↑l + 1) - ↑k)) • (sq3 * H l (k - 1))
    --> a2 : D • (X 2 * H (l + 1) k) = D • H (l + 1 + 1) (k + 2) - ((2 * (↑l + 1) - ↑k) * (2 * (↑l + 1) - ↑k - 1)) • (sq3 * H l k)
    --> b0 : D • ((2 * (↑l + 1) - ↑k) • (X 0 * H (l + 1) (k + 1)) + 2 • (X 1 * H (l + 1) k)) = D • (2 * (↑l + 1 + 1) - ↑k) • H (l + 1 + 1) (k + 1) - …
    --> b1 : D • ((2 * (↑l + 1) - ↑k) • (X 1 * H (l + 1) (k + 1)) + X 2 * H (l + 1) k) = D • (2 * (↑l + 1 + 1) - (↑k + 1)) • H (l + 1 + 1) (k + 2) + (↑k * (2 * (↑l + 1) - ↑k)) • (sq3 * Dp (H l (k - 1)))
    --> b2 : D • (2 * (↑l + 1) - ↑k) • (X 2 * H (l + 1) (k + 1)) = D • (2 * (↑l + 1 + 1) - (↑k + 2)) • H (l + 1 + 1) (k + 2 + 1) - ((2 * (↑l + 1) - ↑k) * (2 * (↑l + 1) - ↑k - 1)) • (2 * ↑l - ↑k) • (sq3 * H l (k + 1))
    --> ⊢ D • (X 0 * H (l + 1) (k + 1)) = D • H (l + 1 + 1) (k + 1) - ((↑k + 1) * (↑k + 1 - 1)) • (sq3 * H l (k - 1)) ∧ D • (X 1 * H (l + 1) (k + 1)) = D • H (l + 1 + 1) (k + 2) + ((↑k + 1) * (2 * (↑l + 1) - (↑k + 1))) • (sq3 * H l k) ∧ D • (X 2 * H (l + 1) (k + 1)) = D • H (l + 1 + 1) (k + 2 + 1) - ((2 * (↑l + 1) - (↑k + 1)) * (2 * (↑l + 1) - (↑k + 1) - 1)) • (sq3 * H l (k + 1))
    refine ⟨?_, ?_, ?_⟩ <;> apply smul_right_injective P3 hk <;> beta_reduce
    --> ⊢ (2 * (↑l + 1) - ↑k) • D • (X 0 * H (l + 1) (k + 1)) = (2 * (↑l + 1) - ↑k) • (D • H (l + 1 + 1) (k + 1) - …)
    · linear_combination (norm := module) b0 - (2:ℝ) • a1 - u
    --> ⊢ (2 * (↑l + 1) - ↑k) • D • (X 1 * H (l + 1) (k + 1)) = (2 * (↑l + 1) - ↑k) • (D • H (l + 1 + 1) (k + 2) + …)
    · linear_combination (norm := module) b1 - a2 + (2 * (l + 1) - k : ℝ) • v
    --> ⊢ (2 * (↑l + 1) - ↑k) • D • (X 2 * H (l + 1) (k + 1)) = (2 * (↑l + 1) - ↑k) • (D • H (l + 1 + 1) (k + 2 + 1) - …)
    · linear_combination (norm := module) b2

def Z (n l k : ℕ) : P3 := sq3 ^ n * H l k
lemma Z_s (n l k : ℕ) : sq3 * Z n l k = Z (n + 1) l k := by unfold Z; /-> ⊢ sq3 * (sq3 ^ n * H l k) = sq3 ^ (n + 1) * H l k -/ ring

lemma Z_mul (n l k : ℕ) (h : k ≤ 2 * l) :
    X 0 * Z n l k = Z n (l+1) k - (k * (k - 1) / dd l) • Z (n+1) (l-1) (k-2) ∧
    X 1 * Z n l k = Z n (l+1) (k+1) + (k * (2 * l - k) / dd l) • Z (n+1) (l-1) (k-1) ∧
    X 2 * Z n l k = Z n (l+1) (k+2) - ((2 * l - k) * (2 * l - k - 1) / dd l) • Z (n+1) (l-1) k := by
  obtain ⟨a0, a1, a2⟩ := H_mul0 l k h
  --> a0 : dd l • (X 0 * H l k) = dd l • H (l + 1) k - (↑k * (↑k - 1)) • (sq3 * H (l - 1) (k - 2))
  --> a1 : dd l • (X 1 * H l k) = dd l • H (l + 1) (k + 1) + (↑k * (2 * ↑l - ↑k)) • (sq3 * H (l - 1) (k - 1))
  --> a2 : dd l • (X 2 * H l k) = dd l • H (l + 1) (k + 2) - ((2 * ↑l - ↑k) * (2 * ↑l - ↑k - 1)) • (sq3 * H (l - 1) k)
  refine ⟨?_, ?_, ?_⟩ <;> apply smul_right_injective P3 (dd_ne l) <;>
    simp only [smul_add, smul_sub, smul_smul, mul_div_cancel₀ _ (dd_ne l)] <;>
    simp only [Z, Algebra.smul_def] at *
  --> a0 : (algebraMap ℝ (MvPolynomial (Fin 3) ℂ)) (dd l) * (X 0 * H l k) = (algebraMap ℝ P3) (dd l) * H (l + 1) k - (algebraMap ℝ P3) (↑k * (↑k - 1)) * (sq3 * H (l - 1) (k - 2))
  --> a1 : (algebraMap ℝ (MvPolynomial (Fin 3) ℂ)) (dd l) * (X 1 * H l k) = (algebraMap ℝ P3) (dd l) * H (l + 1) (k + 1) + (algebraMap ℝ P3) (↑k * (2 * ↑l - ↑k)) * (sq3 * H (l - 1) (k - 1))
  --> a2 : (algebraMap ℝ (MvPolynomial (Fin 3) ℂ)) (dd l) * (X 2 * H l k) = (algebraMap ℝ P3) (dd l) * H (l + 1) (k + 2) - (algebraMap ℝ P3) ((2 * ↑l - ↑k) * (2 * ↑l - ↑k - 1)) * (sq3 * H (l - 1) k)
  --> ⊢ (algebraMap ℝ P3) (dd l) * (X 0 * (sq3 ^ n * H l k)) = (algebraMap ℝ P3) (dd l) * (sq3 ^ n * H (l + 1) k) - (algebraMap ℝ P3) (↑k * (↑k - 1)) * (sq3 ^ (n + 1) * H (l - 1) (k - 2))
  · linear_combination sq3 ^ n * a0
  --> a0 : (algebraMap ℝ (MvPolynomial (Fin 3) ℂ)) (dd l) * (X 0 * H l k) = (algebraMap ℝ P3) (dd l) * H (l + 1) k - (algebraMap ℝ P3) (↑k * (↑k - 1)) * (sq3 * H (l - 1) (k - 2))
  --> a1 : (algebraMap ℝ (MvPolynomial (Fin 3) ℂ)) (dd l) * (X 1 * H l k) = (algebraMap ℝ P3) (dd l) * H (l + 1) (k + 1) + (algebraMap ℝ P3) (↑k * (2 * ↑l - ↑k)) * (sq3 * H (l - 1) (k - 1))
  --> a2 : (algebraMap ℝ (MvPolynomial (Fin 3) ℂ)) (dd l) * (X 2 * H l k) = (algebraMap ℝ P3) (dd l) * H (l + 1) (k + 2) - (algebraMap ℝ P3) ((2 * ↑l - ↑k) * (2 * ↑l - ↑k - 1)) * (sq3 * H (l - 1) k)
  --> ⊢ (algebraMap ℝ P3) (dd l) * (X 1 * (sq3 ^ n * H l k)) = (algebraMap ℝ P3) (dd l) * (sq3 ^ n * H (l + 1) (k + 1)) + (algebraMap ℝ P3) (↑k * (2 * ↑l - ↑k)) * (sq3 ^ (n + 1) * H (l - 1) (k - 1))
  · linear_combination sq3 ^ n * a1
  --> a0 : (algebraMap ℝ (MvPolynomial (Fin 3) ℂ)) (dd l) * (X 0 * H l k) = (algebraMap ℝ P3) (dd l) * H (l + 1) k - (algebraMap ℝ P3) (↑k * (↑k - 1)) * (sq3 * H (l - 1) (k - 2))
  --> a1 : (algebraMap ℝ (MvPolynomial (Fin 3) ℂ)) (dd l) * (X 1 * H l k) = (algebraMap ℝ P3) (dd l) * H (l + 1) (k + 1) + (algebraMap ℝ P3) (↑k * (2 * ↑l - ↑k)) * (sq3 * H (l - 1) (k - 1))
  --> a2 : (algebraMap ℝ (MvPolynomial (Fin 3) ℂ)) (dd l) * (X 2 * H l k) = (algebraMap ℝ P3) (dd l) * H (l + 1) (k + 2) - (algebraMap ℝ P3) ((2 * ↑l - ↑k) * (2 * ↑l - ↑k - 1)) * (sq3 * H (l - 1) k)
  --> ⊢ (algebraMap ℝ P3) (dd l) * (X 2 * (sq3 ^ n * H l k)) = (algebraMap ℝ P3) (dd l) * (sq3 ^ n * H (l + 1) (k + 2)) - (algebraMap ℝ P3) ((2 * ↑l - ↑k) * (2 * ↑l - ↑k - 1)) * (sq3 ^ (n + 1) * H (l - 1) k)
  · linear_combination sq3 ^ n * a2

lemma Dp_Z (n l k : ℕ) : Dp (Z n l k) = (2 * l - k : ℝ) • Z n l (k + 1) := by
  induction n with
  --> ⊢ Dp (Z 0 l k) = (2 * ↑l - ↑k) • Z 0 l (k + 1)
  | zero => simp [Z, Dp_H]
  --> ih : Dp (Z n l k) = (2 * ↑l - ↑k) • Z n l (k + 1)
  --> ⊢ Dp (Z (n + 1) l k) = (2 * ↑l - ↑k) • Z (n + 1) l (k + 1)
  | succ n ih => rw [← Z_s, Dp_s, ih, mul_smul_comm, Z_s]
lemma Eu_Z (n l k : ℕ) : Eu (Z n l k) = (2 * n + l : ℝ) • Z n l k := by
  induction n with
  --> ⊢ Eu (Z 0 l k) = (2 * ↑0 + ↑l) • Z 0 l k
  | zero => simp [Z, H_ops]
  --> ih : Eu (Z n l k) = (2 * ↑n + ↑l) • Z n l k
  --> ⊢ Eu (Z (n + 1) l k) = (2 * ↑(n + 1) + ↑l) • Z (n + 1) l k
  | succ n ih => rw [← Z_s, Eu_s, ih, mul_smul_comm]; push_cast; /-> ⊢ (2 * ↑n + ↑l) • (sq3 * Z n l k) + 2 • (sq3 * Z n l k) = (2 * (↑n + 1) + ↑l) • (sq3 * Z n l k) -/ module
lemma La_Z (n l k : ℕ) : La (Z n l k) = (4 * n * (n + l + 1 / 2) : ℝ) • Z (n - 1) l k := by
  induction n with
  --> ⊢ La (Z 0 l k) = (4 * ↑0 * (↑0 + ↑l + 1 / 2)) • Z (0 - 1) l k
  | zero => simp [Z, H_ops]
  | succ n ih =>
    --> ih : La (Z n l k) = (4 * ↑n * (↑n + ↑l + 1 / 2)) • Z (n - 1) l k
    --> ⊢ La (Z (n + 1) l k) = (4 * ↑(n + 1) * (↑(n + 1) + ↑l + 1 / 2)) • Z (n + 1 - 1) l k
    rw [← Z_s, La_s, ih, mul_smul_comm, Eu_Z, Z_s]
    --> ⊢ (4 * ↑n * (↑n + ↑l + 1 / 2)) • Z (n - 1 + 1) l k + 6 • Z n l k + 4 • (2 * ↑n + ↑l) • Z n l k = …
    cases n <;> simp only [Nat.add_sub_cancel] <;> push_cast <;> module

def gam (m : ℕ) : ℝ := ∏ r ∈ range m, (r + 3 / 2 : ℝ)
lemma gam_pos (m : ℕ) : 0 < gam m := prod_pos fun _ _ => by positivity
lemma gam_succ (m : ℕ) : gam (m + 1) = gam m * (m + 3 / 2) := prod_range_succ _ _

def Lm (l k : ℕ) : Polynomial ℝ →ₗ[ℝ] P3 :=
  Polynomial.lsum fun n => LinearMap.toSpanSingleton ℝ P3 ((gam (l + n))⁻¹ • Z n l k)
lemma Lm_mon (l k n : ℕ) (a : ℝ) : Lm l k (Polynomial.monomial n a) = (a / gam (l + n)) • Z n l k := by
  simp [Lm, smul_smul, div_eq_mul_inv]
lemma Xder (n : ℕ) (a : ℝ) : Polynomial.X * Polynomial.derivative (Polynomial.monomial n a) =
    (n:ℝ) • Polynomial.monomial n a := by
  cases n <;> simp [Polynomial.smul_monomial, mul_comm a]
lemma La_Lm (l k : ℕ) (p : Polynomial ℝ) : La (Lm l k p) = Lm l k ((4:ℝ) • p.derivative) := by
  induction p using Polynomial.induction_on' with
  --> q : Polynomial ℝ;  hp : La ((Lm l k) p) = (Lm l k) (4 • Polynomial.derivative p)
  --> hq : La ((Lm l k) q) = (Lm l k) (4 • Polynomial.derivative q)
  --> ⊢ La ((Lm l k) (p + q)) = (Lm l k) (4 • Polynomial.derivative (p + q))
  | add p q hp hq => simp only [map_add, smul_add, hp, hq]
  | monomial n a =>
    --> n : ℕ;  a : ℝ
    --> ⊢ La ((Lm l k) ((Polynomial.monomial n) a)) = (Lm l k) (4 • Polynomial.derivative ((Polynomial.monomial n) a))
    simp only [map_smul, Polynomial.derivative_monomial, Lm_mon, La_Z, smul_smul]
    --> ⊢ (a / gam (l + n) * (4 * ↑n * (↑n + ↑l + 1 / 2))) • Z (n - 1) l k = (4 * (a * ↑n / gam (l + (n - 1)))) • Z (n - 1) l k
    congr 1
    --> ⊢ a / gam (l + n) * (4 * ↑n * (↑n + ↑l + 1 / 2)) = 4 * (a * ↑n / gam (l + (n - 1)))
    cases n with
    --> ⊢ a / gam (l + 0) * (4 * ↑0 * (↑0 + ↑l + 1 / 2)) = 4 * (a * ↑0 / gam (l + (0 - 1)))
    | zero => simp
    | succ n =>
      --> ⊢ a / gam (l + (n + 1)) * (4 * ↑(n + 1) * (↑(n + 1) + ↑l + 1 / 2)) = 4 * (a * ↑(n + 1) / gam (l + (n + 1 - 1)))
      have := gam_pos (l + n)
      --> this : 0 < gam (l + n)
      rw [← add_assoc, gam_succ, Nat.add_sub_cancel]; push_cast; field_simp; /-> ⊢ a * (2 * (↑n + 1 + ↑l) + 1) = a * ((↑l + ↑n) * 2 + 3) -/ ring
lemma Eu_Lm (l k : ℕ) (p : Polynomial ℝ) :
    Eu (Lm l k p) = Lm l k ((l:ℝ) • p + (2:ℝ) • (Polynomial.X * p.derivative)) := by
  induction p using Polynomial.induction_on' with
  --> q : Polynomial ℝ
  --> hp : Eu ((Lm l k) p) = (Lm l k) (↑l • p + 2 • (Polynomial.X * Polynomial.derivative p))
  --> hq : Eu ((Lm l k) q) = (Lm l k) (↑l • q + 2 • (Polynomial.X * Polynomial.derivative q))
  --> ⊢ Eu ((Lm l k) (p + q)) = (Lm l k) (↑l • (p + q) + 2 • (Polynomial.X * Polynomial.derivative (p + q)))
  | add p q hp hq => simp only [map_add, smul_add, mul_add, hp, hq]; /-> ⊢ (Lm l k) (↑l • p) + (Lm l k) (2 • (Polynomial.X * Polynomial.derivative p)) + ((Lm l k) (↑l • q) + (Lm l k) (2 • (Polynomial.X * Polynomial.derivative q))) = (Lm l k) (↑l • p) + (Lm l k) (↑l • q) + ((Lm l k) (2 • (Polynomial.X * Polynomial.derivative p)) + (Lm l k) (2 • (Polynomial.X * Polynomial.derivative q))) -/ abel
  --> n : ℕ;  a : ℝ
  --> ⊢ Eu ((Lm l k) ((Polynomial.monomial n) a)) = (Lm l k) (↑l • (Polynomial.monomial n) a + 2 • (Polynomial.X * Polynomial.derivative ((Polynomial.monomial n) a)))
  | monomial n a => simp only [Xder, map_add, map_smul, Lm_mon, Eu_Z]; /-> ⊢ (a / gam (l + n)) • (2 * ↑n + ↑l) • Z n l k = ↑l • (a / gam (l + n)) • Z n l k + 2 • ↑n • (a / gam (l + n)) • Z n l k -/ module
lemma s_Lm (l k : ℕ) (p : Polynomial ℝ) : sq3 * Lm l k p =
    Lm l k (Polynomial.X * ((l + 3 / 2 : ℝ) • p + Polynomial.X * p.derivative)) := by
  induction p using Polynomial.induction_on' with
  --> q : Polynomial ℝ
  --> hp : sq3 * (Lm l k) p = (Lm l k) (Polynomial.X * ((↑l + 3 / 2) • p + Polynomial.X * Polynomial.derivative p))
  --> hq : sq3 * (Lm l k) q = (Lm l k) (Polynomial.X * ((↑l + 3 / 2) • q + Polynomial.X * Polynomial.derivative q))
  --> ⊢ sq3 * (Lm l k) (p + q) = (Lm l k) (Polynomial.X * ((↑l + 3 / 2) • (p + q) + Polynomial.X * Polynomial.derivative (p + q)))
  | add p q hp hq => simp only [map_add, smul_add, mul_add, hp, hq]; abel
  | monomial n a =>
    --> n : ℕ;  a : ℝ
    --> ⊢ sq3 * (Lm l k) ((Polynomial.monomial n) a) = (Lm l k) (Polynomial.X * ((↑l + 3 / 2) • (Polynomial.monomial n) a + Polynomial.X * Polynomial.derivative ((Polynomial.monomial n) a)))
    simp only [Xder, ← add_smul, mul_smul_comm, Polynomial.X_mul_monomial, map_smul, Lm_mon, Z_s, smul_smul]
    --> ⊢ (a / gam (l + n)) • Z (n + 1) l k = ((↑l + 3 / 2 + ↑n) * (a / gam (l + (n + 1)))) • Z (n + 1) l k
    have := gam_pos (l + n)
    --> this : 0 < gam (l + n)
    congr 1; rw [← add_assoc, gam_succ]; push_cast; field_simp; /-> ⊢ a * (2 * (↑l + ↑n) + 3) = a * (↑l * 2 + 3 + 2 * ↑n) -/ ring

def lag (t : ℝ) (n l k : ℕ) : P3 := Lm l k (gam (l + n) • (Polynomial.X - Polynomial.C t) ^ n)
lemma lag_zero (n l k : ℕ) : lag 0 n l k = Z n l k := by
  simp only [lag, map_zero, sub_zero, map_smul, ← Polynomial.monomial_one_right_eq_X_pow, Lm_mon, smul_smul]
  --> ⊢ (gam (l + n) * (1 / gam (l + n))) • Z n l k = Z n l k
  simp [(gam_pos _).ne']
lemma lag_0 (t : ℝ) (l k : ℕ) : lag t 0 l k = H l k := by
  have := lag_zero 0 l k; /-> this : lag 0 0 l k = Z 0 l k -/ simpa [lag, Z] using this

lemma La_lag (t : ℝ) (n l k : ℕ) :
    La (lag t n l k) = (4 * n * (n + l + 1 / 2) : ℝ) • lag t (n - 1) l k := by
  simp only [lag, La_Lm, map_smul, Polynomial.derivative_X_sub_C_pow, Polynomial.C_mul']
  --> ⊢ gam (l + n) • 4 • ↑n • (Lm l k) ((Polynomial.X - Polynomial.C t) ^ (n - 1)) = (4 * ↑n * (↑n + ↑l + 1 / 2)) • gam (l + (n - 1)) • (Lm l k) ((Polynomial.X - Polynomial.C t) ^ (n - 1))
  cases n with
  --> ⊢ gam (l + 0) • 4 • ↑0 • (Lm l k) ((Polynomial.X - Polynomial.C t) ^ (0 - 1)) = (4 * ↑0 * (↑0 + ↑l + 1 / 2)) • gam (l + (0 - 1)) • (Lm l k) ((Polynomial.X - Polynomial.C t) ^ (0 - 1))
  | zero => simp
  --> ⊢ gam (l + (n + 1)) • 4 • ↑(n + 1) • (Lm l k) ((Polynomial.X - Polynomial.C t) ^ (n + 1 - 1)) = (4 * ↑(n + 1) * (↑(n + 1) + ↑l + 1 / 2)) • gam (l + (n + 1 - 1)) • (Lm l k) ((Polynomial.X - Polynomial.C t) ^ (n + 1 - 1))
  | succ n => rw [← add_assoc, gam_succ, Nat.add_sub_cancel]; push_cast; /-> ⊢ (gam (l + n) * (↑l + ↑n + 3 / 2)) • 4 • (↑n + 1) • (Lm l k) ((Polynomial.X - Polynomial.C t) ^ n) = (4 * (↑n + 1) * (↑n + 1 + ↑l + 1 / 2)) • gam (l + n) • (Lm l k) ((Polynomial.X - Polynomial.C t) ^ n) -/ module
lemma Xpw (t : ℝ) (n : ℕ) : Polynomial.X * (Polynomial.X - Polynomial.C t) ^ n =
    (Polynomial.X - Polynomial.C t) ^ (n + 1) + t • (Polynomial.X - Polynomial.C t) ^ n := by
  rw [← Polynomial.C_mul']; /-> ⊢ … = … + Polynomial.C t * (Polynomial.X - Polynomial.C t) ^ n -/ ring
lemma Eu_lag (t : ℝ) (n l k : ℕ) : Eu (lag t n l k) =
    (2 * n + l : ℝ) • lag t n l k + (2 * t * n * (n + l + 1 / 2) : ℝ) • lag t (n - 1) l k := by
  simp only [lag, Eu_Lm, map_smul, Polynomial.derivative_X_sub_C_pow, Polynomial.C_mul', mul_smul_comm, Xpw, map_add]
  --> ⊢ gam (l + n) • (↑l • (Lm l k) ((Polynomial.X - Polynomial.C t) ^ n) + 2 • ↑n • ((Lm l k) ((Polynomial.X - Polynomial.C t) ^ (n - 1 + 1)) + t • (Lm l k) ((Polynomial.X - Polynomial.C t) ^ (n - 1)))) = (2 * ↑n + ↑l) • gam (l + n) • (Lm l k) ((Polynomial.X - Polynomial.C t) ^ n) + (2 * t * ↑n * (↑n + ↑l + 1 / 2)) • gam (l + (n - 1)) • (Lm l k) ((Polynomial.X - Polynomial.C t) ^ (n - 1))
  cases n with
  --> ⊢ gam (l + 0) • (↑l • (Lm l k) ((Polynomial.X - Polynomial.C t) ^ 0) + 2 • ↑0 • ((Lm l k) ((Polynomial.X - Polynomial.C t) ^ (0 - 1 + 1)) + t • (Lm l k) ((Polynomial.X - Polynomial.C t) ^ (0 - 1)))) = (2 * ↑0 + ↑l) • gam (l + 0) • (Lm l k) ((Polynomial.X - Polynomial.C t) ^ 0) + (2 * t * ↑0 * (↑0 + ↑l + 1 / 2)) • gam (l + (0 - 1)) • (Lm l k) ((Polynomial.X - Polynomial.C t) ^ (0 - 1))
  | zero => push_cast; /-> ⊢ gam (l + 0) • (… + 2 • 0 • ((Lm l k) ((Polynomial.X - Polynomial.C t) ^ 1) + t • …)) = (2 * 0 + ↑l) • gam (l + 0) • (Lm l k) ((Polynomial.X - Polynomial.C t) ^ 0) + (2 * t * 0 * (0 + ↑l + 1 / 2)) • gam (l + 0) • (Lm l k) ((Polynomial.X - Polynomial.C t) ^ 0) -/ module
  | succ n => rw [← add_assoc l, gam_succ, Nat.add_sub_cancel]; push_cast; /-> ⊢ (gam (l + n) * (↑l + ↑n + 3 / 2)) • (↑l • (Lm l k) ((Polynomial.X - Polynomial.C t) ^ (n + 1)) + 2 • (↑n + 1) • ((Lm l k) ((Polynomial.X - Polynomial.C t) ^ (n + 1)) + t • …)) = (2 * (↑n + 1) + ↑l) • (gam (l + n) * (↑l + ↑n + 3 / 2)) • (Lm l k) ((Polynomial.X - Polynomial.C t) ^ (n + 1)) + (2 * t * (↑n + 1) * (↑n + 1 + ↑l + 1 / 2)) • … -/ module
lemma s_lag (t : ℝ) (n l k : ℕ) : sq3 * lag t n l k = lag t (n + 1) l k +
    (t * (2 * n + l + 3 / 2) : ℝ) • lag t n l k + (t ^ 2 * n * (n + l + 1 / 2) : ℝ) • lag t (n - 1) l k := by
  simp only [lag, s_Lm, map_smul, Polynomial.derivative_X_sub_C_pow, Polynomial.C_mul', mul_smul_comm, Xpw,
    map_add, mul_add, ← add_assoc l, gam_succ]
  cases n with
  | zero => push_cast; module
  | succ n => rw [← add_assoc l, gam_succ, Nat.add_sub_cancel]; push_cast; module

lemma lag_shift (t t' : ℝ) (n l k : ℕ) : lag t n l k = ∑ i ∈ range (n + 1),
    (gam (l + n) / gam (l + i) * n.choose i * (t' - t) ^ (n - i)) • lag t' i l k := by
  have : Polynomial.X - Polynomial.C t = (Polynomial.X - Polynomial.C t') + Polynomial.C (t' - t) := by simp
  rw [lag, this, add_pow, smul_sum, map_sum]
  --> ⊢ ∑ x ∈ range (n + 1), (Lm l k) (gam (l + n) • ((Polynomial.X - Polynomial.C t') ^ x * Polynomial.C (t' - t) ^ (n - x) * ↑(n.choose x))) = …
  refine sum_congr rfl fun i _ => ?_
  --> i : ℕ;  x✝ : i ∈ range (n + 1)
  --> ⊢ (Lm l k) (gam (l + n) • ((Polynomial.X - Polynomial.C t') ^ i * Polynomial.C (t' - t) ^ (n - i) * ↑(n.choose i))) = …
  rw [mul_assoc, ← Polynomial.C_pow, ← Polynomial.C_eq_natCast, ← Polynomial.C_mul, mul_comm _ (Polynomial.C _),
    Polynomial.C_mul']
  --> ⊢ (Lm l k) (gam (l + n) • ((t' - t) ^ (n - i) * ↑(n.choose i)) • …) = …
  have := gam_pos (l + i)
  --> this : 0 < gam (l + i)
  simp only [lag, map_smul, smul_smul]; congr 1; /-> ⊢ gam (l + n) * … = … * (t' - t) ^ (n - i) * gam (l + i) -/ field_simp

lemma lag_span (t : ℝ) (S : Submodule ℂ P3) (h : ∀ n l k, k ≤ 2 * l → lag t n l k ∈ S) (p : P3) : p ∈ S := by
  let T := Submodule.span ℂ {q | ∃ n l k, k ≤ 2 * l ∧ q = Z n l k}
  have hT : ∀ n l k, k ≤ 2 * l → Z n l k ∈ T := fun n l k h => Submodule.subset_span ⟨n, l, k, h, rfl⟩
  have hT' : ∀ n l k, Z n l k ∈ T := by
    intro n l k
    --> n l k : ℕ
    rcases le_or_gt k (2 * l) with h | h
    --> h : k ≤ 2 * l
    · exact hT _ _ _ h
    --> h : 2 * l < k
    have : H l k = 0 := by
      induction k, h using Nat.le_induction with
      --> h : ∀ (n l k : ℕ), k ≤ 2 * l → lag t n l k ∈ S  ⊢ H l (2 * l).succ = 0
      | base => simp [H]
      --> h : ∀ (n l k : ℕ), k ≤ 2 * l → lag t n l k ∈ S;  hmn✝ : (2 * l).succ ≤ k;  ih : H l k = 0
      --> ⊢ H l (k + 1) = 0
      | succ k _ ih => simp [H, ih]
    simp [Z, this]
  have : T ≤ S := by
    rw [Submodule.span_le]; rintro _ ⟨n, l, k, hk, rfl⟩
    --> n l k : ℕ;  hk : k ≤ 2 * l  ⊢ Z n l k ∈ ↑S
    rw [← lag_zero, lag_shift 0 t]
    --> ⊢ ∑ i ∈ range (n + 1), (gam (l + n) / gam (l + i) * ↑(n.choose i) * (t - 0) ^ (n - i)) • lag t i l k ∈ ↑S
    exact S.sum_mem fun i _ => S.smul_of_tower_mem _ (h _ _ _ hk)
  apply this
  --> ⊢ p ∈ T
  induction p using MvPolynomial.induction_on with
  --> a : ℂ  ⊢ C a ∈ T
  | C a => simpa [Z, H, smul_eq_C_mul] using T.smul_mem a (hT' 0 0 0)
  --> p q : MvPolynomial (Fin 3) ℂ;  hp : p ∈ T;  hq : q ∈ T  ⊢ p + q ∈ T
  | add p q hp hq => exact T.add_mem hp hq
  | mul_X p i hp =>
    --> p : MvPolynomial (Fin 3) ℂ;  i : Fin 3;  hp : p ∈ T  ⊢ p * X i ∈ T
    rw [mul_comm]
    --> ⊢ X i * p ∈ T
    induction hp using Submodule.span_induction with
    | mem q hq =>
      --> q : MvPolynomial (Fin 3) ℂ;  hq : q ∈ {q | ∃ n l, ∃ k ≤ 2 * l, q = Z n l k}  ⊢ X i * q ∈ T
      obtain ⟨n, l, k, hk, rfl⟩ := hq
      --> n l k : ℕ;  hk : k ≤ 2 * l  ⊢ X i * Z n l k ∈ T
      obtain ⟨a0, a1, a2⟩ := Z_mul n l k hk
      --> a0 : X 0 * Z n l k = Z n (l + 1) k - (↑k * (↑k - 1) / dd l) • Z (n + 1) (l - 1) (k - 2)
      --> a1 : X 1 * Z n l k = Z n (l + 1) (k + 1) + (↑k * (2 * ↑l - ↑k) / dd l) • Z (n + 1) (l - 1) (k - 1)
      --> a2 : X 2 * Z n l k = Z n (l + 1) (k + 2) - ((2 * ↑l - ↑k) * (2 * ↑l - ↑k - 1) / dd l) • Z (n + 1) (l - 1) k
      match i with
      --> ⊢ X 0 * Z n l k ∈ T
      | 0 => rw [a0]; /-> ⊢ Z n (l + 1) k - (↑k * (↑k - 1) / dd l) • Z (n + 1) (l - 1) (k - 2) ∈ T -/ exact T.sub_mem (hT' _ _ _) (T.smul_of_tower_mem _ (hT' _ _ _))
      --> ⊢ X 1 * Z n l k ∈ T
      | 1 => rw [a1]; /-> ⊢ Z n (l + 1) (k + 1) + (↑k * (2 * ↑l - ↑k) / dd l) • Z (n + 1) (l - 1) (k - 1) ∈ T -/ exact T.add_mem (hT' _ _ _) (T.smul_of_tower_mem _ (hT' _ _ _))
      --> ⊢ X 2 * Z n l k ∈ T
      | 2 => rw [a2]; /-> ⊢ Z n (l + 1) (k + 2) - ((2 * ↑l - ↑k) * (2 * ↑l - ↑k - 1) / dd l) • Z (n + 1) (l - 1) k ∈ T -/ exact T.sub_mem (hT' _ _ _) (T.smul_of_tower_mem _ (hT' _ _ _))
    --> ⊢ X i * 0 ∈ T
    | zero => simp
    --> a b : MvPolynomial (Fin 3) ℂ;  hx✝ : a ∈ Submodule.span ℂ {q | ∃ n l, ∃ k ≤ 2 * l, q = Z n l k}
    --> hy✝ : b ∈ Submodule.span ℂ {q | ∃ n l, ∃ k ≤ 2 * l, q = Z n l k};  ha : X i * a ∈ T;  hb : X i * b ∈ T
    --> ⊢ X i * (a + b) ∈ T
    | add a b _ _ ha hb => rw [mul_add]; /-> ⊢ X i * a + X i * b ∈ T -/ exact T.add_mem ha hb
    --> a : ℂ;  b : MvPolynomial (Fin 3) ℂ;  hx✝ : b ∈ Submodule.span ℂ {q | ∃ n l, ∃ k ≤ 2 * l, q = Z n l k}
    --> hb : X i * b ∈ T  ⊢ X i * a • b ∈ T
    | smul a b _ hb => rw [mul_smul_comm]; /-> ⊢ a • (X i * b) ∈ T -/ exact T.smul_mem _ hb

/-- Complex conjugation of polynomial functions. -/
def cj : P3 →+* P3 := eval₂Hom (C.comp (starRingEnd ℂ)) ![-X 2, X 1, -X 0]
@[simp] lemma cj_C (a : ℂ) : cj (C a) = C (starRingEnd ℂ a) := by simp [cj]
@[simp] lemma cj_X (i : Fin 3) : cj (X i) = ![-X 2, X 1, -X 0] i := by simp [cj]
lemma cj_smul (a : ℝ) (p : P3) : cj (a • p) = a • cj p := by simp [Algebra.smul_def]
lemma cj_pd (p : P3) : cj (pd 0 p) = -pd 2 (cj p) ∧ cj (pd 1 p) = pd 1 (cj p) ∧
    cj (pd 2 p) = -pd 0 (cj p) := by
  induction p using MvPolynomial.induction_on with
  --> a : ℂ
  --> ⊢ cj ((pd 0) (C a)) = -(pd 2) (cj (C a)) ∧ cj ((pd 1) (C a)) = (pd 1) (cj (C a)) ∧ cj ((pd 2) (C a)) = -(pd 0) (cj (C a))
  | C a => simp
  --> p q : MvPolynomial (Fin 3) ℂ
  --> hp : cj ((pd 0) p) = -(pd 2) (cj p) ∧ cj ((pd 1) p) = (pd 1) (cj p) ∧ cj ((pd 2) p) = -(pd 0) (cj p)
  --> hq : cj ((pd 0) q) = -(pd 2) (cj q) ∧ cj ((pd 1) q) = (pd 1) (cj q) ∧ cj ((pd 2) q) = -(pd 0) (cj q)
  --> ⊢ cj ((pd 0) (p + q)) = -(pd 2) (cj (p + q)) ∧ cj ((pd 1) (p + q)) = (pd 1) (cj (p + q)) ∧ cj ((pd 2) (p + q)) = -(pd 0) (cj (p + q))
  | add p q hp hq => simp [hp, hq, add_comm]
  --> p : MvPolynomial (Fin 3) ℂ;  i : Fin 3
  --> hp : cj ((pd 0) p) = -(pd 2) (cj p) ∧ cj ((pd 1) p) = (pd 1) (cj p) ∧ cj ((pd 2) p) = -(pd 0) (cj p)
  --> ⊢ cj ((pd 0) (p * X i)) = -(pd 2) (cj (p * X i)) ∧ cj ((pd 1) (p * X i)) = (pd 1) (cj (p * X i)) ∧ cj ((pd 2) (p * X i)) = -(pd 0) (cj (p * X i))
  | mul_X p i hp => fin_cases i <;> simp [pd_mul, hp]

/-- The rules of integration by parts for a Gaussian weight. -/
structure Gs (t : ℝ) (I : P3 →ₗ[ℝ] ℂ) : Prop where
  a : ∀ p, I (X 0 * p) = -t * I (pd 2 p)
  b : ∀ p, I (X 1 * p) = t / 2 * I (pd 1 p)
  c : ∀ p, I (X 2 * p) = -t * I (pd 0 p)

def nu0 (t : ℝ) (n l : ℕ) : ℝ := l.factorial * n.factorial * gam (l + n) / gam l * t ^ (l + 2 * n)

lemma Gs.orthH {t : ℝ} {I : P3 →ₗ[ℝ] ℂ} (h : Gs t I) (l l' k k' : ℕ) (hk : k ≤ 2 * l) (hk' : k' ≤ 2 * l') :
    ((2 * l).choose k : ℂ) * I (cj (H l k) * H l' k') =
      if l = l' ∧ k = k' then l.factorial * t ^ l * I 1 else 0 := by
  have d1 : ∀ p q, I (cj (Dp p) * q) = I (cj p * Dm q) := by
    intro p q
    --> p q : P3
    have e : cj (Dp p) * q = cj p * Dm q - Dm (cj p * q) := by simp [Dp, Dm, cj_pd, pd_mul]; /-> ⊢ (-(X 1 * (pd 2) (cj p)) + -(X 1 * (pd 2) (cj p)) + -(X 0 * (pd 1) (cj p))) * q = cj p * (X 1 * (pd 2) q + X 1 * (pd 2) q + X 0 * (pd 1) q) - (X 1 * ((pd 2) (cj p) * q + cj p * (pd 2) q) + X 1 * ((pd 2) (cj p) * q + cj p * (pd 2) q) + X 0 * ((pd 1) (cj p) * q + cj p * (pd 1) q)) -/ ring
    have : ∀ r, I (Dm r) = 0 := by intro r; simp [Dm, h.a, h.b]; /-> r : P3  ⊢ ↑t / 2 * I ((pd 1) ((pd 2) r)) + ↑t / 2 * I ((pd 1) ((pd 2) r)) + -(↑t * I ((pd 1) ((pd 2) r))) = 0 -/ ring
    rw [e, map_sub, this, sub_zero]
  have d2 : ∀ p q, I (cj p * Dp q) = I (cj (Dm p) * q) := by
    intro p q
    --> p q : P3
    have e : cj (Dm p) * q = cj p * Dp q - Dp (cj p * q) := by simp [Dp, Dm, cj_pd, pd_mul]; /-> ⊢ (-(X 1 * (pd 0) (cj p)) + -(X 1 * (pd 0) (cj p)) + -(X 2 * (pd 1) (cj p))) * q = cj p * (X 1 * (pd 0) q + X 1 * (pd 0) q + X 2 * (pd 1) q) - (X 1 * ((pd 0) (cj p) * q + cj p * (pd 0) q) + X 1 * ((pd 0) (cj p) * q + cj p * (pd 0) q) + X 2 * ((pd 1) (cj p) * q + cj p * (pd 1) q)) -/ ring
    have : ∀ r, I (Dp r) = 0 := by intro r; simp [Dp, h.c, h.b]; /-> r : P3  ⊢ ↑t / 2 * I ((pd 0) ((pd 1) r)) + ↑t / 2 * I ((pd 0) ((pd 1) r)) + -(↑t * I ((pd 0) ((pd 1) r))) = 0 -/ ring
    rw [e, map_sub, this, sub_zero]
  induction k generalizing k' with
  | zero =>
    --> hk : 0 ≤ 2 * l
    --> ⊢ ↑((2 * l).choose 0) * I (cj (H l 0) * H l' k') = if l = l' ∧ 0 = k' then ↑l.factorial * ↑t ^ l * I 1 else 0
    cases k' with
    --> hk' : k' + 1 ≤ 2 * l'
    --> ⊢ ↑((2 * l).choose 0) * I (cj (H l 0) * H l' (k' + 1)) = if l = l' ∧ 0 = k' + 1 then ↑l.factorial * ↑t ^ l * I 1 else 0
    | succ k' => rw [H.eq_2, mul_smul_comm, map_smul, d2, Dm_H _ _ hk]; /-> ⊢ ↑((2 * l).choose 0) * (2 * ↑l' - ↑k')⁻¹ • I (cj (↑0 • H l (0 - 1)) * H l' k') = … -/ simp
    | zero =>
      --> hk' : 0 ≤ 2 * l'
      --> ⊢ ↑((2 * l).choose 0) * I (cj (H l 0) * H l' 0) = if l = l' ∧ 0 = 0 then ↑l.factorial * ↑t ^ l * I 1 else 0
      simp only [H, Nat.choose_zero_right, Nat.cast_one, one_mul, and_true]
      --> ⊢ I (cj (X 0 ^ l) * X 0 ^ l') = if l = l' then ↑l.factorial * ↑t ^ l * I 1 else 0
      clear hk hk'
      induction l generalizing l' with
      --> ⊢ I (cj (X 0 ^ 0) * X 0 ^ l') = if 0 = l' then ↑(Nat.factorial 0) * ↑t ^ 0 * I 1 else 0
      | zero => cases l' <;> simp [pow_succ', h.a, pd_pow]
      | succ l ih =>
        --> ih : ∀ (l' : ℕ), I (cj (X 0 ^ l) * X 0 ^ l') = if l = l' then ↑l.factorial * ↑t ^ l * I 1 else 0
        --> ⊢ I (cj (X 0 ^ (l + 1)) * X 0 ^ l') = if l + 1 = l' then ↑(l + 1).factorial * ↑t ^ (l + 1) * I 1 else 0
        have e : cj (X 0 ^ (l + 1)) * X 0 ^ l' = -(X 2 * (cj (X 0 ^ l) * X 0 ^ l')) := by
          rw [pow_succ, map_mul]; simp only [cj_X, Matrix.cons_val_zero]; /-> ⊢ cj (X 0 ^ l) * -X 2 * X 0 ^ l' = -(X 2 * (cj (X 0 ^ l) * X 0 ^ l')) -/ ring
        have e2 : pd 0 (cj (X 0 ^ l)) = 0 := by rw [← neg_eq_zero, ← (cj_pd _).2.2, (pd_pow l).2.1, map_zero]
        have e3 : pd 0 (X 0 ^ l' : P3) = (l' : ℝ) • X 0 ^ (l' - 1) := by
          show pderiv 0 _ = _; /-> ⊢ (pderiv 0) (X 0 ^ l') = ↑l' • X 0 ^ (l' - 1) -/ simp [Algebra.smul_def]
        rw [e, map_neg, h.c, pd_mul, e2, e3, zero_mul, zero_add, mul_smul_comm, map_smul, ih]
        --> ⊢ -(-↑t * ↑l' • if l = l' - 1 then ↑l.factorial * ↑t ^ l * I 1 else 0) = …
        cases l' with
        --> e : cj (X 0 ^ (l + 1)) * X 0 ^ 0 = -(X 2 * (cj (X 0 ^ l) * X 0 ^ 0))
        --> e3 : (pd 0) (X 0 ^ 0) = ↑0 • X 0 ^ (0 - 1)
        --> ⊢ -(-↑t * ↑0 • if l = 0 - 1 then ↑l.factorial * ↑t ^ l * I 1 else 0) = if l + 1 = 0 then … else 0
        | zero => simp
        | succ l' =>
          --> e : cj (X 0 ^ (l + 1)) * X 0 ^ (l' + 1) = -(X 2 * (cj (X 0 ^ l) * X 0 ^ (l' + 1)))
          --> e3 : (pd 0) (X 0 ^ (l' + 1)) = ↑(l' + 1) • X 0 ^ (l' + 1 - 1)
          --> ⊢ -(-↑t * ↑(l' + 1) • if l = l' + 1 - 1 then ↑l.factorial * ↑t ^ l * I 1 else 0) = if l + 1 = l' + 1 then … else 0
          by_cases hl : l = l'
          --> hl : l = l'
          · subst hl; simp [Nat.factorial_succ]; /-> e : cj (X 0 ^ (l + 1)) * X 0 ^ (l + 1) = -(X 2 * (cj (X 0 ^ l) * X 0 ^ (l + 1)));  e3 : (pd 0) (X 0 ^ (l + 1)) = ↑(l + 1) • X 0 ^ (l + 1 - 1)  ⊢ ↑t * ((↑l + 1) * (↑l.factorial * ↑t ^ l * I 1)) = (↑l + 1) * ↑l.factorial * ↑t ^ (l + 1) * I 1 -/ ring
          --> hl : ¬l = l'
          · simp [hl]
  | succ k ih =>
    --> ih : ∀ (k' : ℕ), k ≤ 2 * l → k' ≤ 2 * l' → ↑((2 * l).choose k) * I (cj (H l k) * H l' k') = if l = l' ∧ k = k' then ↑l.factorial * ↑t ^ l * I 1 else 0
    --> hk : k + 1 ≤ 2 * l
    --> ⊢ ↑((2 * l).choose (k + 1)) * I (cj (H l (k + 1)) * H l' k') = if l = l' ∧ k + 1 = k' then ↑l.factorial * ↑t ^ l * I 1 else 0
    rw [H, cj_smul, smul_mul_assoc, map_smul, d1, Dm_H _ _ hk', mul_smul_comm _ (cj _), map_smul]
    --> ⊢ ↑((2 * l).choose (k + 1)) * (2 * ↑l - ↑k)⁻¹ • ↑k' • I (cj (H l k) * H l' (k' - 1)) = …
    cases k' with
    --> hk' : 0 ≤ 2 * l'
    --> ⊢ ↑((2 * l).choose (k + 1)) * (2 * ↑l - ↑k)⁻¹ • ↑0 • I (cj (H l k) * H l' (0 - 1)) = if l = l' ∧ k + 1 = 0 then ↑l.factorial * ↑t ^ l * I 1 else 0
    | zero => simp
    | succ k' =>
      --> hk' : k' + 1 ≤ 2 * l'
      --> ⊢ ↑((2 * l).choose (k + 1)) * (2 * ↑l - ↑k)⁻¹ • ↑(k' + 1) • I (cj (H l k) * H l' (k' + 1 - 1)) = if l = l' ∧ k + 1 = k' + 1 then ↑l.factorial * ↑t ^ l * I 1 else 0
      have hk0 : (2 * l - k : ℂ) ≠ 0 := by rw [sub_ne_zero]; norm_cast; omega
      have hc : ((2 * l).choose (k + 1) : ℂ) * (k + 1) = (2 * l).choose k * (2 * l - k) := by
        have := congrArg (Nat.cast : ℕ → ℂ) (Nat.choose_succ_right_eq (2 * l) k)
        --> this : ↑((2 * l).choose (k + 1) * (k + 1)) = ↑((2 * l).choose k * (2 * l - k))
        push_cast [show k ≤ 2 * l by omega] at this; /-> this : ↑((2 * l).choose (k + 1)) * (↑k + 1) = ↑((2 * l).choose k) * (2 * ↑l - ↑k) -/ exact this
      have := ih k' (by omega) (by omega)
      --> this : ↑((2 * l).choose k) * I (cj (H l k) * H l' k') = if l = l' ∧ k = k' then ↑l.factorial * ↑t ^ l * I 1 else 0
      simp only [Nat.add_sub_cancel, Nat.add_right_cancel_iff, Complex.real_smul]
      --> ⊢ ↑((2 * l).choose (k + 1)) * (↑(2 * ↑l - ↑k)⁻¹ * (↑↑(k' + 1) * I (cj (H l k) * H l' k'))) = if l = l' ∧ k = k' then ↑l.factorial * ↑t ^ l * I 1 else 0
      split_ifs at this ⊢ with hh
      --> hh : l = l' ∧ k = k'
      --> this : ↑((2 * l).choose k) * I (cj (H l k) * H l' k') = ↑l.factorial * ↑t ^ l * I 1
      --> ⊢ … = ↑l.factorial * ↑t ^ l * I 1
      · rw [← this, ← hh.2]; push_cast; field_simp; /-> ⊢ ↑((2 * l).choose (k + 1)) * (↑k + 1) * I (cj (H l k) * H l' k) = (2 * ↑l - ↑k) * I (cj (H l k) * H l' k) * ↑((2 * l).choose k) -/ linear_combination I (cj (H l k) * H l' k) * hc
      --> hh : ¬(l = l' ∧ k = k');  this : ↑((2 * l).choose k) * I (cj (H l k) * H l' k') = 0
      --> ⊢ ↑((2 * l).choose (k + 1)) * (↑(2 * ↑l - ↑k)⁻¹ * (↑↑(k' + 1) * I (cj (H l k) * H l' k'))) = 0
      · rw [(mul_eq_zero.1 this).resolve_left (by norm_cast; exact (Nat.choose_pos (by omega)).ne')]; /-> ⊢ ↑((2 * l).choose (k + 1)) * (↑(2 * ↑l - ↑k)⁻¹ * (↑↑(k' + 1) * 0)) = 0 -/ simp

lemma Gs.orth {t : ℝ} {I : P3 →ₗ[ℝ] ℂ} (h : Gs t I) (n n' l l' k k' : ℕ) (hk : k ≤ 2 * l) (hk' : k' ≤ 2 * l') :
    ((2 * l).choose k : ℂ) * I (cj (lag t n l k) * lag t n' l' k') =
      if n = n' ∧ l = l' ∧ k = k' then nu0 t n l * I 1 else 0 := by
  let S : P3 → P3 := fun p => sq3 * p - t • Eu p - (3 * t / 2) • p + (t ^ 2 / 4) • La p
  have hS : ∀ n l k, lag t (n + 1) l k = S (lag t n l k) := by
    intro n l k; simp only [S, s_lag, Eu_lag, La_lag]; /-> hk : k✝ ≤ 2 * l✝  ⊢ lag t (n + 1) l k = lag t (n + 1) l k + (t * (2 * ↑n + ↑l + 3 / 2)) • lag t n l k + (t ^ 2 * ↑n * (↑n + ↑l + 1 / 2)) • lag t (n - 1) l k - t • ((2 * ↑n + ↑l) • lag t n l k + (2 * t * ↑n * (↑n + ↑l + 1 / 2)) • lag t (n - 1) l k) - (3 * t / 2) • lag t n l k + (t ^ 2 / 4) • (4 * ↑n * (↑n + ↑l + 1 / 2)) • lag t (n - 1) l k -/ module
  have hc : ∀ p, cj (S p) = S (cj p) := by
    intro p; simp only [S, map_add, map_sub, cj_smul]; simp [sq3, Eu, La, cj_pd, Algebra.smul_def]; /-> p : P3  ⊢ (X 1 * X 1 - X 2 * X 0) * cj p - C ↑t * (X 2 * (pd 2) (cj p) + X 1 * (pd 1) (cj p) + X 0 * (pd 0) (cj p)) = (X 1 * X 1 - X 0 * X 2) * cj p - C ↑t * (X 0 * (pd 0) (cj p) + X 1 * (pd 1) (cj p) + X 2 * (pd 2) (cj p)) -/ ring
  have adj : ∀ p q, I (S p * q) = t ^ 2 / 4 * I (p * La q) := by
    intro p q
    --> p q : P3
    have e1 : sq3 * p * q = X 1 * (X 1 * (p * q)) - X 0 * (X 2 * (p * q)) := by unfold sq3; /-> ⊢ (X 1 * X 1 - X 0 * X 2) * p * q = X 1 * (X 1 * (p * q)) - X 0 * (X 2 * (p * q)) -/ ring
    simp only [S, add_mul, sub_mul, smul_mul_assoc, e1]
    --> ⊢ I (X 1 * (X 1 * (p * q)) - X 0 * (X 2 * (p * q)) - t • (Eu p * q) - (3 * t / 2) • (p * q) + (t ^ 2 / 4) • (La p * q)) = ↑t ^ 2 / 4 * I (p * La q)
    simp [Eu, La, add_mul, sub_mul, mul_add, mul_sub, mul_assoc, h.a, h.b, h.c, pd_mul]
    ring
  induction n generalizing n' with
  | zero =>
    --> ⊢ ↑((2 * l).choose k) * I (cj (lag t 0 l k) * lag t n' l' k') = if 0 = n' ∧ l = l' ∧ k = k' then ↑(nu0 t 0 l) * I 1 else 0
    cases n' with
    --> ⊢ ↑((2 * l).choose k) * I (cj (lag t 0 l k) * lag t 0 l' k') = if 0 = 0 ∧ l = l' ∧ k = k' then ↑(nu0 t 0 l) * I 1 else 0
    | zero => rw [lag_0, lag_0, h.orthH _ _ _ _ hk hk']; /-> ⊢ (if l = l' ∧ k = k' then ↑l.factorial * ↑t ^ l * I 1 else 0) = … -/ simp [nu0, (gam_pos _).ne']
    | succ n' =>
      --> ⊢ ↑((2 * l).choose k) * I (cj (lag t 0 l k) * lag t (n' + 1) l' k') = if 0 = n' + 1 ∧ l = l' ∧ k = k' then ↑(nu0 t 0 l) * I 1 else 0
      have : ∀ p, La (cj p) = cj (La p) := by intro p; /-> p : P3 -/ simp [La, cj_pd]
      rw [hS, mul_comm (cj _), adj, this, La_lag]; /-> ⊢ ↑((2 * l).choose k) * (↑t ^ 2 / 4 * I (lag t n' l' k' * cj ((4 * ↑0 * (↑0 + ↑l + 1 / 2)) • lag t (0 - 1) l k))) = … -/ simp
  | succ n ih =>
    --> ih : ∀ (n' : ℕ), ↑((2 * l).choose k) * I (cj (lag t n l k) * lag t n' l' k') = if n = n' ∧ l = l' ∧ k = k' then ↑(nu0 t n l) * I 1 else 0
    --> ⊢ ↑((2 * l).choose k) * I (cj (lag t (n + 1) l k) * lag t n' l' k') = if n + 1 = n' ∧ l = l' ∧ k = k' then ↑(nu0 t (n + 1) l) * I 1 else 0
    rw [hS, hc, adj, La_lag, mul_smul_comm, map_smul, Complex.real_smul, mul_left_comm, mul_left_comm (Nat.cast _), ih]
    --> ⊢ ↑t ^ 2 / 4 * (↑(4 * ↑n' * (↑n' + ↑l' + 1 / 2)) * if n = n' - 1 ∧ l = l' ∧ k = k' then ↑(nu0 t n l) * I 1 else 0) = …
    cases n' with
    --> ⊢ ↑t ^ 2 / 4 * (↑(4 * ↑0 * (↑0 + ↑l' + 1 / 2)) * if n = 0 - 1 ∧ l = l' ∧ k = k' then ↑(nu0 t n l) * I 1 else 0) = if n + 1 = 0 ∧ l = l' ∧ k = k' then ↑(nu0 t (n + 1) l) * I 1 else 0
    | zero => simp
    | succ n' =>
      --> ⊢ ↑t ^ 2 / 4 * (↑(4 * ↑(n' + 1) * (↑(n' + 1) + ↑l' + 1 / 2)) * if n = n' + 1 - 1 ∧ l = l' ∧ k = k' then ↑(nu0 t n l) * I 1 else 0) = if n + 1 = n' + 1 ∧ l = l' ∧ k = k' then ↑(nu0 t (n + 1) l) * I 1 else 0
      simp only [Nat.add_sub_cancel, Nat.add_right_cancel_iff]
      --> ⊢ ↑t ^ 2 / 4 * (… * if n = n' ∧ l = l' ∧ k = k' then ↑(nu0 t n l) * I 1 else 0) = if n = n' ∧ l = l' ∧ k = k' then ↑(nu0 t (n + 1) l) * I 1 else 0
      split_ifs with hh
      --> hh : n = n' ∧ l = l' ∧ k = k'
      --> ⊢ ↑t ^ 2 / 4 * (↑(4 * ↑(n' + 1) * (↑(n' + 1) + ↑l' + 1 / 2)) * (↑(nu0 t n l) * I 1)) = ↑(nu0 t (n + 1) l) * I 1
      · obtain ⟨rfl, rfl, -⟩ := hh
        --> hk' : k' ≤ 2 * l
        --> ih : ∀ (n' : ℕ), ↑((2 * l).choose k) * I (cj (lag t n l k) * lag t n' l k') = if n = n' ∧ l = l ∧ k = k' then ↑(nu0 t n l) * I 1 else 0
        --> ⊢ ↑t ^ 2 / 4 * (↑(4 * ↑(n + 1) * (↑(n + 1) + ↑l + 1 / 2)) * (↑(nu0 t n l) * I 1)) = ↑(nu0 t (n + 1) l) * I 1
        simp only [nu0, ← add_assoc l, gam_succ, Nat.factorial_succ]; push_cast; /-> ⊢ ↑t ^ 2 / 4 * (4 * (↑n + 1) * (↑n + 1 + ↑l + 1 / 2) * (↑l.factorial * ↑n.factorial * ↑(gam (l + n)) / ↑(gam l) * ↑t ^ (l + 2 * n) * I 1)) = ↑l.factorial * ((↑n + 1) * ↑n.factorial) * (↑(gam (l + n)) * (↑l + ↑n + 3 / 2)) / ↑(gam l) * ↑t ^ (l + 2 * (n + 1)) * I 1 -/ ring
      --> hh : ¬(n = n' ∧ l = l' ∧ k = k')
      --> ⊢ ↑t ^ 2 / 4 * (↑(4 * ↑(n' + 1) * (↑(n' + 1) + ↑l' + 1 / 2)) * 0) = 0
      · simp

def Orb (E : ℕ) : Finset (ℕ × ℕ) := {a ∈ range (E + 1) ×ˢ range (E + 1) | 2 * a.1 + a.2 ≤ E}
lemma mem_Orb {E : ℕ} {a : ℕ × ℕ} : a ∈ Orb E ↔ 2 * a.1 + a.2 ≤ E := by simp [Orb]; /-> ⊢ 2 * a.1 + a.2 ≤ E → a.1 ≤ E ∧ a.2 ≤ E -/ omega

end Poly
end HP
end
/-! Positive kernels, and the reduction of rotation-invariant kernels by angular momentum. -/
noncomputable section
namespace HP
section Sl2
open Finset

def Pos {ι : Type} (S : Finset ι) (m : ι → ι → ℝ) : Prop :=
  ∀ x : ι → ℝ, 0 ≤ ∑ i ∈ S, ∑ j ∈ S, x i * m i j * x j

open scoped MatrixOrder in
lemma Pos.tr {ι : Type} {S : Finset ι} {k m : ι → ι → ℝ} (hk : Pos S k) (hm : Pos S m)
    (hs : ∀ i j, m i j = m j i) : 0 ≤ ∑ i ∈ S, ∑ j ∈ S, k i j * m i j := …  -- left out, as it's proved elsewhere

lemma Pos.pull {ι κ : Type} [DecidableEq κ] {T : Finset κ} {m : κ → κ → ℝ} (h : Pos T m) (S : Finset ι) (f : ι → κ)
    (p : ι → Prop) [DecidablePred p] (hp : ∀ i ∈ S, p i → f i ∈ T) :
    Pos S fun i j => if p i ∧ p j then m (f i) (f j) else 0 := by
  intro x
  --> x : ι → ℝ
  --> ⊢ 0 ≤ ∑ i ∈ S, ∑ j ∈ S, x i * (fun i j => if p i ∧ p j then m (f i) (f j) else 0) i j * x j
  have e : ∀ g : κ → ℝ, ∑ a ∈ T, (∑ i ∈ S, if f i = a then (if p i then x i else 0) else 0) * g a =
      ∑ i ∈ S, (if p i then x i else 0) * g (f i) := by
    intro g; simp only [sum_mul]; rw [sum_comm]
    --> g : κ → ℝ  ⊢ ∑ y ∈ S, ∑ x_1 ∈ T, (if f y = x_1 then if p y then x y else 0 else 0) * g x_1 = …
    refine sum_congr rfl fun i hi => ?_
    --> i : ι;  hi : i ∈ S
    --> ⊢ ∑ x_1 ∈ T, (if f i = x_1 then if p i then x i else 0 else 0) * g x_1 = (if p i then x i else 0) * g (f i)
    by_cases h : p i <;> simp [h, hp i hi]
  refine (h fun a => ∑ i ∈ S, if f i = a then (if p i then x i else 0) else 0).trans_eq ?_
  --> ⊢ (∑ i ∈ T, ∑ j ∈ T, (∑ i_1 ∈ S, if f i_1 = i then if p i_1 then x i_1 else 0 else 0) * m i j * ∑ i ∈ S, if f i = j then if p i then x i else 0 else 0) = …
  simp only [mul_assoc, ← mul_sum, mul_comm (m _ _), e]
  --> ⊢ ∑ i ∈ S, (if p i then x i else 0) * ∑ i_1 ∈ S, (if p i_1 then x i_1 else 0) * m (f i) (f i_1) = ∑ x_1 ∈ S, x x_1 * ∑ i ∈ S, (if p x_1 ∧ p i then m (f x_1) (f i) else 0) * x i
  simp only [mul_sum]
  --> ⊢ ∑ x_1 ∈ S, ∑ i ∈ S, (if p x_1 then x x_1 else 0) * ((if p i then x i else 0) * m (f x_1) (f i)) = ∑ x_1 ∈ S, ∑ i ∈ S, x x_1 * (… * x i)
  refine sum_congr rfl fun i _ => sum_congr rfl fun j _ => ?_
  --> i : ι;  x✝¹ : i ∈ S;  j : ι;  x✝ : j ∈ S
  --> ⊢ (if p i then x i else 0) * ((if p j then x j else 0) * m (f i) (f j)) = x i * ((if p i ∧ p j then m (f i) (f j) else 0) * x j)
  by_cases h : p i <;> by_cases h' : p j <;> simp [h, h', mul_comm]

lemma Pos.congr {ι : Type} {S : Finset ι} {k m : ι → ι → ℝ} (h : Pos S k)
    (e : ∀ i ∈ S, ∀ j ∈ S, k i j = m i j) : Pos S m := fun x =>
  (h x).trans_eq (sum_congr rfl fun i hi => sum_congr rfl fun j hj => by rw [e i hi j hj])
lemma Pos.add {ι : Type} {S : Finset ι} {k m : ι → ι → ℝ} (h : Pos S k) (h' : Pos S m) :
    Pos S fun i j => k i j + m i j := fun x => by
  simpa only [mul_add, add_mul, sum_add_distrib] using add_nonneg (h x) (h' x)

abbrev Arr := ℕ → ℕ → ℝ
def up (a k : ℕ) : ℝ := if k = 0 then 0 else a + 1 - k
@[simp] lemma up_zero (a : ℕ) : up a 0 = 0 := rfl
@[simp] lemma up_succ (a k : ℕ) : up a (k + 1) = a - k := by simp [up]
def Rs (a b : ℕ) (Y : Arr) : Arr := fun p q => up a p * Y (p - 1) q + up b q * Y p (q - 1)
def Ls (Y : Arr) : Arr := fun p q => (p + 1) * Y (p + 1) q + (q + 1) * Y p (q + 1)
def Supp (a b : ℕ) (Y : Arr) : Prop := ∀ p q, a < p ∨ b < q → Y p q = 0
def Y (a b j : ℕ) : ℕ → Arr
  | 0 => fun p q => if p + q = j then (-1) ^ p * j.choose p else 0
  | m + 1 => Rs a b (Y a b j m)

lemma up_mul {a p : ℕ} {x : ℝ} (h : p ≠ 0 → p ≠ a + 1 → x = 0) : up a p * x = 0 := by
  by_cases h0 : p = 0; /-> h0 : p = 0 -/ simp [h0]
  --> h0 : ¬p = 0
  by_cases h1 : p = a + 1; /-> h1 : p = a + 1 -/ simp [h1]
  --> h1 : ¬p = a + 1
  simp [h h0 h1]

lemma Y_lev (a b j m p q : ℕ) (h : p + q ≠ j + m) : Y a b j m p q = 0 := by
  induction m generalizing p q with
  --> h : p + q ≠ j + 0  ⊢ Y a b j 0 p q = 0
  | zero => exact if_neg h
  --> ih : ∀ (p q : ℕ), p + q ≠ j + m → Y a b j m p q = 0;  h : p + q ≠ j + (m + 1)
  --> ⊢ Y a b j (m + 1) p q = 0
  | succ m ih => rw [Y, Rs, up_mul fun _ _ => ih _ _ (by omega), up_mul fun _ _ => ih _ _ (by omega), add_zero]
lemma Y_supp {a b j : ℕ} (ha : j ≤ a) (hb : j ≤ b) (m : ℕ) : Supp a b (Y a b j m) := by
  induction m with
  --> ⊢ Supp a b (Y a b j 0)
  | zero => intro p q h; /-> p q : ℕ;  h : a < p ∨ b < q  ⊢ Y a b j 0 p q = 0 -/ exact if_neg (by omega)
  | succ m ih =>
    --> ih : Supp a b (Y a b j m)  ⊢ Supp a b (Y a b j (m + 1))
    intro p q h
    --> p q : ℕ;  h : a < p ∨ b < q  ⊢ Y a b j (m + 1) p q = 0
    rw [Y, Rs, up_mul fun _ _ => ih _ _ (by omega), up_mul fun _ _ => ih _ _ (by omega), add_zero]
lemma Y_swap (a b j m p q : ℕ) : Y b a j m q p = (-1) ^ j * Y a b j m p q := by
  induction m generalizing p q with
  | zero =>
    --> ⊢ Y b a j 0 q p = (-1) ^ j * Y a b j 0 p q
    simp only [Y, add_comm q p]; split_ifs with h
    --> h : p + q = j  ⊢ (-1) ^ q * ↑(j.choose q) = (-1) ^ j * ((-1) ^ p * ↑(j.choose p))
    · subst h; rw [Nat.choose_symm_add, ← mul_assoc, ← pow_add, show p + q + p = 2 * p + q by ring, pow_add, pow_mul]; /-> ⊢ (-1) ^ q * ↑((p + q).choose q) = ((-1) ^ 2) ^ p * (-1) ^ q * ↑((p + q).choose q) -/ simp
    --> h : ¬p + q = j  ⊢ 0 = (-1) ^ j * 0
    · simp
  --> ih : ∀ (p q : ℕ), Y b a j m q p = (-1) ^ j * Y a b j m p q
  --> ⊢ Y b a j (m + 1) q p = (-1) ^ j * Y a b j (m + 1) p q
  | succ m ih => simp only [Y, Rs, ih]; /-> ⊢ up b q * ((-1) ^ j * Y a b j m p (q - 1)) + up a p * ((-1) ^ j * Y a b j m (p - 1) q) = (-1) ^ j * (up a p * Y a b j m (p - 1) q + up b q * Y a b j m p (q - 1)) -/ ring
lemma Ls_Y (a b j m p q : ℕ) : Ls (Y a b j m) p q = m * (a + b + 1 - 2 * j - m) * Y a b j (m - 1) p q := by
  induction m generalizing p q with
  | zero =>
    --> ⊢ Ls (Y a b j 0) p q = ↑0 * (↑a + ↑b + 1 - 2 * ↑j - ↑0) * Y a b j (0 - 1) p q
    simp only [Ls, Y, show p + 1 + q = p + (q + 1) by ring]; split_ifs with h
    --> h : p + (q + 1) = j
    --> ⊢ (↑p + 1) * ((-1) ^ (p + 1) * ↑(j.choose (p + 1))) + (↑q + 1) * ((-1) ^ p * ↑(j.choose p)) = …
    · have := congrArg (Nat.cast : ℕ → ℝ) (Nat.choose_succ_right_eq j p)
      --> this : ↑(j.choose (p + 1) * (p + 1)) = ↑(j.choose p * (j - p))
      rw [show j - p = q + 1 by omega] at this; push_cast at this ⊢
      --> this : ↑(j.choose (p + 1)) * (↑p + 1) = ↑(j.choose p) * (↑q + 1)
      --> ⊢ … = 0 * (↑a + ↑b + 1 - 2 * ↑j - 0) * Y a b j 0 p q
      linear_combination (-(-1) ^ p) * this
    --> h : ¬p + (q + 1) = j
    --> ⊢ (↑p + 1) * 0 + (↑q + 1) * 0 = ↑0 * (↑a + ↑b + 1 - 2 * ↑j - ↑0) * Y a b j (0 - 1) p q
    · simp
  | succ m ih =>
    --> ih : ∀ (p q : ℕ), Ls (Y a b j m) p q = ↑m * (↑a + ↑b + 1 - 2 * ↑j - ↑m) * Y a b j (m - 1) p q
    --> ⊢ Ls (Y a b j (m + 1)) p q = ↑(m + 1) * (↑a + ↑b + 1 - 2 * ↑j - ↑(m + 1)) * Y a b j (m + 1 - 1) p q
    have e : ∀ W : Arr, Ls (Rs a b W) p q = Rs a b (Ls W) p q + (a + b - 2 * (p + q)) * W p q := by
      intro W; /-> W : Arr -/ cases p <;> cases q <;> simp [Ls, Rs] <;> ring
    have e2 : (p + q : ℝ) * Y a b j m p q = (j + m) * Y a b j m p q := by
      by_cases h : p + q = j + m
      --> h : p + q = j + m
      · norm_cast; /-> ⊢ ↑(p + q) * Y a b j m p q = ↑(j + m) * Y a b j m p q -/ rw [h]
      --> h : ¬p + q = j + m
      · simp [Y_lev _ _ _ _ _ _ h]
    have e3 : (m : ℝ) * Rs a b (Y a b j (m - 1)) p q = m * Y a b j m p q := by cases m <;> simp [Y]
    rw [Y, e, Nat.add_sub_cancel]; simp only [Rs, ih] at e3 ⊢; push_cast
    --> e3 : ↑m * (up a p * Y a b j (m - 1) (p - 1) q + up b q * Y a b j (m - 1) p (q - 1)) = ↑m * Y a b j m p q
    --> ⊢ up a p * (↑m * (↑a + ↑b + 1 - 2 * ↑j - ↑m) * Y a b j (m - 1) (p - 1) q) + up b q * (↑m * (↑a + ↑b + 1 - 2 * ↑j - ↑m) * Y a b j (m - 1) p (q - 1)) + (↑a + ↑b - 2 * (↑p + ↑q)) * Y a b j m p q = (↑m + 1) * (↑a + ↑b + 1 - 2 * ↑j - (↑m + 1)) * Y a b j m p q
    linear_combination (a + b + 1 - 2 * j - m : ℝ) * e3 - 2 * e2

lemma lev_class (a b j : ℕ) (W : Arr) (h : ∀ p q, p + q + 1 = j → Ls W p q = 0) (p q : ℕ) (hj : p + q = j) :
    W p q = W 0 j * Y a b j 0 p q := by
  induction p generalizing q with
  --> hj : 0 + q = j  ⊢ W 0 q = W 0 j * Y a b j 0 0 q
  | zero => simp at hj; /-> hj : q = j -/ simp [Y, hj]
  | succ p ih =>
    --> ih : ∀ (q : ℕ), p + q = j → W p q = W 0 j * Y a b j 0 p q;  hj : p + 1 + q = j
    --> ⊢ W (p + 1) q = W 0 j * Y a b j 0 (p + 1) q
    have h1 := h p q (by omega); have h2 := Ls_Y a b j 0 p q
    --> h1 : Ls W p q = 0;  h2 : Ls (Y a b j 0) p q = ↑0 * (↑a + ↑b + 1 - 2 * ↑j - ↑0) * Y a b j (0 - 1) p q
    simp only [Ls, ih (q + 1) (by omega)] at h1 h2
    --> h2 : (↑p + 1) * Y a b j 0 (p + 1) q + (↑q + 1) * Y a b j 0 p (q + 1) = …
    --> h1 : (↑p + 1) * W (p + 1) q + (↑q + 1) * (W 0 j * Y a b j 0 p (q + 1)) = 0
    apply mul_left_cancel₀ (show (p + 1 : ℝ) ≠ 0 by positivity)
    --> ⊢ (↑p + 1) * W (p + 1) q = (↑p + 1) * (W 0 j * Y a b j 0 (p + 1) q)
    push_cast at h2; /-> h2 : … = 0 * (↑a + ↑b + 1 - 2 * ↑j - 0) * Y a b j 0 p q -/ linear_combination h1 - W 0 j * h2

def eta0 (a b j k : ℕ) : ℝ := (a - k).factorial * (b - (j - k)).factorial
def eta (a b j k : ℕ) : ℝ := (-1) ^ k * eta0 a b j k / ∑ i ∈ range (j + 1), j.choose i * eta0 a b j i
def top (a b j : ℕ) (W : Arr) : ℝ := ∑ k ∈ range (j + 1), eta a b j k * W k (j - k)
lemma top_congr {a b j : ℕ} {W W' : Arr} (h : ∀ p q, p + q = j → W p q = W' p q) : top a b j W = top a b j W' :=
  sum_congr rfl fun k hk => by rw [h]; have := mem_range.1 hk; /-> this : k < j + 1  ⊢ k + (j - k) = j -/ omega
lemma top_mul (a b j : ℕ) (c : ℝ) (W : Arr) : top a b j (fun p q => c * W p q) = c * top a b j W := by
  simp only [top, mul_sum, mul_left_comm]
lemma top_mul' (a b j : ℕ) (c : ℝ) (W : Arr) : top a b j (fun p q => W p q * c) = top a b j W * c := by
  simp only [top, sum_mul, mul_assoc]
lemma top_add (a b j : ℕ) (W W' : Arr) : top a b j (fun p q => W p q + W' p q) = top a b j W + top a b j W' := by
  simp only [top, mul_add, sum_add_distrib]
lemma top_sub (a b j : ℕ) (W W' : Arr) : top a b j (fun p q => W p q - W' p q) = top a b j W - top a b j W' := by
  simp only [top, mul_sub, sum_sub_distrib]
lemma top_sum (a b j : ℕ) (S : Finset ℕ) (W : ℕ → Arr) :
    top a b j (fun p q => ∑ i ∈ S, W i p q) = ∑ i ∈ S, top a b j (W i) := by
  simp only [top, mul_sum]; /-> ⊢ ∑ x ∈ range (j + 1), ∑ i ∈ S, eta a b j x * W i x (j - x) = ∑ i ∈ S, ∑ k ∈ range (j + 1), eta a b j k * W i k (j - k) -/ exact sum_comm
lemma top_zero {a b j : ℕ} {W : Arr} (h : ∀ p q, p + q = j → W p q = 0) : top a b j W = 0 := by
  rw [top_congr h]; /-> ⊢ (top a b j fun p q => 0) = 0 -/ simp [top]
lemma top_Y {a b j : ℕ} (ha : j ≤ a) (hb : j ≤ b) (i m : ℕ) :
    top a b j (Y a b i m) = if m = 0 then if j = i then 1 else 0 else 0 := by
  cases m with
  | zero =>
    --> ⊢ top a b j (Y a b i 0) = if 0 = 0 then if j = i then 1 else 0 else 0
    rw [if_pos rfl]; split_ifs with h
    --> h : j = i  ⊢ top a b j (Y a b i 0) = 1
    · subst h
      --> ⊢ top a b j (Y a b j 0) = 1
      have : 0 < ∑ i ∈ range (j + 1), j.choose i * eta0 a b j i :=
        sum_pos (fun i hi => by have := Nat.choose_pos (mem_range_succ_iff.1 hi); unfold eta0; positivity) (by simp)
      rw [← div_self this.ne', sum_div]
      --> ⊢ top a b j (Y a b j 0) = ∑ i ∈ range (j + 1), ↑(j.choose i) * eta0 a b j i / ∑ i ∈ range (j + 1), ↑(j.choose i) * eta0 a b j i
      refine sum_congr rfl fun k hk => ?_
      --> k : ℕ;  hk : k ∈ range (j + 1)
      --> ⊢ eta a b j k * Y a b j 0 k (j - k) = ↑(j.choose k) * eta0 a b j k / …
      have := mem_range.1 hk
      --> this : k < j + 1
      have e : ((-1) ^ k * (-1) ^ k : ℝ) = 1 := by rw [← mul_pow]; /-> ⊢ (-1 * -1) ^ k = 1 -/ simp
      simp only [Y, eta]; rw [if_pos (by omega), div_mul_eq_mul_div]; congr 1
      --> ⊢ (-1) ^ k * eta0 a b j k * ((-1) ^ k * ↑(j.choose k)) = ↑(j.choose k) * eta0 a b j k
      linear_combination (j.choose k * eta0 a b j k) * e
    --> h : ¬j = i  ⊢ top a b j (Y a b i 0) = 0
    · exact top_zero fun p q _ => Y_lev _ _ _ _ _ _ (by omega)
  | succ m =>
    --> ⊢ top a b j (Y a b i (m + 1)) = if m + 1 = 0 then if j = i then 1 else 0 else 0
    simp only [top, Y, Rs, mul_add, sum_add_distrib]
    --> ⊢ ∑ x ∈ range (j + 1), eta a b j x * (up a x * Y a b i m (x - 1) (j - x)) + ∑ x ∈ range (j + 1), eta a b j x * (up b (j - x) * Y a b i m x (j - x - 1)) = …
    rw [sum_range_succ', sum_range_succ]
    --> ⊢ ∑ k ∈ range j, eta a b j (k + 1) * (up a (k + 1) * Y a b i m (k + 1 - 1) (j - (k + 1))) + eta a b j 0 * (up a 0 * Y a b i m (0 - 1) (j - 0)) + (∑ x ∈ range j, … + eta a b j j * (up b (j - j) * Y a b i m j (j - j - 1))) = …
    simp only [up_zero, Nat.sub_self, zero_mul, mul_zero, add_zero, ← sum_add_distrib, Nat.succ_ne_zero, if_false]
    --> ⊢ ∑ x ∈ range j, (eta a b j (x + 1) * (up a (x + 1) * Y a b i m (x + 1 - 1) (j - (x + 1))) + …) = 0
    refine sum_eq_zero fun k hk => ?_
    --> k : ℕ;  hk : k ∈ range j
    --> ⊢ eta a b j (k + 1) * (up a (k + 1) * Y a b i m (k + 1 - 1) (j - (k + 1))) + eta a b j k * (up b (j - k) * Y a b i m k (j - k - 1)) = 0
    obtain ⟨q, rfl⟩ := Nat.exists_eq_add_of_lt (mem_range.1 hk)
    --> q : ℕ;  ha : k + q + 1 ≤ a;  hb : k + q + 1 ≤ b;  hk : k ∈ range (k + q + 1)
    --> ⊢ eta a b (k + q + 1) (k + 1) * (up a (k + 1) * Y a b i m (k + 1 - 1) (k + q + 1 - (k + 1))) + eta a b (k + q + 1) k * (up b (k + q + 1 - k) * Y a b i m k (k + q + 1 - k - 1)) = 0
    simp only [eta, eta0, show k + q + 1 - (k + 1) = q by omega, show k + q + 1 - k = q + 1 by omega,
      show a - k = a - (k + 1) + 1 by omega, show b - q = b - (q + 1) + 1 by omega, Nat.factorial_succ, up_succ, Nat.add_sub_cancel]
    push_cast [show k + 1 ≤ a by omega, show q + 1 ≤ b by omega]; ring

lemma lev_zero {a b j : ℕ} {W : Arr} (hs : Supp a b W) (h : ∀ p q, p ≤ a → q ≤ b → p + q + 1 = j → Ls W p q = 0)
    (ht : j ≤ a → j ≤ b → top a b j W = 0) (p q : ℕ) (hj : p + q = j) : W p q = 0 := by
  have cl := lev_class a b j W fun p q e => by
    --> hj : p✝ + q✝ = j;  e : p + q + 1 = j  ⊢ Ls W p q = 0
    by_cases hh : p ≤ a ∧ q ≤ b
    --> hh : p ≤ a ∧ q ≤ b
    · exact h p q hh.1 hh.2 e
    --> hh : ¬(p ≤ a ∧ q ≤ b)
    · rw [Ls, hs _ _ (by omega), hs _ _ (by omega)]; /-> ⊢ (↑p + 1) * 0 + (↑q + 1) * 0 = 0 -/ simp
  --> cl : ∀ (p q : ℕ), p + q = j → W p q = W 0 j * Y a b j 0 p q
  suffices W 0 j = 0 by rw [cl p q hj, this, zero_mul]
  rcases lt_or_ge b j with hb | hb
  --> hb : b < j
  · exact hs _ _ (.inr hb)
  --> hb : j ≤ b
  rcases lt_or_ge a j with ha | ha
  --> ha : a < j
  · have := cl j 0 rfl; rw [hs _ _ (.inl ha)] at this; /-> this : 0 = W 0 j * Y a b j 0 j 0 -/ simpa [Y] using this.symm
  --> ha : j ≤ a
  have := ht ha hb
  --> this : top a b j W = 0
  rw [top_congr cl, top_mul, top_Y ha hb] at this; /-> this : (W 0 j * if 0 = 0 then if j = j then 1 else 0 else 0) = 0 -/ simpa using this

lemma Y_end {a b j n : ℕ} (ha : j ≤ a) (hb : j ≤ b) (hn : n + 2 * j = a + b) (p q : ℕ) : Y a b j (n + 1) p q = 0 := by
  by_cases h : p + q = j + (n + 1)
  --> h : p + q = j + (n + 1)
  · refine lev_zero (Y_supp ha hb _) (fun p q _ _ _ => ?_) (by omega) p q h
    --> h : p✝ + q✝ = j + (n + 1);  x✝² : p ≤ a;  x✝¹ : q ≤ b;  x✝ : p + q + 1 = j + (n + 1)
    --> ⊢ Ls (Y a b j (n + 1)) p q = 0
    have : (n + 2 * j : ℝ) = a + b := by exact_mod_cast hn
    rw [Ls_Y, ← this]; push_cast; /-> ⊢ (↑n + 1) * (↑n + 2 * ↑j + 1 - 2 * ↑j - (↑n + 1)) * Y a b j n p q = 0 -/ ring
  --> h : ¬p + q = j + (n + 1)
  · exact Y_lev _ _ _ _ _ _ h

abbrev Ker := ℕ → ℕ → Arr
structure Inv (a b c d : ℕ) (β : Ker) : Prop where
  supp : ∀ p q r s, a < p ∨ b < q ∨ c < r ∨ d < s ∨ 2 * (p + q) + c + d ≠ 2 * (r + s) + a + b → β p q r s = 0
  rl : ∀ p q r s, p ≤ a → q ≤ b → r ≤ c → s ≤ d → Rs a b (β · · r s) p q = Ls (β p q) r s
  lr : ∀ p q r s, p ≤ a → q ≤ b → r ≤ c → s ≤ d → Ls (β · · r s) p q = Rs c d (β p q) r s

lemma Inv.sub {a b c d : ℕ} {β γ : Ker} (h : Inv a b c d β) (g : Inv a b c d γ) (x : ℝ) :
    Inv a b c d fun p q r s => β p q r s - x * γ p q r s := by
  refine ⟨fun p q r s e => by simp [h.supp _ _ _ _ e, g.supp _ _ _ _ e], fun p q r s a b c d => ?_, fun p q r s a b c d => ?_⟩
  --> h : Inv a✝ b✝ c✝ d✝ β;  g : Inv a✝ b✝ c✝ d✝ γ;  p q r s : ℕ;  a : p ≤ a✝;  b : q ≤ b✝;  c : r ≤ c✝
  --> d : s ≤ d✝
  --> ⊢ Rs a✝ b✝ (fun x1 x2 => β x1 x2 r s - x * γ x1 x2 r s) p q = Ls (fun r s => β p q r s - x * γ p q r s) r s
  · have h1 := h.rl p q r s a b c d; have h2 := g.rl p q r s a b c d
    --> h1 : Rs a✝ b✝ (fun x1 x2 => β x1 x2 r s) p q = Ls (β p q) r s
    --> h2 : Rs a✝ b✝ (fun x1 x2 => γ x1 x2 r s) p q = Ls (γ p q) r s
    simp only [Rs, Ls] at *; linear_combination h1 - x * h2
  --> h : Inv a✝ b✝ c✝ d✝ β;  g : Inv a✝ b✝ c✝ d✝ γ;  p q r s : ℕ;  a : p ≤ a✝;  b : q ≤ b✝;  c : r ≤ c✝
  --> d : s ≤ d✝
  --> ⊢ Ls (fun x1 x2 => β x1 x2 r s - x * γ x1 x2 r s) p q = Rs c✝ d✝ (fun r s => β p q r s - x * γ p q r s) r s
  · have h1 := h.lr p q r s a b c d; have h2 := g.lr p q r s a b c d
    --> h1 : Ls (fun x1 x2 => β x1 x2 r s) p q = Rs c✝ d✝ (β p q) r s
    --> h2 : Ls (fun x1 x2 => γ x1 x2 r s) p q = Rs c✝ d✝ (γ p q) r s
    simp only [Rs, Ls] at *; linear_combination h1 - x * h2

lemma Inv.zero {a b c d : ℕ} {β : Ker} (h : Inv a b c d β)
    (ht : ∀ i j, i ≤ a → i ≤ b → j ≤ c → j ≤ d → 2 * i + c + d = 2 * j + a + b →
      top a b i (fun p q => top c d j (β p q)) = 0) (p q r s : ℕ) : β p q r s = 0 := by
  induction' hn : p + q using Nat.strong_induction_on with n ih generalizing p q r s
  --> n : ℕ;  ih : ∀ m < n, ∀ (p q r s : ℕ), p + q = m → β p q r s = 0;  hn : p + q = n
  by_cases hw : a < p ∨ b < q ∨ c < r ∨ d < s ∨ 2 * (p + q) + c + d ≠ 2 * (r + s) + a + b
  --> hw : a < p ∨ b < q ∨ c < r ∨ d < s ∨ 2 * (p + q) + c + d ≠ 2 * (r + s) + a + b
  · exact h.supp _ _ _ _ hw
  --> hw : ¬(a < p ∨ b < q ∨ c < r ∨ d < s ∨ 2 * (p + q) + c + d ≠ 2 * (r + s) + a + b)
  refine lev_zero (a := c) (b := d) (W := β p q) (fun _ _ _ => h.supp _ _ _ _ (by omega)) (fun r' s' hr hs _ => ?_) (fun hc hd => ?_) r s rfl
  --> r' s' : ℕ;  hr : r' ≤ c;  hs : s' ≤ d;  x✝ : r' + s' + 1 = r + s  ⊢ Ls (β p q) r' s' = 0
  · rw [← h.rl _ _ _ _ (by omega) (by omega) hr hs, Rs, up_mul fun _ _ => ih _ (by omega) _ _ _ _ rfl,
      up_mul fun _ _ => ih _ (by omega) _ _ _ _ rfl, add_zero]
  --> hc : r + s ≤ c;  hd : r + s ≤ d  ⊢ top c d (r + s) (β p q) = 0
  refine lev_zero (a := a) (b := b) (W := fun p q => top c d (r + s) (β p q))
    (fun _ _ _ => top_zero fun _ _ _ => h.supp _ _ _ _ (by omega)) (fun p' q' hp hq e => ?_)
    (fun ha hb => ht _ _ ha hb hc hd (by omega)) p q hn
  --> p' q' : ℕ;  hp : p' ≤ a;  hq : q' ≤ b;  e : p' + q' + 1 = n
  --> ⊢ Ls (fun p q => top c d (r + s) (β p q)) p' q' = 0
  rw [Ls, ← top_mul, ← top_mul, ← top_add]
  --> ⊢ (top c d (r + s) fun p q => (↑p' + 1) * β (p' + 1) q' p q + (↑q' + 1) * β p' (q' + 1) p q) = 0
  refine top_zero fun r' s' _ => (h.lr p' q' r' s' hp hq (by omega) (by omega)).trans ?_
  --> r' s' : ℕ;  x✝ : r' + s' = r + s  ⊢ Rs c d (β p' q') r' s' = 0
  simp [Rs, ih (p' + q') (by omega) p' q' _ _ rfl]

def om (L m : ℕ) : ℝ := (2 * L - m).factorial / (m.factorial * (2 * L).factorial)
lemma om_pos (L m : ℕ) : 0 < om L m := by unfold om; /-> ⊢ 0 < ↑(2 * L - m).factorial / (↑m.factorial * ↑(2 * L).factorial) -/ positivity
def Tri (a b L : ℕ) : Prop := L ≤ a + b ∧ a ≤ b + L ∧ b ≤ a + L
instance (a b L : ℕ) : Decidable (Tri a b L) := by unfold Tri; infer_instance
def CG (a b L m : ℕ) : Arr := Y (2 * a) (2 * b) (a + b - L) m
def prj (a b c d L : ℕ) : Ker := fun p q r s => ∑ m ∈ range (2 * L + 1), om L m * CG a b L m p q * CG c d L m r s

lemma prj_rl {a b c d L : ℕ} (h : Tri a b L) (g : Tri c d L) (p q r s : ℕ) :
    Rs (2 * a) (2 * b) (prj a b c d L · · r s) p q = Ls (prj a b c d L p q) r s := by
  have e1 : Rs (2 * a) (2 * b) (prj a b c d L · · r s) p q =
      ∑ m ∈ range (2 * L + 1), om L m * CG a b L (m + 1) p q * CG c d L m r s := by
    simp only [Rs, prj, CG, Y, mul_sum, ← sum_add_distrib]; exact sum_congr rfl fun _ _ => by ring
  have e2 : Ls (prj a b c d L p q) r s = ∑ m ∈ range (2 * L + 1), om L m * CG a b L m p q * Ls (CG c d L m) r s := by
    simp only [Ls, prj, mul_sum, ← sum_add_distrib]; /-> ⊢ ∑ x ∈ range (2 * L + 1), ((↑r + 1) * (om L x * CG a b L x p q * CG c d L x (r + 1) s) + (↑s + 1) * (om L x * CG a b L x p q * CG c d L x r (s + 1))) = ∑ m ∈ range (2 * L + 1), om L m * CG a b L m p q * ((↑r + 1) * CG c d L m (r + 1) s + (↑s + 1) * CG c d L m r (s + 1)) -/ exact sum_congr rfl fun _ _ => by ring
  unfold Tri at h g
  --> h : L ≤ a + b ∧ a ≤ b + L ∧ b ≤ a + L;  g : L ≤ c + d ∧ c ≤ d + L ∧ d ≤ c + L
  rw [e1, e2, sum_range_succ, sum_range_succ']
  --> ⊢ ∑ x ∈ range (2 * L), om L x * CG a b L (x + 1) p q * CG c d L x r s + om L (2 * L) * CG a b L (2 * L + 1) p q * CG c d L (2 * L) r s = ∑ k ∈ range (2 * L), om L (k + 1) * CG a b L (k + 1) p q * Ls (CG c d L (k + 1)) r s + om L 0 * CG a b L 0 p q * Ls (CG c d L 0) r s
  simp only [CG, Ls_Y]
  rw [Y_end (n := 2 * L) (by omega) (by omega) (by omega)]
  congr 1; swap; /-> ⊢ om L (2 * L) * 0 * Y (2 * c) (2 * d) (c + d - L) (2 * L) r s = om L 0 * Y (2 * a) (2 * b) (a + b - L) 0 p q * (↑0 * (↑(2 * c) + ↑(2 * d) + 1 - 2 * ↑(c + d - L) - ↑0) * Y (2 * c) (2 * d) (c + d - L) (0 - 1) r s) -/ simp
  --> ⊢ ∑ x ∈ range (2 * L), om L x * Y (2 * a) (2 * b) (a + b - L) (x + 1) p q * Y (2 * c) (2 * d) (c + d - L) x r s = ∑ k ∈ range (2 * L), om L (k + 1) * Y (2 * a) (2 * b) (a + b - L) (k + 1) p q * (↑(k + 1) * (↑(2 * c) + ↑(2 * d) + 1 - 2 * ↑(c + d - L) - ↑(k + 1)) * Y (2 * c) (2 * d) (c + d - L) (k + 1 - 1) r s)
  refine sum_congr rfl fun m hm => ?_
  --> m : ℕ;  hm : m ∈ range (2 * L)
  --> ⊢ om L m * Y (2 * a) (2 * b) (a + b - L) (m + 1) p q * Y (2 * c) (2 * d) (c + d - L) m r s = om L (m + 1) * Y (2 * a) (2 * b) (a + b - L) (m + 1) p q * (↑(m + 1) * (… - ↑(m + 1)) * Y (2 * c) (2 * d) (c + d - L) (m + 1 - 1) r s)
  have := mem_range.1 hm
  --> this : m < 2 * L
  simp only [om, show 2 * L - m = 2 * L - (m + 1) + 1 by omega, Nat.factorial_succ, Nat.add_sub_cancel]
  --> ⊢ ↑((2 * L - (m + 1) + 1) * (2 * L - (m + 1)).factorial) / (↑m.factorial * ↑(2 * L).factorial) * … * Y (2 * c) (2 * d) (c + d - L) m r s = ↑(2 * L - (m + 1)).factorial / (↑((m + 1) * m.factorial) * ↑(2 * L).factorial) * … * (… * Y (2 * c) (2 * d) (c + d - L) m r s)
  push_cast [show m + 1 ≤ 2 * L by omega, g.1]; field_simp; /-> ⊢ (2 * ↑L - (↑m + 1) + 1) * … * Y (2 * c) (2 * d) (c + d - L) m r s = … * Y (2 * c) (2 * d) (c + d - L) m r s * (2 * (↑c + ↑d) + 1 - 2 * (↑c + ↑d - ↑L) - (↑m + 1)) -/ ring

lemma prj_inv {a b c d L : ℕ} (h : Tri a b L) (g : Tri c d L) : Inv (2*a) (2*b) (2*c) (2*d) (prj a b c d L) := by
  refine ⟨fun p q r s e => sum_eq_zero fun m _ => ?_, fun p q r s _ _ _ _ => prj_rl h g _ _ _ _, fun p q r s _ _ _ _ => ?_⟩
  --> p q r s : ℕ
  --> e : 2 * a < p ∨ 2 * b < q ∨ 2 * c < r ∨ 2 * d < s ∨ 2 * (p + q) + 2 * c + 2 * d ≠ 2 * (r + s) + 2 * a + 2 * b
  --> m : ℕ;  x✝ : m ∈ range (2 * L + 1)  ⊢ om L m * CG a b L m p q * CG c d L m r s = 0
  · unfold Tri at h g; unfold CG
    --> h : L ≤ a + b ∧ a ≤ b + L ∧ b ≤ a + L;  g : L ≤ c + d ∧ c ≤ d + L ∧ d ≤ c + L
    --> ⊢ om L m * Y (2 * a) (2 * b) (a + b - L) m p q * Y (2 * c) (2 * d) (c + d - L) m r s = 0
    by_cases h1 : p + q = a + b - L + m
    swap; /-> h1 : ¬p + q = a + b - L + m -/ simp [Y_lev _ _ _ _ _ _ h1]
    --> h1 : p + q = a + b - L + m
    by_cases h2 : r + s = c + d - L + m
    swap; /-> h2 : ¬r + s = c + d - L + m -/ simp [Y_lev _ _ _ _ _ _ h2]
    --> h2 : r + s = c + d - L + m
    by_cases h3 : 2 * a < p ∨ 2 * b < q
    --> h3 : 2 * a < p ∨ 2 * b < q
    · rw [Y_supp (by omega) (by omega) _ _ _ h3]; /-> ⊢ om L m * 0 * Y (2 * c) (2 * d) (c + d - L) m r s = 0 -/ simp
    --> h3 : ¬(2 * a < p ∨ 2 * b < q)
    · rw [Y_supp (by omega) (by omega) _ r s (by omega)]; /-> ⊢ om L m * Y (2 * a) (2 * b) (a + b - L) m p q * 0 = 0 -/ simp
  --> p q r s : ℕ;  x✝³ : p ≤ 2 * a;  x✝² : q ≤ 2 * b;  x✝¹ : r ≤ 2 * c;  x✝ : s ≤ 2 * d
  --> ⊢ Ls (fun x1 x2 => prj a b c d L x1 x2 r s) p q = Rs (2 * c) (2 * d) (prj a b c d L p q) r s
  · have : ∀ p q r s, prj a b c d L p q r s = prj c d a b L r s p q := fun _ _ _ _ => sum_congr rfl fun _ _ => by ring
    simpa only [Rs, Ls, this] using (prj_rl g h r s p q).symm

def red (a b c d L : ℕ) (β : Ker) : ℝ :=
  top (2*a) (2*b) (a + b - L) fun p q => top (2*c) (2*d) (c + d - L) (β p q)

lemma Inv.decomp {a b c d n : ℕ} {β : Ker} (h : Inv (2*a) (2*b) (2*c) (2*d) β) (hn : a + b < n) (p q r s : ℕ) :
    β p q r s = ∑ L ∈ range n with Tri a b L ∧ Tri c d L, red a b c d L β * prj a b c d L p q r s := by
  have : ∀ S : Finset ℕ, (∀ L ∈ S, Tri a b L ∧ Tri c d L) → Inv (2*a) (2*b) (2*c) (2*d)
      fun p q r s => β p q r s - ∑ L ∈ S, red a b c d L β * prj a b c d L p q r s := by
    intro S; induction S using Finset.induction_on with
    --> ⊢ (∀ L ∈ ∅, Tri a b L ∧ Tri c d L) → Inv (2 * a) (2 * b) (2 * c) (2 * d) fun p q r s => β p q r s - ∑ L ∈ ∅, …
    | empty => simpa using h
    | insert L S hL ih =>
      --> L : ℕ;  S : Finset ℕ;  hL : L ∉ S
      --> ih : (∀ L ∈ S, Tri a b L ∧ Tri c d L) → Inv (2 * a) (2 * b) (2 * c) (2 * d) fun p q r s => β p q r s - ∑ L ∈ S, red a b c d L β * prj a b c d L p q r s
      --> ⊢ (∀ L_1 ∈ insert L S, Tri a b L_1 ∧ Tri c d L_1) → Inv (2 * a) (2 * b) (2 * c) (2 * d) fun p q r s => β p q r s - ∑ L ∈ insert L S, …
      intro hS
      --> hS : ∀ L_1 ∈ insert L S, Tri a b L_1 ∧ Tri c d L_1
      have t := hS L (by simp)
      --> t : Tri a b L ∧ Tri c d L
      convert (ih fun x hx => hS x (by simp [hx])).sub (prj_inv t.1 t.2) (red a b c d L β) using 5
      --> ⊢ β x✝³ x✝² x✝¹ x✝ - ∑ L ∈ insert L S, red a b c d L β * prj a b c d L x✝³ x✝² x✝¹ x✝ = β x✝³ x✝² x✝¹ x✝ - ∑ L ∈ S, red a b c d L β * prj a b c d L x✝³ x✝² x✝¹ x✝ - red a b c d L β * prj a b c d L x✝³ x✝² x✝¹ x✝
      rw [sum_insert hL]; /-> ⊢ β x✝³ x✝² x✝¹ x✝ - (… + ∑ x ∈ S, red a b c d x β * prj a b c d x x✝³ x✝² x✝¹ x✝) = … -/ ring
  refine sub_eq_zero.1 ((this _ fun L hL => (mem_filter.1 hL).2).zero (fun i j h1 h2 h3 h4 h5 => ?_) p q r s)
  --> i j : ℕ;  h1 : i ≤ 2 * a;  h2 : i ≤ 2 * b;  h3 : j ≤ 2 * c;  h4 : j ≤ 2 * d
  --> h5 : 2 * i + 2 * c + 2 * d = 2 * j + 2 * a + 2 * b
  --> ⊢ (top (2 * a) (2 * b) i fun p q => top (2 * c) (2 * d) j fun r s => β p q r s - …) = 0
  simp only [top_sub, top_sum, prj, top_mul, top_mul', CG]
  --> ⊢ (top (2 * a) (2 * b) i fun p q => top (2 * c) (2 * d) j (β p q)) - ∑ x ∈ range n with Tri a b x ∧ Tri c d x, red a b c d x β * ∑ x_1 ∈ range (2 * x + 1), om x x_1 * top (2 * a) (2 * b) i (Y (2 * a) (2 * b) (a + b - x) x_1) * top (2 * c) (2 * d) j (Y (2 * c) (2 * d) (c + d - x) x_1) = 0
  simp only [top_Y h1 h2, top_Y h3 h4]
  --> ⊢ (… - ∑ x ∈ range n with Tri a b x ∧ Tri c d x, red a b c d x β * ∑ x_1 ∈ range (2 * x + 1), (om x x_1 * if x_1 = 0 then if i = a + b - x then 1 else 0 else 0) * if x_1 = 0 then if j = c + d - x then 1 else 0 else 0) = 0
  rw [sum_eq_single (a + b - i)]
  --> ⊢ (… - red a b c d (a + b - i) β * ∑ x ∈ range (2 * (a + b - i) + 1), (om (a + b - i) x * if x = 0 then if i = a + b - (a + b - i) then 1 else 0 else 0) * if x = 0 then if j = c + d - (a + b - i) then 1 else 0 else 0) = 0
  · simp [red, show a + b - (a + b - i) = i by omega, show c + d - (a + b - i) = j by omega, om, Nat.factorial_ne_zero]
  --> ⊢ ∀ b_1 ∈ {L ∈ range n | Tri a b L ∧ Tri c d L}, b_1 ≠ a + b - i → (red a b c d b_1 β * ∑ x ∈ range (2 * b_1 + 1), (om b_1 x * if x = 0 then if i = a + b - b_1 then 1 else 0 else 0) * if x = 0 then if j = c + d - b_1 then 1 else 0 else 0) = 0
  · intro L hL hne
    --> L : ℕ;  hL : L ∈ {L ∈ range n | Tri a b L ∧ Tri c d L};  hne : L ≠ a + b - i
    --> ⊢ (red a b c d L β * ∑ x ∈ range (2 * L + 1), (om L x * if x = 0 then if i = a + b - L then 1 else 0 else 0) * if x = 0 then if j = c + d - L then 1 else 0 else 0) = 0
    have := (mem_filter.1 hL).2.1.1
    --> this : L ≤ a + b
    simp [show i ≠ a + b - L by omega]
  --> ⊢ a + b - i ∉ {L ∈ range n | Tri a b L ∧ Tri c d L} → (red a b c d (a + b - i) β * ∑ x ∈ range (2 * (a + b - i) + 1), (om (a + b - i) x * if x = 0 then if i = a + b - (a + b - i) then 1 else 0 else 0) * if x = 0 then if j = c + d - (a + b - i) then 1 else 0 else 0) = 0
  · intro hh; /-> hh : a + b - i ∉ {L ∈ range n | Tri a b L ∧ Tri c d L} -/ exact absurd (mem_filter.2 ⟨mem_range.2 (by omega), by unfold Tri; omega⟩) hh

variable {V : Type} [AddCommGroup V] [Module ℝ V]
def box (a b : ℕ) : Finset (ℕ × ℕ) := range (2 * a + 1) ×ˢ range (2 * b + 1)
lemma mem_box {a b : ℕ} {p : ℕ × ℕ} : p ∈ box a b ↔ p.1 ≤ 2 * a ∧ p.2 ≤ 2 * b := by simp [box]
/-- The component with total angular momentum `L`. -/
def cpl (a b L m : ℕ) (c : ℕ → ℕ → V) : V := if Tri a b L then ∑ p ∈ box a b, CG a b L m p.1 p.2 • c p.1 p.2 else 0

lemma cpl_swap (a b L m : ℕ) (c : ℕ → ℕ → V) : cpl a b L m (fun p q => c q p) = (-1 : ℝ) ^ (a + b - L) • cpl b a L m c := by
  have : Tri b a L ↔ Tri a b L := by unfold Tri; /-> ⊢ L ≤ b + a ∧ b ≤ a + L ∧ a ≤ b + L ↔ L ≤ a + b ∧ a ≤ b + L ∧ b ≤ a + L -/ omega
  simp only [cpl, this]; split_ifs
  --> h✝ : Tri a b L
  --> ⊢ ∑ x ∈ box a b, CG a b L m x.1 x.2 • c x.2 x.1 = (-1) ^ (a + b - L) • ∑ p ∈ box b a, CG b a L m p.1 p.2 • c p.1 p.2
  · simp only [box, sum_product, smul_sum]; rw [sum_comm]
    --> ⊢ ∑ y ∈ range (2 * b + 1), ∑ x ∈ range (2 * a + 1), CG a b L m x y • c y x = ∑ x ∈ range (2 * b + 1), ∑ x_1 ∈ range (2 * a + 1), (-1) ^ (a + b - L) • CG b a L m x x_1 • c x x_1
    refine sum_congr rfl fun p _ => sum_congr rfl fun q _ => ?_
    --> p : ℕ;  x✝¹ : p ∈ range (2 * b + 1);  q : ℕ;  x✝ : q ∈ range (2 * a + 1)
    --> ⊢ CG a b L m q p • c p q = (-1) ^ (a + b - L) • CG b a L m p q • c p q
    rw [CG, Y_swap, CG, smul_smul, add_comm b a]
  --> h✝ : ¬Tri a b L  ⊢ 0 = (-1) ^ (a + b - L) • 0
  · simp

lemma Inv.form {a b c d n : ℕ} {β : Ker} (h : Inv (2*a) (2*b) (2*c) (2*d) β) (hn : a + b < n)
    (B : V →ₗ[ℝ] V →ₗ[ℝ] ℝ) (u v : ℕ → ℕ → V) :
    ∑ p ∈ box a b, ∑ r ∈ box c d, β p.1 p.2 r.1 r.2 * B (u p.1 p.2) (v r.1 r.2) =
    ∑ L ∈ range n, ∑ m ∈ range (2 * L + 1), om L m * (red a b c d L β * B (cpl a b L m u) (cpl c d L m v)) := by
  simp only [h.decomp hn, sum_mul]
  --> ⊢ ∑ x ∈ box a b, ∑ x_1 ∈ box c d, ∑ i ∈ range n with Tri a b i ∧ Tri c d i, red a b c d i β * prj a b c d i x.1 x.2 x_1.1 x_1.2 * (B (u x.1 x.2)) (v x_1.1 x_1.2) = …
  rw [sum_congr rfl fun _ _ => sum_comm, sum_comm, sum_filter]
  --> ⊢ (∑ a_1 ∈ range n, if Tri a b a_1 ∧ Tri c d a_1 then ∑ x ∈ box a b, ∑ x_1 ∈ box c d, red a b c d a_1 β * prj a b c d a_1 x.1 x.2 x_1.1 x_1.2 * (B (u x.1 x.2)) (v x_1.1 x_1.2) else 0) = …
  refine sum_congr rfl fun L _ => ?_
  --> L : ℕ;  x✝ : L ∈ range n
  --> ⊢ (if Tri a b L ∧ Tri c d L then ∑ x ∈ box a b, ∑ x_1 ∈ box c d, red a b c d L β * prj a b c d L x.1 x.2 x_1.1 x_1.2 * (B (u x.1 x.2)) (v x_1.1 x_1.2) else 0) = …
  by_cases h1 : Tri a b L; swap; /-> h1 : ¬Tri a b L -/ simp [cpl, h1]
  --> h1 : Tri a b L
  by_cases h2 : Tri c d L; swap; /-> h2 : ¬Tri c d L -/ simp [cpl, h2]
  --> h2 : Tri c d L
  simp only [cpl, h1, h2, and_self, if_true, LinearMap.map_sum₂]
  --> ⊢ … = ∑ x ∈ range (2 * L + 1), om L x * (red a b c d L β * ∑ i ∈ box a b, (B (CG a b L x i.1 i.2 • u i.1 i.2)) (∑ p ∈ box c d, CG c d L x p.1 p.2 • v p.1 p.2))
  simp only [prj, map_sum, map_smul, LinearMap.smul_apply, smul_eq_mul, mul_sum, sum_mul]
  --> ⊢ ∑ x ∈ box a b, ∑ x_1 ∈ box c d, ∑ i ∈ range (2 * L + 1), red a b c d L β * (om L i * CG a b L i x.1 x.2 * CG c d L i x_1.1 x_1.2) * (B (u x.1 x.2)) (v x_1.1 x_1.2) = ∑ x ∈ range (2 * L + 1), ∑ x_1 ∈ box a b, ∑ i ∈ box c d, om L x * (red a b c d L β * (CG c d L x i.1 i.2 * (CG a b L x x_1.1 x_1.2 * (B (u x_1.1 x_1.2)) (v i.1 i.2))))
  rw [sum_congr rfl fun _ _ => sum_comm, sum_comm]
  --> ⊢ ∑ y ∈ range (2 * L + 1), ∑ x ∈ box a b, ∑ x_1 ∈ box c d, red a b c d L β * (om L y * CG a b L y x.1 x.2 * CG c d L y x_1.1 x_1.2) * (B (u x.1 x.2)) (v x_1.1 x_1.2) = …
  exact sum_congr rfl fun _ _ => sum_congr rfl fun _ _ => sum_congr rfl fun _ _ => by ring

lemma choose_up (a k : ℕ) : (a - k : ℝ) * a.choose k = (k + 1) * a.choose (k + 1) := by
  rcases le_or_gt k a with h | h
  --> h : k ≤ a
  · have := congrArg (Nat.cast : ℕ → ℝ) (Nat.choose_succ_right_eq a k)
    --> this : ↑(a.choose (k + 1) * (k + 1)) = ↑(a.choose k * (a - k))
    push_cast [h] at this; /-> this : ↑(a.choose (k + 1)) * (↑k + 1) = ↑(a.choose k) * (↑a - ↑k) -/ linarith
  --> h : a < k
  · simp [Nat.choose_eq_zero_of_lt h, Nat.choose_eq_zero_of_lt (show a < k + 1 by omega)]
def dl (a p r : ℕ) : ℝ := if p = r then a.choose p else 0
lemma dl_symm (a p r : ℕ) : dl a p r = dl a r p := by unfold dl; /-> ⊢ (if p = r then ↑(a.choose p) else 0) = if r = p then ↑(a.choose r) else 0 -/ grind
lemma dl_up (a p r : ℕ) : up a p * dl a (p - 1) r = (r + 1) * dl a p (r + 1) := by
  cases p with
  --> ⊢ up a 0 * dl a (0 - 1) r = (↑r + 1) * dl a 0 (r + 1)
  | zero => simp [dl]
  --> ⊢ up a (p + 1) * dl a (p + 1 - 1) r = (↑r + 1) * dl a (p + 1) (r + 1)
  | succ p => by_cases h : p = r <;> simp [dl, h, choose_up]
lemma id_inv (a b : ℕ) : Inv a b a b fun p q r s => dl a p r * dl b q s := by
  refine ⟨fun p q r s h => ?_, fun p q r s _ _ _ _ => ?_, fun p q r s _ _ _ _ => ?_⟩
  --> p q r s : ℕ;  h : a < p ∨ b < q ∨ a < r ∨ b < s ∨ 2 * (p + q) + a + b ≠ 2 * (r + s) + a + b
  --> ⊢ dl a p r * dl b q s = 0
  · unfold dl; split_ifs <;> simp [Nat.choose_eq_zero_iff]; /-> h✝¹ : p = r;  h✝ : q = s  ⊢ a < p ∨ b < q -/ omega
  --> p q r s : ℕ;  x✝³ : p ≤ a;  x✝² : q ≤ b;  x✝¹ : r ≤ a;  x✝ : s ≤ b
  --> ⊢ Rs a b (fun x1 x2 => dl a x1 r * dl b x2 s) p q = Ls (fun r s => dl a p r * dl b q s) r s
  · simp only [Rs, Ls]; /-> ⊢ up a p * (dl a (p - 1) r * dl b q s) + up b q * (dl a p r * dl b (q - 1) s) = (↑r + 1) * (dl a p (r + 1) * dl b q s) + (↑s + 1) * (dl a p r * dl b q (s + 1)) -/ linear_combination dl b q s * dl_up a p r + dl a p r * dl_up b q s
  --> p q r s : ℕ;  x✝³ : p ≤ a;  x✝² : q ≤ b;  x✝¹ : r ≤ a;  x✝ : s ≤ b
  --> ⊢ Ls (fun x1 x2 => dl a x1 r * dl b x2 s) p q = Rs a b (fun r s => dl a p r * dl b q s) r s
  · simp only [Rs, Ls, dl_symm a p, dl_symm a (p + 1), dl_symm b q, dl_symm b (q + 1)]
    --> ⊢ (↑p + 1) * (dl a r (p + 1) * dl b s q) + (↑q + 1) * (dl a r p * dl b s (q + 1)) = up a r * (dl a (r - 1) p * dl b s q) + up b s * (dl a r p * dl b (s - 1) q)
    linear_combination -dl b s q * dl_up a r p - dl a r p * dl_up b s q
def nrm (a b L : ℕ) : ℝ := ∑ k ∈ range (a + b - L + 1),
  eta (2*a) (2*b) (a + b - L) k ^ 2 * (2*a).choose k * (2*b).choose (a + b - L - k)
lemma nrm_nonneg (a b L : ℕ) : 0 ≤ nrm a b L := sum_nonneg fun _ _ => by positivity
lemma id_form {a b n : ℕ} (hn : a + b < n) (B : V →ₗ[ℝ] V →ₗ[ℝ] ℝ) (u v : ℕ → ℕ → V) :
    ∑ p ∈ box a b, ((2*a).choose p.1 * (2*b).choose p.2 : ℝ) * B (u p.1 p.2) (v p.1 p.2) =
    ∑ L ∈ range n, ∑ m ∈ range (2 * L + 1), om L m * (nrm a b L * B (cpl a b L m u) (cpl a b L m v)) := by
  have e : ∀ L, nrm a b L = red a b a b L fun p q r s => dl (2*a) p r * dl (2*b) q s := by
    intro L; refine sum_congr rfl fun k hk => ?_
    --> L k : ℕ;  hk : k ∈ range (a + b - L + 1)
    --> ⊢ eta (2 * a) (2 * b) (a + b - L) k ^ 2 * ↑((2 * a).choose k) * ↑((2 * b).choose (a + b - L - k)) = eta (2 * a) (2 * b) (a + b - L) k * (fun p q => top (2 * a) (2 * b) (a + b - L) ((fun p q r s => dl (2 * a) p r * dl (2 * b) q s) p q)) k (a + b - L - k)
    simp only [top]; rw [sum_eq_single_of_mem k hk fun i _ h => by simp [dl, h.symm]]; simp [dl]; /-> ⊢ … = eta (2 * a) (2 * b) (a + b - L) k * (eta (2 * a) (2 * b) (a + b - L) k * (↑((2 * a).choose k) * ↑((2 * b).choose (a + b - L - k)))) -/ ring
  simp only [e]; rw [← (id_inv _ _).form hn]
  --> ⊢ … = ∑ p ∈ box a b, ∑ r ∈ box a b, dl (2 * a) p.1 r.1 * dl (2 * b) p.2 r.2 * (B (u p.1 p.2)) (v r.1 r.2)
  refine sum_congr rfl fun p hp => ?_
  --> p : ℕ × ℕ;  hp : p ∈ box a b
  --> ⊢ ↑((2 * a).choose p.1) * ↑((2 * b).choose p.2) * (B (u p.1 p.2)) (v p.1 p.2) = ∑ r ∈ box a b, dl (2 * a) p.1 r.1 * dl (2 * b) p.2 r.2 * (B (u p.1 p.2)) (v r.1 r.2)
  rw [sum_eq_single_of_mem p hp fun i _ h => by unfold dl; split_ifs <;> simp; grind]; /-> ⊢ … = dl (2 * a) p.1 p.1 * dl (2 * b) p.2 p.2 * (B (u p.1 p.2)) (v p.1 p.2) -/ simp [dl]

/-- `T m` are the components of a tensor operator of rank `K` from angular momentum `c` to `a`. -/
structure Ten (a c K : ℕ) (T : ℕ → Arr) : Prop where
  supp : ∀ m p r, 2 * a < p ∨ 2 * c < r ∨ 2 * K < m ∨ p + c + K ≠ m + r + a → T m p r = 0
  e : ∀ m p r, m ≤ 2 * K → p ≤ 2 * a → r ≤ 2 * c →
    (p + 1) * T m (p + 1) r - up (2 * c) r * T m p (r - 1) = up (2 * K) m * T (m - 1) p r
  f : ∀ m p r, m ≤ 2 * K → p ≤ 2 * a → r ≤ 2 * c →
    up (2 * a) p * T m (p - 1) r - (r + 1) * T m p (r + 1) = (m + 1) * T (m + 1) p r
def wt (K m : ℕ) : ℝ := m.factorial * (2 * K - m).factorial
lemma wt_shift (K : ℕ) (f g : ℕ → ℝ) (h : g (2 * K + 1) = 0) :
    ∑ m ∈ range (2 * K + 1), wt K m * (up (2 * K) m * f (m - 1) * g m - f m * ((m + 1) * g (m + 1))) = 0 := by
  simp only [mul_sub, sum_sub_distrib]
  --> ⊢ ∑ x ∈ range (2 * K + 1), wt K x * (up (2 * K) x * f (x - 1) * g x) - ∑ x ∈ range (2 * K + 1), wt K x * (f x * ((↑x + 1) * g (x + 1))) = 0
  rw [sum_range_succ', sum_range_succ, h, sub_eq_zero]; congr 1; swap; /-> ⊢ wt K 0 * (up (2 * K) 0 * f (0 - 1) * g 0) = wt K (2 * K) * (f (2 * K) * ((↑(2 * K) + 1) * 0)) -/ simp
  --> ⊢ ∑ k ∈ range (2 * K), wt K (k + 1) * (up (2 * K) (k + 1) * f (k + 1 - 1) * g (k + 1)) = ∑ x ∈ range (2 * K), …
  refine sum_congr rfl fun m hm => ?_
  --> m : ℕ;  hm : m ∈ range (2 * K)
  --> ⊢ wt K (m + 1) * (up (2 * K) (m + 1) * f (m + 1 - 1) * g (m + 1)) = wt K m * (f m * ((↑m + 1) * g (m + 1)))
  have := mem_range.1 hm
  --> this : m < 2 * K
  simp only [wt, show 2 * K - m = 2 * K - (m + 1) + 1 by omega, Nat.factorial_succ, Nat.add_sub_cancel, up_succ]
  --> ⊢ ↑((m + 1) * m.factorial) * ↑(2 * K - (m + 1)).factorial * ((↑(2 * K) - ↑m) * f m * g (m + 1)) = ↑m.factorial * ↑((2 * K - (m + 1) + 1) * (2 * K - (m + 1)).factorial) * (f m * ((↑m + 1) * g (m + 1)))
  push_cast [show m + 1 ≤ 2 * K by omega]; /-> ⊢ (↑m + 1) * ↑m.factorial * ↑(2 * K - (m + 1)).factorial * ((2 * ↑K - ↑m) * f m * g (m + 1)) = ↑m.factorial * ((2 * ↑K - (↑m + 1) + 1) * ↑(2 * K - (m + 1)).factorial) * (f m * ((↑m + 1) * g (m + 1))) -/ ring
def gker (K : ℕ) (T T' : ℕ → Arr) : Ker := fun p q r s => ∑ m ∈ range (2 * K + 1), wt K m * T m p r * T' m s q
lemma gker_inv {a b c d K : ℕ} {T T' : ℕ → Arr} (h : Ten a c K T) (g : Ten d b K T') :
    Inv (2*a) (2*b) (2*c) (2*d) (gker K T T') := by
  refine ⟨fun p q r s e => sum_eq_zero fun m _ => ?_, fun p q r s hp hq hr hs => ?_, fun p q r s hp hq hr hs => ?_⟩
  --> p q r s : ℕ
  --> e : 2 * a < p ∨ 2 * b < q ∨ 2 * c < r ∨ 2 * d < s ∨ 2 * (p + q) + 2 * c + 2 * d ≠ 2 * (r + s) + 2 * a + 2 * b
  --> m : ℕ;  x✝ : m ∈ range (2 * K + 1)  ⊢ wt K m * T m p r * T' m s q = 0
  · by_cases h1 : 2 * a < p ∨ 2 * c < r ∨ 2 * K < m ∨ p + c + K ≠ m + r + a
    --> h1 : 2 * a < p ∨ 2 * c < r ∨ 2 * K < m ∨ p + c + K ≠ m + r + a
    · simp [h.supp _ _ _ h1]
    --> h1 : ¬(2 * a < p ∨ 2 * c < r ∨ 2 * K < m ∨ p + c + K ≠ m + r + a)
    · simp [g.supp m s q (by omega)]
  --> p q r s : ℕ;  hp : p ≤ 2 * a;  hq : q ≤ 2 * b;  hr : r ≤ 2 * c;  hs : s ≤ 2 * d
  --> ⊢ Rs (2 * a) (2 * b) (fun x1 x2 => gker K T T' x1 x2 r s) p q = Ls (gker K T T' p q) r s
  · symm; rw [← sub_eq_zero, ← wt_shift K (T' · s q) (T · p r) (h.supp _ _ _ (by omega))]
    --> ⊢ Ls (gker K T T' p q) r s - … = ∑ m ∈ range (2 * K + 1), wt K m * (up (2 * K) m * T' (m - 1) s q * T m p r - T' m s q * ((↑m + 1) * T (m + 1) p r))
    simp only [Rs, Ls, gker, mul_sum, ← sum_add_distrib, ← sum_sub_distrib]
    --> ⊢ ∑ x ∈ range (2 * K + 1), ((↑r + 1) * (wt K x * T x p (r + 1) * T' x s q) + (↑s + 1) * (wt K x * T x p r * T' x (s + 1) q) - (up (2 * a) p * (wt K x * T x (p - 1) r * T' x s q) + up (2 * b) q * (wt K x * T x p r * T' x s (q - 1)))) = …
    refine sum_congr rfl fun m hm => ?_
    --> m : ℕ;  hm : m ∈ range (2 * K + 1)
    --> ⊢ (↑r + 1) * (wt K m * T m p (r + 1) * T' m s q) + (↑s + 1) * (wt K m * T m p r * T' m (s + 1) q) - (up (2 * a) p * (wt K m * T m (p - 1) r * T' m s q) + up (2 * b) q * (wt K m * T m p r * T' m s (q - 1))) = …
    have hm := mem_range_succ_iff.1 hm
    --> hm : m ≤ 2 * K
    linear_combination wt K m * (T m p r * g.e m s q hm hs hq - T' m s q * h.f m p r hm hp hr)
  --> p q r s : ℕ;  hp : p ≤ 2 * a;  hq : q ≤ 2 * b;  hr : r ≤ 2 * c;  hs : s ≤ 2 * d
  --> ⊢ Ls (fun x1 x2 => gker K T T' x1 x2 r s) p q = Rs (2 * c) (2 * d) (gker K T T' p q) r s
  · rw [← sub_eq_zero, ← wt_shift K (T · p r) (T' · s q) (g.supp _ _ _ (by omega))]
    --> ⊢ … - … = ∑ m ∈ range (2 * K + 1), wt K m * (up (2 * K) m * T (m - 1) p r * T' m s q - T m p r * ((↑m + 1) * T' (m + 1) s q))
    simp only [Rs, Ls, gker, mul_sum, ← sum_add_distrib, ← sum_sub_distrib]
    --> ⊢ ∑ x ∈ range (2 * K + 1), ((↑p + 1) * (wt K x * T x (p + 1) r * T' x s q) + (↑q + 1) * (wt K x * T x p r * T' x s (q + 1)) - (up (2 * c) r * (wt K x * T x p (r - 1) * T' x s q) + up (2 * d) s * (wt K x * T x p r * T' x (s - 1) q))) = …
    refine sum_congr rfl fun m hm => ?_
    --> m : ℕ;  hm : m ∈ range (2 * K + 1)
    --> ⊢ (↑p + 1) * (wt K m * T m (p + 1) r * T' m s q) + (↑q + 1) * (wt K m * T m p r * T' m s (q + 1)) - (up (2 * c) r * (wt K m * T m p (r - 1) * T' m s q) + up (2 * d) s * (wt K m * T m p r * T' m (s - 1) q)) = …
    have hm := mem_range_succ_iff.1 hm
    --> hm : m ≤ 2 * K
    linear_combination wt K m * (T' m s q * h.e m p r hm hp hr - T m p r * g.f m s q hm hs hq)

def oker (a K : ℕ) (T T' : ℕ → Arr) (r q : ℕ) : ℝ := ∑ p ∈ range (2 * a + 1), wt a p * gker K T T' p q r p
lemma oker_symm (a K : ℕ) (T T' : ℕ → Arr) (r q : ℕ) : oker a K T T' r q = oker a K T' T q r := by
  simp only [oker, gker, mul_right_comm]
lemma oker_up {a b c K : ℕ} {T T' : ℕ → Arr} (h : Ten a c K T) (g : Ten a b K T') {r q : ℕ} (hr : r ≤ 2 * c) (hq : q ≤ 2 * b) :
    up (2 * c) r * oker a K T T' (r - 1) q = (q + 1) * oker a K T T' r (q + 1) := by
  have I := gker_inv h g
  --> I : Inv (2 * a) (2 * b) (2 * c) (2 * a) (gker K T T')
  have : ∑ m ∈ range (2 * K + 1), wt K m * _ = 0 :=
    sum_eq_zero fun m _ => mul_eq_zero_of_right _ (wt_shift a (T' m · q) (T m · r) (h.supp _ _ _ (by omega)))
  --> this : ∑ m ∈ range (2 * K + 1), wt K m * ∑ m_1 ∈ range (2 * a + 1), wt a m_1 * (up (2 * a) m_1 * T' m (m_1 - 1) q * T m m_1 r - T' m m_1 q * ((↑m_1 + 1) * T m (m_1 + 1) r)) = 0
  simp only [mul_sum] at this; rw [sum_comm] at this
  --> this : ∑ y ∈ range (2 * a + 1), ∑ x ∈ range (2 * K + 1), wt K x * (wt a y * (up (2 * a) y * T' x (y - 1) q * T x y r - T' x y q * ((↑y + 1) * T x (y + 1) r))) = 0
  symm; rw [← sub_eq_zero, ← this]
  --> ⊢ (↑q + 1) * oker a K T T' r (q + 1) - … = ∑ y ∈ range (2 * a + 1), ∑ x ∈ range (2 * K + 1), wt K x * (wt a y * (up (2 * a) y * T' x (y - 1) q * T x y r - T' x y q * ((↑y + 1) * T x (y + 1) r)))
  simp only [oker, mul_sum, ← sum_sub_distrib]
  --> ⊢ ∑ x ∈ range (2 * a + 1), ((↑q + 1) * (wt a x * gker K T T' x (q + 1) r x) - up (2 * c) r * (wt a x * gker K T T' x q (r - 1) x)) = …
  refine sum_congr rfl fun p hp => ?_
  --> p : ℕ;  hp : p ∈ range (2 * a + 1)
  --> ⊢ (↑q + 1) * (wt a p * gker K T T' p (q + 1) r p) - up (2 * c) r * (wt a p * gker K T T' p q (r - 1) p) = ∑ x ∈ range (2 * K + 1), wt K x * (wt a p * (up (2 * a) p * T' x (p - 1) q * T x p r - T' x p q * ((↑p + 1) * T x (p + 1) r)))
  have hp := mem_range_succ_iff.1 hp
  --> hp : p ≤ 2 * a
  have e := I.lr p q r p hp hq hr hp
  --> e : Ls (fun x1 x2 => gker K T T' x1 x2 r p) p q = Rs (2 * c) (2 * a) (gker K T T' p q) r p
  simp only [Rs, Ls] at e
  --> e : (↑p + 1) * gker K T T' (p + 1) q r p + (↑q + 1) * gker K T T' p (q + 1) r p = up (2 * c) r * gker K T T' p q (r - 1) p + up (2 * a) p * gker K T T' p q r (p - 1)
  trans wt a p * (up (2 * a) p * gker K T T' p q r (p - 1) - (p + 1) * gker K T T' (p + 1) q r p)
  --> ⊢ … = wt a p * (up (2 * a) p * gker K T T' p q r (p - 1) - (↑p + 1) * gker K T T' (p + 1) q r p)
  · linear_combination wt a p * e
  --> ⊢ wt a p * (up (2 * a) p * gker K T T' p q r (p - 1) - (↑p + 1) * gker K T T' (p + 1) q r p) = …
  simp only [gker, mul_sum, ← sum_sub_distrib]; /-> ⊢ ∑ i ∈ range (2 * K + 1), wt a p * (up (2 * a) p * (wt K i * T i p r * T' i (p - 1) q) - (↑p + 1) * (wt K i * T i (p + 1) r * T' i p q)) = … -/ exact sum_congr rfl fun _ _ => by ring
lemma oker_eq {a b c K : ℕ} {T T' : ℕ → Arr} (h : Ten a c K T) (g : Ten a b K T') {r q : ℕ} (hr : r ≤ 2 * c) (hq : q ≤ 2 * b) :
    oker a K T T' r q = if c = b then oker a K T T' 0 0 * dl (2 * c) r q else 0 := by
  induction q generalizing r with
  | zero =>
    --> hq : 0 ≤ 2 * b  ⊢ oker a K T T' r 0 = if c = b then oker a K T T' 0 0 * dl (2 * c) r 0 else 0
    cases r with
    | zero =>
      --> hr : 0 ≤ 2 * c  ⊢ oker a K T T' 0 0 = if c = b then oker a K T T' 0 0 * dl (2 * c) 0 0 else 0
      split_ifs with e
      --> e : c = b  ⊢ oker a K T T' 0 0 = oker a K T T' 0 0 * dl (2 * c) 0 0
      · simp [dl]
      --> e : ¬c = b  ⊢ oker a K T T' 0 0 = 0
      · exact sum_eq_zero fun p _ => by rw [(gker_inv h g).supp _ _ _ _ (by omega), mul_zero]
    | succ r =>
      --> hr : r + 1 ≤ 2 * c
      --> ⊢ oker a K T T' (r + 1) 0 = if c = b then oker a K T T' 0 0 * dl (2 * c) (r + 1) 0 else 0
      have := oker_up g h hq (show r ≤ 2 * c by omega)
      --> this : up (2 * b) 0 * oker a K T' T (0 - 1) r = (↑r + 1) * oker a K T' T 0 (r + 1)
      rw [up_zero, zero_mul, oker_symm] at this
      --> this : 0 = (↑r + 1) * oker a K T T' (r + 1) 0
      rw [(mul_eq_zero.1 this.symm).resolve_left (by positivity)]; /-> ⊢ 0 = if c = b then oker a K T T' 0 0 * dl (2 * c) (r + 1) 0 else 0 -/ simp [dl]
  | succ q ih =>
    --> ih : ∀ {r : ℕ}, r ≤ 2 * c → q ≤ 2 * b → oker a K T T' r q = if c = b then oker a K T T' 0 0 * dl (2 * c) r q else 0
    --> hq : q + 1 ≤ 2 * b
    --> ⊢ oker a K T T' r (q + 1) = if c = b then oker a K T T' 0 0 * dl (2 * c) r (q + 1) else 0
    apply mul_left_cancel₀ (show (q + 1 : ℝ) ≠ 0 by positivity)
    --> ⊢ (↑q + 1) * oker a K T T' r (q + 1) = (↑q + 1) * if c = b then oker a K T T' 0 0 * dl (2 * c) r (q + 1) else 0
    rw [← oker_up h g hr (by omega), ih (by omega) (by omega)]
    --> ⊢ (up (2 * c) r * if c = b then oker a K T T' 0 0 * dl (2 * c) (r - 1) q else 0) = …
    split_ifs
    --> h✝ : c = b
    --> ⊢ up (2 * c) r * (oker a K T T' 0 0 * dl (2 * c) (r - 1) q) = (↑q + 1) * (oker a K T T' 0 0 * dl (2 * c) r (q + 1))
    · linear_combination oker a K T T' 0 0 * dl_up (2 * c) r q
    --> h✝ : ¬c = b  ⊢ up (2 * c) r * 0 = (↑q + 1) * 0
    · simp

end Sl2
end HP
end
/-! The change to relative and centre-of-mass coordinates, for oscillator polynomials. -/
noncomputable section
namespace HP
section Mosh
open Finset MvPolynomial Numerics

section
variable {V : Type} [AddCommGroup V] [Module ℝ V]
def df (j : ℕ) (f : ℕ → ℕ → V) : V := ∑ p ∈ antidiagonal j, ((-1) ^ p.1 * j.choose p.1 : ℝ) • f p.1 p.2
lemma df_congr {j : ℕ} {f g : ℕ → ℕ → V} (h : ∀ p q, p + q = j → f p q = g p q) : df j f = df j g :=
  sum_congr rfl fun p hp => by rw [h _ _ (mem_antidiagonal.1 hp)]
lemma df_add (j : ℕ) (f g : ℕ → ℕ → V) : df j (fun p q => f p q + g p q) = df j f + df j g := by
  simp [df, sum_add_distrib]
lemma df_smul (j : ℕ) (c : ℝ) (f : ℕ → ℕ → V) : df j (fun p q => c • f p q) = c • df j f := by
  simp only [df, smul_sum, smul_comm c]
lemma df_a (j : ℕ) (f : ℕ → ℕ → V) :
    df (j + 1) (fun p q => (p:ℝ) • f p q) = (-(j + 1) : ℝ) • df j fun p q => f (p + 1) q := by
  simp only [df, Nat.sum_antidiagonal_succ, Nat.cast_zero, zero_smul, smul_zero, zero_add, smul_sum]
  --> ⊢ ∑ x ∈ HasAntidiagonal.antidiagonal j, ((-1) ^ (x.1 + 1) * ↑((j + 1).choose (x.1 + 1))) • ↑(x.1 + 1) • f (x.1 + 1) x.2 = ∑ x ∈ HasAntidiagonal.antidiagonal j, -(↑j + 1) • ((-1) ^ x.1 * ↑(j.choose x.1)) • f (x.1 + 1) x.2
  refine sum_congr rfl fun p _ => ?_
  --> p : ℕ × ℕ;  x✝ : p ∈ HasAntidiagonal.antidiagonal j
  --> ⊢ ((-1) ^ (p.1 + 1) * ↑((j + 1).choose (p.1 + 1))) • ↑(p.1 + 1) • f (p.1 + 1) p.2 = -(↑j + 1) • ((-1) ^ p.1 * ↑(j.choose p.1)) • f (p.1 + 1) p.2
  have := congrArg (Nat.cast : ℕ → ℝ) (Nat.add_one_mul_choose_eq j p.1)
  --> this : ↑((j + 1) * j.choose p.1) = ↑((j + 1).choose (p.1 + 1) * (p.1 + 1))
  simp only [smul_smul]; congr 1; push_cast at this ⊢; /-> this : (↑j + 1) * ↑(j.choose p.1) = ↑((j + 1).choose (p.1 + 1)) * (↑p.1 + 1)  ⊢ (-1) ^ (p.1 + 1) * ↑((j + 1).choose (p.1 + 1)) * (↑p.1 + 1) = -(↑j + 1) * ((-1) ^ p.1 * ↑(j.choose p.1)) -/ linear_combination (-1) ^ p.1 * this
lemma df_b (j : ℕ) (f : ℕ → ℕ → V) :
    df (j + 1) (fun p q => (q:ℝ) • f p q) = (j + 1 : ℝ) • df j fun p q => f p (q + 1) := by
  simp only [df, Nat.sum_antidiagonal_succ', Nat.cast_zero, zero_smul, smul_zero, zero_add, smul_sum]
  --> ⊢ ∑ x ∈ HasAntidiagonal.antidiagonal j, ((-1) ^ x.1 * ↑((j + 1).choose x.1)) • ↑(x.2 + 1) • f x.1 (x.2 + 1) = ∑ x ∈ HasAntidiagonal.antidiagonal j, (↑j + 1) • ((-1) ^ x.1 * ↑(j.choose x.1)) • f x.1 (x.2 + 1)
  refine sum_congr rfl fun p hp => ?_
  --> p : ℕ × ℕ;  hp : p ∈ HasAntidiagonal.antidiagonal j
  --> ⊢ ((-1) ^ p.1 * ↑((j + 1).choose p.1)) • ↑(p.2 + 1) • f p.1 (p.2 + 1) = (↑j + 1) • ((-1) ^ p.1 * ↑(j.choose p.1)) • f p.1 (p.2 + 1)
  have h := mem_antidiagonal.1 hp
  --> h : p.1 + p.2 = j
  have := congrArg (Nat.cast : ℕ → ℝ) (Nat.choose_mul_succ_eq j p.1)
  --> this : ↑(j.choose p.1 * (j + 1)) = ↑((j + 1).choose p.1 * (j + 1 - p.1))
  rw [show j + 1 - p.1 = p.2 + 1 by omega] at this
  --> this : ↑(j.choose p.1 * (j + 1)) = ↑((j + 1).choose p.1 * (p.2 + 1))
  simp only [smul_smul]; congr 1; push_cast at this ⊢; /-> this : ↑(j.choose p.1) * (↑j + 1) = ↑((j + 1).choose p.1) * (↑p.2 + 1)  ⊢ (-1) ^ p.1 * ↑((j + 1).choose p.1) * (↑p.2 + 1) = (↑j + 1) * ((-1) ^ p.1 * ↑(j.choose p.1)) -/ linear_combination -(-1) ^ p.1 * this
lemma df_succ (j : ℕ) (f : ℕ → ℕ → V) : df (j + 1) f = df j fun p q => f p (q + 1) - f (p + 1) q := by
  have := sum_antidiagonal_choose_succ_nsmul (fun p q => (-1 : ℝ) ^ p • f p q) j
  --> this : ∑ ij ∈ HasAntidiagonal.antidiagonal (j + 1), (j + 1).choose ij.1 • (-1) ^ ij.1 • f ij.1 ij.2 = ∑ ij ∈ HasAntidiagonal.antidiagonal j, j.choose ij.1 • (-1) ^ ij.1 • f ij.1 (ij.2 + 1) + ∑ ij ∈ HasAntidiagonal.antidiagonal j, j.choose ij.2 • (-1) ^ (ij.1 + 1) • f (ij.1 + 1) ij.2
  simp only [← Nat.cast_smul_eq_nsmul ℝ, ← sum_add_distrib] at this
  --> this : ∑ x ∈ …, ↑((j + 1).choose x.1) • (-1) ^ x.1 • f x.1 x.2 = ∑ x ∈ HasAntidiagonal.antidiagonal j, (↑(j.choose x.1) • (-1) ^ x.1 • f x.1 (x.2 + 1) + ↑(j.choose x.2) • (-1) ^ (x.1 + 1) • f (x.1 + 1) x.2)
  refine Eq.trans (sum_congr rfl fun _ _ => by module) (this.trans (sum_congr rfl fun p hp => ?_))
  --> p : ℕ × ℕ;  hp : p ∈ HasAntidiagonal.antidiagonal j
  --> ⊢ ↑(j.choose p.1) • (-1) ^ p.1 • f p.1 (p.2 + 1) + ↑(j.choose p.2) • (-1) ^ (p.1 + 1) • f (p.1 + 1) p.2 = ((-1) ^ p.1 * ↑(j.choose p.1)) • (fun p q => f p (q + 1) - f (p + 1) q) p.1 p.2
  rw [← Nat.choose_symm_of_eq_add (mem_antidiagonal.1 hp).symm]; /-> ⊢ … + ↑(j.choose p.1) • (-1) ^ (p.1 + 1) • f (p.1 + 1) p.2 = … -/ module
lemma df_two (j : ℕ) (f g h w : ℕ → ℕ → V) (c : ℝ)
    (e : ∀ p q : ℕ, (j:ℝ) = p + q + 2 → f (p + 2) q - g (p + 1) (q + 1) + h p (q + 2) = c • w p q) :
    df j (fun p q => (p:ℝ) • ((p - 1 : ℝ) • f p q + (q:ℝ) • g p q) + (q:ℝ) • (q - 1 : ℝ) • h p q) =
      (j * (j - 1) * c) • df (j - 2) w := by
  rcases j with _ | j
  --> e : ∀ (p q : ℕ), ↑0 = ↑p + ↑q + 2 → f (p + 2) q - g (p + 1) (q + 1) + h p (q + 2) = c • w p q
  --> ⊢ (df 0 …) = (↑0 * (↑0 - 1) * c) • df (0 - 2) w
  · simp [df]
  --> e : ∀ (p q : ℕ), ↑(j + 1) = ↑p + ↑q + 2 → f (p + 2) q - g (p + 1) (q + 1) + h p (q + 2) = c • w p q
  --> ⊢ (df (j + 1) …) = (↑(j + 1) * (↑(j + 1) - 1) * c) • df (j + 1 - 2) w
  rw [df_add, df_a, df_b]; simp only [Nat.cast_succ, add_sub_cancel_right]
  --> ⊢ ((-(↑j + 1) • df j fun p q => ↑p • f (p + 1) q + ↑q • g (p + 1) q) + (↑j + 1) • df j fun p q => ↑q • h p (q + 1)) = ((↑j + 1) * ↑j * c) • df (j + 1 - 2) w
  rcases j with _ | j
  --> e : ∀ (p q : ℕ), ↑(0 + 1) = ↑p + ↑q + 2 → f (p + 2) q - g (p + 1) (q + 1) + h p (q + 2) = c • w p q
  --> ⊢ ((-(↑0 + 1) • df 0 …) + (↑0 + 1) • df 0 fun p q => ↑q • h p (q + 1)) = ((↑0 + 1) * ↑0 * c) • df (0 + 1 - 2) w
  · simp [df]
  --> e : ∀ (p q : ℕ), ↑(j + 1 + 1) = ↑p + ↑q + 2 → f (p + 2) q - g (p + 1) (q + 1) + h p (q + 2) = c • w p q
  --> ⊢ ((-(↑(j + 1) + 1) • df (j + 1) …) + (↑(j + 1) + 1) • df (j + 1) fun p q => ↑q • h p (q + 1)) = ((↑(j + 1) + 1) * ↑(j + 1) * c) • df (j + 1 + 1 - 2) w
  have : df j (fun p q => f (p + 1 + 1) q) + df j (fun p q => h p (q + 1 + 1)) =
      c • df j w + df j fun p q => g (p + 1) (q + 1) := by
    rw [← df_smul, ← df_add, ← df_add]; refine df_congr fun p q hj => ?_
    --> p q : ℕ;  hj : p + q = j  ⊢ f (p + 1 + 1) q + h p (q + 1 + 1) = c • w p q + g (p + 1) (q + 1)
    rw [← e p q (by subst hj; push_cast; ring)]; /-> ⊢ f (p + 1 + 1) q + h p (q + 1 + 1) = f (p + 2) q - g (p + 1) (q + 1) + h p (q + 2) + g (p + 1) (q + 1) -/ abel
  rw [df_add, df_a, df_b, df_b, show j + 1 + 1 - 2 = j by omega]; push_cast
  --> ⊢ (-(↑j + 1 + 1) • ((-(↑j + 1) • df j fun p q => f (p + 1 + 1) q) + (↑j + 1) • df j fun p q => g (p + 1) (q + 1)) + (↑j + 1 + 1) • (↑j + 1) • df j fun p q => h p (q + 1 + 1)) = ((↑j + 1 + 1) * (↑j + 1) * c) • df j w
  linear_combination (norm := module) ((j + 1) * (j + 2) : ℝ) • this

lemma cpl_zero {a b L : ℕ} (h : Tri a b L) (f : ℕ → ℕ → V) : cpl a b L 0 f = df (a + b - L) f := by
  simp only [cpl, if_pos h, CG, Y, ite_smul, zero_smul, ← sum_filter, df]
  --> ⊢ ∑ a_1 ∈ box a b with a_1.1 + a_1.2 = a + b - L, ((-1) ^ a_1.1 * ↑((a + b - L).choose a_1.1)) • f a_1.1 a_1.2 = ∑ a_1 ∈ HasAntidiagonal.antidiagonal (a + b - L), ((-1) ^ a_1.1 * ↑((a + b - L).choose a_1.1)) • f a_1.1 a_1.2
  congr 1; ext p; unfold Tri at h; simp only [mem_filter, mem_box, HasAntidiagonal.mem_antidiagonal]; /-> h : L ≤ a + b ∧ a ≤ b + L ∧ b ≤ a + L;  p : ℕ × ℕ  ⊢ (p.1 ≤ 2 * a ∧ p.2 ≤ 2 * b) ∧ p.1 + p.2 = a + b - L ↔ p.1 + p.2 = a + b - L -/ omega
lemma sum_up (a : ℕ) (y : ℕ → ℝ) (f : ℕ → V) :
    ∑ p ∈ range (a + 1), (up a p * y (p - 1)) • f p = ∑ p ∈ range (a + 1), y p • (a - p : ℝ) • f (p + 1) := by
  rw [sum_range_succ', sum_range_succ _ a]; /-> ⊢ ∑ k ∈ range a, (up a (k + 1) * y (k + 1 - 1)) • f (k + 1) + (up a 0 * y (0 - 1)) • f 0 = ∑ x ∈ range a, y x • (↑a - ↑x) • f (x + 1) + y a • (↑a - ↑a) • f (a + 1) -/ simp [smul_smul, mul_comm]
lemma cpl_succ (a b L m : ℕ) (f : ℕ → ℕ → V) : cpl a b L (m + 1) f =
    cpl a b L m fun p q => (2 * a - p : ℝ) • f (p + 1) q + (2 * b - q : ℝ) • f p (q + 1) := by
  unfold cpl; congr 1
  --> ⊢ ∑ p ∈ box a b, CG a b L (m + 1) p.1 p.2 • f p.1 p.2 = ∑ p ∈ box a b, CG a b L m p.1 p.2 • (fun p q => …) p.1 p.2
  simp only [CG, Y, Rs, add_smul, smul_add, sum_add_distrib, box]; congr 1
  --> ⊢ ∑ x ∈ range (2 * a + 1) ×ˢ range (2 * b + 1), (up (2 * a) x.1 * Y (2 * a) (2 * b) (a + b - L) m (x.1 - 1) x.2) • f x.1 x.2 = ∑ x ∈ range (2 * a + 1) ×ˢ range (2 * b + 1), Y (2 * a) (2 * b) (a + b - L) m x.1 x.2 • (2 * ↑a - ↑x.1) • f (x.1 + 1) x.2
  · simp only [sum_product_right]; refine sum_congr rfl fun q _ => ?_
    --> q : ℕ;  x✝ : q ∈ range (2 * b + 1)
    --> ⊢ ∑ x ∈ range (2 * a + 1), (up (2 * a) x * Y (2 * a) (2 * b) (a + b - L) m (x - 1) q) • f x q = ∑ x ∈ range (2 * a + 1), Y (2 * a) (2 * b) (a + b - L) m x q • (2 * ↑a - ↑x) • f (x + 1) q
    simpa using sum_up (2 * a) (Y (2*a) (2*b) (a + b - L) m · q) (f · q)
  --> ⊢ ∑ x ∈ range (2 * a + 1) ×ˢ range (2 * b + 1), (up (2 * b) x.2 * Y (2 * a) (2 * b) (a + b - L) m x.1 (x.2 - 1)) • f x.1 x.2 = ∑ x ∈ range (2 * a + 1) ×ˢ range (2 * b + 1), Y (2 * a) (2 * b) (a + b - L) m x.1 x.2 • (2 * ↑b - ↑x.2) • f x.1 (x.2 + 1)
  · simp only [sum_product]; refine sum_congr rfl fun p _ => ?_
    --> p : ℕ;  x✝ : p ∈ range (2 * a + 1)
    --> ⊢ ∑ x ∈ range (2 * b + 1), (up (2 * b) x * Y (2 * a) (2 * b) (a + b - L) m p (x - 1)) • f p x = ∑ x ∈ range (2 * b + 1), Y (2 * a) (2 * b) (a + b - L) m p x • (2 * ↑b - ↑x) • f p (x + 1)
    simpa using sum_up (2 * b) (Y (2*a) (2*b) (a + b - L) m p) (f p)
lemma map_cpl {W : Type} [AddCommGroup W] [Module ℝ W] (g : V →ₗ[ℝ] W) (a b L m : ℕ) (f : ℕ → ℕ → V) :
    g (cpl a b L m f) = cpl a b L m fun p q => g (f p q) := by
  unfold cpl; /-> ⊢ g (if Tri a b L then ∑ p ∈ box a b, CG a b L m p.1 p.2 • f p.1 p.2 else 0) = if Tri a b L then ∑ p ∈ box a b, CG a b L m p.1 p.2 • (fun p q => g (f p q)) p.1 p.2 else 0 -/ split_ifs <;> simp
end

abbrev P6 := MvPolynomial (Fin 2 × Fin 3) ℂ
def io (s : Fin 2) : P3 →ₐ[ℂ] P6 := rename (Prod.mk s)
@[simp] lemma io_X (s : Fin 2) (i : Fin 3) : io s (X i) = X (s, i) := rename_X _ _
def tp : P3 →ₗ[ℝ] P3 →ₗ[ℝ] P6 :=
  (LinearMap.mul ℝ P6).compl₁₂ ((io 0).toLinearMap.restrictScalars ℝ) ((io 1).toLinearMap.restrictScalars ℝ)
lemma tp_def (p q : P3) : tp p q = io 0 p * io 1 q := rfl
lemma tp_mul (p q r s : P3) : tp p q * tp r s = tp (p * r) (q * s) := by simp only [tp_def, map_mul]; /-> ⊢ (io 0) p * (io 1) q * ((io 0) r * (io 1) s) = (io 0) p * (io 0) r * ((io 1) q * (io 1) s) -/ ring
lemma pd_io (s t : Fin 2) (i : Fin 3) (p : P3) : pd (s, i) (io t p) = if t = s then io t (pd i p) else 0 := by
  induction p using MvPolynomial.induction_on with
  --> a : ℂ  ⊢ (pd (s, i)) ((io t) (C a)) = if t = s then (io t) ((pd i) (C a)) else 0
  | C a => simp
  --> p q : MvPolynomial (Fin 3) ℂ;  hp : (pd (s, i)) ((io t) p) = if t = s then (io t) ((pd i) p) else 0
  --> hq : (pd (s, i)) ((io t) q) = if t = s then (io t) ((pd i) q) else 0
  --> ⊢ (pd (s, i)) ((io t) (p + q)) = if t = s then (io t) ((pd i) (p + q)) else 0
  | add p q hp hq => simp only [map_add, hp, hq]; /-> ⊢ ((if t = s then (io t) ((pd i) p) else 0) + if t = s then (io t) ((pd i) q) else 0) = if t = s then (io t) ((pd i) p) + (io t) ((pd i) q) else 0 -/ split_ifs <;> simp
  --> p : MvPolynomial (Fin 3) ℂ;  k : Fin 3
  --> hp : (pd (s, i)) ((io t) p) = if t = s then (io t) ((pd i) p) else 0
  --> ⊢ (pd (s, i)) ((io t) (p * X k)) = if t = s then (io t) ((pd i) (p * X k)) else 0
  | mul_X p k hp => by_cases h : t = s <;> by_cases g : k = i <;> simp_all [pd_mul]
def PP (a b c d j : ℕ) : P6 := df j fun p q => tp (Z a b p) (Z c d q)
lemma mul_df (g : P6) (j : ℕ) (f : ℕ → ℕ → P6) : g * df j f = df j fun p q => g * f p q := by
  simp only [df, mul_sum, mul_smul_comm]
def GG : ℕ → P6
  | 0 => tp (X 0) 1
  | 1 => tp 1 (X 0)
  | 2 => tp sq3 1
  | 3 => tp 1 sq3
  | _ => tp (X 0) (X 2) - (2:ℝ) • tp (X 1) (X 1) + tp (X 2) (X 0)
macro "tps" : tactic => `(tactic| simp only [map_add, map_sub, map_smul, LinearMap.add_apply,
  LinearMap.sub_apply, LinearMap.smul_apply, Nat.add_sub_cancel, Nat.cast_add, Nat.cast_ofNat, Nat.cast_one])

lemma G0_PP (a b c d j : ℕ) (h : j ≤ 2 * b) :
    GG 0 * PP a b c d j = PP a (b + 1) c d j + coef 1 b d j • PP (a + 1) (b - 1) c d (j - 2) := by
  have := df_two j (fun p q => (-1 / dd b) • tp (Z (a+1) (b-1) (p-2)) (Z c d q)) (fun _ _ => 0) (fun _ _ => 0)
    (fun p q => tp (Z (a+1) (b-1) p) (Z c d q)) (-1 / dd b) (by simp)
  --> this : (df j fun p q => ↑p • ((↑p - 1) • (-1 / dd b) • (tp (Z (a + 1) (b - 1) (p - 2))) (Z c d q) + ↑q • 0) + ↑q • (↑q - 1) • 0) = (↑j * (↑j - 1) * (-1 / dd b)) • df (j - 2) fun p q => (tp (Z (a + 1) (b - 1) p)) (Z c d q)
  rw [show coef 1 b d j = j * (j - 1) * (-1 / dd b) by simp [coef, den, dd]; /-> ⊢ -(↑j * (↑j - 1)) / ((2 * ↑b - 1) * (2 * ↑b + 1)) = ↑j * (↑j - 1) * (-1 / ((2 * ↑b - 1) * (2 * ↑b + 1))) -/ ring]
  --> ⊢ GG 0 * PP a b c d j = PP a (b + 1) c d j + (↑j * (↑j - 1) * (-1 / dd b)) • PP (a + 1) (b - 1) c d (j - 2)
  simp only [PP]; rw [← this, mul_df, ← df_add]; refine df_congr fun p q e => ?_
  --> p q : ℕ;  e : p + q = j
  --> ⊢ GG 0 * (tp (Z a b p)) (Z c d q) = (tp (Z a (b + 1) p)) (Z c d q) + (↑p • ((↑p - 1) • (-1 / dd b) • (tp (Z (a + 1) (b - 1) (p - 2))) (Z c d q) + ↑q • 0) + ↑q • (↑q - 1) • 0)
  rw [GG, tp_mul, (Z_mul a b p (by omega)).1, one_mul]; tps; /-> ⊢ (tp (Z a (b + 1) p)) (Z c d q) - (↑p * (↑p - 1) / dd b) • … = (tp (Z a (b + 1) p)) (Z c d q) + (↑p • ((↑p - 1) • (-1 / dd b) • (tp (Z (a + 1) (b - 1) (p - 2))) (Z c d q) + ↑q • 0) + ↑q • (↑q - 1) • 0) -/ module
lemma G1_PP (a b c d j : ℕ) (h : j ≤ 2 * d) :
    GG 1 * PP a b c d j = PP a b c (d + 1) j + coef 3 b d j • PP a b (c + 1) (d - 1) (j - 2) := by
  have := df_two j (fun _ _ => 0) (fun _ _ => 0) (fun p q => (-1 / dd d) • tp (Z a b p) (Z (c+1) (d-1) (q-2)))
    (fun p q => tp (Z a b p) (Z (c+1) (d-1) q)) (-1 / dd d) (by simp)
  --> this : (df j fun p q => ↑p • ((↑p - 1) • 0 + ↑q • 0) + ↑q • (↑q - 1) • (-1 / dd d) • (tp (Z a b p)) (Z (c + 1) (d - 1) (q - 2))) = (↑j * (↑j - 1) * (-1 / dd d)) • df (j - 2) fun p q => (tp (Z a b p)) (Z (c + 1) (d - 1) q)
  rw [show coef 3 b d j = j * (j - 1) * (-1 / dd d) by simp [coef, den, dd]; /-> ⊢ -(↑j * (↑j - 1)) / ((2 * ↑d - 1) * (2 * ↑d + 1)) = ↑j * (↑j - 1) * (-1 / ((2 * ↑d - 1) * (2 * ↑d + 1))) -/ ring]
  --> ⊢ GG 1 * PP a b c d j = PP a b c (d + 1) j + (↑j * (↑j - 1) * (-1 / dd d)) • PP a b (c + 1) (d - 1) (j - 2)
  simp only [PP]; rw [← this, mul_df, ← df_add]; refine df_congr fun p q e => ?_
  --> p q : ℕ;  e : p + q = j
  --> ⊢ GG 1 * (tp (Z a b p)) (Z c d q) = (tp (Z a b p)) (Z c (d + 1) q) + (↑p • ((↑p - 1) • 0 + ↑q • 0) + ↑q • (↑q - 1) • (-1 / dd d) • (tp (Z a b p)) (Z (c + 1) (d - 1) (q - 2)))
  rw [GG, tp_mul, (Z_mul c d q (by omega)).1, one_mul]; tps; /-> ⊢ (tp (Z a b p)) (Z c (d + 1) q) - (↑q * (↑q - 1) / dd d) • … = (tp (Z a b p)) (Z c (d + 1) q) + (↑p • ((↑p - 1) • 0 + ↑q • 0) + ↑q • (↑q - 1) • (-1 / dd d) • (tp (Z a b p)) (Z (c + 1) (d - 1) (q - 2))) -/ module
lemma G4_PP (a b c d j : ℕ) (h : j ≤ 2 * b) (h' : j ≤ 2 * d) :
    GG 4 * PP a b c d j = PP a (b + 1) c (d + 1) (j + 2) + coef 7 b d j • PP (a + 1) (b - 1) c (d + 1) j +
      coef 8 b d j • PP a (b + 1) (c + 1) (d - 1) j + coef 9 b d j • PP (a + 1) (b - 1) (c + 1) (d - 1) (j - 2) := by
  have h1 := df_two j (fun p q => (-1 / dd b) • tp (Z (a+1) (b-1) (p-2)) (Z c (d+1) (q+2)))
    (fun p q => (-2 / dd b) • tp (Z (a+1) (b-1) (p-1)) (Z c (d+1) (q+1)))
    (fun p q => (-1 / dd b) • tp (Z (a+1) (b-1) p) (Z c (d+1) q)) (fun _ _ => 0) 0 (by intro p q _; tps; /-> p q : ℕ;  a✝ : ↑j = ↑p + ↑q + 2  ⊢ (-1 / dd b) • (tp (Z (a + 1) (b - 1) p)) (Z c (d + 1) (q + 2)) - (-2 / dd b) • (tp (Z (a + 1) (b - 1) p)) (Z c (d + 1) (q + 1 + 1)) + (-1 / dd b) • (tp (Z (a + 1) (b - 1) p)) (Z c (d + 1) (q + 2)) = 0 • 0 -/ module)
  --> h1 : (df j fun p q => ↑p • ((↑p - 1) • (-1 / dd b) • (tp (Z (a + 1) (b - 1) (p - 2))) (Z c (d + 1) (q + 2)) + ↑q • (-2 / dd b) • (tp (Z (a + 1) (b - 1) (p - 1))) (Z c (d + 1) (q + 1))) + ↑q • (↑q - 1) • (-1 / dd b) • (tp (Z (a + 1) (b - 1) p)) (Z c (d + 1) q)) = (↑j * (↑j - 1) * 0) • df (j - 2) fun x x_1 => 0
  have h2 := df_two j (fun p q => (-1 / dd d) • tp (Z a (b+1) p) (Z (c+1) (d-1) q))
    (fun p q => (-2 / dd d) • tp (Z a (b+1) (p+1)) (Z (c+1) (d-1) (q-1)))
    (fun p q => (-1 / dd d) • tp (Z a (b+1) (p+2)) (Z (c+1) (d-1) (q-2))) (fun _ _ => 0) 0 (by intro p q _; tps; /-> p q : ℕ;  a✝ : ↑j = ↑p + ↑q + 2  ⊢ (-1 / dd d) • (tp (Z a (b + 1) (p + 2))) (Z (c + 1) (d - 1) q) - (-2 / dd d) • (tp (Z a (b + 1) (p + 1 + 1))) (Z (c + 1) (d - 1) q) + (-1 / dd d) • (tp (Z a (b + 1) (p + 2))) (Z (c + 1) (d - 1) q) = 0 • 0 -/ module)
  --> h2 : (df j fun p q => ↑p • ((↑p - 1) • (-1 / dd d) • (tp (Z a (b + 1) p)) (Z (c + 1) (d - 1) q) + ↑q • (-2 / dd d) • (tp (Z a (b + 1) (p + 1))) (Z (c + 1) (d - 1) (q - 1))) + ↑q • (↑q - 1) • (-1 / dd d) • (tp (Z a (b + 1) (p + 2))) (Z (c + 1) (d - 1) (q - 2))) = (↑j * (↑j - 1) * 0) • df (j - 2) fun x x_1 => 0
  have h3 := df_two j (fun p q => ((2*d-q) * (2*d-q-1) / dd b / dd d) • tp (Z (a+1) (b-1) (p-2)) (Z (c+1) (d-1) q))
    (fun p q => (-2 * (2*b-p) * (2*d-q) / dd b / dd d) • tp (Z (a+1) (b-1) (p-1)) (Z (c+1) (d-1) (q-1)))
    (fun p q => ((2*b-p) * (2*b-p-1) / dd b / dd d) • tp (Z (a+1) (b-1) p) (Z (c+1) (d-1) (q-2)))
    (fun p q => tp (Z (a+1) (b-1) p) (Z (c+1) (d-1) q)) ((2*b+2*d-j) * (2*b+2*d-j+1) / dd b / dd d)
    (by intro p q e; rw [e]; tps; /-> p q : ℕ;  e : ↑j = ↑p + ↑q + 2  ⊢ (long) -/ module)
  have h4 : ∀ f g : ℕ → ℕ → P6, df j (fun p q => (p:ℝ) • (f (p - 1) (q + 1) + g p q) + (q:ℝ) • (f p q + g (p + 1) (q - 1))) = 0 := by
    intro f g; cases j with
    --> f g : ℕ → ℕ → P6;  h : 0 ≤ 2 * b;  h' : 0 ≤ 2 * d
    --> h1 : (df 0 …) = (↑0 * (↑0 - 1) * 0) • df (0 - 2) fun x x_1 => 0
    --> h2 : (df 0 …) = (↑0 * (↑0 - 1) * 0) • df (0 - 2) fun x x_1 => 0
    --> ⊢ (df 0 fun p q => ↑p • (f (p - 1) (q + 1) + g p q) + ↑q • (f p q + g (p + 1) (q - 1))) = 0
    | zero => simp [df]
    --> f g : ℕ → ℕ → P6;  h : j + 1 ≤ 2 * b;  h' : j + 1 ≤ 2 * d
    --> h1 : (df (j + 1) …) = (↑(j + 1) * (↑(j + 1) - 1) * 0) • df (j + 1 - 2) fun x x_1 => 0
    --> h2 : (df (j + 1) …) = (↑(j + 1) * (↑(j + 1) - 1) * 0) • df (j + 1 - 2) fun x x_1 => 0
    --> ⊢ (df (j + 1) fun p q => ↑p • (f (p - 1) (q + 1) + g p q) + ↑q • (f p q + g (p + 1) (q - 1))) = 0
    | succ j => rw [df_add, df_a, df_b]; tps; /-> ⊢ ((-(↑j + 1) • df j fun p q => f p (q + 1) + g (p + 1) q) + (↑j + 1) • df j fun p q => f p (q + 1) + g (p + 1) q) = 0 -/ module
  have h5 := h4 (fun p q => (-2 * (2*b-j) / dd b) • tp (Z (a+1) (b-1) p) (Z c (d+1) q))
    fun p q => (-2 * (2*d-j) / dd d) • tp (Z a (b+1) p) (Z (c+1) (d-1) q)
  --> h5 : (df j fun p q => ↑p • ((-2 * (2 * ↑b - ↑j) / dd b) • (tp (Z (a + 1) (b - 1) (p - 1))) (Z c (d + 1) (q + 1)) + (-2 * (2 * ↑d - ↑j) / dd d) • (tp (Z a (b + 1) p)) (Z (c + 1) (d - 1) q)) + ↑q • ((-2 * (2 * ↑b - ↑j) / dd b) • (tp (Z (a + 1) (b - 1) p)) (Z c (d + 1) q) + (-2 * (2 * ↑d - ↑j) / dd d) • (tp (Z a (b + 1) (p + 1))) (Z (c + 1) (d - 1) (q - 1)))) = 0
  rw [mul_zero, zero_smul] at h1 h2
  --> h1 : (df j fun p q => ↑p • ((↑p - 1) • (-1 / dd b) • (tp (Z (a + 1) (b - 1) (p - 2))) (Z c (d + 1) (q + 2)) + ↑q • (-2 / dd b) • (tp (Z (a + 1) (b - 1) (p - 1))) (Z c (d + 1) (q + 1))) + ↑q • (↑q - 1) • (-1 / dd b) • (tp (Z (a + 1) (b - 1) p)) (Z c (d + 1) q)) = 0
  --> h2 : (df j fun p q => ↑p • ((↑p - 1) • (-1 / dd d) • (tp (Z a (b + 1) p)) (Z (c + 1) (d - 1) q) + ↑q • (-2 / dd d) • (tp (Z a (b + 1) (p + 1))) (Z (c + 1) (d - 1) (q - 1))) + ↑q • (↑q - 1) • (-1 / dd d) • (tp (Z a (b + 1) (p + 2))) (Z (c + 1) (d - 1) (q - 2))) = 0
  have hd : den = dd := rfl
  rw [← add_zero (_ + _), ← add_zero (_ + _), ← add_zero (_ + _)]
  --> ⊢ GG 4 * PP a b c d j = … + 0 + 0 + 0
  nth_rw 1 [← h1]; nth_rw 1 [← h2]; nth_rw 1 [← h5]
  simp only [PP, coef, hd, Nat.reduceEqDiff, if_true, if_false, OfNat.ofNat_ne_one]
  rw [← h3, mul_df, df_succ, df_succ]; simp only [← df_smul, ← df_add]; refine df_congr fun p q e => ?_
  --> p q : ℕ;  e : p + q = j  ⊢ (long)
  subst e
  --> h : p + q ≤ 2 * b;  h' : p + q ≤ 2 * d;  h1 : (df (p + q) …) = 0;  h2 : (df (p + q) …) = 0
  --> h4 : ∀ (f g : ℕ → ℕ → P6), (df (p + q) …) = 0
  --> h5 : (df (p + q) fun p_1 q_1 => ↑p_1 • ((-2 * (2 * ↑b - ↑(p + q)) / dd b) • (tp (Z (a + 1) (b - 1) (p_1 - 1))) (Z c (d + 1) (q_1 + 1)) + (-2 * (2 * ↑d - ↑(p + q)) / dd d) • (tp (Z a (b + 1) p_1)) (Z (c + 1) (d - 1) q_1)) + ↑q_1 • ((-2 * (2 * ↑b - ↑(p + q)) / dd b) • (tp (Z (a + 1) (b - 1) p_1)) (Z c (d + 1) q_1) + (-2 * (2 * ↑d - ↑(p + q)) / dd d) • (tp (Z a (b + 1) (p_1 + 1))) (Z (c + 1) (d - 1) (q_1 - 1)))) = 0
  --> ⊢ (long)
  simp only [GG, add_mul, sub_mul (tp _ _), smul_mul_assoc, tp_mul, Z_mul a b p (by omega), Z_mul c d q (by omega)]
  tps; module

abbrev St := (ℕ × ℕ) × ℕ × ℕ
def en (α : St) : ℕ := 2 * α.1.1 + α.1.2 + (2 * α.2.1 + α.2.2)
def Sh (e L : ℕ) : Finset St := {α ∈ Orb e ×ˢ Orb e | Tri α.1.2 α.2.2 L ∧ en α = e}
lemma mem_Sh {e L : ℕ} {α : St} : α ∈ Sh e L ↔ Tri α.1.2 α.2.2 L ∧ en α = e := by
  rw [Sh, mem_filter, and_iff_right_iff_imp]; simp only [mem_product, mem_Orb, en]; /-> ⊢ Tri α.1.2 α.2.2 L ∧ 2 * α.1.1 + α.1.2 + (2 * α.2.1 + α.2.2) = e → 2 * α.1.1 + α.1.2 ≤ e ∧ 2 * α.2.1 + α.2.2 ≤ e -/ omega
def fw (t : ℕ) (α : St) : St := ((α.1.1 + u1 t, α.1.2 + v1 t - u1 t), (α.2.1 + u2 t, α.2.2 + v2 t - u2 t))
def bk (t : ℕ) (α : St) : St := ((α.1.1 - u1 t, α.1.2 + u1 t - v1 t), (α.2.1 - u2 t, α.2.2 + u2 t - v2 t))
abbrev okf (t : ℕ) (α : St) (L : ℕ) : Prop :=
  u1 t ≤ α.1.2 + v1 t ∧ u2 t ≤ α.2.2 + v2 t ∧ Tri (fw t α).1.2 (fw t α).2.2 L
abbrev okb (t : ℕ) (α : St) (L : ℕ) : Prop :=
  u1 t ≤ α.1.1 ∧ u2 t ≤ α.2.1 ∧ v1 t ≤ α.1.2 + u1 t ∧ v2 t ≤ α.2.2 + u2 t ∧ Tri (bk t α).1.2 (bk t α).2.2 L
def PL (L : ℕ) (α : St) : P6 := PP α.1.1 α.1.2 α.2.1 α.2.2 (α.1.2 + α.2.2 - L)
lemma fw_bk {t L : ℕ} {α : St} (h : okb t α L) : fw t (bk t α) = α := by
  obtain ⟨_, _, _, _, -⟩ := h; /-> left✝³ : u1 t ≤ α.1.1;  left✝² : u2 t ≤ α.2.1;  left✝¹ : v1 t ≤ α.1.2 + u1 t;  left✝ : v2 t ≤ α.2.2 + u2 t -/ ext <;> simp only [fw, bk] <;> omega
lemma bk_fw {t L : ℕ} {α : St} (h : okf t α L) : bk t (fw t α) = α := by
  obtain ⟨_, _, -⟩ := h; /-> left✝¹ : u1 t ≤ α.1.2 + v1 t;  left✝ : u2 t ≤ α.2.2 + v2 t -/ ext <;> simp only [fw, bk] <;> omega
lemma uv : ∀ t < 10, u1 t + v1 t + u2 t + v2 t + dL (gen t) = 2 ∧ gen t < 5 := by
  intro t h; /-> t : ℕ;  h : t < 10 -/ interval_cases t <;> simp [u1, v1, u2, v2, dL, gen]

lemma G_PL {g K : ℕ} (hg : g < 5) (α : St) (h : Tri α.1.2 α.2.2 K) : GG g * PL K α =
    ∑ s ∈ range 10, if gen s = g ∧ okf s α (K + dL g) then mco s α.1.2 α.2.2 K • PL (K + dL g) (fw s α) else 0 := by
  obtain ⟨⟨a, b⟩, c, d⟩ := α
  --> a b c d : ℕ;  h : Tri ((a, b), c, d).1.2 ((a, b), c, d).2.2 K
  --> ⊢ GG g * PL K ((a, b), c, d) = ∑ s ∈ range 10, if gen s = g ∧ okf s ((a, b), c, d) (K + dL g) then mco s ((a, b), c, d).1.2 ((a, b), c, d).2.2 K • PL (K + dL g) (fw s ((a, b), c, d)) else 0
  simp only [Tri] at h
  --> h : K ≤ b + d ∧ b ≤ d + K ∧ d ≤ b + K
  trans ∑ s ∈ range 10, if gen s = g then mco s b d K •
    PP (a + u1 s) (b + v1 s - u1 s) (c + u2 s) (d + v2 s - u2 s) (b + d - K + (v1 s + v2 s) - (u1 s + u2 s + dL g)) else 0
  --> ⊢ GG g * PL K ((a, b), c, d) = ∑ s ∈ range 10, if gen s = g then mco s b d K • PP (a + u1 s) (b + v1 s - u1 s) (c + u2 s) (d + v2 s - u2 s) (b + d - K + (v1 s + v2 s) - (u1 s + u2 s + dL g)) else 0
  · interval_cases g <;> simp [sum_range_succ, gen, u1, v1, u2, v2, dL, mco, PL]
    --> hg : 0 < 5
    --> ⊢ GG 0 * PP a b c d (b + d - K) = coef 0 b d ↑(b + d - K) • PP a (b + 1) c d (b + d - K) + coef 1 b d ↑(b + d - K) • PP (a + 1) (b - 1) c d (b + d - K - 2)
    · rw [G0_PP _ _ _ _ _ (by omega)]; /-> ⊢ PP a (b + 1) c d (b + d - K) + … = coef 0 b d ↑(b + d - K) • PP a (b + 1) c d (b + d - K) + coef 1 b d ↑(b + d - K) • PP (a + 1) (b - 1) c d (b + d - K - 2) -/ simp [coef]
    --> hg : 1 < 5
    --> ⊢ GG 1 * PP a b c d (b + d - K) = coef 2 b d ↑(b + d - K) • PP a b c (d + 1) (b + d - K) + coef 3 b d ↑(b + d - K) • PP a b (c + 1) (d - 1) (b + d - K - 2)
    · rw [G1_PP _ _ _ _ _ (by omega)]; /-> ⊢ PP a b c (d + 1) (b + d - K) + … = coef 2 b d ↑(b + d - K) • PP a b c (d + 1) (b + d - K) + coef 3 b d ↑(b + d - K) • PP a b (c + 1) (d - 1) (b + d - K - 2) -/ simp [coef]
    --> hg : 2 < 5  ⊢ GG 2 * PP a b c d (b + d - K) = coef 4 b d ↑(b + d - K) • PP (a + 1) b c d (b + d - K)
    · simp [coef, PP, mul_df, GG, tp_mul, Z_s]
    --> hg : 3 < 5  ⊢ GG 3 * PP a b c d (b + d - K) = coef 5 b d ↑(b + d - K) • PP a b (c + 1) d (b + d - K)
    · simp [coef, PP, mul_df, GG, tp_mul, Z_s]
    --> hg : 4 < 5
    --> ⊢ GG 4 * PP a b c d (b + d - K) = coef 6 b d ↑(b + d - K) • PP a (b + 1) c (d + 1) (b + d - K + 2) + coef 7 b d ↑(b + d - K) • PP (a + 1) (b - 1) c (d + 1) (b + d - K) + coef 8 b d ↑(b + d - K) • PP a (b + 1) (c + 1) (d - 1) (b + d - K) + coef 9 b d ↑(b + d - K) • PP (a + 1) (b - 1) (c + 1) (d - 1) (b + d - K - 2)
    · rw [G4_PP _ _ _ _ _ (by omega) (by omega)]; /-> ⊢ … + … + … + … = coef 6 b d ↑(b + d - K) • PP a (b + 1) c (d + 1) (b + d - K + 2) + coef 7 b d ↑(b + d - K) • PP (a + 1) (b - 1) c (d + 1) (b + d - K) + coef 8 b d ↑(b + d - K) • PP a (b + 1) (c + 1) (d - 1) (b + d - K) + coef 9 b d ↑(b + d - K) • PP (a + 1) (b - 1) (c + 1) (d - 1) (b + d - K - 2) -/ simp [coef]
  --> ⊢ (∑ s ∈ range 10, if gen s = g then mco s b d K • PP (a + u1 s) (b + v1 s - u1 s) (c + u2 s) (d + v2 s - u2 s) (b + d - K + (v1 s + v2 s) - (u1 s + u2 s + dL g)) else 0) = …
  refine sum_congr rfl fun s hs => ?_
  --> s : ℕ;  hs : s ∈ range 10  ⊢ (if gen s = g then … else 0) = …
  by_cases h1 : gen s = g; swap; /-> h1 : ¬gen s = g -/ simp [h1]
  --> h1 : gen s = g
  rw [if_pos h1]; split_ifs with h2
  --> h2 : gen s = g ∧ okf s ((a, b), c, d) (K + dL g)
  --> ⊢ mco s b d K • PP (a + u1 s) (b + v1 s - u1 s) (c + u2 s) (d + v2 s - u2 s) (b + d - K + (v1 s + v2 s) - (u1 s + u2 s + dL g)) = mco s ((a, b), c, d).1.2 ((a, b), c, d).2.2 K • PL (K + dL g) (fw s ((a, b), c, d))
  · simp only [okf, fw, Tri] at h2; simp only [PL, fw]; congr 2; /-> h2 : gen s = g ∧ u1 s ≤ b + v1 s ∧ u2 s ≤ d + v2 s ∧ K + dL g ≤ b + v1 s - u1 s + (d + v2 s - u2 s) ∧ b + v1 s - u1 s ≤ d + v2 s - u2 s + (K + dL g) ∧ d + v2 s - u2 s ≤ b + v1 s - u1 s + (K + dL g)  ⊢ b + d - K + (v1 s + v2 s) - (u1 s + u2 s + dL g) = b + v1 s - u1 s + (d + v2 s - u2 s) - (K + dL g) -/ omega
  --> h2 : ¬(gen s = g ∧ okf s ((a, b), c, d) (K + dL g))
  --> ⊢ mco s b d K • PP (a + u1 s) (b + v1 s - u1 s) (c + u2 s) (d + v2 s - u2 s) (b + d - K + (v1 s + v2 s) - (u1 s + u2 s + dL g)) = 0
  · refine smul_eq_zero_of_left ?_ _
    --> ⊢ mco s b d K = 0
    subst h1; have hs := mem_range.1 hs
    --> hg : gen s < 5;  h2 : ¬(gen s = gen s ∧ okf s ((a, b), c, d) (K + dL (gen s)));  hs : s < 10
    rw [mco]; generalize hj : b + d - K = j
    --> j : ℕ;  hj : b + d - K = j  ⊢ coef s b d ↑j = 0
    interval_cases s <;> simp [okf, fw, Tri, gen, u1, v1, u2, v2, dL] at h2 <;> try omega
    --> hs✝ : 1 ∈ range 10;  hg : gen 1 < 5;  hs : 1 < 10
    --> h2 : 1 ≤ b → K < b - 1 + d → b ≤ d + (K + 1) + 1 → b - 1 + (K + 1) < d  ⊢ coef 1 b d ↑j = 0
    iterate 2 (obtain rfl | rfl : j = 0 ∨ j = 1 := by omega) <;> simp [coef]
    --> hs✝ : 7 ∈ range 10;  hg : gen 7 < 5;  hs : 7 < 10
    --> h2 : 1 ≤ b → K ≤ b - 1 + (d + 1) → b ≤ d + 1 + K + 1 → b - 1 + K ≤ d  ⊢ coef 7 b d ↑j = 0
    · (obtain e | e : 2 * b = j ∨ 2 * b = j + 1 := by omega) <;> rify at e <;> simp [coef, e]
    --> hs✝ : 8 ∈ range 10;  hg : gen 8 < 5;  hs : 8 < 10
    --> h2 : 1 ≤ d → K ≤ b + 1 + (d - 1) → b < d - 1 + K → b + 1 + K + 1 < d  ⊢ coef 8 b d ↑j = 0
    · (obtain e | e : 2 * d = j ∨ 2 * d = j + 1 := by omega) <;> rify at e <;> simp [coef, e]
    --> hs✝ : 9 ∈ range 10;  hg : gen 9 < 5;  hs : 9 < 10
    --> h2 : 1 ≤ b → 1 ≤ d → K ≤ b - 1 + (d - 1) → b ≤ d - 1 + K + 1 → b - 1 + K + 1 < d  ⊢ coef 9 b d ↑j = 0
    · (obtain rfl | rfl : j = 0 ∨ j = 1 := by omega) <;> simp [coef]

def Ex (e L : ℕ) (u : St → ℝ) : P6 := ∑ β ∈ Sh e L, u β • PL L β
def rt : ℝ := √(1 / 2)
lemma rt_sq : rt * rt = 1 / 2 := Real.mul_self_sqrt (by norm_num)
def sig : P6 →ₐ[ℂ] P6 := aeval fun s => rt • ![X (1, s.2) - X (0, s.2), X (0, s.2) + X (1, s.2)] s.1
lemma sig_smul (a : ℝ) (p : P6) : sig (a • p) = a • sig p := sig.toLinearMap.map_smul_of_tower a p
def rr : P6 := C (rt : ℂ)
lemma rr_sq : 2 * (rr * rr) = 1 := by
  rw [rr, ← C_mul, ← Complex.ofReal_mul, rt_sq, ← map_ofNat C 2, ← C_mul]; /-> ⊢ C (OfNat.ofNat 2 * ↑(1 / 2)) = 1 -/ simp
@[simp] lemma pd_rr (i) : pd i rr = 0 := pd_C _ _
lemma rt_smul (p : P6) : rt • p = rr * p := by simp [Algebra.smul_def, rr]
@[simp] lemma sig_0 (i : Fin 3) : sig (X (0, i)) = rr * (X (1, i) - X (0, i)) := by simp [sig, ← rt_smul]
@[simp] lemma sig_1 (i : Fin 3) : sig (X (1, i)) = rr * (X (0, i) + X (1, i)) := by simp [sig, ← rt_smul]
lemma sig_G {g : ℕ} (hg : g < 5) : sig (GG g) = ∑ h ∈ range 5, if dL h = dL g then sg g h • GG h else 0 := by
  have e : ∀ p : P6, (2⁻¹ : ℝ) • p = rr * (rr * p) := by intro p; /-> p : P6 -/ rw [← rt_smul, ← rt_smul, smul_smul, rt_sq, one_div]
  have r : √(1 / 2) = rt := rfl
  simp only [sg, r]
  --> ⊢ sig (GG g) = ∑ x ∈ range 5, if dL x = dL g then (if g < 2 then if g + x = 0 then -rt else rt else if g = 4 then if x = 2 then 1 else if x = 3 then -1 else 0 else if g + x = 7 then -(1 / 2) else 1 / 2) • GG x else 0
  interval_cases g <;> simp [sum_range_succ, dL, GG, tp_def, sq3, rt_smul, e, two_smul]
  --> hg : 0 < 5  ⊢ rr * (X (1, 0) - X (0, 0)) = -(rr * X (0, 0)) + rr * X (1, 0)
  iterate 4 ring
  --> hg : 4 < 5
  --> ⊢ rr * (X (1, 0) - X (0, 0)) * (rr * (X (0, 2) + X (1, 2))) - (rr * (X (1, 1) - X (0, 1)) * (rr * (X (0, 1) + X (1, 1))) + rr * (X (1, 1) - X (0, 1)) * (rr * (X (0, 1) + X (1, 1)))) + rr * (X (1, 2) - X (0, 2)) * (rr * (X (0, 0) + X (1, 0))) = X (0, 1) * X (0, 1) - X (0, 0) * X (0, 2) + (X (1, 0) * X (1, 2) - X (1, 1) * X (1, 1))
  linear_combination (X (0,1) * X (0,1) - X (0,0) * X (0,2) - X (1,1) * X (1,1) + X (1,0) * X (1,2)) * rr_sq

lemma G_Ex {g e e' K : ℕ} (hg : g < 5) (he : e' + dL g = e + 2) (u : St → ℝ) : sig (GG g) * Ex e K u =
    Ex e' (K + dL g) fun β => ∑ s ∈ range 10, if dL (gen s) = dL g ∧ okb s β K then
      sg g (gen s) * (mco s (bk s β).1.2 (bk s β).2.2 K * u (bk s β)) else 0 := by
  have h1 : ∀ β ∈ Sh e K, sig (GG g) * u β • PL K β = ∑ s ∈ range 10, if dL (gen s) = dL g ∧ okf s β (K + dL g) then
      (sg g (gen s) * (mco s β.1.2 β.2.2 K * u β)) • PL (K + dL g) (fw s β) else 0 := by
    intro β hβ
    --> β : St;  hβ : β ∈ Sh e K
    rw [sig_G hg, sum_mul, ← sum_fiberwise_of_maps_to (t := range 5) (g := gen) (s := range 10)
      (fun s hs => mem_range.2 (uv s (mem_range.1 hs)).2)]
    --> ⊢ ∑ i ∈ range 5, (if dL i = dL g then sg g i • GG i else 0) * u β • PL K β = ∑ j ∈ range 5, ∑ i ∈ range 10 with gen i = j, if dL (gen i) = dL g ∧ okf i β (K + dL g) then (sg g (gen i) * (mco i β.1.2 β.2.2 K * u β)) • PL (K + dL g) (fw i β) else 0
    refine sum_congr rfl fun h hh => ?_
    --> h : ℕ;  hh : h ∈ range 5
    --> ⊢ (if dL h = dL g then sg g h • GG h else 0) * u β • PL K β = ∑ i ∈ range 10 with gen i = h, …
    rw [sum_filter]
    --> ⊢ … = ∑ a ∈ range 10, if gen a = h then if dL (gen a) = dL g ∧ okf a β (K + dL g) then (sg g (gen a) * (mco a β.1.2 β.2.2 K * u β)) • PL (K + dL g) (fw a β) else 0 else 0
    by_cases e : dL h = dL g
    --> he : e' + dL g = e✝ + 2;  hβ : β ∈ Sh e✝ K;  e : dL h = dL g
    · rw [if_pos e, smul_mul_smul_comm, G_PL (mem_range.1 hh) β (mem_Sh.1 hβ).1, smul_sum, e]
      --> ⊢ (∑ x ∈ range 10, (sg g h * u β) • if gen x = h ∧ okf x β (K + dL g) then mco x β.1.2 β.2.2 K • PL (K + dL g) (fw x β) else 0) = …
      refine sum_congr rfl fun s _ => ?_
      --> s : ℕ;  x✝ : s ∈ range 10
      --> ⊢ ((sg g h * u β) • if gen s = h ∧ okf s β (K + dL g) then mco s β.1.2 β.2.2 K • PL (K + dL g) (fw s β) else 0) = if gen s = h then if dL (gen s) = dL g ∧ okf s β (K + dL g) then (sg g (gen s) * (mco s β.1.2 β.2.2 K * u β)) • PL (K + dL g) (fw s β) else 0 else 0
      by_cases e1 : gen s = h; swap; /-> e1 : ¬gen s = h -/ simp [e1]
      --> e1 : gen s = h
      simp only [e1, e, true_and, if_true]; /-> ⊢ ((sg g h * u β) • if okf s β (K + dL g) then … else 0) = if okf s β (K + dL g) then (sg g h * (mco s β.1.2 β.2.2 K * u β)) • PL (K + dL g) (fw s β) else 0 -/ split_ifs <;> module
    --> he : e' + dL g = e✝ + 2;  hβ : β ∈ Sh e✝ K;  e : ¬dL h = dL g
    · rw [if_neg e, zero_mul]; refine (sum_eq_zero fun s _ => ?_).symm
      --> s : ℕ;  x✝ : s ∈ range 10
      --> ⊢ (if gen s = h then if dL (gen s) = dL g ∧ okf s β (K + dL g) then (sg g (gen s) * (mco s β.1.2 β.2.2 K * u β)) • PL (K + dL g) (fw s β) else 0 else 0) = 0
      by_cases e1 : gen s = h <;> simp [e1, e]
  simp only [Ex, mul_sum, sum_smul]
  --> ⊢ ∑ i ∈ Sh e K, sig (GG g) * u i • PL K i = ∑ x ∈ Sh e' (K + dL g), ∑ i ∈ range 10, (if dL (gen i) = dL g ∧ okb i x K then sg g (gen i) * (mco i (bk i x).1.2 (bk i x).2.2 K * u (bk i x)) else 0) • PL (K + dL g) x
  rw [sum_congr rfl h1, sum_comm, sum_comm (s := Sh _ _)]
  --> ⊢ (∑ y ∈ range 10, ∑ x ∈ Sh e K, if dL (gen y) = dL g ∧ okf y x (K + dL g) then (sg g (gen y) * (mco y x.1.2 x.2.2 K * u x)) • PL (K + dL g) (fw y x) else 0) = ∑ y ∈ range 10, ∑ x ∈ Sh e' (K + dL g), (if dL (gen y) = dL g ∧ okb y x K then sg g (gen y) * (mco y (bk y x).1.2 (bk y x).2.2 K * u (bk y x)) else 0) • PL (K + dL g) x
  refine sum_congr rfl fun s hs => ?_
  --> s : ℕ;  hs : s ∈ range 10
  --> ⊢ (∑ x ∈ Sh e K, if dL (gen s) = dL g ∧ okf s x (K + dL g) then (sg g (gen s) * (mco s x.1.2 x.2.2 K * u x)) • PL (K + dL g) (fw s x) else 0) = ∑ x ∈ Sh e' (K + dL g), (if dL (gen s) = dL g ∧ okb s x K then sg g (gen s) * (mco s (bk s x).1.2 (bk s x).2.2 K * u (bk s x)) else 0) • PL (K + dL g) x
  have hu := (uv s (mem_range.1 hs)).1
  --> hu : u1 s + v1 s + u2 s + v2 s + dL (gen s) = 2
  simp only [ite_smul, zero_smul, ← sum_filter]
  --> ⊢ ∑ a ∈ Sh e K with dL (gen s) = dL g ∧ okf s a (K + dL g), (sg g (gen s) * (mco s a.1.2 a.2.2 K * u a)) • PL (K + dL g) (fw s a) = ∑ a ∈ Sh e' (K + dL g) with dL (gen s) = dL g ∧ okb s a K, (sg g (gen s) * (mco s (bk s a).1.2 (bk s a).2.2 K * u (bk s a))) • PL (K + dL g) a
  refine sum_nbij' (fw s) (bk s) ?_ ?_ (fun β h => bk_fw (mem_filter.1 h).2.2) (fun β h => fw_bk (mem_filter.1 h).2.2)
    (fun β h => by rw [bk_fw (mem_filter.1 h).2.2])
  --> ⊢ ∀ a ∈ {a ∈ Sh e K | …}, fw s a ∈ {a ∈ Sh e' (K + dL g) | dL (gen s) = dL g ∧ okb s a K}
  · intro β h; have := bk_fw (mem_filter.1 h).2.2
    --> β : St;  h : β ∈ {a ∈ Sh e K | dL (gen s) = dL g ∧ okf s a (K + dL g)};  this : bk s (fw s β) = β
    --> ⊢ fw s β ∈ {a ∈ Sh e' (K + dL g) | dL (gen s) = dL g ∧ okb s a K}
    simp only [mem_filter, mem_Sh, okf, okb, this] at h ⊢; simp only [h, true_and, and_true]
    --> h : (Tri β.1.2 β.2.2 K ∧ en β = e) ∧ dL (gen s) = dL g ∧ u1 s ≤ β.1.2 + v1 s ∧ u2 s ≤ β.2.2 + v2 s ∧ Tri (fw s β).1.2 (fw s β).2.2 (K + dL g)
    --> ⊢ en (fw s β) = e' ∧ u1 s ≤ (fw s β).1.1 ∧ u2 s ≤ (fw s β).2.1 ∧ v1 s ≤ (fw s β).1.2 + u1 s ∧ v2 s ≤ (fw s β).2.2 + u2 s
    simp only [en, fw] at h ⊢; /-> h : (Tri β.1.2 β.2.2 K ∧ 2 * β.1.1 + β.1.2 + (2 * β.2.1 + β.2.2) = e) ∧ dL (gen s) = dL g ∧ u1 s ≤ β.1.2 + v1 s ∧ u2 s ≤ β.2.2 + v2 s ∧ Tri (β.1.2 + v1 s - u1 s) (β.2.2 + v2 s - u2 s) (K + dL g)  ⊢ 2 * (β.1.1 + u1 s) + (β.1.2 + v1 s - u1 s) + (2 * (β.2.1 + u2 s) + (β.2.2 + v2 s - u2 s)) = e' ∧ u1 s ≤ β.1.1 + u1 s ∧ u2 s ≤ β.2.1 + u2 s ∧ v1 s ≤ β.1.2 + v1 s - u1 s + u1 s ∧ v2 s ≤ β.2.2 + v2 s - u2 s + u2 s -/ omega
  --> ⊢ ∀ a ∈ {a ∈ Sh e' (K + dL g) | dL (gen s) = dL g ∧ okb s a K}, bk s a ∈ {a ∈ Sh e K | …}
  · intro β h; have := fw_bk (mem_filter.1 h).2.2
    --> β : St;  h : β ∈ {a ∈ Sh e' (K + dL g) | dL (gen s) = dL g ∧ okb s a K};  this : fw s (bk s β) = β
    --> ⊢ bk s β ∈ {a ∈ Sh e K | dL (gen s) = dL g ∧ okf s a (K + dL g)}
    simp only [mem_filter, mem_Sh, okf, okb, this] at h ⊢; simp only [h, true_and, and_true]
    --> h : (Tri β.1.2 β.2.2 (K + dL g) ∧ en β = e') ∧ dL (gen s) = dL g ∧ u1 s ≤ β.1.1 ∧ u2 s ≤ β.2.1 ∧ v1 s ≤ β.1.2 + u1 s ∧ v2 s ≤ β.2.2 + u2 s ∧ Tri (bk s β).1.2 (bk s β).2.2 K
    --> ⊢ en (bk s β) = e ∧ u1 s ≤ (bk s β).1.2 + v1 s ∧ u2 s ≤ (bk s β).2.2 + v2 s
    simp only [en, bk] at h ⊢; /-> h : (Tri β.1.2 β.2.2 (K + dL g) ∧ 2 * β.1.1 + β.1.2 + (2 * β.2.1 + β.2.2) = e') ∧ dL (gen s) = dL g ∧ u1 s ≤ β.1.1 ∧ u2 s ≤ β.2.1 ∧ v1 s ≤ β.1.2 + u1 s ∧ v2 s ≤ β.2.2 + u2 s ∧ Tri (β.1.2 + u1 s - v1 s) (β.2.2 + u2 s - v2 s) K  ⊢ 2 * (β.1.1 - u1 s) + (β.1.2 + u1 s - v1 s) + (2 * (β.2.1 - u2 s) + (β.2.2 + u2 s - v2 s)) = e ∧ u1 s ≤ β.1.2 + u1 s - v1 s + v1 s ∧ u2 s ≤ β.2.2 + u2 s - v2 s + v2 s -/ omega

def ix (L : ℕ) (α : St) : ℕ := midx L α.1.1 α.1.2 α.2.1 α.2.2
def UU (L : ℕ) (α β : St) : ℝ := mU (ix L α) (mCol L β.1.1 β.1.2 β.2.1 β.2.2)

set_option maxHeartbeats 1000000 in
lemma sig_PL (F : FactM0) (L : ℕ) (α : St) (h : Tri α.1.2 α.2.2 L) (hM : en α ≤ mM L) :
    sig (PL L α) = Ex (en α) L (UU L α) := by
  have F' : ∀ L α, Tri α.1.2 α.2.2 L → en α ≤ mM L → ∀ t, t = mt (ix L α) →
      (mLab (ix L α) 0 = α.1.1 ∧ mLab (ix L α) 1 = α.1.2 ∧ mLab (ix L α) 2 = α.2.1 ∧ mLab (ix L α) 3 = α.2.2 ∧ mLab (ix L α) 4 = L) ∧
      (t = 10 ∧ α.1.1 = 0 ∧ α.2.1 = 0 ∧ α.1.2 = L ∧ α.2.2 = L ∧ L < 2 ∨
        (t = 0 ∨ t = 2 ∨ t = 4 ∨ t = 5 ∨ t = 6) ∧ dL (gen t) ≤ L ∧ okb t α (L - dL (gen t)) ∧ en (bk t α) ≤ mM (L - dL (gen t)) ∧
        ix (L - dL (gen t)) (bk t α) < ix L α ∧
        ∀ s < 10, ¬(s ≠ t ∧ gen s = gen t ∧ okf s (bk t α) L) ∨ ix L (fw s (bk t α)) < ix L α) := by
    rintro L α h hM t rfl
    --> h✝ : Tri α✝.1.2 α✝.2.2 L✝;  hM✝ : en α✝ ≤ mM L✝  ⊢ (long)
    have : en α ≤ mTop := hM.trans (min_le_right _ _)
    have := h.1; unfold en at *
    --> hM✝ : 2 * α✝.1.1 + α✝.1.2 + (2 * α✝.2.1 + α✝.2.2) ≤ mM L✝
    --> hM : 2 * α.1.1 + α.1.2 + (2 * α.2.1 + α.2.2) ≤ mM L
    --> this✝ : 2 * α.1.1 + α.1.2 + (2 * α.2.1 + α.2.2) ≤ mTop;  this : L ≤ α.1.2 + α.2.2  ⊢ (long)
    exact (F L (by omega) α.1.1 (by omega) α.1.2 (by omega) α.2.1 (by omega) α.2.2 (by omega)).neg_resolve_left ⟨h, hM⟩
  induction' hr : ix L α using Nat.strong_induction_on with r ih generalizing L α
  --> r : ℕ
  --> ih : ∀ m < r, ∀ (L : ℕ) (α : St), Tri α.1.2 α.2.2 L → en α ≤ mM L → ix L α = m → sig (PL L α) = Ex (en α) L (UU L α)
  --> hr : ix L α = r
  subst hr
  --> ih : ∀ m < ix L α, …
  obtain ⟨t, ht⟩ : ∃ t, t = mt (ix L α) := ⟨_, rfl⟩
  obtain ⟨la, hc⟩ := F' L α h hM t ht
  --> la : mLab (ix L α) 0 = α.1.1 ∧ mLab (ix L α) 1 = α.1.2 ∧ mLab (ix L α) 2 = α.2.1 ∧ mLab (ix L α) 3 = α.2.2 ∧ mLab (ix L α) 4 = L
  --> hc : t = 10 ∧ α.1.1 = 0 ∧ α.2.1 = 0 ∧ α.1.2 = L ∧ α.2.2 = L ∧ L < 2 ∨ (t = 0 ∨ t = 2 ∨ t = 4 ∨ t = 5 ∨ t = 6) ∧ dL (gen t) ≤ L ∧ okb t α (L - dL (gen t)) ∧ en (bk t α) ≤ mM (L - dL (gen t)) ∧ ix (L - dL (gen t)) (bk t α) < ix L α ∧ ∀ s < 10, ¬(s ≠ t ∧ gen s = gen t ∧ okf s (bk t α) L) ∨ ix L (fw s (bk t α)) < ix L α
  have hU : ∀ β ∈ Sh (en α) L, UU L α β = if t = 10 then (if β.1.2 = L ∧ β.2.2 = L then (-1) ^ L else 0) else
      (∑ s ∈ range 10, if dL (gen s) = dL (gen t) ∧ okb s β (L - dL (gen t)) then sg (gen t) (gen s) *
        (mco s (bk s β).1.2 (bk s β).2.2 (L - dL (gen t)) *
        if ix (L - dL (gen t)) (bk t α) < ix L α then UU (L - dL (gen t)) (bk t α) (bk s β) else 0) else 0) -
      ∑ s ∈ range 10, if s ≠ t ∧ gen s = gen t ∧ okf s (bk t α) L then mco s (bk t α).1.2 (bk t α).2.2 (L - dL (gen t)) *
        (if ix L (fw s (bk t α)) < ix L α then UU L (fw s (bk t α)) β else 0) else 0 := by
    intro β hβ
    --> β : St;  hβ : β ∈ Sh (en α) L
    obtain ⟨b1, b2⟩ := mem_Sh.1 hβ
    --> b1 : Tri β.1.2 β.2.2 L;  b2 : en β = en α
    have lb := (F' L β b1 (b2 ▸ hM) _ rfl).1
    --> lb : mLab (ix L β) 0 = β.1.1 ∧ mLab (ix L β) 1 = β.1.2 ∧ mLab (ix L β) 2 = β.2.1 ∧ mLab (ix L β) 3 = β.2.2 ∧ mLab (ix L β) 4 = L
    have e : mBase (en α) L + mCol L β.1.1 β.1.2 β.2.1 β.2.2 = ix L β := by rw [← b2]; /-> ⊢ mBase (en β) L + mCol L β.1.1 β.1.2 β.2.1 β.2.2 = ix L β -/ rfl
    unfold en at e b2
    --> b2 : 2 * β.1.1 + β.1.2 + (2 * β.2.1 + β.2.2) = 2 * α.1.1 + α.1.2 + (2 * α.2.1 + α.2.2)
    --> e : mBase (2 * α.1.1 + α.1.2 + (2 * α.2.1 + α.2.2)) L + mCol L β.1.1 β.1.2 β.2.1 β.2.2 = ix L β
    rw [UU, mU]; simp -zeta only [← sum_range_add, Nat.reduceAdd]; simp only [la, e, lb, ← ht, b2, and_self, if_true]
    congr!
  rcases hc with ⟨h1, h2, h3, h4, h5, h6⟩ | ⟨h1, h2, h3, h4, h5, h6⟩
  --> h1 : t = 10;  h2 : α.1.1 = 0;  h3 : α.2.1 = 0;  h4 : α.1.2 = L;  h5 : α.2.2 = L;  h6 : L < 2
  · obtain rfl : α = ((0, L), 0, L) := by ext <;> assumption
    --> ⊢ sig (PL L ((0, L), 0, L)) = Ex (en ((0, L), 0, L)) L (UU L ((0, L), 0, L))
    rw [Ex, sum_eq_single_of_mem _ (mem_Sh.2 ⟨h, rfl⟩), hU _ (mem_Sh.2 ⟨h, rfl⟩), if_pos h1]
    --> ⊢ sig (PL L ((0, L), 0, L)) = (if ((0, L), 0, L).1.2 = L ∧ ((0, L), 0, L).2.2 = L then (-1) ^ L else 0) • PL L ((0, L), 0, L)
    · have := H_one 0
      --> this : H (0 + 1) 1 = X 1 * X 0 ^ 0
      interval_cases L
      --> h6 : 0 < 2;  h : Tri ((0, 0), 0, 0).1.2 ((0, 0), 0, 0).2.2 0;  hM : en ((0, 0), 0, 0) ≤ mM 0
      --> ih : ∀ m < ix 0 ((0, 0), 0, 0), …;  ht : t = Numerics.mt (ix 0 ((0, 0), 0, 0))
      --> la : mLab (ix 0 ((0, 0), 0, 0)) 0 = ((0, 0), 0, 0).1.1 ∧ mLab (ix 0 ((0, 0), 0, 0)) 1 = ((0, 0), 0, 0).1.2 ∧ mLab (ix 0 ((0, 0), 0, 0)) 2 = ((0, 0), 0, 0).2.1 ∧ mLab (ix 0 ((0, 0), 0, 0)) 3 = ((0, 0), 0, 0).2.2 ∧ mLab (ix 0 ((0, 0), 0, 0)) 4 = 0
      --> h2 : ((0, 0), 0, 0).1.1 = 0;  h3 : ((0, 0), 0, 0).2.1 = 0;  h4 : ((0, 0), 0, 0).1.2 = 0
      --> h5 : ((0, 0), 0, 0).2.2 = 0
      --> ⊢ sig (PL 0 ((0, 0), 0, 0)) = (if ((0, 0), 0, 0).1.2 = 0 ∧ ((0, 0), 0, 0).2.2 = 0 then (-1) ^ 0 else 0) • PL 0 ((0, 0), 0, 0)
      · simp [PL, PP, df, Z, H, tp_def]
      --> h6 : 1 < 2;  h : Tri ((0, 1), 0, 1).1.2 ((0, 1), 0, 1).2.2 1;  hM : en ((0, 1), 0, 1) ≤ mM 1
      --> ih : ∀ m < ix 1 ((0, 1), 0, 1), …;  ht : t = Numerics.mt (ix 1 ((0, 1), 0, 1))
      --> la : mLab (ix 1 ((0, 1), 0, 1)) 0 = ((0, 1), 0, 1).1.1 ∧ mLab (ix 1 ((0, 1), 0, 1)) 1 = ((0, 1), 0, 1).1.2 ∧ mLab (ix 1 ((0, 1), 0, 1)) 2 = ((0, 1), 0, 1).2.1 ∧ mLab (ix 1 ((0, 1), 0, 1)) 3 = ((0, 1), 0, 1).2.2 ∧ mLab (ix 1 ((0, 1), 0, 1)) 4 = 1
      --> h2 : ((0, 1), 0, 1).1.1 = 0;  h3 : ((0, 1), 0, 1).2.1 = 0;  h4 : ((0, 1), 0, 1).1.2 = 1
      --> h5 : ((0, 1), 0, 1).2.2 = 1
      --> ⊢ sig (PL 1 ((0, 1), 0, 1)) = (if ((0, 1), 0, 1).1.2 = 1 ∧ ((0, 1), 0, 1).2.2 = 1 then (-1) ^ 1 else 0) • PL 1 ((0, 1), 0, 1)
      · simp only [zero_add] at this
        --> this : H 1 1 = X 1 * X 0 ^ 0
        simp [PL, PP, df, Z, this, H.eq_1, tp_def, Nat.sum_antidiagonal_succ]
        --> ⊢ rr * (X (1, 0) - X (0, 0)) * (rr * (X (0, 1) + X (1, 1))) + -(rr * (X (1, 1) - X (0, 1)) * (rr * (X (0, 0) + X (1, 0)))) = -(X (0, 0) * X (1, 1)) + X (0, 1) * X (1, 0)
        linear_combination (X (0,1) * X (1,0) - X (0,0) * X (1,1)) * rr_sq
    --> ⊢ ∀ b ∈ Sh (en ((0, L), 0, L)) L, b ≠ ((0, L), 0, L) → UU L ((0, L), 0, L) b • PL L b = 0
    · intro β hβ hne
      --> β : St;  hβ : β ∈ Sh (en ((0, L), 0, L)) L;  hne : β ≠ ((0, L), 0, L)
      --> ⊢ UU L ((0, L), 0, L) β • PL L β = 0
      rw [hU β hβ, if_pos h1, if_neg, zero_smul]
      --> ⊢ ¬(β.1.2 = L ∧ β.2.2 = L)
      have := (mem_Sh.1 hβ).2; simp only [en] at this
      --> this : 2 * β.1.1 + β.1.2 + (2 * β.2.1 + β.2.2) = 2 * 0 + L + (2 * 0 + L)
      intro hh; apply hne; /-> hh : β.1.2 = L ∧ β.2.2 = L  ⊢ β = ((0, L), 0, L) -/ ext <;> simp only [] <;> omega
  --> h1 : t = 0 ∨ t = 2 ∨ t = 4 ∨ t = 5 ∨ t = 6;  h2 : dL (gen t) ≤ L;  h3 : okb t α (L - dL (gen t))
  --> h4 : en (bk t α) ≤ mM (L - dL (gen t));  h5 : ix (L - dL (gen t)) (bk t α) < ix L α
  --> h6 : ∀ s < 10, ¬(s ≠ t ∧ gen s = gen t ∧ okf s (bk t α) L) ∨ ix L (fw s (bk t α)) < ix L α
  obtain ⟨K, rfl⟩ := Nat.exists_eq_add_of_le' h2
  --> K : ℕ;  h : Tri α.1.2 α.2.2 (K + dL (gen t));  hM : en α ≤ mM (K + dL (gen t))
  --> ih : ∀ m < ix (K + dL (gen t)) α, …;  ht : t = Numerics.mt (ix (K + dL (gen t)) α)
  --> la : mLab (ix (K + dL (gen t)) α) 0 = α.1.1 ∧ mLab (ix (K + dL (gen t)) α) 1 = α.1.2 ∧ mLab (ix (K + dL (gen t)) α) 2 = α.2.1 ∧ mLab (ix (K + dL (gen t)) α) 3 = α.2.2 ∧ mLab (ix (K + dL (gen t)) α) 4 = K + dL (gen t)
  --> h2 : dL (gen t) ≤ K + dL (gen t);  h3 : okb t α (K + dL (gen t) - dL (gen t))
  --> h4 : en (bk t α) ≤ mM (K + dL (gen t) - dL (gen t))
  --> h5 : ix (K + dL (gen t) - dL (gen t)) (bk t α) < ix (K + dL (gen t)) α
  --> h6 : ∀ s < 10, ¬(s ≠ t ∧ gen s = gen t ∧ okf s (bk t α) (K + dL (gen t))) ∨ ix (K + dL (gen t)) (fw s (bk t α)) < ix (K + dL (gen t)) α
  --> ⊢ sig (PL (K + dL (gen t)) α) = Ex (en α) (K + dL (gen t)) (UU (K + dL (gen t)) α)
  simp only [Nat.add_sub_cancel] at hU h3 h4 h5
  --> h3 : okb t α K;  h4 : en (bk t α) ≤ mM K;  h5 : ix K (bk t α) < ix (K + dL (gen t)) α
  obtain ⟨hu, hg⟩ := uv t (by omega)
  --> hu : u1 t + v1 t + u2 t + v2 t + dL (gen t) = 2;  hg : gen t < 5
  have hen : en α + dL (gen t) = en (bk t α) + 2 := by obtain ⟨_, _, _, _, -⟩ := h3; simp only [en, bk]; /-> left✝³ : u1 t ≤ α.1.1;  left✝² : u2 t ≤ α.2.1;  left✝¹ : v1 t ≤ α.1.2 + u1 t;  left✝ : v2 t ≤ α.2.2 + u2 t  ⊢ 2 * α.1.1 + α.1.2 + (2 * α.2.1 + α.2.2) + dL (gen t) = 2 * (α.1.1 - u1 t) + (α.1.2 + u1 t - v1 t) + (2 * (α.2.1 - u2 t) + (α.2.2 + u2 t - v2 t)) + 2 -/ omega
  have e := congrArg sig (G_PL hg (bk t α) h3.2.2.2.2)
  --> e : sig (GG (gen t) * PL K (bk t α)) = sig (∑ s ∈ range 10, if gen s = gen t ∧ okf s (bk t α) (K + dL (gen t)) then mco s (bk t α).1.2 (bk t α).2.2 K • PL (K + dL (gen t)) (fw s (bk t α)) else 0)
  have hok : okf t (bk t α) (K + dL (gen t)) := by
    simp only [okf, fw_bk h3, h, and_true]; simp only [bk]; /-> ⊢ u1 t ≤ α.1.2 + u1 t - v1 t + v1 t ∧ u2 t ≤ α.2.2 + u2 t - v2 t + v2 t -/ omega
  have hco : mco t (bk t α).1.2 (bk t α).2.2 K = 1 := by rcases h1 with e | e | e | e | e <;> rw [e] <;> simp [mco, coef]
  rw [map_mul, ih _ h5 _ _ h3.2.2.2.2 h4 rfl, G_Ex hg hen, ← add_sum_erase _ _ (mem_range.2 (show t < 10 by omega)),
    if_pos ⟨rfl, hok⟩, hco, one_smul, fw_bk h3, map_add, ← filter_ne', sum_filter, map_sum] at e
  --> e : (Ex (en α) (K + dL (gen t)) fun β => ∑ s ∈ range 10, if dL (gen s) = dL (gen t) ∧ okb s β K then sg (gen t) (gen s) * (mco s (bk s β).1.2 (bk s β).2.2 K * UU K (bk t α) (bk s β)) else 0) = sig (PL (K + dL (gen t)) α) + ∑ x ∈ range 10, sig (if x ≠ t then if gen x = gen t ∧ okf x (bk t α) (K + dL (gen t)) then mco x (bk t α).1.2 (bk t α).2.2 K • PL (K + dL (gen t)) (fw x (bk t α)) else 0 else 0)
  rw [eq_sub_of_add_eq e.symm, Ex, Ex]
  conv_rhs => rw [sum_congr rfl fun β hβ => by rw [hU β hβ, if_neg (by omega), sub_smul]]
  simp only [if_pos h5]; rw [sum_sub_distrib]; congr 1
  simp only [sum_smul]; rw [sum_comm]; refine sum_congr rfl fun s hs => ?_
  --> s : ℕ;  hs : s ∈ range 10  ⊢ (long)
  rw [← ite_and]
  by_cases c : s ≠ t ∧ gen s = gen t ∧ okf s (bk t α) (K + dL (gen t))
  --> c : s ≠ t ∧ gen s = gen t ∧ okf s (bk t α) (K + dL (gen t))  ⊢ (long)
  · have lt := (h6 s (mem_range.1 hs)).neg_resolve_left c
    --> lt : ix (K + dL (gen t)) (fw s (bk t α)) < ix (K + dL (gen t)) α  ⊢ (long)
    have : en (fw s (bk t α)) = en α := by
      have := (uv s (mem_range.1 hs)).1
      --> this : u1 s + v1 s + u2 s + v2 s + dL (gen s) = 2
      obtain ⟨-, c1, _, _, -⟩ := c; rw [c1] at this
      --> this : u1 s + v1 s + u2 s + v2 s + dL (gen t) = 2;  c1 : gen s = gen t
      --> left✝¹ : u1 s ≤ (bk t α).1.2 + v1 s;  left✝ : u2 s ≤ (bk t α).2.2 + v2 s
      simp only [en, fw] at hen ⊢; /-> hen : 2 * α.1.1 + α.1.2 + (2 * α.2.1 + α.2.2) + dL (gen t) = 2 * (bk t α).1.1 + (bk t α).1.2 + (2 * (bk t α).2.1 + (bk t α).2.2) + 2  ⊢ 2 * ((bk t α).1.1 + u1 s) + ((bk t α).1.2 + v1 s - u1 s) + (2 * ((bk t α).2.1 + u2 s) + ((bk t α).2.2 + v2 s - u2 s)) = 2 * α.1.1 + α.1.2 + (2 * α.2.1 + α.2.2) -/ omega
    simp only [if_pos c, if_pos lt]
    --> ⊢ sig (mco s (bk t α).1.2 (bk t α).2.2 K • PL (K + dL (gen t)) (fw s (bk t α))) = ∑ x ∈ Sh (en α) (K + dL (gen t)), (mco s (bk t α).1.2 (bk t α).2.2 K * UU (K + dL (gen t)) (fw s (bk t α)) x) • PL (K + dL (gen t)) x
    rw [sig_smul, ih _ lt _ _ c.2.2.2.2 (this ▸ hM) rfl, this]; /-> ⊢ mco s (bk t α).1.2 (bk t α).2.2 K • Ex (en α) (K + dL (gen t)) (UU (K + dL (gen t)) (fw s (bk t α))) = … -/ simp only [Ex, smul_sum, smul_smul]
  --> c : ¬(s ≠ t ∧ gen s = gen t ∧ okf s (bk t α) (K + dL (gen t)))  ⊢ (long)
  · simp only [if_neg c]; /-> ⊢ sig 0 = ∑ x ∈ Sh (en α) (K + dL (gen t)), 0 • PL (K + dL (gen t)) x -/ simp

lemma pd_sig (i : Fin 3) (p : P6) : pd (0, i) (sig p) = rr * sig (pd (1, i) p - pd (0, i) p) ∧
    pd (1, i) (sig p) = rr * sig (pd (0, i) p + pd (1, i) p) := by
  induction p using MvPolynomial.induction_on with
  --> a : ℂ
  --> ⊢ (pd (0, i)) (sig (C a)) = rr * sig ((pd (1, i)) (C a) - (pd (0, i)) (C a)) ∧ (pd (1, i)) (sig (C a)) = rr * sig ((pd (0, i)) (C a) + (pd (1, i)) (C a))
  | C a => simp
  --> p q : MvPolynomial (Fin 2 × Fin 3) ℂ
  --> hp : (pd (0, i)) (sig p) = rr * sig ((pd (1, i)) p - (pd (0, i)) p) ∧ (pd (1, i)) (sig p) = rr * sig ((pd (0, i)) p + (pd (1, i)) p)
  --> hq : (pd (0, i)) (sig q) = rr * sig ((pd (1, i)) q - (pd (0, i)) q) ∧ (pd (1, i)) (sig q) = rr * sig ((pd (0, i)) q + (pd (1, i)) q)
  --> ⊢ (pd (0, i)) (sig (p + q)) = rr * sig ((pd (1, i)) (p + q) - (pd (0, i)) (p + q)) ∧ (pd (1, i)) (sig (p + q)) = rr * sig ((pd (0, i)) (p + q) + (pd (1, i)) (p + q))
  | add p q hp hq => simp only [map_add, map_sub, hp, hq]; /-> ⊢ rr * (sig ((pd (1, i)) p) - sig ((pd (0, i)) p)) + rr * (sig ((pd (1, i)) q) - sig ((pd (0, i)) q)) = rr * (sig ((pd (1, i)) p) + sig ((pd (1, i)) q) - (sig ((pd (0, i)) p) + sig ((pd (0, i)) q))) ∧ rr * (sig ((pd (0, i)) p) + sig ((pd (1, i)) p)) + rr * (sig ((pd (0, i)) q) + sig ((pd (1, i)) q)) = rr * (sig ((pd (0, i)) p) + sig ((pd (0, i)) q) + (sig ((pd (1, i)) p) + sig ((pd (1, i)) q))) -/ constructor <;> ring
  | mul_X p k hp =>
    --> p : MvPolynomial (Fin 2 × Fin 3) ℂ;  k : Fin 2 × Fin 3
    --> hp : (pd (0, i)) (sig p) = rr * sig ((pd (1, i)) p - (pd (0, i)) p) ∧ (pd (1, i)) (sig p) = rr * sig ((pd (0, i)) p + (pd (1, i)) p)
    --> ⊢ (pd (0, i)) (sig (p * X k)) = rr * sig ((pd (1, i)) (p * X k) - (pd (0, i)) (p * X k)) ∧ (pd (1, i)) (sig (p * X k)) = rr * sig ((pd (0, i)) (p * X k) + (pd (1, i)) (p * X k))
    obtain ⟨s, k⟩ := k
    --> s : Fin 2;  k : Fin 3
    --> ⊢ (pd (0, i)) (sig (p * X (s, k))) = rr * sig ((pd (1, i)) (p * X (s, k)) - (pd (0, i)) (p * X (s, k))) ∧ (pd (1, i)) (sig (p * X (s, k))) = rr * sig ((pd (0, i)) (p * X (s, k)) + (pd (1, i)) (p * X (s, k)))
    fin_cases s <;> by_cases h : k = i <;> simp [pd_mul, hp, h] <;> constructor <;> ring
def Dp6 : P6 →ₗ[ℝ] P6 := ∑ s : Fin 2, (xd (s, 1) (s, 0) + xd (s, 1) (s, 0) + xd (s, 2) (s, 1))
def La6 : P6 →ₗ[ℝ] P6 := ∑ s : Fin 2, (pd (s, 1) ∘ₗ pd (s, 1) - 4 • pd (s, 0) ∘ₗ pd (s, 2))
def He (t : ℝ) (n : ℕ) : P6 →ₗ[ℝ] P6 := ∑ j ∈ range n, ((-t / 4) ^ j / j.factorial) • La6 ^ j
lemma He_sig (t : ℝ) (n : ℕ) (p : P6) : He t n (sig p) = sig (He t n p) := by
  have h : ∀ p, La6 (sig p) = sig (La6 p) := by
    intro p; rw [← one_mul (sig (La6 p)), ← rr_sq]
    --> ⊢ La6 (sig p) = 2 * (rr * rr) * sig (La6 p)
    simp [La6, pd_sig, pd_mul, map_ofNat]; ring
  have : ∀ j, (La6 ^ j) (sig p) = sig ((La6 ^ j) p) := by
    intro j; induction j with
    --> ⊢ (La6 ^ 0) (sig p) = sig ((La6 ^ 0) p)
    | zero => rfl
    --> j : ℕ;  ih : (La6 ^ j) (sig p) = sig ((La6 ^ j) p)
    --> ⊢ (La6 ^ (j + 1)) (sig p) = sig ((La6 ^ (j + 1)) p)
    | succ j ih => rw [pow_succ', Module.End.mul_apply, ih, h]; /-> ⊢ sig (La6 ((La6 ^ j) p)) = sig ((La6 * La6 ^ j) p) -/ rfl
  simp [He, this, sig_smul]
lemma He_tp (t : ℝ) {n a c : ℕ} (b d k m : ℕ) (h : a + c < n) :
    He t n (tp (Z a b k) (Z c d m)) = tp (lag t a b k) (lag t c d m) := by
  have h1 : ∀ p q, La6 (tp p q) = tp p (La q) + tp (La p) q := by
    intro p q; simp [La6, La, tp_def, pd_mul, pd_io]; /-> p q : P3  ⊢ (long) -/ ring
  have h2 : ∀ p q j, (La6 ^ j) (tp p q) = ∑ i ∈ antidiagonal j, j.choose i.1 • tp ((La ^ i.1) p) ((La ^ i.2) q) := by
    intro p q j; induction j with
    --> p q : P3
    --> ⊢ (La6 ^ 0) ((tp p) q) = ∑ i ∈ HasAntidiagonal.antidiagonal 0, Nat.choose 0 i.1 • (tp ((La ^ i.1) p)) ((La ^ i.2) q)
    | zero => simp
    | succ j ih =>
      --> p q : P3;  j : ℕ
      --> ih : (La6 ^ j) ((tp p) q) = ∑ i ∈ HasAntidiagonal.antidiagonal j, j.choose i.1 • (tp ((La ^ i.1) p)) ((La ^ i.2) q)
      --> ⊢ (La6 ^ (j + 1)) ((tp p) q) = ∑ i ∈ HasAntidiagonal.antidiagonal (j + 1), (j + 1).choose i.1 • (tp ((La ^ i.1) p)) ((La ^ i.2) q)
      rw [sum_antidiagonal_choose_succ_nsmul (fun i j => tp ((La ^ i) p) ((La ^ j) q))]
      --> ⊢ (La6 ^ (j + 1)) ((tp p) q) = ∑ ij ∈ HasAntidiagonal.antidiagonal j, j.choose ij.1 • (tp ((La ^ ij.1) p)) ((La ^ (ij.2 + 1)) q) + ∑ ij ∈ HasAntidiagonal.antidiagonal j, j.choose ij.2 • (tp ((La ^ (ij.1 + 1)) p)) ((La ^ ij.2) q)
      simp only [pow_succ', Module.End.mul_apply, ih, map_sum, map_nsmul, h1, smul_add, sum_add_distrib]
      --> ⊢ ∑ x ∈ HasAntidiagonal.antidiagonal j, j.choose x.1 • (tp ((La ^ x.1) p)) (La ((La ^ x.2) q)) + ∑ x ∈ HasAntidiagonal.antidiagonal j, j.choose x.1 • (tp (La ((La ^ x.1) p))) ((La ^ x.2) q) = ∑ x ∈ HasAntidiagonal.antidiagonal j, j.choose x.1 • (tp ((La ^ x.1) p)) (La ((La ^ x.2) q)) + ∑ x ∈ HasAntidiagonal.antidiagonal j, j.choose x.2 • (tp (La ((La ^ x.1) p))) ((La ^ x.2) q)
      congr 1; /-> ⊢ ∑ x ∈ HasAntidiagonal.antidiagonal j, j.choose x.1 • (tp (La ((La ^ x.1) p))) ((La ^ x.2) q) = ∑ x ∈ HasAntidiagonal.antidiagonal j, j.choose x.2 • (tp (La ((La ^ x.1) p))) ((La ^ x.2) q) -/ exact sum_congr rfl fun i hi => by rw [Nat.choose_symm_of_eq_add (mem_antidiagonal.1 hi).symm]
  let f (a b k j : ℕ) : P3 := ((-t / 4) ^ j / j.factorial) • (La ^ j) (Z a b k)
  have h3 : ∀ a b k j, f a b k j = Lm b k (gam (b + a) • ((-t) ^ j * a.choose j) • Polynomial.X ^ (a - j)) := by
    intro a b k j
    --> h : a✝ + c < n;  j : ℕ
    have : (La ^ j) (Z a b k) = (4 ^ j * gam (b + a)) • Lm b k (Polynomial.derivative^[j] (Polynomial.X ^ a)) := by
      induction j with
      --> ⊢ (La ^ 0) (Z a b k) = (4 ^ 0 * gam (b + a)) • (Lm b k) ((⇑Polynomial.derivative)^[0] (Polynomial.X ^ a))
      | zero => simp [← lag_zero, lag]
      --> ih : (La ^ j) (Z a b k) = (4 ^ j * gam (b + a)) • (Lm b k) ((⇑Polynomial.derivative)^[j] (Polynomial.X ^ a))
      --> ⊢ (La ^ (j + 1)) (Z a b k) = (4 ^ (j + 1) * gam (b + a)) • (Lm b k) ((⇑Polynomial.derivative)^[j + 1] (Polynomial.X ^ a))
      | succ j ih => rw [pow_succ', Module.End.mul_apply, ih, map_smul, La_Lm, Function.iterate_succ_apply', map_smul]; /-> ⊢ (4 ^ j * gam (b + a)) • 4 • (Lm b k) (Polynomial.derivative ((⇑Polynomial.derivative)^[j] (Polynomial.X ^ a))) = (4 ^ (j + 1) * gam (b + a)) • (Lm b k) (Polynomial.derivative ((⇑Polynomial.derivative)^[j] (Polynomial.X ^ a))) -/ module
    simp only [f, this, Polynomial.iterate_derivative_X_pow_eq_smul, map_smul, smul_smul, Nat.descFactorial_eq_factorial_mul_choose]
    --> ⊢ ((-t / 4) ^ j / ↑j.factorial * (4 ^ j * gam (b + a) * ↑(j.factorial * a.choose j))) • (Lm b k) (Polynomial.X ^ (a - j)) = (gam (b + a) * ((-t) ^ j * ↑(a.choose j))) • (Lm b k) (Polynomial.X ^ (a - j))
    congr 1; push_cast; rw [div_pow]; /-> ⊢ (-t) ^ j / 4 ^ j / ↑j.factorial * (4 ^ j * gam (b + a) * (↑j.factorial * ↑(a.choose j))) = gam (b + a) * ((-t) ^ j * ↑(a.choose j)) -/ field_simp
  have h0 : ∀ a b k j, a < j → f a b k j = 0 := fun a b k j h => by simp [h3, Nat.choose_eq_zero_of_lt h]
  have h4 : ∀ a b k n, a < n → ∑ j ∈ range n, f a b k j = lag t a b k := by
    intro a b k n h
    --> h✝ : a✝ + c < n✝;  h : a < n
    rw [← sum_subset (range_subset_range.2 h) fun j _ hj => h0 _ _ _ _ (by simpa using hj), lag, sub_eq_neg_add, add_pow, smul_sum, map_sum]
    --> ⊢ ∑ x ∈ range a.succ, f a b k x = ∑ x ∈ range (a + 1), (Lm b k) (gam (b + a) • ((-Polynomial.C t) ^ x * Polynomial.X ^ (a - x) * ↑(a.choose x)))
    refine sum_congr rfl fun j _ => ?_
    --> j : ℕ;  x✝ : j ∈ range (a + 1)
    --> ⊢ f a b k j = (Lm b k) (gam (b + a) • ((-Polynomial.C t) ^ j * Polynomial.X ^ (a - j) * ↑(a.choose j)))
    rw [h3]; congr 2; simp [← Polynomial.C_mul']; /-> ⊢ (-Polynomial.C t) ^ j * ↑(a.choose j) * Polynomial.X ^ (a - j) = … * ↑(a.choose j) -/ ring
  trans ∑ j ∈ range n, ∑ i ∈ range (j + 1), tp (f a b k i) (f c d m (j - i))
  --> ⊢ (He t n) ((tp (Z a b k)) (Z c d m)) = ∑ j ∈ range n, ∑ i ∈ range (j + 1), (tp (f a b k i)) (f c d m (j - i))
  · simp only [He, LinearMap.sum_apply, LinearMap.smul_apply, h2, Nat.sum_antidiagonal_eq_sum_range_succ_mk, smul_sum]
    --> ⊢ ∑ x ∈ range n, ∑ x_1 ∈ range x.succ, ((-t / 4) ^ x / ↑x.factorial) • x.choose x_1 • (tp ((La ^ x_1) (Z a b k))) ((La ^ (x - x_1)) (Z c d m)) = …
    refine sum_congr rfl fun j _ => sum_congr rfl fun i hi => ?_
    --> j : ℕ;  x✝ : j ∈ range n;  i : ℕ;  hi : i ∈ range (j + 1)
    --> ⊢ ((-t / 4) ^ j / ↑j.factorial) • j.choose i • (tp ((La ^ i) (Z a b k))) ((La ^ (j - i)) (Z c d m)) = (tp (f a b k i)) (f c d m (j - i))
    obtain ⟨r, rfl⟩ := Nat.exists_eq_add_of_le (mem_range_succ_iff.1 hi)
    --> r : ℕ;  x✝ : i + r ∈ range n;  hi : i ∈ range (i + r + 1)
    --> ⊢ ((-t / 4) ^ (i + r) / ↑(i + r).factorial) • (i + r).choose i • (tp ((La ^ i) (Z a b k))) ((La ^ (i + r - i)) (Z c d m)) = (tp (f a b k i)) (f c d m (i + r - i))
    simp only [f, map_smul, LinearMap.smul_apply, ← Nat.cast_smul_eq_nsmul ℝ, smul_smul, Nat.add_sub_cancel_left]
    --> ⊢ ((-t / 4) ^ (i + r) / ↑(i + r).factorial * ↑((i + r).choose i)) • (tp ((La ^ i) (Z a b k))) ((La ^ r) (Z c d m)) = ((-t / 4) ^ r / ↑r.factorial * ((-t / 4) ^ i / ↑i.factorial)) • (tp ((La ^ i) (Z a b k))) ((La ^ r) (Z c d m))
    congr 1; rw [Nat.cast_add_choose, pow_add]; /-> ⊢ (-t / 4) ^ i * (-t / 4) ^ r / ↑(i + r).factorial * (↑(i + r).factorial / (↑i.factorial * ↑r.factorial)) = (-t / 4) ^ r / ↑r.factorial * ((-t / 4) ^ i / ↑i.factorial) -/ field_simp
  --> ⊢ ∑ j ∈ range n, ∑ i ∈ range (j + 1), (tp (f a b k i)) (f c d m (j - i)) = (tp (lag t a b k)) (lag t c d m)
  rw [sum_range_diag_flip n fun i j => tp (f a b k i) (f c d m j), ← h4 a b k n (by omega), LinearMap.map_sum₂]
  --> ⊢ ∑ m_1 ∈ range n, ∑ k_1 ∈ range (n - m_1), (tp (f a b k m_1)) (f c d m k_1) = ∑ i ∈ range n, (tp (f a b k i)) (lag t c d m)
  refine sum_congr rfl fun i _ => ?_
  --> i : ℕ;  x✝ : i ∈ range n
  --> ⊢ ∑ k_1 ∈ range (n - i), (tp (f a b k i)) (f c d m k_1) = (tp (f a b k i)) (lag t c d m)
  rcases lt_or_ge a i with hi | hi
  --> hi : a < i
  · simp [h0 _ _ _ _ hi]
  --> hi : i ≤ a
  · rw [← map_sum, h4 _ _ _ _ (by omega)]

theorem moshinsky (F : FactM0) (t : ℝ) (L m : ℕ) (α : St) (h : Tri α.1.2 α.2.2 L) (hM : en α ≤ mM L) :
    (cpl α.1.2 α.2.2 L m fun p q => sig (tp (lag t α.1.1 α.1.2 p) (lag t α.2.1 α.2.2 q))) =
    ∑ β ∈ Sh (en α) L, UU L α β • cpl β.1.2 β.2.2 L m fun p q => tp (lag t β.1.1 β.1.2 p) (lag t β.2.1 β.2.2 q) := by
  let P (m : ℕ) (β : St) : P6 := cpl β.1.2 β.2.2 L m fun p q => tp (Z β.1.1 β.1.2 p) (Z β.2.1 β.2.2 q)
  have h1 : ∀ p q, Dp6 (tp p q) = tp (Dp p) q + tp p (Dp q) := by
    intro p q; simp [Dp6, Dp, tp_def, pd_mul, pd_io]; ring
  have h2 : ∀ p, sig (Dp6 p) = Dp6 (sig p) := by
    intro p; simp [Dp6, pd_sig]; /-> p : P6  ⊢ (long) -/ ring
  have h3 : ∀ m β, P (m + 1) β = Dp6 (P m β) := by
    intro m β; /-> β : St -/ simp only [P, cpl_succ, map_cpl, h1, Dp_Z, map_smul, LinearMap.smul_apply]
  have : sig (P m α) = ∑ β ∈ Sh (en α) L, UU L α β • P m β := by
    induction m with
    | zero =>
      --> ⊢ sig (P 0 α) = ∑ β ∈ Sh (en α) L, UU L α β • P 0 β
      simp only [P]; rw [cpl_zero h]
      --> ⊢ sig (df (α.1.2 + α.2.2 - L) fun p q => (tp (Z α.1.1 α.1.2 p)) (Z α.2.1 α.2.2 q)) = ∑ x ∈ Sh (en α) L, UU L α x • cpl x.1.2 x.2.2 L 0 fun p q => (tp (Z x.1.1 x.1.2 p)) (Z x.2.1 x.2.2 q)
      exact (sig_PL F L α h hM).trans (sum_congr rfl fun β hβ => by rw [cpl_zero (mem_Sh.1 hβ).1]; /-> β : St;  hβ : β ∈ Sh (en α) L  ⊢ UU L α β • PL L β = UU L α β • df (β.1.2 + β.2.2 - L) fun p q => (tp (Z β.1.1 β.1.2 p)) (Z β.2.1 β.2.2 q) -/ rfl)
    --> ih : sig (P m α) = ∑ β ∈ Sh (en α) L, UU L α β • P m β
    --> ⊢ sig (P (m + 1) α) = ∑ β ∈ Sh (en α) L, UU L α β • P (m + 1) β
    | succ m ih => simp only [h3, h2, ih, map_sum, map_smul]
  have := congrArg (He t (en α + 1)) this
  --> this : (He t (en α + 1)) (sig (P m α)) = (He t (en α + 1)) (∑ β ∈ Sh (en α) L, UU L α β • P m β)
  have h4 : ∀ β, en β = en α → He t (en α + 1) (P m β) =
      cpl β.1.2 β.2.2 L m fun p q => tp (lag t β.1.1 β.1.2 p) (lag t β.2.1 β.2.2 q) := by
    intro β e; simp only [P, map_cpl]; congr; funext p q; /-> β : St;  e : en β = en α;  p q : ℕ  ⊢ (He t (en α + 1)) ((tp (Z β.1.1 β.1.2 p)) (Z β.2.1 β.2.2 q)) = … -/ exact He_tp _ _ _ _ _ (by rw [← e, en]; /-> ⊢ β.1.1 + β.2.1 < 2 * β.1.1 + β.1.2 + (2 * β.2.1 + β.2.2) + 1 -/ omega)
  rw [He_sig, h4 α rfl, map_sum] at this
  --> this : sig (cpl α.1.2 α.2.2 L m fun p q => (tp (lag t α.1.1 α.1.2 p)) (lag t α.2.1 α.2.2 q)) = ∑ x ∈ Sh (en α) L, (He t (en α + 1)) (UU L α x • P m x)
  refine (map_cpl (sig.toLinearMap.restrictScalars ℝ) _ _ _ _ _).symm.trans (this.trans (sum_congr rfl fun β hβ => ?_))
  --> β : St;  hβ : β ∈ Sh (en α) L  ⊢ (He t (en α + 1)) (UU L α β • P m β) = …
  rw [map_smul, h4 β (mem_Sh.1 hβ).2]

end Mosh
end HP
end
/-! Rapidly decreasing functions, Gaussian integrals and completeness. -/
noncomputable section
namespace HP
section Nice
open Finset MeasureTheory ComplexConjugate
open scoped InnerProductSpace FourierTransform

section
variable {E : Type} [NormedAddCommGroup E]
def Nice (f : E → ℂ) : Prop := Continuous f ∧ ∀ k : ℕ, ∃ C, ∀ x, (1 + ‖x‖) ^ k * ‖f x‖ ≤ C
def Tame (f : E → ℂ) : Prop := Continuous f ∧ ∃ (k : ℕ) (C : ℝ), ∀ x, ‖f x‖ ≤ C * (1 + ‖x‖) ^ k
variable {f g : E → ℂ}
lemma Nice.add (hf : Nice f) (hg : Nice g) : Nice fun x => f x + g x := by
  refine ⟨hf.1.add hg.1, fun k => ?_⟩
  --> k : ℕ  ⊢ ∃ C, ∀ (x : E), (1 + ‖x‖) ^ k * ‖(fun x => f x + g x) x‖ ≤ C
  obtain ⟨a, ha⟩ := hf.2 k; obtain ⟨b, hb⟩ := hg.2 k
  --> a : ℝ;  ha : ∀ (x : E), (1 + ‖x‖) ^ k * ‖f x‖ ≤ a;  b : ℝ;  hb : ∀ (x : E), (1 + ‖x‖) ^ k * ‖g x‖ ≤ b
  exact ⟨a + b, fun x => by grw [norm_add_le, mul_add, ha, hb]⟩
lemma Tame.nice (hf : Tame f) (hg : Nice g) : Nice fun x => f x * g x := by
  refine ⟨hf.1.mul hg.1, fun k => ?_⟩
  --> k : ℕ  ⊢ ∃ C, ∀ (x : E), (1 + ‖x‖) ^ k * ‖(fun x => f x * g x) x‖ ≤ C
  obtain ⟨j, a, ha⟩ := hf.2; obtain ⟨b, hb⟩ := hg.2 (k + j)
  --> j : ℕ;  a : ℝ;  ha : ∀ (x : E), ‖f x‖ ≤ a * (1 + ‖x‖) ^ j;  b : ℝ
  --> hb : ∀ (x : E), (1 + ‖x‖) ^ (k + j) * ‖g x‖ ≤ b
  refine ⟨|a| * b, fun x => ?_⟩
  --> x : E  ⊢ (1 + ‖x‖) ^ k * ‖(fun x => f x * g x) x‖ ≤ |a| * b
  grw [norm_mul, ha, ← hb x]; nth_grw 1 [le_abs_self a]; /-> ⊢ (1 + ‖x‖) ^ k * (|a| * (1 + ‖x‖) ^ j * ‖g x‖) ≤ |a| * ((1 + ‖x‖) ^ (k + j) * ‖g x‖) -/ exact le_of_eq (by ring)
lemma Tame.of_bd (hf : Continuous f) (C : ℝ) (h : ∀ x, ‖f x‖ ≤ C) : Tame f := ⟨hf, 0, C, by simpa⟩
lemma Nice.bd (hf : Nice f) : ∃ C, ∀ x, ‖f x‖ ≤ C := by simpa using hf.2 0
lemma Nice.tame (hf : Nice f) : Tame f := hf.bd.elim (Tame.of_bd hf.1)
lemma Nice.mul (hf : Nice f) (hg : Nice g) : Nice fun x => f x * g x := hf.tame.nice hg
lemma tame_const (c : ℂ) : Tame fun _ : E => c := .of_bd continuous_const _ fun _ => le_rfl
lemma Tame.mul (hf : Tame f) (hg : Tame g) : Tame fun x => f x * g x := by
  obtain ⟨j, a, ha⟩ := hf.2; obtain ⟨k, b, hb⟩ := hg.2
  --> j : ℕ;  a : ℝ;  ha : ∀ (x : E), ‖f x‖ ≤ a * (1 + ‖x‖) ^ j;  k : ℕ;  b : ℝ
  --> hb : ∀ (x : E), ‖g x‖ ≤ b * (1 + ‖x‖) ^ k
  exact ⟨hf.1.mul hg.1, j + k, a * b, fun x => (norm_mul_le_of_le (ha x) (hb x)).trans_eq (by ring)⟩
lemma Tame.add (hf : Tame f) (hg : Tame g) : Tame fun x => f x + g x := by
  obtain ⟨j, a, ha⟩ := hf.2; obtain ⟨k, b, hb⟩ := hg.2
  --> j : ℕ;  a : ℝ;  ha : ∀ (x : E), ‖f x‖ ≤ a * (1 + ‖x‖) ^ j;  k : ℕ;  b : ℝ
  --> hb : ∀ (x : E), ‖g x‖ ≤ b * (1 + ‖x‖) ^ k
  refine ⟨hf.1.add hg.1, j + k, |a| + |b|, fun x => (norm_add_le_of_le (ha x) (hb x)).trans ?_⟩
  --> x : E  ⊢ a * (1 + ‖x‖) ^ j + b * (1 + ‖x‖) ^ k ≤ (|a| + |b|) * (1 + ‖x‖) ^ (j + k)
  rw [add_mul]; /-> ⊢ a * (1 + ‖x‖) ^ j + b * (1 + ‖x‖) ^ k ≤ |a| * (1 + ‖x‖) ^ (j + k) + |b| * (1 + ‖x‖) ^ (j + k) -/ gcongr <;> simp [le_abs_self]
lemma Nice.conj (hf : Nice f) : Nice fun x => conj (f x) := ⟨Complex.continuous_conj.comp hf.1, by simpa using hf.2⟩
lemma Nice.of_cs {f : E → ℝ} (hf : Continuous f) (h : HasCompactSupport f) : Nice fun x => (f x : ℂ) := by
  refine ⟨by fun_prop, fun k => ?_⟩
  --> k : ℕ  ⊢ ∃ C, ∀ (x : E), (1 + ‖x‖) ^ k * ‖(fun x => ↑(f x)) x‖ ≤ C
  obtain ⟨C, hC⟩ := (h.norm.mul_left (f := fun x => (1 + ‖x‖) ^ k)).exists_bound_of_continuous (by fun_prop)
  --> C : ℝ;  hC : ∀ (x : E), ‖((fun x => (1 + ‖x‖) ^ k) * fun x => ‖f x‖) x‖ ≤ C
  exact ⟨C, fun x => by simpa using (le_abs_self _).trans (hC x)⟩
variable (E) in
def niceSub : Submodule ℂ (E → ℂ) where
  carrier := {f | Nice f}
  add_mem' := Nice.add
  zero_mem' := ⟨continuous_const, fun _ => ⟨0, by simp⟩⟩
  smul_mem' c _ h := (tame_const c).nice h
variable (E) in
def NS : Type := niceSub E
instance : AddCommGroup (NS E) := inferInstanceAs (AddCommGroup (niceSub E))
instance : Module ℂ (NS E) := inferInstanceAs (Module ℂ (niceSub E))
def fn : NS E →ₗ[ℂ] E → ℂ := (niceSub E).subtype
def Nice.mk (h : Nice f) : NS E := ⟨f, h⟩
@[simp] lemma fn_mk (h : Nice f) : fn h.mk = f := rfl
lemma fn_nice (f : NS E) : Nice (fn f) := (show niceSub E from f).2
@[ext] lemma fn_ext {f g : NS E} (h : ∀ x, fn f x = fn g x) : f = g := Subtype.ext (funext h)
def Tame.op (h : Tame f) : NS E →ₗ[ℂ] NS E where
  toFun g := (h.nice (fn_nice g)).mk
  map_add' _ _ := by ext; /-> x✝ : E  ⊢ fn ⋯.mk x✝ = fn (⋯.mk + ⋯.mk) x✝ -/ simp [mul_add]
  map_smul' _ _ := by ext; /-> x✝ : E  ⊢ fn ⋯.mk x✝ = fn ((RingHom.id ℂ) x✝² • ⋯.mk) x✝ -/ simp [mul_left_comm]
@[simp] lemma fn_op (h : Tame f) (g : NS E) (x : E) : fn (h.op g) x = f x * fn g x := rfl

variable [NormedSpace ℝ E] [FiniteDimensional ℝ E] [MeasureSpace E] [BorelSpace E]
  [(volume : Measure E).IsAddHaarMeasure]
lemma Nice.int (hf : Nice f) : Integrable f := …  -- left out, as it's much like another proof
@[reducible] def nsCore : InnerProductSpace.Core ℂ (NS E) where
  inner f g := ∫ x, conj (fn f x) * fn g x
  conj_inner_symm f g := by simp [← integral_conj, mul_comm]
  re_inner_nonneg f := by
    --> ⊢ 0 ≤ RCLike.re (∫ (x : E), (starRingEnd ℂ) (fn f x) * fn f x)
    simp only [Complex.conj_mul', ← Complex.ofReal_pow, integral_complex_ofReal, RCLike.re_to_complex, Complex.ofReal_re]
    --> ⊢ 0 ≤ ∫ (x : E), ‖fn f x‖ ^ 2
    positivity
  add_left f g h := by
    --> ⊢ ∫ (x : E), (starRingEnd ℂ) (fn (f + g) x) * fn h x = (∫ (x : E), (starRingEnd ℂ) (fn f x) * fn h x) + ∫ (x : E), (starRingEnd ℂ) (fn g x) * fn h x
    simpa [add_mul] using integral_add ((fn_nice f).conj.mul (fn_nice h)).int ((fn_nice g).conj.mul (fn_nice h)).int
  smul_left f g r := by simp [mul_assoc, integral_const_mul]
  definite f h := by
    --> ⊢ f = 0
    simp only [Complex.conj_mul', ← Complex.ofReal_pow, integral_complex_ofReal, Complex.ofReal_eq_zero] at h
    --> h : ∫ (x : E), ‖fn f x‖ ^ 2 = 0
    have := (fn_nice f).1
    --> this : Continuous (fn f)
    rw [integral_eq_zero_iff_of_nonneg (fun _ => by positivity) (by simpa [sq] using ((fn_nice f).mul (fn_nice f)).int.norm),
      Continuous.ae_eq_iff_eq _ (by fun_prop) (by fun_prop)] at h
    --> h : (fun x => ‖fn f x‖ ^ 2) = 0
    ext x; /-> x : E  ⊢ fn f x = fn 0 x -/ simpa using congrFun h x
instance : NormedAddCommGroup (NS E) := nsCore.toNormedAddCommGroup
instance : InnerProductSpace ℂ (NS E) := InnerProductSpace.ofCore nsCore.toCore
lemma ns_inner (f g : NS E) : ⟪f, g⟫_ℂ = ∫ x, conj (fn f x) * fn g x := rfl
lemma ns_re (f : NS E) : (⟪f, f⟫_ℂ).re = ‖f‖ ^ 2 := inner_self_eq_norm_sq (𝕜 := ℂ) f
lemma ns_symm (f g : NS E) : (⟪f, g⟫_ℂ).re = (⟪g, f⟫_ℂ).re := inner_re_symm (𝕜 := ℂ) f g
lemma ns_norm (f : NS E) : ‖f‖ ^ 2 = ∫ x, ‖fn f x‖ ^ 2 := by
  rw [← ns_re, ns_inner]; /-> ⊢ (∫ (x : E), (starRingEnd ℂ) (fn f x) * fn f x).re = ∫ (x : E), ‖fn f x‖ ^ 2 -/ simp only [Complex.conj_mul', ← Complex.ofReal_pow, integral_complex_ofReal, Complex.ofReal_re]
abbrev RT (U : E → ℝ) : Prop := Tame fun x => (U x : ℂ)
lemma op_symm {U : E → ℝ} (h : RT U) (f g : NS E) : ⟪h.op f, g⟫_ℂ = ⟪f, h.op g⟫_ℂ := by
  simp only [ns_inner, fn_op, map_mul, Complex.conj_ofReal]; congr 1; ext; /-> x✝ : E  ⊢ ↑(U x✝) * (starRingEnd ℂ) (fn f x✝) * fn g x✝ = (starRingEnd ℂ) (fn f x✝) * (↑(U x✝) * fn g x✝) -/ ring
lemma op_form {U : E → ℝ} (h : RT U) (f : NS E) : (⟪f, h.op f⟫_ℂ).re = ∫ x, U x * ‖fn f x‖ ^ 2 := by
  simp only [ns_inner, fn_op, mul_left_comm (conj _), Complex.conj_mul', ← Complex.ofReal_pow, ← Complex.ofReal_mul,
    integral_complex_ofReal, Complex.ofReal_re]
lemma op_int {U : E → ℝ} (h : RT U) (f : NS E) : Integrable fun x => U x * ‖fn f x‖ ^ 2 := by
  have := (h.nice ((fn_nice f).conj.mul (fn_nice f))).int.re
  --> this : Integrable (fun x => RCLike.re (↑(U x) * ((starRingEnd ℂ) (fn f x) * fn f x))) volume
  simpa only [Complex.conj_mul', ← Complex.ofReal_pow, ← Complex.ofReal_mul, RCLike.re_to_complex, Complex.ofReal_re] using this
lemma sq_int (f : NS E) : Integrable fun x => ‖fn f x‖ ^ 2 := by simpa using op_int (U := fun _ => 1) (tame_const _) f
end

open MvPolynomial
def ee (i : Fin 3) : Space := EuclideanSpace.single i 1
def co (x : Space) : Fin 3 → ℂ := ![x 0 - Complex.I * x 1, x 2, -(x 0 + Complex.I * x 1)]
def pe (x : Space) : P3 →ₐ[ℂ] ℂ := aeval (co x)
@[simp] lemma pe_X (x : Space) (i : Fin 3) : pe x (X i) = co x i := aeval_X _ _
lemma nsq (x : Space) : ‖x‖ ^ 2 = x 0 ^ 2 + x 1 ^ 2 + x 2 ^ 2 := by
  simp [EuclideanSpace.norm_sq_eq, Fin.sum_univ_three]
lemma inn (x y : Space) : ⟪x, y⟫_ℝ = x 0 * y 0 + x 1 * y 1 + x 2 * y 2 := by
  simp [PiLp.inner_apply, Fin.sum_univ_three, mul_comm]
lemma pe_sq (x : Space) : pe x sq3 = (‖x‖ ^ 2 : ℝ) := by
  rw [nsq]; simp [sq3, co]; /-> ⊢ ↑(x.ofLp 2) * ↑(x.ofLp 2) - (↑(x.ofLp 0) - Complex.I * ↑(x.ofLp 1)) * (-(Complex.I * ↑(x.ofLp 1)) + -↑(x.ofLp 0)) = ↑(x.ofLp 0) ^ 2 + ↑(x.ofLp 1) ^ 2 + ↑(x.ofLp 2) ^ 2 -/ linear_combination -(x 1 : ℂ) ^ 2 * Complex.I_sq
lemma pe_cj (x : Space) (p : P3) : pe x (cj p) = conj (pe x p) := by
  induction p using MvPolynomial.induction_on with
  --> a : ℂ  ⊢ (pe x) (cj (C a)) = (starRingEnd ℂ) ((pe x) (C a))
  | C a => simp
  --> p q : MvPolynomial (Fin 3) ℂ;  hp : (pe x) (cj p) = (starRingEnd ℂ) ((pe x) p)
  --> hq : (pe x) (cj q) = (starRingEnd ℂ) ((pe x) q)
  --> ⊢ (pe x) (cj (p + q)) = (starRingEnd ℂ) ((pe x) (p + q))
  | add p q hp hq => simp [hp, hq]
  --> p : MvPolynomial (Fin 3) ℂ;  i : Fin 3;  hp : (pe x) (cj p) = (starRingEnd ℂ) ((pe x) p)
  --> ⊢ (pe x) (cj (p * X i)) = (starRingEnd ℂ) ((pe x) (p * X i))
  | mul_X p i hp => simp only [map_mul, hp]; congr 1; /-> ⊢ (pe x) (cj (X i)) = (starRingEnd ℂ) ((pe x) (X i)) -/ fin_cases i <;> simp [co] <;> ring
lemma pe_tame (p : P3) : Tame (pe · p) := by
  have h : ∀ i, Tame fun x : Space => (x i : ℂ) := fun i =>
    ⟨by fun_prop, 1, 1, fun x => by have := PiLp.norm_apply_le x i; simp at this ⊢; /-> i : Fin 3;  x : Space;  this : |x.ofLp i| ≤ ‖x‖  ⊢ |x.ofLp i| ≤ 1 + ‖x‖ -/ linarith⟩
  induction p using MvPolynomial.induction_on with
  --> a : ℂ  ⊢ Tame fun x => (pe x) (C a)
  | C a => simpa using tame_const a
  --> p q : MvPolynomial (Fin 3) ℂ;  hp : Tame fun x => (pe x) p;  hq : Tame fun x => (pe x) q
  --> ⊢ Tame fun x => (pe x) (p + q)
  | add p q hp hq => simpa using hp.add hq
  | mul_X p i hp =>
    --> p : MvPolynomial (Fin 3) ℂ;  i : Fin 3;  hp : Tame fun x => (pe x) p
    --> ⊢ Tame fun x => (pe x) (p * X i)
    simp only [map_mul]; refine hp.mul ?_
    --> ⊢ Tame fun x => (pe x) (X i)
    convert (((h 0).mul (tame_const (co (ee 0) i))).add ((h 1).mul (tame_const (co (ee 1) i)))).add
      ((h 2).mul (tame_const (co (ee 2) i))) using 2
    --> x✝ : Space
    --> ⊢ (pe x✝) (X i) = ↑(x✝.ofLp 0) * co (ee 0) i + ↑(x✝.ofLp 1) * co (ee 1) i + ↑(x✝.ofLp 2) * co (ee 2) i
    fin_cases i <;> simp [co, ee] <;> ring
def ga (c : ℝ) (x : Space) : ℝ := Real.exp (-c * ‖x‖ ^ 2)
lemma ga_pos (c : ℝ) (x : Space) : 0 < ga c x := Real.exp_pos _
lemma ga_le {c : ℝ} (h : 0 ≤ c) (x : Space) : ga c x ≤ 1 := Real.exp_le_one_iff.2 (by nlinarith [sq_nonneg ‖x‖])
lemma ga_add (a b : ℝ) (x : Space) : ga (a + b) x = ga a x * ga b x := by simp only [ga, ← Real.exp_add]; ring_nf
@[fun_prop] lemma ga_cont (c : ℝ) : Continuous (ga c) := by unfold ga; fun_prop
lemma ga_tame {c : ℝ} (h : 0 ≤ c) : RT (ga c) :=
  .of_bd (by fun_prop) 1 fun x => by simpa [abs_of_pos (ga_pos c x)] using ga_le h x
lemma gexp_nice {c : ℝ} (h : 0 < c) (a : ℝ) : Nice fun x => ((ga c x * Real.exp (a * ‖x‖) : ℝ) : ℂ) := by
  refine ⟨by fun_prop, fun k => ⟨Real.exp ((k + a) ^ 2 / (4 * c)), fun x => ?_⟩⟩
  --> k : ℕ;  x : Space
  --> ⊢ (1 + ‖x‖) ^ k * ‖(fun x => ↑(ga c x * Real.exp (a * ‖x‖))) x‖ ≤ Real.exp ((↑k + a) ^ 2 / (4 * c))
  rw [Complex.norm_real, ga, ← Real.exp_add, Real.norm_eq_abs, Real.abs_exp, add_comm]
  --> ⊢ (‖x‖ + 1) ^ k * Real.exp (-c * ‖x‖ ^ 2 + a * ‖x‖) ≤ Real.exp ((↑k + a) ^ 2 / (4 * c))
  grw [Real.add_one_le_exp ‖x‖]
  --> ⊢ Real.exp ‖x‖ ^ k * Real.exp (-c * ‖x‖ ^ 2 + a * ‖x‖) ≤ Real.exp ((↑k + a) ^ 2 / (4 * c))
  rw [← Real.exp_nat_mul, ← Real.exp_add, Real.exp_le_exp, le_div_iff₀ (by positivity)]
  --> ⊢ (↑k * ‖x‖ + (-c * ‖x‖ ^ 2 + a * ‖x‖)) * (4 * c) ≤ (↑k + a) ^ 2
  nlinarith [sq_nonneg (2 * c * ‖x‖ - k - a)]
lemma ga_nice {c : ℝ} (h : 0 < c) : Nice fun x => (ga c x : ℂ) := by simpa using gexp_nice h 0
abbrev N1 := NS Space
def ev (c : ℝ) : P3 →ₗ[ℂ] N1 := if h : 0 < c then
  { toFun p := ((pe_tame p).nice (ga_nice h)).mk
    map_add' _ _ := by ext; /-> x✝ : Space  ⊢ fn ⋯.mk x✝ = fn (⋯.mk + ⋯.mk) x✝ -/ simp [add_mul]
    map_smul' _ _ := by ext; simp [mul_assoc] } else 0
lemma fn_ev {c : ℝ} (h : 0 < c) (p : P3) (x : Space) : fn (ev c p) x = pe x p * ga c x := by rw [ev, dif_pos h]; /-> ⊢ fn ({ toFun := fun p => ⋯.mk, map_add' := ⋯, map_smul' := ⋯ } p) x = (pe x) p * ↑(ga c x) -/ rfl

/-- `g` is the derivative of `f` along `v`. -/
def Der (v : Space) (f g : Space → ℂ) : Prop := ∀ x, HasDerivAt (fun t : ℝ => f (x + t • v)) (g x) 0
lemma Der.mul {v : Space} {f f' g g' : Space → ℂ} (hf : Der v f f') (hg : Der v g g') :
    Der v (fun x => f x * g x) fun x => f' x * g x + f x * g' x := fun x => by simpa using (hf x).fun_mul (hg x)
lemma Der.ibp {v : Space} {f f' g g' : N1} (hf : Der v (fn f) (fn f')) (hg : Der v (fn g) (fn g')) :
    ⟪f, g'⟫_ℂ = -⟪f', g⟫_ℂ :=
  integral_bilinear_hasLineDerivAt_right_eq_neg_left_of_integrable (B := ContinuousLinearMap.mul ℝ ℂ) (v := v)
    (f := fun x => conj (fn f x)) (f' := fun x => conj (fn f' x))
    ((fn_nice f').conj.mul (fn_nice g)).int ((fn_nice f).conj.mul (fn_nice g')).int ((fn_nice f).conj.mul (fn_nice g)).int
    (fun x _ => (hf x).star) fun x _ => hg x
lemma nsq_der (x v : Space) : HasDerivAt (fun t : ℝ => ‖x + t • v‖ ^ 2) (2 * ⟪x, v⟫_ℝ) 0 := by
  simpa using (((hasDerivAt_id' (0:ℝ)).smul_const v).const_add x).norm_sq
lemma ga_der (c : ℝ) (v : Space) : Der v (fun x => ga c x) fun x => (-2 * c * ⟪x, v⟫_ℝ * ga c x : ℝ) := fun x =>
  (((nsq_der x v).const_mul (-c)).exp.congr_deriv (by simp [ga]; ring)).ofReal_comp
def lin (v : Space) : P3 := C (co v 1) * X 1 - C (co v 2 / 2) * X 0 - C (co v 0 / 2) * X 2
lemma pe_lin (x v : Space) : pe x (lin v) = (⟪x, v⟫_ℝ : ℝ) := by
  rw [inn]; simp [lin, co]; /-> ⊢ ↑(v.ofLp 2) * ↑(x.ofLp 2) - (-(Complex.I * ↑(v.ofLp 1)) + -↑(v.ofLp 0)) / 2 * (↑(x.ofLp 0) - Complex.I * ↑(x.ofLp 1)) - (↑(v.ofLp 0) - Complex.I * ↑(v.ofLp 1)) / 2 * (-(Complex.I * ↑(x.ofLp 1)) + -↑(x.ofLp 0)) = ↑(x.ofLp 0) * ↑(v.ofLp 0) + ↑(x.ofLp 1) * ↑(v.ofLp 1) + ↑(x.ofLp 2) * ↑(v.ofLp 2) -/ linear_combination -(x 1 * v 1 : ℂ) * Complex.I_sq
def dv (c : ℝ) (v : Space) (p : P3) : P3 := ∑ i, co v i • pd i p - (2 * c : ℂ) • (lin v * p)
lemma pe_der (v : Space) (p : P3) : Der v (pe · p) (pe · (∑ i, co v i • pd i p)) := by
  induction p using MvPolynomial.induction_on with
  --> a : ℂ  ⊢ Der v (fun x => (pe x) (C a)) fun x => (pe x) (∑ i, co v i • (pd i) (C a))
  | C a => intro x; /-> x : Space  ⊢ HasDerivAt (fun t => (fun x => (pe x) (C a)) (x + t • v)) ((fun x => (pe x) (∑ i, co v i • (pd i) (C a))) x) 0 -/ simpa using hasDerivAt_const (0:ℝ) a
  --> p q : MvPolynomial (Fin 3) ℂ;  hp : Der v (fun x => (pe x) p) fun x => (pe x) (∑ i, co v i • (pd i) p)
  --> hq : Der v (fun x => (pe x) q) fun x => (pe x) (∑ i, co v i • (pd i) q)
  --> ⊢ Der v (fun x => (pe x) (p + q)) fun x => (pe x) (∑ i, co v i • (pd i) (p + q))
  | add p q hp hq => intro x; /-> x : Space  ⊢ HasDerivAt (fun t => (fun x => (pe x) (p + q)) (x + t • v)) ((fun x => …) x) 0 -/ simpa [mul_add, sum_add_distrib] using (hp x).fun_add (hq x)
  | mul_X p i hp =>
    --> p : MvPolynomial (Fin 3) ℂ;  i : Fin 3
    --> hp : Der v (fun x => (pe x) p) fun x => (pe x) (∑ i, co v i • (pd i) p)
    --> ⊢ Der v (fun x => (pe x) (p * X i)) fun x => (pe x) (∑ i_1, co v i_1 • (pd i_1) (p * X i))
    have : Der v (co · i) fun _ => co v i := fun x => by
      --> x : Space  ⊢ HasDerivAt (fun t => (fun x => co x i) (x + t • v)) ((fun x => co v i) x) 0
      have e : ∀ t : ℝ, co (x + t • v) i = co x i + t * co v i := by intro t; /-> t : ℝ -/ fin_cases i <;> simp [co] <;> ring
      simp only [e]
      --> ⊢ HasDerivAt (fun t => co x i + ↑t * co v i) (co v i) 0
      exact (((hasDerivAt_id' (0:ℝ)).ofReal_comp.mul_const (co v i)).const_add (co x i)).congr_deriv (by simp)
    --> this : Der v (fun x => co x i) fun x => co v i
    convert hp.mul this using 2
    --> ⊢ (pe x✝) (p * X i) = (pe x✝) p * co x✝ i
    · simp
    --> ⊢ (pe x✝) … = (pe x✝) (∑ i, co v i • (pd i) p) * co x✝ i + (pe x✝) p * co v i
    · fin_cases i <;> simp [pd_mul, Fin.sum_univ_three] <;> ring
lemma ev_der {c : ℝ} (h : 0 < c) (v : Space) (p : P3) : Der v (fn (ev c p)) (fn (ev c (dv c v p))) := by
  convert (pe_der v p).mul (ga_der c v) using 2 <;> rw [fn_ev h]
  --> ⊢ (pe x✝) (dv c v p) * ↑(ga c x✝) = (pe x✝) (∑ i, co v i • (pd i) p) * ↑(ga c x✝) + (pe x✝) p * ↑(-2 * c * ⟪x✝, v⟫_ℝ * ga c x✝)
  rw [dv, map_sub, map_smul, map_mul, pe_lin, smul_eq_mul]; push_cast; /-> ⊢ ((pe x✝) (∑ i, co v i • (pd i) p) - 2 * ↑c * (↑⟪x✝, v⟫_ℝ * (pe x✝) p)) * ↑(ga c x✝) = … + (pe x✝) p * (-2 * ↑c * ↑⟪x✝, v⟫_ℝ * ↑(ga c x✝)) -/ ring
def kn (c : ℝ) (p : P3) : P3 := -La p + (4 * c) • Eu p + (6 * c) • p - (4 * c ^ 2) • (sq3 * p)
lemma ev_kn {c : ℝ} (h : 0 < c) (p : P3) : ev c (kn c p) = -∑ i, ev c (dv c (ee i) (dv c (ee i) p)) := by
  rw [← map_sum, ← map_neg]; ext x; simp only [fn_ev h]; congr 1
  --> x : Space  ⊢ (pe x) (kn c p) = (pe x) (-∑ x, dv c (ee x) (dv c (ee x) p))
  simp only [kn, dv, lin, Algebra.smul_def, algebraMap_eq, Fin.sum_univ_three, map_add (pd _), map_sub (pd _), pd_mul, pd_C, pd_X]
  simp [La, Eu, sq3, co, ee]
  ring_nf; simp only [Complex.I_sq, Complex.I_pow_four, Complex.I_pow_three]; ring

lemma ev_inner {a b : ℝ} (ha : 0 < a) (hb : 0 < b) (p q : P3) :
    ⟪ev a p, ev b q⟫_ℂ = ∫ x, pe x (cj p * q) * ga (a + b) x := by
  simp only [ns_inner, fn_ev ha, fn_ev hb, map_mul, pe_cj, ga_add, Complex.conj_ofReal]; congr 1; ext; push_cast; /-> x✝ : Space  ⊢ (starRingEnd ℂ) ((pe x✝) p) * ↑(ga a x✝) * ((pe x✝) q * ↑(ga b x✝)) = (starRingEnd ℂ) ((pe x✝) p) * (pe x✝) q * (↑(ga a x✝) * ↑(ga b x✝)) -/ ring
def vol (t : ℝ) : ℝ := Real.pi * t * √(Real.pi * t)
def nu (t : ℝ) (n l : ℕ) : ℝ := nu0 t n l * vol t
lemma nu_pos {t : ℝ} (h : 0 < t) (n l : ℕ) : 0 < nu t n l := by
  have := gam_pos l; have := gam_pos (l + n); unfold nu nu0 vol; /-> this✝ : 0 < gam l;  this : 0 < gam (l + n)  ⊢ 0 < ↑l.factorial * ↑n.factorial * gam (l + n) / gam l * t ^ (l + 2 * n) * (Real.pi * t * √(Real.pi * t)) -/ positivity
def ph (t : ℝ) (n l k : ℕ) : N1 := ev (t⁻¹ / 2) (lag t n l k)
lemma ph_orth {t : ℝ} (ht : 0 < t) (n n' : ℕ) {l l' k k' : ℕ} (hk : k ≤ 2 * l) (hk' : k' ≤ 2 * l') :
    ((2 * l).choose k : ℂ) * ⟪ph t n l k, ph t n' l' k'⟫_ℂ = if n = n' ∧ l = l' ∧ k = k' then (nu t n l : ℂ) else 0 := by
  have hc : 0 < t⁻¹ / 2 := by positivity
  let I : P3 →ₗ[ℂ] ℂ := innerₛₗ ℂ (ev (t⁻¹ / 2) 1) ∘ₗ ev (t⁻¹ / 2)
  have hI : ∀ p, I p = ∫ x, pe x p * ga t⁻¹ x := fun p => (ev_inner hc hc 1 p).trans (by simp)
  have h1 : ∀ v p, I (dv t⁻¹ v p) = 0 := by
    intro v p
    --> v : Space;  p : P3
    have := (ev_der hc v 1).ibp (ev_der hc v p)
    --> this : ⟪(ev (t⁻¹ / 2)) 1, (ev (t⁻¹ / 2)) (dv (t⁻¹ / 2) v p)⟫_ℂ = -⟪(ev (t⁻¹ / 2)) (dv (t⁻¹ / 2) v 1), (ev (t⁻¹ / 2)) p⟫_ℂ
    simp only [ev_inner hc hc, add_halves, ← hI] at this
    --> this : I (cj 1 * dv (t⁻¹ / 2) v p) = -I (cj (dv (t⁻¹ / 2) v 1) * p)
    rw [← eq_neg_iff_add_eq_zero.1 this, ← map_add, hI, hI]; congr 1; ext x; congr 1
    --> x : Space  ⊢ (pe x) (dv t⁻¹ v p) = (pe x) (cj 1 * dv (t⁻¹ / 2) v p + cj (dv (t⁻¹ / 2) v 1) * p)
    simp only [map_add, map_mul, pe_cj]; simp [dv, pe_lin, map_ofNat]; /-> ⊢ ∑ x_1, co v x_1 * (pe x) ((pd x_1) p) - 2 * (↑t)⁻¹ * (↑⟪x, v⟫_ℝ * (pe x) p) = ∑ x_1, co v x_1 * (pe x) ((pd x_1) p) - 2 * ((↑t)⁻¹ / 2) * (↑⟪x, v⟫_ℝ * (pe x) p) + -(2 * ((↑t)⁻¹ / 2) * ↑⟪x, v⟫_ℝ * (pe x) p) -/ ring
  have ht' : (t : ℂ) ≠ 0 := by exact_mod_cast ht.ne'
  have G : Gs t (I.restrictScalars ℝ) := by
    clear_value I
    have h2 : ∀ v p, t * ∑ i, co v i * I (pd i p) =
        2 * co v 1 * I (X 1 * p) - co v 2 * I (X 0 * p) - co v 0 * I (X 2 * p) := by
      intro v p; have := h1 v p
      --> v : Space;  p : MvPolynomial (Fin 3) ℂ;  this : I (dv t⁻¹ v p) = 0
      simp only [dv, lin, ← smul_eq_C_mul, sub_mul, smul_mul_assoc, map_sub, map_sum, map_smul, smul_eq_mul, sub_eq_zero] at this
      --> this : ∑ x, co v x * I ((pd x) p) = 2 * ↑t⁻¹ * (co v 1 * I (X 1 * p) - co v 2 / 2 * I (X 0 * p) - co v 0 / 2 * I (X 2 * p))
      rw [this]; push_cast; /-> ⊢ ↑t * (2 * (↑t)⁻¹ * (co v 1 * I (X 1 * p) - co v 2 / 2 * I (X 0 * p) - co v 0 / 2 * I (X 2 * p))) = … -/ field_simp
    have a := h2 (ee 0); have b := h2 (ee 1); have c := h2 (ee 2)
    --> a : ∀ (p : MvPolynomial (Fin 3) ℂ), ↑t * ∑ i, co (ee 0) i * I ((pd i) p) = 2 * co (ee 0) 1 * I (X 1 * p) - co (ee 0) 2 * I (X 0 * p) - co (ee 0) 0 * I (X 2 * p)
    --> b : ∀ (p : MvPolynomial (Fin 3) ℂ), ↑t * ∑ i, co (ee 1) i * I ((pd i) p) = 2 * co (ee 1) 1 * I (X 1 * p) - co (ee 1) 2 * I (X 0 * p) - co (ee 1) 0 * I (X 2 * p)
    --> c : ∀ (p : MvPolynomial (Fin 3) ℂ), ↑t * ∑ i, co (ee 2) i * I ((pd i) p) = 2 * co (ee 2) 1 * I (X 1 * p) - co (ee 2) 2 * I (X 0 * p) - co (ee 2) 0 * I (X 2 * p)
    simp [Fin.sum_univ_three, co, ee] at a b c
    --> a : ∀ (p : MvPolynomial (Fin 3) ℂ), ↑t * (I ((pd 0) p) + -I ((pd 2) p)) = I (X 0 * p) - I (X 2 * p)
    --> b : ∀ (p : MvPolynomial (Fin 3) ℂ), ↑t * (-(Complex.I * I ((pd 0) p)) + -(Complex.I * I ((pd 2) p))) = Complex.I * I (X 0 * p) + Complex.I * I (X 2 * p)
    --> c : ∀ (p : MvPolynomial (Fin 3) ℂ), ↑t * I ((pd 1) p) = 2 * I (X 1 * p)
    have b' : ∀ p, t * (-I (pd 0 p) - I (pd 2 p)) = I (X 0 * p) + I (X 2 * p) := fun p =>
      mul_left_cancel₀ Complex.I_ne_zero (by linear_combination b p)
    constructor <;> intro p <;> simp only [LinearMap.restrictScalars_apply]
    --> p : MvPolynomial (Fin 3) ℂ  ⊢ I (X 0 * p) = -↑t * I ((pd 2) p)
    · linear_combination -(a p + b' p) / 2
    --> p : MvPolynomial (Fin 3) ℂ  ⊢ I (X 1 * p) = ↑t / 2 * I ((pd 1) p)
    · linear_combination -c p / 2
    --> p : MvPolynomial (Fin 3) ℂ  ⊢ I (X 2 * p) = -↑t * I ((pd 0) p)
    · linear_combination (a p - b' p) / 2
  have h0 : I 1 = vol t := by
    simp only [hI, map_one, one_mul, integral_complex_ofReal, ga]
    --> ⊢ ↑(∫ (x : Space), Real.exp (-t⁻¹ * ‖x‖ ^ 2)) = ↑(vol t)
    rw [GaussianFourier.integral_rexp_neg_mul_sq_norm (by positivity), vol, Real.sqrt_eq_rpow, div_inv_eq_mul,
      ← Real.rpow_one_add' (by positivity) (by norm_num)]
    --> ⊢ ↑((Real.pi * t) ^ (↑(Module.finrank ℝ Space) / 2)) = ↑((Real.pi * t) ^ (1 + 1 / 2))
    norm_num
  have := G.orth n n' l l' k k' hk hk'
  --> this : ↑((2 * l).choose k) * (↑ℝ I) (cj (lag t n l k) * lag t n' l' k') = if n = n' ∧ l = l' ∧ k = k' then ↑(nu0 t n l) * (↑ℝ I) 1 else 0
  simp only [LinearMap.restrictScalars_apply, h0] at this
  --> this : ↑((2 * l).choose k) * I (cj (lag t n l k) * lag t n' l' k') = if n = n' ∧ l = l' ∧ k = k' then ↑(nu0 t n l) * ↑(vol t) else 0
  rw [ph, ph, ev_inner hc hc, add_halves, ← hI, this, nu]; push_cast; /-> ⊢ (if n = n' ∧ l = l' ∧ k = k' then ↑(nu0 t n l) * ↑(vol t) else 0) = if n = n' ∧ l = l' ∧ k = k' then ↑(nu0 t n l) * ↑(vol t) else 0 -/ rfl

lemma ev_total {c : ℝ} (hc : 0 < c) (u : Space → ℂ) (hu : MemLp u 2) (h : ∀ p, ∫ x, fn (ev c p) x * u x = 0) :
    u =ᵐ[volume] 0 := by
  have m2 : ∀ f : Space → ℂ, Nice f → Integrable fun x => f x * u x := fun f hf =>
    ((memLp_two_iff_integrable_sq_norm hf.1.aestronglyMeasurable).2 (sq_int hf.mk)).integrable_mul hu
  have hi := m2 _ (ga_nice hc)
  --> hi : Integrable (fun x => ↑(ga c x) * u x) volume
  have h1 : 𝓕 (fun x => (ga c x : ℂ) * u x) = 0 := by
    ext w; rw [Real.fourier_eq']
    --> w : Space
    --> ⊢ ∫ (v : Space), Complex.exp (↑(-2 * Real.pi * ⟪v, w⟫_ℝ) * Complex.I) • (↑(ga c v) * u v) = 0 w
    let z : Space → ℂ := fun x => (-2 * Real.pi * ⟪x, w⟫_ℝ : ℝ) * Complex.I
    let p : ℕ → P3 := fun n => (n.factorial : ℂ)⁻¹ • ((-2 * Real.pi * Complex.I) • lin w) ^ n
    have hp : ∀ n x, fn (ev c (p n)) x * u x = z x ^ n / n.factorial * (ga c x * u x) := by
      intro n x; simp only [fn_ev hc]; simp only [p, z, map_smul, map_pow, pe_lin, smul_eq_mul]; push_cast; /-> n : ℕ;  x : Space  ⊢ (↑n.factorial)⁻¹ * (-2 * ↑Real.pi * Complex.I * ↑⟪x, w⟫_ℝ) ^ n * ↑(ga c x) * u x = (-2 * ↑Real.pi * ↑⟪x, w⟫_ℝ * Complex.I) ^ n / ↑n.factorial * (↑(ga c x) * u x) -/ ring
    have hs := fun x : Space => (NormedSpace.expSeries_div_hasSum_exp (2 * Real.pi * ‖w‖ * ‖x‖)).mul_right ‖ga c x * u x‖
    --> hs : ∀ (x : Space), HasSum (fun i => (2 * Real.pi * ‖w‖ * ‖x‖) ^ i / ↑i.factorial * ‖↑(ga c x) * u x‖) (NormedSpace.exp (2 * Real.pi * ‖w‖ * ‖x‖) * ‖↑(ga c x) * u x‖)
    have := hasSum_integral_of_dominated_convergence (F := fun n x => fn (ev c (p n)) x * u x) (μ := volume)
      (f := fun x => Complex.exp (z x) * (ga c x * u x))
      (fun n x => (2 * Real.pi * ‖w‖ * ‖x‖) ^ n / n.factorial * ‖ga c x * u x‖) (fun n => (m2 _ (fn_nice _)).1)
      (fun n => .of_forall fun x => ?_) (.of_forall fun x => (hs x).summable) ?_ (.of_forall fun x => ?_)
    --> this : HasSum (fun n => ∫ (a : Space), fn ((ev c) (p n)) a * u a) (∫ (a : Space), Complex.exp (z a) * (↑(ga c a) * u a))
    · simp only [h] at this; /-> this : HasSum (fun n => 0) (∫ (a : Space), Complex.exp (z a) * (↑(ga c a) * u a)) -/ exact this.unique hasSum_zero
    --> n : ℕ;  x : Space
    --> ⊢ ‖fn ((ev c) (p n)) x * u x‖ ≤ (2 * Real.pi * ‖w‖ * ‖x‖) ^ n / ↑n.factorial * ‖↑(ga c x) * u x‖
    · rw [hp, norm_mul, norm_div, norm_pow, Complex.norm_natCast]; gcongr
      --> ⊢ ‖z x‖ ≤ 2 * Real.pi * ‖w‖ * ‖x‖
      have := abs_real_inner_le_norm x w
      --> this : |⟪x, w⟫_ℝ| ≤ ‖x‖ * ‖w‖
      simp [z, abs_of_pos Real.pi_pos]; /-> ⊢ 2 * Real.pi * |⟪x, w⟫_ℝ| ≤ 2 * Real.pi * ‖w‖ * ‖x‖ -/ nlinarith [Real.pi_pos]
    --> ⊢ Integrable (fun a => ∑' (n : ℕ), (2 * Real.pi * ‖w‖ * ‖a‖) ^ n / ↑n.factorial * ‖↑(ga c a) * u a‖) volume
    · refine (m2 _ (gexp_nice hc (2 * Real.pi * ‖w‖))).norm.congr (.of_forall fun x => ?_)
      --> x : Space  ⊢ (fun a => ‖↑(ga c a * Real.exp (2 * Real.pi * ‖w‖ * ‖a‖)) * u a‖) x = … x
      simp only [(hs x).tsum_eq]; simp only [norm_mul, Complex.norm_real, ← Real.exp_eq_exp_ℝ, Real.norm_eq_abs, Real.abs_exp]; /-> ⊢ |ga c x| * Real.exp (2 * Real.pi * ‖w‖ * ‖x‖) * ‖u x‖ = Real.exp (2 * Real.pi * ‖w‖ * ‖x‖) * (|ga c x| * ‖u x‖) -/ ring
    --> x : Space  ⊢ HasSum (fun n => fn ((ev c) (p n)) x * u x) (Complex.exp (z x) * (↑(ga c x) * u x))
    · simp only [hp, Complex.exp_eq_exp_ℂ]; have := (NormedSpace.expSeries_div_hasSum_exp (z x)).mul_right (ga c x * u x); /-> this : HasSum (fun i => z x ^ i / ↑i.factorial * (↑(ga c x) * u x)) (NormedSpace.exp (z x) * (↑(ga c x) * u x))  ⊢ HasSum (fun n => z x ^ n / ↑n.factorial * (↑(ga c x) * u x)) (NormedSpace.exp (z x) * (↑(ga c x) * u x)) -/ exact this
  have h2 := ae_eq_zero_of_integral_contDiff_smul_eq_zero hi.locallyIntegrable fun g g1 g2 => by
    --> g : Space → ℝ;  g1 : ContDiff ℝ (↑⊤) g;  g2 : HasCompactSupport g
    --> ⊢ ∫ (x : Space), g x • (↑(ga c x) * u x) ∂volume = 0
    let s : SchwartzMap Space ℂ := (g2.comp_left Complex.ofReal_zero).toSchwartzMap (Complex.ofRealCLM.contDiff.comp g1)
    have := VectorFourier.integral_fourierIntegral_smul_eq_flip (L := innerₗ Space) Real.continuous_fourierChar
      continuous_inner (𝓕⁻ s).integrable (μ := volume) hi
    --> this : ∫ (ξ : Space), VectorFourier.fourierIntegral 𝐞 volume (innerₗ Space) (⇑(𝓕⁻ s)) ξ • (↑(ga c ξ) * u ξ) ∂volume = ∫ (x : Space), (𝓕⁻ s) x • VectorFourier.fourierIntegral 𝐞 volume (innerₗ Space).flip (fun x => ↑(ga c x) * u x) x
    rw [flip_innerₗ] at this
    --> this : … = ∫ (x : Space), (𝓕⁻ s) x • VectorFourier.fourierIntegral 𝐞 volume (innerₗ Space) (fun x => ↑(ga c x) * u x) x
    change ∫ x, 𝓕 (𝓕⁻ s) x • _ = ∫ x, _ • 𝓕 (fun x => (ga c x : ℂ) * u x) x at this
    --> this : ∫ (x : Space), (𝓕 (𝓕⁻ s)) x • (↑(ga c x) * u x) = ∫ (x : Space), (𝓕⁻ s) x • 𝓕 (fun x => ↑(ga c x) * u x) x
    simp only [h1, FourierTransform.fourier_fourierInv_eq, Pi.zero_apply, smul_zero, integral_zero] at this
    --> this : ∫ (x : Space), s x • (↑(ga c x) * u x) = 0
    exact this
  --> h2 : ∀ᵐ (x : Space), ↑(ga c x) * u x = 0
  filter_upwards [h2] with x hx
  --> x : Space;  hx : ↑(ga c x) * u x = 0  ⊢ u x = 0 x
  simpa [(ga_pos c x).ne'] using hx

lemma ev_dense {c : ℝ} (hc : 0 < c) (f : N1) {ε : ℝ} (hε : 0 < ε) : ∃ p, ‖f - ev c p‖ < ε := by
  have m2 : ∀ f : N1, MemLp (fn f) 2 := fun f =>
    (memLp_two_iff_integrable_sq_norm (fn_nice f).1.aestronglyMeasurable).2 (sq_int f)
  let J : N1 →ₗ[ℂ] Lp ℂ 2 (volume : Measure Space) :=
    { toFun f := (m2 f).toLp, map_add' _ _ := rfl, map_smul' _ _ := rfl }
  have hJ : ∀ f, J f =ᵐ[volume] fn f := fun f => (m2 f).coeFn_toLp
  have hn := (J.isometryOfInner fun f g => integral_congr_ae (by
    --> g : N1  ⊢ (fun a => ⟪↑↑(J f) a, ↑↑(J g) a⟫_ℂ) =ᵐ[volume] fun x => (starRingEnd ℂ) (fn f x) * fn g x
    filter_upwards [hJ f, hJ g] with x a b; simp [a, b, mul_comm])).norm_map
  --> hn : ∀ (x : N1), ‖(J.isometryOfInner ⋯) x‖ = ‖x‖
  have : (LinearMap.range (J ∘ₗ ev c)).topologicalClosure = ⊤ := by
    rw [Submodule.topologicalClosure_eq_top_iff, Submodule.eq_bot_iff]
    --> ⊢ ∀ x ∈ (J ∘ₗ ev c).rangeᗮ, x = 0
    intro u hu
    --> u : ↥(Lp ℂ 2 volume);  hu : u ∈ (J ∘ₗ ev c).rangeᗮ  ⊢ u = 0
    rw [Lp.eq_zero_iff_ae_eq_zero]
    --> ⊢ ↑↑u =ᵐ[volume] 0
    refine ev_total hc u (Lp.memLp u) fun p => Eq.trans (integral_congr_ae ?_) (hu _ ⟨cj p, rfl⟩)
    --> p : P3  ⊢ (fun x => fn ((ev c) p) x * ↑↑u x) =ᵐ[volume] fun a => ⟪↑↑((J ∘ₗ ev c) (cj p)) a, ↑↑u a⟫_ℂ
    filter_upwards [hJ (ev c (cj p))] with x a
    --> x : Space;  a : ↑↑(J ((ev c) (cj p))) x = fn ((ev c) (cj p)) x
    --> ⊢ fn ((ev c) p) x * ↑↑u x = ⟪↑↑((J ∘ₗ ev c) (cj p)) x, ↑↑u x⟫_ℂ
    simp [a, fn_ev hc, pe_cj, mul_comm]
  obtain ⟨_, ⟨p, rfl⟩, hp⟩ := Metric.mem_closure_iff.1 (Submodule.eq_top_iff'.1 this (J f)) ε hε
  --> p : P3;  hp : dist (J f) ((J ∘ₗ ev c) p) < ε
  refine ⟨p, ?_⟩
  --> ⊢ ‖f - (ev c) p‖ < ε
  rw [← hn]; /-> ⊢ ‖(J.isometryOfInner ⋯) (f - (ev c) p)‖ < ε -/ simpa [dist_eq_norm] using hp

end Nice
end HP
end
/-! A one-body Schrödinger operator is at least a matrix on finitely many oscillator states. -/
noncomputable section
namespace HP
section One
open Finset MeasureTheory ComplexConjugate Numerics
open scoped InnerProductSpace

def Ix (E : ℕ) : Finset ((ℕ × ℕ) × ℕ) := {a ∈ Orb E ×ˢ range (2 * E + 1) | a.2 ≤ 2 * a.1.2}
lemma mem_Ix {E : ℕ} {a : (ℕ × ℕ) × ℕ} : a ∈ Ix E ↔ 2 * a.1.1 + a.1.2 ≤ E ∧ a.2 ≤ 2 * a.1.2 := by
  simp [Ix, mem_Orb]; /-> ⊢ a.2 ≤ 2 * a.1.2 → 2 * a.1.1 + a.1.2 ≤ E → a.2 ≤ 2 * E -/ omega
lemma sum_Ix {M : Type} [AddCommMonoid M] (E : ℕ) (f : (ℕ × ℕ) × ℕ → M) :
    ∑ a ∈ Ix E, f a = ∑ a ∈ Orb E, ∑ k ∈ range (2 * a.2 + 1), f (a, k) :=
  sum_finset_product _ _ (fun a : ℕ × ℕ => range (2 * a.2 + 1)) (by simp [mem_Ix, mem_Orb])
def phi (t : ℝ) (a : (ℕ × ℕ) × ℕ) : N1 := ph t a.1.1 a.1.2 a.2
def bn (a : (ℕ × ℕ) × ℕ) : ℝ := (2 * a.1.2).choose a.2
lemma bn_pos {a : (ℕ × ℕ) × ℕ} (h : a.2 ≤ 2 * a.1.2) : 0 < bn a := Nat.cast_pos.2 (Nat.choose_pos h)
lemma phi_orth {t : ℝ} (ht : 0 < t) {a b : (ℕ × ℕ) × ℕ} (ha : a.2 ≤ 2 * a.1.2) (hb : b.2 ≤ 2 * b.1.2) :
    ⟪phi t a, phi t b⟫_ℂ = if a = b then ((nu t a.1.1 a.1.2 / bn a : ℝ) : ℂ) else 0 := by
  have h0 : ((2 * a.1.2).choose a.2 : ℂ) ≠ 0 := Nat.cast_ne_zero.2 (Nat.choose_pos ha).ne'
  apply mul_left_cancel₀ h0
  --> ⊢ ↑((2 * a.1.2).choose a.2) * ⟪phi t a, phi t b⟫_ℂ = ↑((2 * a.1.2).choose a.2) * …
  rw [phi, phi, ph_orth ht _ _ ha hb]; /-> ⊢ (if a.1.1 = b.1.1 ∧ a.1.2 = b.1.2 ∧ a.2 = b.2 then ↑(nu t a.1.1 a.1.2) else 0) = … -/ simp [bn, mul_div_cancel₀ _ h0, Prod.ext_iff, and_assoc]
lemma phi_sum {t : ℝ} (ht : 0 < t) {E : ℕ} (z : _ → ℂ) {a} (ha : a ∈ Ix E) :
    ⟪phi t a, ∑ b ∈ Ix E, z b • phi t b⟫_ℂ = z a * (nu t a.1.1 a.1.2 / bn a : ℝ) := by
  rw [inner_sum, sum_congr rfl fun b hb => by rw [inner_smul_right, phi_orth ht (mem_Ix.1 ha).2 (mem_Ix.1 hb).2]]
  --> ⊢ (∑ b ∈ Ix E, z b * if a = b then ↑(nu t a.1.1 a.1.2 / bn a) else 0) = z a * ↑(nu t a.1.1 a.1.2 / bn a)
  simp [ha]
lemma ev_smul (c a : ℝ) (p : P3) : ev c (a • p) = (a : ℂ) • ev c p := by rw [← map_smul]; /-> ⊢ (ev c) (a • p) = (ev c) (↑a • p) -/ rfl

/-- `v` has the gradient `g` and the negative Laplacian `w`. -/
def Lap (v w : N1) : Prop := ∃ g h : Fin 3 → N1,
  (∀ i, Der (ee i) (fn v) (fn (g i))) ∧ (∀ i, Der (ee i) (fn (g i)) (fn (h i))) ∧ w = -∑ i, h i
lemma Lap.sum {ι : Type} (S : Finset ι) (z : ι → ℂ) {v w : ι → N1} (H : ∀ a, Lap (v a) (w a)) :
    Lap (∑ a ∈ S, z a • v a) (∑ a ∈ S, z a • w a) := by
  choose g h h1 h2 h3 using H
  --> g h : ι → Fin 3 → N1;  h1 : ∀ (a : ι) (i : Fin 3), Der (ee i) (fn (v a)) (fn (g a i))
  --> h2 : ∀ (a : ι) (i : Fin 3), Der (ee i) (fn (g a i)) (fn (h a i));  h3 : ∀ (a : ι), w a = -∑ i, h a i
  have : ∀ {e} {f g : ι → N1}, (∀ a, Der e (fn (f a)) (fn (g a))) → Der e (fn (∑ a ∈ S, z a • f a)) (fn (∑ a ∈ S, z a • g a)) := by
    intro e f g h x
    --> h1 : ∀ (a : ι) (i : Fin 3), Der (ee i) (fn (v a)) (fn (g✝ a i))
    --> h2 : ∀ (a : ι) (i : Fin 3), Der (ee i) (fn (g✝ a i)) (fn (h✝ a i))
    --> h3 : ∀ (a : ι), w a = -∑ i, h✝ a i;  e : Space;  f g : ι → N1
    --> h : ∀ (a : ι), Der e (fn (f a)) (fn (g a));  x : Space
    --> ⊢ HasDerivAt (fun t => fn (∑ a ∈ S, z a • f a) (x + t • e)) (fn (∑ a ∈ S, z a • g a) x) 0
    simp only [map_sum, map_smul, Finset.sum_apply, Pi.smul_apply, smul_eq_mul]
    --> ⊢ HasDerivAt (fun t => ∑ x_1 ∈ S, z x_1 * fn (f x_1) (x + t • e)) (∑ x_1 ∈ S, z x_1 * fn (g x_1) x) 0
    exact HasDerivAt.fun_sum fun a _ => (h a x).const_mul _
  refine ⟨_, _, fun i => this (h1 · i), fun i => this (h2 · i), ?_⟩
  --> ⊢ ∑ a ∈ S, z a • w a = -∑ i, ∑ a ∈ S, z a • h a i
  rw [sum_comm]; /-> ⊢ ∑ a ∈ S, z a • w a = -∑ y ∈ S, ∑ x, z y • h y x -/ simp only [h3, smul_neg, smul_sum, sum_neg_distrib]
lemma lap_ev {c : ℝ} (h : 0 < c) (p : P3) : Lap (ev c p) (ev c (kn c p)) :=
  ⟨_, _, fun _ => ev_der h _ _, fun _ => ev_der h _ _, ev_kn h p⟩
def Qf (θ : ℝ) {U : Space → ℝ} (hU : RT U) (f : N1) (g : Fin 3 → N1) : ℝ := θ * ∑ i, ‖g i‖ ^ 2 + (⟪f, hU.op f⟫_ℂ).re
lemma Lap.var {v w : N1} (H : Lap v w) (θ : ℝ) {U : Space → ℝ} (hU : RT U) {f : N1} {g : Fin 3 → N1}
    (hf : ∀ i, Der (ee i) (fn f) (fn (g i))) : ∃ g' : Fin 3 → N1, (∀ i, Der (ee i) (fn (f - v)) (fn (g' i))) ∧
    Qf θ hU f g = Qf θ hU (f - v) g' + 2 * (⟪(θ:ℂ) • w + hU.op v, f - v⟫_ℂ).re + (⟪(θ:ℂ) • w + hU.op v, v⟫_ℂ).re := by
  obtain ⟨d, h, h1, h2, rfl⟩ := H
  --> d h : Fin 3 → N1;  h1 : ∀ (i : Fin 3), Der (ee i) (fn v) (fn (d i))
  --> h2 : ∀ (i : Fin 3), Der (ee i) (fn (d i)) (fn (h i))
  --> ⊢ ∃ g', … ∧ Qf θ hU f g = Qf θ hU (f - v) g' + 2 * (⟪↑θ • -∑ i, h i + (Tame.op hU) v, f - v⟫_ℂ).re + (⟪↑θ • -∑ i, h i + (Tame.op hU) v, v⟫_ℂ).re
  refine ⟨fun i => g i - d i, fun i x => by simpa using (hf i x).fun_sub (h1 i x), ?_⟩
  --> ⊢ Qf θ hU f g = (Qf θ hU (f - v) fun i => g i - d i) + … + …
  simp only [Qf, ← ns_re, map_sub, inner_sub_left, inner_sub_right, inner_add_left, inner_smul_left, inner_neg_left,
    Fin.sum_univ_three, Complex.conj_ofReal, Complex.re_ofReal_mul, Complex.sub_re, Complex.add_re, Complex.neg_re,
    ns_symm (g _) (d _), (h2 _).ibp (hf _), (h2 _).ibp (h1 _), ns_symm f (hU.op v), op_symm hU]
  ring

lemma rt_nsq (a : ℝ) : RT fun x : Space => a * ‖x‖ ^ 2 := by
  have := (tame_const a).mul (pe_tame sq3); /-> this : Tame fun x => ↑a * (pe x) sq3 -/ simpa [pe_sq, RT] using this
lemma ho_gap {t : ℝ} (ht : 0 < t) (E : ℕ) {f : N1} {g : Fin 3 → N1} (hf : ∀ i, Der (ee i) (fn f) (fn (g i)))
    (ho : ∀ a ∈ Ix E, ⟪phi t a, f⟫_ℂ = 0) : (2 * E + 5) * t⁻¹ * ‖f‖ ^ 2 ≤ Qf 1 (rt_nsq (t⁻¹ ^ 2)) f g := by
  have hc : 0 < t⁻¹ / 2 := by positivity
  rw [← le_div_iff₀' (by positivity)]
  --> ⊢ ‖f‖ ^ 2 ≤ Qf 1 ⋯ f g / ((2 * ↑E + 5) * t⁻¹)
  refine le_of_forall_pos_le_add fun ε hε => ?_
  --> ε : ℝ;  hε : 0 < ε  ⊢ ‖f‖ ^ 2 ≤ Qf 1 ⋯ f g / ((2 * ↑E + 5) * t⁻¹) + ε
  obtain ⟨p, hp⟩ := ev_dense hc f (Real.sqrt_pos.2 hε)
  --> p : P3;  hp : ‖f - (ev (t⁻¹ / 2)) p‖ < √ε
  rw [Real.lt_sqrt (norm_nonneg _)] at hp
  --> hp : ‖f - (ev (t⁻¹ / 2)) p‖ ^ 2 < ε
  obtain ⟨M, hM⟩ : ∃ M, ∀ u : N1, (∀ a ∈ Ix M, ⟪phi t a, u⟫_ℂ = 0) → ⟪ev (t⁻¹ / 2) p, u⟫_ℂ = 0 := by
    refine lag_span t ⟨⟨⟨{p | ∃ M, ∀ u : N1, (∀ a ∈ Ix M, ⟪phi t a, u⟫_ℂ = 0) → ⟪ev (t⁻¹ / 2) p, u⟫_ℂ = 0}, ?_⟩, ?_⟩, ?_⟩ ?_ p
    --> ⊢ ∀ {a b : P3}, a ∈ {p | …} → b ∈ {p | ∃ M, ∀ (u : N1), (∀ a ∈ Ix M, ⟪phi t a, u⟫_ℂ = 0) → ⟪(ev (t⁻¹ / 2)) p, u⟫_ℂ = 0} → a + b ∈ {p | ∃ M, ∀ (u : N1), (∀ a ∈ Ix M, ⟪phi t a, u⟫_ℂ = 0) → ⟪(ev (t⁻¹ / 2)) p, u⟫_ℂ = 0}
    · rintro p q ⟨a, ha⟩ ⟨b, hb⟩
      --> hp : ‖f - (ev (t⁻¹ / 2)) p✝‖ ^ 2 < ε;  q : P3;  a : ℕ
      --> ha : ∀ (u : N1), (∀ a_1 ∈ Ix a, ⟪phi t a_1, u⟫_ℂ = 0) → ⟪(ev (t⁻¹ / 2)) p, u⟫_ℂ = 0;  b : ℕ
      --> hb : ∀ (u : N1), (∀ a ∈ Ix b, ⟪phi t a, u⟫_ℂ = 0) → ⟪(ev (t⁻¹ / 2)) q, u⟫_ℂ = 0
      --> ⊢ p + q ∈ {p | ∃ M, ∀ (u : N1), (∀ a ∈ Ix M, ⟪phi t a, u⟫_ℂ = 0) → ⟪(ev (t⁻¹ / 2)) p, u⟫_ℂ = 0}
      refine ⟨a + b, fun u hu => ?_⟩
      --> u : N1;  hu : ∀ a_1 ∈ Ix (a + b), ⟪phi t a_1, u⟫_ℂ = 0  ⊢ ⟪(ev (t⁻¹ / 2)) (p + q), u⟫_ℂ = 0
      rw [map_add, inner_add_left, ha, hb, add_zero] <;> intro c hc <;> apply hu <;> rw [mem_Ix] at hc ⊢ <;> omega
    --> ⊢ 0 ∈ { carrier := {p | …}, add_mem' := ⋯ }.carrier
    · exact ⟨0, by simp⟩
    --> ⊢ ∀ (c : ℂ) {x : P3}, x ∈ { carrier := {p | …}, add_mem' := ⋯, zero_mem' := ⋯ }.carrier → c • x ∈ { carrier := {p | ∃ M, ∀ (u : N1), (∀ a ∈ Ix M, ⟪phi t a, u⟫_ℂ = 0) → ⟪(ev (t⁻¹ / 2)) p, u⟫_ℂ = 0}, add_mem' := ⋯, zero_mem' := ⋯ }.carrier
    · rintro c p ⟨a, ha⟩; /-> hp : ‖f - (ev (t⁻¹ / 2)) p✝‖ ^ 2 < ε;  c : ℂ;  a : ℕ;  ha : ∀ (u : N1), (∀ a_1 ∈ Ix a, ⟪phi t a_1, u⟫_ℂ = 0) → ⟪(ev (t⁻¹ / 2)) p, u⟫_ℂ = 0  ⊢ c • p ∈ { carrier := {p | ∃ M, ∀ (u : N1), (∀ a ∈ Ix M, ⟪phi t a, u⟫_ℂ = 0) → ⟪(ev (t⁻¹ / 2)) p, u⟫_ℂ = 0}, add_mem' := ⋯, zero_mem' := ⋯ }.carrier -/ exact ⟨a, fun u hu => by rw [map_smul, inner_smul_left, ha u hu, mul_zero]⟩
    --> ⊢ ∀ (n l k : ℕ), k ≤ 2 * l → lag t n l k ∈ { carrier := {p | …}, add_mem' := ⋯, zero_mem' := ⋯, smul_mem' := ⋯ }
    · exact fun n l k h => ⟨2 * n + l, fun u hu => hu ((n, l), k) (mem_Ix.2 ⟨le_rfl, h⟩)⟩
  let z := fun a => ⟪phi t a, f⟫_ℂ / (nu t a.1.1 a.1.2 / bn a : ℝ)
  have np : ∀ a ∈ Ix M, 0 < nu t a.1.1 a.1.2 / bn a := fun a ha => div_pos (nu_pos ht _ _) (bn_pos (mem_Ix.1 ha).2)
  have L : ∀ a, Lap (phi t a) ((((4 * a.1.1 + 2 * a.1.2 + 3) * t⁻¹ : ℝ) : ℂ) • phi t a - (rt_nsq (t⁻¹ ^ 2)).op (phi t a)) := by
    rintro ⟨⟨n, l⟩, k⟩
    --> k n l : ℕ
    --> ⊢ Lap (phi t ((n, l), k)) (↑((4 * ↑((n, l), k).1.1 + 2 * ↑((n, l), k).1.2 + 3) * t⁻¹) • phi t ((n, l), k) - (Tame.op ⋯) (phi t ((n, l), k)))
    have e : kn (t⁻¹ / 2) (lag t n l k) = ((4 * n + 2 * l + 3) * t⁻¹) • lag t n l k - (t⁻¹ ^ 2) • (sq3 * lag t n l k) := by
      rw [kn, La_lag, Eu_lag]; /-> ⊢ -((4 * ↑n * (↑n + ↑l + 1 / 2)) • lag t (n - 1) l k) + (4 * (t⁻¹ / 2)) • ((2 * ↑n + ↑l) • lag t n l k + (2 * t * ↑n * (↑n + ↑l + 1 / 2)) • lag t (n - 1) l k) + (6 * (t⁻¹ / 2)) • lag t n l k - (4 * (t⁻¹ / 2) ^ 2) • (sq3 * lag t n l k) = … -/ match_scalars <;> field_simp <;> ring
    have := lap_ev hc (lag t n l k)
    --> this : Lap ((ev (t⁻¹ / 2)) (lag t n l k)) ((ev (t⁻¹ / 2)) (kn (t⁻¹ / 2) (lag t n l k)))
    rw [e, map_sub, ev_smul, ev_smul] at this
    --> this : Lap ((ev (t⁻¹ / 2)) (lag t n l k)) (↑((4 * ↑n + 2 * ↑l + 3) * t⁻¹) • (ev (t⁻¹ / 2)) (lag t n l k) - ↑(t⁻¹ ^ 2) • (ev (t⁻¹ / 2)) (sq3 * lag t n l k))
    have e2 : (rt_nsq (t⁻¹ ^ 2)).op (phi t ((n, l), k)) = ((t⁻¹ ^ 2 : ℝ) : ℂ) • ev (t⁻¹ / 2) (sq3 * lag t n l k) := by
      ext x; simp [phi, ph, fn_ev hc, pe_sq]; /-> x : Space  ⊢ (↑t ^ 2)⁻¹ * ↑‖x‖ ^ 2 * ((pe x) (lag t n l k) * ↑(ga (t⁻¹ / 2) x)) = (↑t ^ 2)⁻¹ * (↑‖x‖ ^ 2 * (pe x) (lag t n l k) * ↑(ga (t⁻¹ / 2) x)) -/ ring
    rw [e2]; /-> ⊢ Lap (phi t ((n, l), k)) (… - ↑(t⁻¹ ^ 2) • (ev (t⁻¹ / 2)) (sq3 * lag t n l k)) -/ exact this
  obtain ⟨g', -, e⟩ := (Lap.sum (Ix M) z L).var 1 (rt_nsq (t⁻¹ ^ 2)) hf
  --> g' : Fin 3 → N1
  --> e : Qf 1 ⋯ f g = Qf 1 ⋯ (f - ∑ a ∈ Ix M, z a • phi t a) g' + 2 * (⟪↑1 • ∑ a ∈ Ix M, z a • (↑((4 * ↑a.1.1 + 2 * ↑a.1.2 + 3) * t⁻¹) • phi t a - (Tame.op ⋯) (phi t a)) + (Tame.op ⋯) (∑ a ∈ Ix M, z a • phi t a), f - ∑ a ∈ Ix M, z a • phi t a⟫_ℂ).re + (⟪↑1 • ∑ a ∈ Ix M, z a • (↑((4 * ↑a.1.1 + 2 * ↑a.1.2 + 3) * t⁻¹) • phi t a - (Tame.op ⋯) (phi t a)) + (Tame.op ⋯) (∑ a ∈ Ix M, z a • phi t a), ∑ a ∈ Ix M, z a • phi t a⟫_ℂ).re
  simp only [Complex.ofReal_one, one_smul, map_sum, map_smul, smul_sub, sum_sub_distrib, sub_add_cancel] at e
  --> e : Qf 1 ⋯ f g = … + 2 * (⟪∑ x ∈ Ix M, z x • ↑((4 * ↑x.1.1 + 2 * ↑x.1.2 + 3) * t⁻¹) • phi t x, f - ∑ a ∈ Ix M, z a • phi t a⟫_ℂ).re + (⟪∑ x ∈ Ix M, z x • ↑((4 * ↑x.1.1 + 2 * ↑x.1.2 + 3) * t⁻¹) • phi t x, ∑ a ∈ Ix M, z a • phi t a⟫_ℂ).re
  have o1 := fun a => phi_sum ht (E := M) z (a := a)
  --> o1 : ∀ a ∈ Ix M, ⟪phi t a, ∑ b ∈ Ix M, z b • phi t b⟫_ℂ = z a * ↑(nu t a.1.1 a.1.2 / bn a)
  set v := ∑ a ∈ Ix M, z a • phi t a with hv
  have o : ∀ a ∈ Ix M, ⟪phi t a, f - v⟫_ℂ = 0 := fun a ha => by
    --> a : (ℕ × ℕ) × ℕ;  ha : a ∈ Ix M  ⊢ ⟪phi t a, f - v⟫_ℂ = 0
    rw [inner_sub_right, o1 a ha, div_mul_cancel₀ _ (Complex.ofReal_ne_zero.2 (np a ha).ne'), sub_self]
  have o2 : ⟪v, f - v⟫_ℂ = 0 := (sum_inner _ _ _).trans (sum_eq_zero fun a ha => by rw [inner_smul_left, o a ha, mul_zero])
  rw [sum_inner, sum_eq_zero fun a ha => by rw [inner_smul_left, inner_smul_left, o a ha]; simp] at e
  --> e : Qf 1 ⋯ f g = Qf 1 ⋯ (f - v) g' + 2 * Complex.re 0 + …
  have q0 : 0 ≤ Qf 1 (rt_nsq (t⁻¹ ^ 2)) (f - v) g' := by rw [Qf, op_form (rt_nsq _)]; /-> ⊢ 0 ≤ 1 * ∑ i, ‖g' i‖ ^ 2 + ∫ (x : Space), t⁻¹ ^ 2 * ‖x‖ ^ 2 * ‖fn (f - v) x‖ ^ 2 -/ positivity
  have q1 : (2 * E + 5) * t⁻¹ * (⟪∑ a ∈ Ix M, z a • phi t a, v⟫_ℂ).re ≤ Qf 1 (rt_nsq (t⁻¹ ^ 2)) f g := by
    rw [e]; refine le_add_of_nonneg_of_le (by simpa using q0) ?_
    --> ⊢ … ≤ (⟪∑ x ∈ Ix M, z x • ↑((4 * ↑x.1.1 + 2 * ↑x.1.2 + 3) * t⁻¹) • phi t x, v⟫_ℂ).re
    simp only [sum_inner, Complex.re_sum, mul_sum]
    --> ⊢ ∑ i ∈ Ix M, (2 * ↑E + 5) * t⁻¹ * (⟪z i • phi t i, v⟫_ℂ).re ≤ ∑ i ∈ Ix M, (⟪z i • ↑((4 * ↑i.1.1 + 2 * ↑i.1.2 + 3) * t⁻¹) • phi t i, v⟫_ℂ).re
    refine sum_le_sum fun a ha => ?_
    --> a : (ℕ × ℕ) × ℕ;  ha : a ∈ Ix M
    --> ⊢ (2 * ↑E + 5) * t⁻¹ * (⟪z a • phi t a, v⟫_ℂ).re ≤ (⟪z a • ↑((4 * ↑a.1.1 + 2 * ↑a.1.2 + 3) * t⁻¹) • phi t a, v⟫_ℂ).re
    by_cases h : a ∈ Ix E
    --> h : a ∈ Ix E
    · simp [z, ho a h]
    --> h : a ∉ Ix E
    simp only [inner_smul_left, o1 a ha, Complex.conj_ofReal]
    --> ⊢ (2 * ↑E + 5) * t⁻¹ * ((starRingEnd ℂ) (z a) * (z a * ↑(nu t a.1.1 a.1.2 / bn a))).re ≤ ((starRingEnd ℂ) (z a) * (… * (z a * ↑(nu t a.1.1 a.1.2 / bn a)))).re
    rw [mul_left_comm (conj _) (Complex.ofReal _), ← mul_assoc (conj _), Complex.conj_mul']
    --> ⊢ (2 * ↑E + 5) * t⁻¹ * (↑‖z a‖ ^ 2 * ↑(nu t a.1.1 a.1.2 / bn a)).re ≤ (… * (↑‖z a‖ ^ 2 * ↑(nu t a.1.1 a.1.2 / bn a))).re
    simp only [← Complex.ofReal_pow, ← Complex.ofReal_mul, Complex.ofReal_re]
    --> ⊢ (2 * ↑E + 5) * t⁻¹ * (‖z a‖ ^ 2 * (nu t a.1.1 a.1.2 / bn a)) ≤ (4 * ↑a.1.1 + 2 * ↑a.1.2 + 3) * t⁻¹ * (‖z a‖ ^ 2 * (nu t a.1.1 a.1.2 / bn a))
    have := np a ha
    --> this : 0 < nu t a.1.1 a.1.2 / bn a
    gcongr ?_ * _ * _; rw [mem_Ix] at h ha; norm_cast; /-> ha : 2 * a.1.1 + a.1.2 ≤ M ∧ a.2 ≤ 2 * a.1.2;  h : ¬(2 * a.1.1 + a.1.2 ≤ E ∧ a.2 ≤ 2 * a.1.2)  ⊢ 2 * E + 5 ≤ 4 * a.1.1 + 2 * a.1.2 + 3 -/ omega
  rw [← hv, ns_re, ← le_div_iff₀' (by positivity)] at q1
  --> q1 : ‖v‖ ^ 2 ≤ Qf 1 ⋯ f g / ((2 * ↑E + 5) * t⁻¹)
  have p1 := norm_add_sq_eq_norm_sq_add_norm_sq_of_inner_eq_zero _ _ o2
  --> p1 : ‖v + (f - v)‖ * ‖v + (f - v)‖ = ‖v‖ * ‖v‖ + ‖f - v‖ * ‖f - v‖
  have p2 := norm_add_sq_eq_norm_sq_add_norm_sq_of_inner_eq_zero (𝕜 := ℂ) (v - ev (t⁻¹ / 2) p) (f - v)
    (by rw [inner_sub_left, o2, hM _ o, sub_self])
  --> p2 : ‖v - (ev (t⁻¹ / 2)) p + (f - v)‖ * ‖v - (ev (t⁻¹ / 2)) p + (f - v)‖ = ‖v - (ev (t⁻¹ / 2)) p‖ * ‖v - (ev (t⁻¹ / 2)) p‖ + ‖f - v‖ * ‖f - v‖
  rw [add_sub_cancel] at p1; rw [sub_add_sub_cancel'] at p2
  --> p1 : ‖f‖ * ‖f‖ = ‖v‖ * ‖v‖ + ‖f - v‖ * ‖f - v‖
  --> p2 : ‖f - (ev (t⁻¹ / 2)) p‖ * ‖f - (ev (t⁻¹ / 2)) p‖ = …
  nlinarith [mul_self_nonneg ‖v - ev (t⁻¹ / 2) p‖]

lemma loc_gap {t γ θ η : ℝ} (ht : 0 < t) (hγ : 0 ≤ γ) (hω : 0 < 1 / t - γ) (hθ : 0 ≤ θ) (E : ℕ) {U : Space → ℝ} (hU : RT U)
    (hp : ∀ x, η ≤ U x + θ * (ga γ x * ((2 * E + 5) * (1 / t - γ) - (1 / t - γ) ^ 2 * ‖x‖ ^ 2) - γ * ga (γ / 2) x))
    {f : N1} {g : Fin 3 → N1} (hf : ∀ i, Der (ee i) (fn f) (fn (g i)))
    (ho : ∀ a ∈ Ix E, ⟪phi t a, f⟫_ℂ = 0) : η * ‖f‖ ^ 2 ≤ Qf θ hU f g := by
  have G := ga_tame (show 0 ≤ γ / 2 by positivity)
  --> G : RT (ga (γ / 2))
  let g' := fun i => G.op (g i - (γ : ℂ) • (pe_tame (lin (ee i))).op f)
  have := ho_gap (inv_pos.2 hω) E (f := G.op f) (g := g') (fun i x => ((ga_der (γ / 2) (ee i)).mul (hf i) x).congr_deriv
    (by simp [g', pe_lin]; ring)) fun a ha => by
      --> a : (ℕ × ℕ) × ℕ;  ha : a ∈ Ix E  ⊢ ⟪phi (1 / t - γ)⁻¹ a, (Tame.op G) f⟫_ℂ = 0
      have : ∀ p, G.op (ev ((1 / t - γ) / 2) p) = ev (t⁻¹ / 2) p := by
        intro p; ext x
        --> p : P3;  x : Space  ⊢ fn ((Tame.op G) ((ev ((1 / t - γ) / 2)) p)) x = fn ((ev (t⁻¹ / 2)) p) x
        rw [fn_op, fn_ev (by positivity), fn_ev (by positivity), show t⁻¹ / 2 = γ / 2 + (1 / t - γ) / 2 by ring, ga_add]
        --> ⊢ ↑(ga (γ / 2) x) * ((pe x) p * ↑(ga ((1 / t - γ) / 2) x)) = (pe x) p * ↑(ga (γ / 2) x * ga ((1 / t - γ) / 2) x)
        push_cast; /-> ⊢ … = (pe x) p * (↑(ga (γ / 2) x) * ↑(ga ((1 / t - γ) / 2) x)) -/ ring
      rw [← op_symm G, phi, ph, inv_inv, this, lag_shift _ t, map_sum, sum_inner]
      --> ⊢ ∑ i ∈ range (a.1.1 + 1), ⟪(ev (t⁻¹ / 2)) ((gam (a.1.2 + a.1.1) / gam (a.1.2 + i) * ↑(a.1.1.choose i) * (t - (1 / t - γ)⁻¹) ^ (a.1.1 - i)) • lag t i a.1.2 a.2), f⟫_ℂ = 0
      refine sum_eq_zero fun i hi => ?_
      --> i : ℕ;  hi : i ∈ range (a.1.1 + 1)
      rw [ev_smul, inner_smul_left]; refine mul_eq_zero_of_right _ (ho ((i, a.1.2), a.2) ?_)
      --> ⊢ ((i, a.1.2), a.2) ∈ Ix E
      simp only [mem_Ix, mem_range] at ha hi ⊢; /-> ha : 2 * a.1.1 + a.1.2 ≤ E ∧ a.2 ≤ 2 * a.1.2;  hi : i < a.1.1 + 1  ⊢ 2 * i + a.1.2 ≤ E ∧ a.2 ≤ 2 * a.1.2 -/ omega
  --> this : (2 * ↑E + 5) * (1 / t - γ)⁻¹⁻¹ * ‖(Tame.op G) f‖ ^ 2 ≤ Qf 1 ⋯ ((Tame.op G) f) g'
  rw [inv_inv] at this; generalize 1 / t - γ = ω at *
  --> ω : ℝ;  hω : 0 < ω
  --> hp : ∀ (x : Space), η ≤ U x + θ * (ga γ x * ((2 * ↑E + 5) * ω - ω ^ 2 * ‖x‖ ^ 2) - γ * ga (γ / 2) x)
  --> this : (2 * ↑E + 5) * ω * ‖(Tame.op G) f‖ ^ 2 ≤ Qf 1 ⋯ ((Tame.op G) f) g'
  have s1 := fun g : Fin 3 → N1 => integrable_finset_sum univ fun i _ => sq_int (g i)
  --> s1 : ∀ (g : Fin 3 → N1), Integrable (fun a => ∑ i, ‖fn (g i) a‖ ^ 2) volume
  have key : ∀ (θ η : ℝ) {U} (hU : RT U) (f : N1) (g : Fin 3 → N1),
      Integrable (fun x => θ * ∑ i, ‖fn (g i) x‖ ^ 2 + U x * ‖fn f x‖ ^ 2 - η * ‖fn f x‖ ^ 2) ∧
      Qf θ hU f g - η * ‖f‖ ^ 2 = ∫ x, (θ * ∑ i, ‖fn (g i) x‖ ^ 2 + U x * ‖fn f x‖ ^ 2 - η * ‖fn f x‖ ^ 2) := by
    intro θ η U hU f g
    --> hθ : 0 ≤ θ✝;  hU✝ : RT U✝;  hf : ∀ (i : Fin 3), Der (ee i) (fn f✝) (fn (g✝ i))
    --> ho : ∀ a ∈ Ix E, ⟪phi t a, f✝⟫_ℂ = 0
    --> hp : ∀ (x : Space), η✝ ≤ U✝ x + θ✝ * (ga γ x * ((2 * ↑E + 5) * ω - ω ^ 2 * ‖x‖ ^ 2) - γ * ga (γ / 2) x)
    --> this : (2 * ↑E + 5) * ω * ‖(Tame.op G) f✝‖ ^ 2 ≤ Qf 1 ⋯ ((Tame.op G) f✝) g'
    have a := (s1 g).const_mul θ; have b := op_int hU f; have c := (sq_int f).const_mul η
    --> a : Integrable (fun x => θ * ∑ i, ‖fn (g i) x‖ ^ 2) volume
    --> b : Integrable (fun x => U x * ‖fn f x‖ ^ 2) volume
    --> c : Integrable (fun x => η * ‖fn f x‖ ^ 2) volume
    refine ⟨(a.add b).sub c, ?_⟩
    --> ⊢ Qf θ hU f g - η * ‖f‖ ^ 2 = ∫ (x : Space), θ * ∑ i, ‖fn (g i) x‖ ^ 2 + U x * ‖fn f x‖ ^ 2 - η * ‖fn f x‖ ^ 2
    rw [integral_sub (a.fun_add b) c, integral_add a b, integral_const_mul, integral_const_mul,
      integral_finset_sum _ fun i _ => sq_int (g i), Qf, op_form hU]; /-> ⊢ (θ * ∑ i, ‖g i‖ ^ 2 + ∫ (x : Space), U x * ‖fn f x‖ ^ 2) - η * ‖f‖ ^ 2 = ((θ * ∑ i, ∫ (a : Space), ‖fn (g i) a‖ ^ 2) + ∫ (a : Space), U a * ‖fn f a‖ ^ 2) - η * ∫ (a : Space), ‖fn f a‖ ^ 2 -/ simp only [ns_norm]
  obtain ⟨i1, e1⟩ := key θ η hU f g
  --> i1 : Integrable (fun x => θ * ∑ i, ‖fn (g i) x‖ ^ 2 + U x * ‖fn f x‖ ^ 2 - η * ‖fn f x‖ ^ 2) volume
  --> e1 : Qf θ hU f g - η * ‖f‖ ^ 2 = ∫ (x : Space), θ * ∑ i, ‖fn (g i) x‖ ^ 2 + U x * ‖fn f x‖ ^ 2 - η * ‖fn f x‖ ^ 2
  obtain ⟨i2, e2⟩ := key 1 ((2 * E + 5) * ω) (rt_nsq (ω ^ 2)) (G.op f) g'
  --> i2 : Integrable (fun x => 1 * ∑ i, ‖fn (g' i) x‖ ^ 2 + ω ^ 2 * ‖x‖ ^ 2 * ‖fn ((Tame.op G) f) x‖ ^ 2 - (2 * ↑E + 5) * ω * ‖fn ((Tame.op G) f) x‖ ^ 2) volume
  --> e2 : Qf 1 ⋯ ((Tame.op G) f) g' - (2 * ↑E + 5) * ω * ‖(Tame.op G) f‖ ^ 2 = ∫ (x : Space), 1 * ∑ i, ‖fn (g' i) x‖ ^ 2 + ω ^ 2 * ‖x‖ ^ 2 * ‖fn ((Tame.op G) f) x‖ ^ 2 - (2 * ↑E + 5) * ω * ‖fn ((Tame.op G) f) x‖ ^ 2
  rw [← sub_nonneg] at this ⊢
  --> this : 0 ≤ Qf 1 ⋯ ((Tame.op G) f) g' - (2 * ↑E + 5) * ω * ‖(Tame.op G) f‖ ^ 2
  --> ⊢ 0 ≤ Qf θ hU f g - η * ‖f‖ ^ 2
  refine (mul_nonneg hθ this).trans ?_
  --> ⊢ θ * (Qf 1 ⋯ ((Tame.op G) f) g' - (2 * ↑E + 5) * ω * ‖(Tame.op G) f‖ ^ 2) ≤ Qf θ hU f g - η * ‖f‖ ^ 2
  rw [e1, e2, ← integral_const_mul]; refine integral_mono (i2.const_mul _) i1 fun x => ?_
  --> x : Space
  --> ⊢ θ * (1 * ∑ i, ‖fn (g' i) x‖ ^ 2 + ω ^ 2 * ‖x‖ ^ 2 * ‖fn ((Tame.op G) f) x‖ ^ 2 - (2 * ↑E + 5) * ω * ‖fn ((Tame.op G) f) x‖ ^ 2) ≤ θ * ∑ i, ‖fn (g i) x‖ ^ 2 + U x * ‖fn f x‖ ^ 2 - η * ‖fn f x‖ ^ 2
  have n : ∀ u : N1, ‖fn (G.op u) x‖ ^ 2 = ga γ x * ‖fn u x‖ ^ 2 := by
    intro u; /-> u : N1 -/ rw [fn_op, norm_mul, mul_pow, Complex.norm_real, Real.norm_eq_abs, sq_abs, sq, ← ga_add, add_halves]
  have p0 := ga_pos (γ / 2) x
  --> p0 : 0 < ga (γ / 2) x
  have b1 : ga γ x * (1 + γ * ‖x‖ ^ 2 / ga (γ / 2) x) ≤ 1 := by
    have s := Real.self_le_sinh_iff.2 (show 0 ≤ γ / 2 * ‖x‖ ^ 2 by positivity)
    --> s : γ / 2 * ‖x‖ ^ 2 ≤ Real.sinh (γ / 2 * ‖x‖ ^ 2)
    have e : ga (γ / 2) x * Real.exp (γ / 2 * ‖x‖ ^ 2) = 1 := by simp [ga, ← Real.exp_add]
    rw [Real.sinh_eq, ← neg_mul, ← ga] at s
    --> s : γ / 2 * ‖x‖ ^ 2 ≤ (Real.exp (γ / 2 * ‖x‖ ^ 2) - ga (γ / 2) x) / 2
    rw [show ga γ x = ga (γ / 2) x * ga (γ / 2) x by rw [← ga_add, add_halves], mul_assoc, mul_add, mul_div_cancel₀ _ p0.ne']
    --> ⊢ ga (γ / 2) x * (ga (γ / 2) x * 1 + γ * ‖x‖ ^ 2) ≤ 1
    linarith [mul_le_mul_of_nonneg_left s p0.le]
  have cs : ∀ a b c d : ℝ, (a - γ * (x 0 * d)) ^ 2 + (b - γ * (x 1 * d)) ^ 2 + (c - γ * (x 2 * d)) ^ 2 ≤
      (1 + γ * ‖x‖ ^ 2 / ga (γ / 2) x) * (a ^ 2 + b ^ 2 + c ^ 2 + γ * ga (γ / 2) x * d ^ 2) := by
    intro a b c d
    --> a b c d : ℝ
    rw [one_add_div p0.ne', div_mul_eq_mul_div, le_div_iff₀ p0]
    --> ⊢ (… + (c - γ * (x.ofLp 2 * d)) ^ 2) * ga (γ / 2) x ≤ (ga (γ / 2) x + γ * ‖x‖ ^ 2) * …
    have : 0 ≤ γ * ((ga (γ / 2) x * d + x 0 * a + x 1 * b + x 2 * c) ^ 2 + (x 0 * b - x 1 * a) ^ 2 + (x 0 * c - x 2 * a) ^ 2 + (x 1 * c - x 2 * b) ^ 2) := by positivity
    rw [nsq]; /-> ⊢ … ≤ (ga (γ / 2) x + γ * (x.ofLp 0 ^ 2 + x.ofLp 1 ^ 2 + x.ofLp 2 ^ 2)) * … -/ linarith
  have b2 : ∑ i, ‖fn (g i - (γ : ℂ) • (pe_tame (lin (ee i))).op f) x‖ ^ 2 ≤
      (1 + γ * ‖x‖ ^ 2 / ga (γ / 2) x) * (∑ i, ‖fn (g i) x‖ ^ 2 + γ * ga (γ / 2) x * ‖fn f x‖ ^ 2) := by
    simp [Fin.sum_univ_three, Complex.sq_norm, Complex.normSq_apply, pe_lin, inn, ee]
    linarith [cs (fn (g 0) x).re (fn (g 1) x).re (fn (g 2) x).re (fn f x).re, cs (fn (g 0) x).im (fn (g 1) x).im (fn (g 2) x).im (fn f x).im]
  have b3 := (mul_le_mul_of_nonneg_left b2 (ga_pos γ x).le).trans ((mul_assoc _ _ _).ge.trans (mul_le_of_le_one_left (by positivity) b1))
  --> b3 : ga γ x * ∑ i, ‖fn (g i - ↑γ • ⋯.op f) x‖ ^ 2 ≤ ∑ i, ‖fn (g i) x‖ ^ 2 + γ * ga (γ / 2) x * ‖fn f x‖ ^ 2
  simp only [g', n, ← mul_sum]
  --> ⊢ θ * (1 * (ga γ x * ∑ i, ‖fn (g i - ↑γ • ⋯.op f) x‖ ^ 2) + ω ^ 2 * ‖x‖ ^ 2 * (ga γ x * ‖fn f x‖ ^ 2) - (2 * ↑E + 5) * ω * (ga γ x * ‖fn f x‖ ^ 2)) ≤ …
  linarith [mul_le_mul_of_nonneg_left b3 hθ, mul_le_mul_of_nonneg_left (hp x) (sq_nonneg ‖fn f x‖)]

abbrev Fam := ℕ → ℕ → N1
def Pr (u v : Fam) (r : ℕ → ℝ) : Prop := ∀ l k l' k', k ≤ 2 * l → k' ≤ 2 * l' →
  ⟪u l k, v l' k'⟫_ℂ = if l = l' ∧ k = k' then (r l : ℂ) / (2 * l).choose k else 0
def cmb {ι : Type} (S : Finset ι) (c : ℕ → ι → ℝ) (v : ι → Fam) : Fam := fun l k => ∑ i ∈ S, (c l i : ℂ) • v i l k
lemma Pr.symm {u v : Fam} {r} (h : Pr u v r) : Pr v u r := by
  intro l k l' k' a b; rw [← inner_conj_symm, h _ _ _ _ b a]
  --> l k l' k' : ℕ;  a : k ≤ 2 * l;  b : k' ≤ 2 * l'
  --> ⊢ (starRingEnd ℂ) (if l' = l ∧ k' = k then ↑(r l') / ↑((2 * l').choose k') else 0) = if l = l' ∧ k = k' then ↑(r l) / ↑((2 * l).choose k) else 0
  by_cases e : l = l' ∧ k = k'
  --> e : l = l' ∧ k = k'
  · simp [e]
  --> e : ¬(l = l' ∧ k = k')
  · rw [if_neg e, if_neg (by omega), map_zero]
lemma Pr.add {u v w : Fam} {r s} (h : Pr u v r) (g : Pr u w s) : Pr u (v + w) fun l => r l + s l := by
  intro l k l' k' a b; simp only [Pi.add_apply, inner_add_right, h _ _ _ _ a b, g _ _ _ _ a b]
  --> l k l' k' : ℕ;  a : k ≤ 2 * l;  b : k' ≤ 2 * l'
  --> ⊢ ((if l = l' ∧ k = k' then ↑(r l) / ↑((2 * l).choose k) else 0) + if l = l' ∧ k = k' then ↑(s l) / ↑((2 * l).choose k) else 0) = if l = l' ∧ k = k' then ↑(r l + s l) / ↑((2 * l).choose k) else 0
  split_ifs <;> simp [add_div]
lemma Pr.cmb {ι : Type} {u : Fam} {v : ι → Fam} {r : ι → ℕ → ℝ} (S : Finset ι) (c : ℕ → ι → ℝ) (h : ∀ i ∈ S, Pr u (v i) (r i)) :
    Pr u (cmb S c v) fun l => ∑ i ∈ S, c l i * r i l := by
  intro l k l' k' a b
  --> l k l' k' : ℕ;  a : k ≤ 2 * l;  b : k' ≤ 2 * l'
  --> ⊢ ⟪u l k, HP.cmb S c v l' k'⟫_ℂ = if l = l' ∧ k = k' then ↑((fun l => ∑ i ∈ S, c l i * r i l) l) / ↑((2 * l).choose k) else 0
  rw [HP.cmb, inner_sum, sum_congr rfl fun i hi => by rw [inner_smul_right, h i hi _ _ _ _ a b]]
  --> ⊢ (∑ i ∈ S, ↑(c l' i) * if l = l' ∧ k = k' then ↑(r i l) / ↑((2 * l).choose k) else 0) = …
  split_ifs with e <;> simp [sum_div, mul_div_assoc, e]
lemma Pr.congr {u v : Fam} {r s} (h : Pr u v r) (e : ∀ l, r l = s l) : Pr u v s := funext e ▸ h
lemma pr_ph {t : ℝ} (ht : 0 < t) (n m : ℕ) : Pr (ph t n) (ph t m) fun l => if n = m then nu t n l else 0 := by
  intro l k l' k' a b
  --> l k l' k' : ℕ;  a : k ≤ 2 * l;  b : k' ≤ 2 * l'
  --> ⊢ ⟪ph t n l k, ph t m l' k'⟫_ℂ = if l = l' ∧ k = k' then ↑((fun l => if n = m then nu t n l else 0) l) / ↑((2 * l).choose k) else 0
  refine (phi_orth ht (a := ((n, l), k)) (b := ((m, l'), k')) a b).trans ?_
  --> ⊢ (if ((n, l), k) = ((m, l'), k') then ↑(nu t ((n, l), k).1.1 ((n, l), k).1.2 / bn ((n, l), k)) else 0) = …
  by_cases e : n = m <;> simp [e, bn]

lemma pr_pot {ι : Type} (ht : 0 < osc) (S : Finset ι) (c b : ι → ℝ) (hb : ∀ j, 0 ≤ b j) (n m : ℕ) :
    Pr (ph osc n) (cmb S (fun _ => c) fun j l k => (ga_tame (hb j)).op (ph osc m l k)) fun l =>
      ∑ i ∈ range (min n m + 1), shf l n i * shf l m i * nu1 i l *
        ∑ j ∈ S, c j * volT (wid (b j)) * (wid (b j) - osc) ^ (n - i + (m - i)) * wid (b j) ^ (l + 2 * i) := by
  have : ∀ j ∈ S, Pr (ph osc n) (fun l k => (ga_tame (hb j)).op (ph osc m l k)) fun l => ∑ i ∈ range (min n m + 1),
      shf l n i * (wid (b j) - osc) ^ (n - i) * (shf l m i * (wid (b j) - osc) ^ (m - i) * nu (wid (b j)) i l) := by
    intro j _
    --> j : ι;  a✝ : j ∈ S
    have := hb j
    --> this : 0 ≤ b j
    have hw : 0 < wid (b j) := by unfold wid; /-> ⊢ 0 < 1 / (1 / osc + b j) -/ positivity
    have P := Pr.cmb (range (n + 1)) (fun l i => shf l n i * (wid (b j) - osc) ^ (n - i)) fun i _ =>
      (Pr.cmb (range (m + 1)) (fun l i => shf l m i * (wid (b j) - osc) ^ (m - i)) fun i' _ => pr_ph hw i i').symm
    --> P : Pr (cmb (range (m + 1)) (fun l i => shf l m i * (wid (b j) - osc) ^ (m - i)) (ph (wid (b j)))) (cmb (range (n + 1)) (fun l i => shf l n i * (wid (b j) - osc) ^ (n - i)) (ph (wid (b j)))) fun l => ∑ i ∈ range (n + 1), shf l n i * (wid (b j) - osc) ^ (n - i) * ∑ i_1 ∈ range (m + 1), shf l m i_1 * (wid (b j) - osc) ^ (m - i_1) * if i = i_1 then nu (wid (b j)) i l else 0
    intro l k l' k' a a'
    --> l k l' k' : ℕ;  a : k ≤ 2 * l;  a' : k' ≤ 2 * l'
    --> ⊢ ⟪ph osc n l k, … l' k'⟫_ℂ = if l = l' ∧ k = k' then ↑((fun l => …) l) / ↑((2 * l).choose k) else 0
    have e : ∀ n l k, cmb (range (n + 1)) (fun l i => shf l n i * (wid (b j) - osc) ^ (n - i)) (ph (wid (b j))) l k =
        ev ((wid (b j))⁻¹ / 2) (lag osc n l k) := by
      intro n l k; rw [lag_shift _ (wid (b j)), map_sum]; simp only [ev_smul]; /-> P : Pr … (cmb (range (n✝ + 1)) (fun l i => shf l n✝ i * (wid (b j) - osc) ^ (n✝ - i)) (ph (wid (b j)))) fun l => ∑ i ∈ range (n✝ + 1), shf l n✝ i * (wid (b j) - osc) ^ (n✝ - i) * …;  a : k✝ ≤ 2 * l✝  ⊢ … = ∑ x ∈ range (n + 1), ↑(gam (l + n) / gam (l + x) * ↑(n.choose x) * (wid (b j) - osc) ^ (n - x)) • (ev ((wid (b j))⁻¹ / 2)) (lag (wid (b j)) x l k) -/ rfl
    refine Eq.trans ?_ ((P.symm l k l' k' a a').trans ?_)
    --> ⊢ … = ⟪cmb (range (n + 1)) (fun l i => …) (ph (wid (b j))) l k, cmb (range (m + 1)) (fun l i => …) (ph (wid (b j))) l' k'⟫_ℂ
    · rw [e, e, ev_inner (by positivity) (by positivity), add_halves, ns_inner,
        show (wid (b j))⁻¹ = osc⁻¹ / 2 + osc⁻¹ / 2 + b j by simp [wid]]
      --> ⊢ ∫ (x : Space), (starRingEnd ℂ) (fn (ph osc n l k) x) * fn (… l' k') x = ∫ (x : Space), (pe x) (cj (lag osc n l k) * lag osc m l' k') * ↑(ga (osc⁻¹ / 2 + osc⁻¹ / 2 + b j) x)
      simp only [fn_op, ph, fn_ev (show 0 < osc⁻¹ / 2 by positivity), map_mul, pe_cj, ga_add, Complex.conj_ofReal]
      --> ⊢ ∫ (x : Space), (starRingEnd ℂ) ((pe x) (lag osc n l k)) * ↑(ga (osc⁻¹ / 2) x) * (↑(ga (b j) x) * ((pe x) (lag osc m l' k') * ↑(ga (osc⁻¹ / 2) x))) = ∫ (x : Space), (starRingEnd ℂ) ((pe x) (lag osc n l k)) * (pe x) (lag osc m l' k') * ↑(ga (osc⁻¹ / 2) x * ga (osc⁻¹ / 2) x * ga (b j) x)
      congr 1; ext; push_cast; /-> x✝ : Space  ⊢ (starRingEnd ℂ) ((pe x✝) (lag osc n l k)) * ↑(ga (osc⁻¹ / 2) x✝) * (↑(ga (b j) x✝) * ((pe x✝) (lag osc m l' k') * ↑(ga (osc⁻¹ / 2) x✝))) = (starRingEnd ℂ) ((pe x✝) (lag osc n l k)) * (pe x✝) (lag osc m l' k') * (↑(ga (osc⁻¹ / 2) x✝) * ↑(ga (osc⁻¹ / 2) x✝) * ↑(ga (b j) x✝)) -/ ring
    --> ⊢ (if l = l' ∧ k = k' then ↑(∑ i ∈ range (n + 1), … * ∑ i_1 ∈ range (m + 1), shf l m i_1 * (wid (b j) - osc) ^ (m - i_1) * if i = i_1 then nu (wid (b j)) i l else 0) / ↑((2 * l).choose k) else 0) = if l = l' ∧ k = k' then ↑((fun l => ∑ i ∈ range (min n m + 1), shf l n i * (wid (b j) - osc) ^ (n - i) * …) l) / ↑((2 * l).choose k) else 0
    · simp only [mul_ite, mul_zero, sum_ite_eq, sum_ite_mem, range_inter_range, Nat.add_min_add_right]
  refine (Pr.cmb S _ this).congr fun l => ?_
  --> l : ℕ
  --> ⊢ ∑ i ∈ S, c i * ∑ i_1 ∈ range (min n m + 1), shf l n i_1 * (wid (b i) - osc) ^ (n - i_1) * (shf l m i_1 * (wid (b i) - osc) ^ (m - i_1) * nu (wid (b i)) i_1 l) = …
  simp only [mul_sum]; rw [sum_comm]
  --> ⊢ ∑ y ∈ range (min n m + 1), ∑ x ∈ S, c x * (shf l n y * (wid (b x) - osc) ^ (n - y) * (shf l m y * (wid (b x) - osc) ^ (m - y) * nu (wid (b x)) y l)) = ∑ x ∈ range (min n m + 1), ∑ i ∈ S, shf l n x * shf l m x * nu1 x l * (c i * volT (wid (b i)) * (wid (b i) - osc) ^ (n - x + (m - x)) * wid (b i) ^ (l + 2 * x))
  refine sum_congr rfl fun i _ => sum_congr rfl fun j _ => ?_
  --> i : ℕ;  x✝¹ : i ∈ range (min n m + 1);  j : ι;  x✝ : j ∈ S
  --> ⊢ c j * (shf l n i * (wid (b j) - osc) ^ (n - i) * (shf l m i * (wid (b j) - osc) ^ (m - i) * nu (wid (b j)) i l)) = shf l n i * shf l m i * nu1 i l * (c j * volT (wid (b j)) * (wid (b j) - osc) ^ (n - i + (m - i)) * wid (b j) ^ (l + 2 * i))
  rw [show nu (wid (b j)) i l = nu1 i l * wid (b j) ^ (l + 2 * i) * volT (wid (b j)) from rfl, pow_add _ (n - i)]; /-> ⊢ c j * (… * (… * (nu1 i l * wid (b j) ^ (l + 2 * i) * volT (wid (b j))))) = shf l n i * shf l m i * nu1 i l * (c j * volT (wid (b j)) * ((wid (b j) - osc) ^ (n - i) * (wid (b j) - osc) ^ (m - i)) * wid (b j) ^ (l + 2 * i)) -/ ring

def dg (F : ℕ → ℕ → ℕ → ℝ) (a b : ℕ × ℕ) : ℝ := if a.2 = b.2 then F a.2 a.1 b.1 else 0
def QF (E : ℕ) (F : ℕ → ℕ → ℕ → ℝ) (m : (ℕ × ℕ) × ℕ → (ℕ × ℕ) × ℕ → ℝ) : ℝ :=
  ∑ a ∈ Ix E, ∑ b ∈ Ix E, (if a.2 = b.2 then dg F a.1 b.1 * bn a else 0) * m a b
def Upot (u : ℕ) (x : Space) : ℝ := ∑ j ∈ range (nJ + 3), pc u j * ga (pb u j) x
lemma pb_nonneg (h : 0 < beta) (u j : ℕ) : 0 ≤ pb u j := by unfold pb; /-> ⊢ 0 ≤ if j < nJ then ↑j * (↑(2 - u % 2) * beta) else if j = nJ then 0 else if j = nJ + 1 then 2 / 0.82 ^ 2 else 2 / 1.6 ^ 2 -/ split_ifs <;> positivity
lemma Upot_tame (h : 0 < beta) (u : ℕ) : RT (Upot u) := by
  unfold Upot RT; induction nJ + 3 with
  --> ⊢ Tame fun x => ↑((fun x => ∑ j ∈ range 0, pc u j * ga (pb u j) x) x)
  | zero => simpa using tame_const 0
  --> n : ℕ;  ih : Tame fun x => ↑((fun x => ∑ j ∈ range n, pc u j * ga (pb u j) x) x)
  --> ⊢ Tame fun x => ↑((fun x => ∑ j ∈ range (n + 1), pc u j * ga (pb u j) x) x)
  | succ n ih => simpa [sum_range_succ] using ih.add ((tame_const (pc u n)).mul (ga_tame (pb_nonneg h u n)))

/-- Outside the retained shells, operator number `u` is positive. -/
def Gap (u : ℕ) : Prop := 0 < rEta u ∧ rE (u / 2) < 2 * nB ∧ ∃ γ, 0 ≤ γ ∧ 0 < 1 / osc - γ ∧ ∀ x,
  rEta u ≤ Upot u x + kin u * (ga γ x * ((2 * rE (u / 2) + 5) * (1 / osc - γ) - (1 / osc - γ) ^ 2 * ‖x‖ ^ 2) - γ * ga (γ / 2) x)

set_option maxHeartbeats 1000000 in
theorem feshbach (hb : 0 < beta) (ht : 0 < osc) {u : ℕ} (hθ : 0 ≤ kin u) (G : Gap u) {f : N1} {g : Fin 3 → N1}
    (hf : ∀ i, Der (ee i) (fn f) (fn (g i))) :
    QF (rE (u / 2)) (fesh u) (fun a b => (conj ⟪phi osc a, f⟫_ℂ * ⟪phi osc b, f⟫_ℂ).re) ≤ Qf (kin u) (Upot_tame hb u) f g := by
  obtain ⟨hη, hB, γ, g1, g2, g3⟩ := G
  --> hη : 0 < rEta u;  hB : rE (u / 2) < 2 * nB;  γ : ℝ;  g1 : 0 ≤ γ;  g2 : 0 < 1 / osc - γ
  --> g3 : ∀ (x : Space), rEta u ≤ Upot u x + kin u * (ga γ x * ((2 * ↑(rE (u / 2)) + 5) * (1 / osc - γ) - (1 / osc - γ) ^ 2 * ‖x‖ ^ 2) - γ * ga (γ / 2) x)
  have hU := Upot_tame hb u
  --> hU : RT (Upot u)
  let C (c : ℕ → ℕ → ℕ → ℝ) (n : ℕ) : Fam := cmb (range (nB + 1)) (c · n) (ph osc)
  let M (v : Fam) : Fam := fun l k => hU.op (v l k)
  have hM : ∀ n, M (C (tv u) n) = cmb (range (nB + 1)) (tv u · n) fun m => M (ph osc m) := by
    intro n; funext l k; /-> n l k : ℕ  ⊢ M (C (tv u) n) l k = cmb (range (nB + 1)) (fun x => tv u x n) (fun m => M (ph osc m)) l k -/ simp only [M, C, cmb, map_sum, map_smul]
  have sw : ∀ {v w r}, Pr v (M w) r → Pr (M v) w r := fun h l k l' k' a b => (op_symm hU _ _).trans (h l k l' k' a b)
  have p1 : ∀ n m, Pr (ph osc n) (M (ph osc m)) (potM u 0 · n m) := by
    intro n m
    --> n m : ℕ
    convert pr_pot ht (range (nJ + 3)) (pc u) (pb u) (pb_nonneg hb u) n m using 1
    --> ⊢ M (ph osc m) = cmb (range (nJ + 3)) (fun x => pc u) fun j l k => (Tame.op ⋯) (ph osc m l k)
    · ext l k x; simp only [M, cmb, map_sum, map_smul, fn_op]; /-> l k : ℕ;  x : Space  ⊢ ↑(Upot u x) * fn (ph osc m l k) x = (∑ x ∈ range (nJ + 3), ↑(pc u x) • fn ((Tame.op ⋯) (ph osc m l k))) x -/ simp [Upot, sum_mul, mul_assoc]
    --> ⊢ (fun x => potM u 0 x n m) = fun l => ∑ i ∈ range (min n m + 1), shf l n i * shf l m i * nu1 i l * ∑ j ∈ range (nJ + 3), pc u j * volT (wid (pb u j)) * (wid (pb u j) - osc) ^ (n - i + (m - i)) * wid (pb u j) ^ (l + 2 * i)
    all_goals rfl
  have p2 : ∀ n m, Pr (ph osc n) (M (M (ph osc m))) (potM u 1 · n m) := by
    intro n m
    --> n m : ℕ
    convert pr_pot ht (range (nJ + 3) ×ˢ range (nJ + 3)) (fun j => pc u j.1 * pc u j.2) (fun j => pb u j.1 + pb u j.2)
      (fun j => add_nonneg (pb_nonneg hb u _) (pb_nonneg hb u _)) n m using 1
    --> ⊢ M (M (ph osc m)) = cmb (range (nJ + 3) ×ˢ range (nJ + 3)) (fun x j => pc u j.1 * pc u j.2) fun j l k => (Tame.op ⋯) (ph osc m l k)
    · ext l k x; simp only [M, cmb, map_sum, map_smul, fn_op, Finset.sum_apply, Pi.smul_apply, smul_eq_mul, ← mul_assoc]
      --> l k : ℕ;  x : Space
      --> ⊢ ↑(Upot u x) * ↑(Upot u x) * fn (ph osc m l k) x = ∑ c ∈ range (nJ + 3) ×ˢ range (nJ + 3), ↑(pc u c.1 * pc u c.2) * ↑(ga (pb u c.1 + pb u c.2) x) * fn (ph osc m l k) x
      simp only [Upot, ga_add, sum_product]; push_cast; rw [sum_mul_sum]; simp only [sum_mul]
      --> ⊢ ∑ x_1 ∈ range (nJ + 3), ∑ i ∈ range (nJ + 3), ↑(pc u x_1) * ↑(ga (pb u x_1) x) * (↑(pc u i) * ↑(ga (pb u i) x)) * fn (ph osc m l k) x = ∑ x_1 ∈ range (nJ + 3), ∑ x_2 ∈ range (nJ + 3), ↑(pc u x_1) * ↑(pc u x_2) * (↑(ga (pb u x_1) x) * ↑(ga (pb u x_2) x)) * fn (ph osc m l k) x
      exact sum_congr rfl fun _ _ => sum_congr rfl fun _ _ => by ring
    --> ⊢ (fun x => potM u 1 x n m) = fun l => ∑ i ∈ range (min n m + 1), shf l n i * shf l m i * nu1 i l * ∑ j ∈ range (nJ + 3) ×ˢ range (nJ + 3), pc u j.1 * pc u j.2 * volT (wid (pb u j.1 + pb u j.2)) * (wid (pb u j.1 + pb u j.2) - osc) ^ (n - i + (m - i)) * wid (pb u j.1 + pb u j.2) ^ (l + 2 * i)
    · simp only [sum_product]; /-> ⊢ (fun x => potM u 1 x n m) = fun l => ∑ x ∈ range (min n m + 1), shf l n x * shf l m x * nu1 x l * ∑ x_1 ∈ range (nJ + 3), ∑ x_2 ∈ range (nJ + 3), pc u x_1 * pc u x_2 * volT (wid (pb u x_1 + pb u x_2)) * (wid (pb u x_1 + pb u x_2) - osc) ^ (n - x + (m - x)) * wid (pb u x_1 + pb u x_2) ^ (l + 2 * x) -/ rfl
  have q0 : ∀ c n, ∀ m ∈ range (nB + 1), Pr (ph osc m) (C c n) fun l => c l n m * nuT m l := fun c n m hm =>
    (Pr.cmb _ _ fun i _ => pr_ph ht m i).congr fun l => by simp only [mul_ite, mul_zero, sum_ite_eq, if_pos hm]; /-> c : ℕ → ℕ → ℕ → ℝ;  n m : ℕ;  hm : m ∈ range (nB + 1);  l : ℕ  ⊢ c l n m * nu osc m l = c l n m * nuT m l -/ rfl
  have q1 : ∀ n m, Pr (ph osc m) (M (C (tv u) n)) (tu u 0 · n m) := fun n m => by
    --> n m : ℕ  ⊢ Pr (ph osc m) (M (C (tv u) n)) fun x => tu u 0 x n m
    rw [hM]; /-> ⊢ Pr (ph osc m) (cmb (range (nB + 1)) (fun x => tv u x n) fun m => M (ph osc m)) fun x => tu u 0 x n m -/ exact Pr.cmb _ _ fun i _ => (sw (p1 i m)).symm
  have q2 : ∀ n m, Pr (M (ph osc m)) (M (C (tv u) n)) (tu u 1 · n m) := fun n m => by
    --> n m : ℕ  ⊢ Pr (M (ph osc m)) (M (C (tv u) n)) fun x => tu u 1 x n m
    rw [hM]; /-> ⊢ Pr (M (ph osc m)) (cmb (range (nB + 1)) (fun x => tv u x n) fun m => M (ph osc m)) fun x => tu u 1 x n m -/ exact Pr.cmb _ _ fun i _ => (sw (p2 i m)).symm
  have r1 := fun (c d : ℕ → ℕ → ℕ → ℝ) n k => Pr.cmb (range (nB + 1)) (d · k) fun m hm => ((q0 c n m hm).add (q1 n m)).symm
  --> r1 : ∀ (c d : ℕ → ℕ → ℕ → ℝ) (n k : ℕ), Pr (C c n + M (C (tv u) n)) (cmb (range (nB + 1)) (fun x => d x k) (ph osc)) fun l => ∑ i ∈ range (nB + 1), d l k i * (c l n i * nuT i l + tu u 0 l n i)
  have r2 := fun n k => (r1 (ta u) (ta u) n k).add ((Pr.cmb (range (nB + 1)) (ta u · n) fun m _ => (q1 k m).symm).add
    (show Pr (M (C (tv u) k)) (M (C (tv u) n)) fun l => ∑ m ∈ range (nB + 1), tv u l k m * tu u 1 l n m by
      rw [hM k]; exact (Pr.cmb _ _ fun m _ => (q2 n m).symm).symm)).symm
  --> r2 : ∀ (n k : ℕ), Pr (C (ta u) n + M (C (tv u) n)) (cmb (range (nB + 1)) (fun x => ta u x k) (ph osc) + M (C (tv u) k)) fun l => ∑ i ∈ range (nB + 1), ta u l k i * (ta u l n i * nuT i l + tu u 0 l n i) + (∑ i ∈ range (nB + 1), ta u l n i * tu u 0 l k i + ∑ m ∈ range (nB + 1), tv u l k m * tu u 1 l n m)
  let z := fun a => (bn a : ℂ) * ⟪phi osc a, f⟫_ℂ
  let A (v : ℕ → Fam) : N1 := ∑ a ∈ Ix (rE (u / 2)), z a • v a.1.1 a.1.2 a.2
  have hA : ∀ (v w : ℕ → Fam) (r : ℕ → ℕ → ℕ → ℝ), (∀ n k, Pr (v n) (w k) (r n k)) → (⟪A v, A w⟫_ℂ).re =
      QF (rE (u / 2)) (fun l n k => r n k l) fun a b => (conj ⟪phi osc a, f⟫_ℂ * ⟪phi osc b, f⟫_ℂ).re := by
    intro v w r h
    --> v w : ℕ → Fam;  r : ℕ → ℕ → ℕ → ℝ;  h : ∀ (n k : ℕ), Pr (v n) (w k) (r n k)
    simp only [A, sum_inner, QF]; simp only [inner_sum, Complex.re_sum, ← Complex.re_ofReal_mul]
    --> ⊢ ∑ x ∈ Ix (rE (u / 2)), ∑ i ∈ Ix (rE (u / 2)), (⟪z x • v x.1.1 x.1.2 x.2, z i • w i.1.1 i.1.2 i.2⟫_ℂ).re = ∑ x ∈ Ix (rE (u / 2)), ∑ x_1 ∈ Ix (rE (u / 2)), (↑(if x.2 = x_1.2 then dg (fun l n k => r n k l) x.1 x_1.1 * bn x else 0) * ((starRingEnd ℂ) ⟪phi osc x, f⟫_ℂ * ⟪phi osc x_1, f⟫_ℂ)).re
    refine sum_congr rfl fun a ha => sum_congr rfl fun b hb => ?_
    --> a : (ℕ × ℕ) × ℕ;  ha : a ∈ Ix (rE (u / 2));  b : (ℕ × ℕ) × ℕ;  hb : b ∈ Ix (rE (u / 2))
    --> ⊢ (⟪z a • v a.1.1 a.1.2 a.2, z b • w b.1.1 b.1.2 b.2⟫_ℂ).re = (↑(if a.2 = b.2 then dg (fun l n k => r n k l) a.1 b.1 * bn a else 0) * ((starRingEnd ℂ) ⟪phi osc a, f⟫_ℂ * ⟪phi osc b, f⟫_ℂ)).re
    rw [inner_smul_left, inner_smul_right, h _ _ _ _ _ _ (mem_Ix.1 ha).2 (mem_Ix.1 hb).2]; congr 1
    --> ⊢ (starRingEnd ℂ) (z a) * (z b * if a.1.2 = b.1.2 ∧ a.2 = b.2 then ↑(r a.1.1 b.1.1 a.1.2) / ↑((2 * a.1.2).choose a.2) else 0) = … * …
    have h0 : ((2 * b.1.2).choose b.2 : ℂ) ≠ 0 := Nat.cast_ne_zero.2 (Nat.choose_pos (mem_Ix.1 hb).2).ne'
    by_cases e : a.1.2 = b.1.2 <;> by_cases e' : a.2 = b.2 <;> simp [e, e', dg, z, bn]; /-> e : a.1.2 = b.1.2;  e' : a.2 = b.2  ⊢ ↑((2 * b.1.2).choose b.2) * ⟪f, phi osc a⟫_ℂ * (↑((2 * b.1.2).choose b.2) * ⟪phi osc b, f⟫_ℂ * (↑(r a.1.1 b.1.1 b.1.2) / ↑((2 * b.1.2).choose b.2))) = ↑(r a.1.1 b.1.1 b.1.2) * ↑((2 * b.1.2).choose b.2) * (⟪f, phi osc a⟫_ℂ * ⟪phi osc b, f⟫_ℂ) -/ field_simp
  have hc : 0 < osc⁻¹ / 2 := by positivity
  have L := Lap.sum (Ix (rE (u / 2))) z fun a => Lap.sum (range (nB + 1)) (fun m => (tv u a.1.2 a.1.1 m : ℂ)) fun m => lap_ev hc (lag osc m a.1.2 a.2)
  --> L : Lap (∑ a ∈ Ix (rE (u / 2)), z a • ∑ a_1 ∈ range (nB + 1), ↑(tv u a.1.2 a.1.1 a_1) • (ev (osc⁻¹ / 2)) (lag osc a_1 a.1.2 a.2)) (∑ a ∈ Ix (rE (u / 2)), z a • ∑ a_1 ∈ range (nB + 1), ↑(tv u a.1.2 a.1.1 a_1) • (ev (osc⁻¹ / 2)) (kn (osc⁻¹ / 2) (lag osc a_1 a.1.2 a.2)))
  obtain ⟨g', d, e⟩ := Lap.var (v := A (C (tv u))) L (kin u) hU hf
  --> g' : Fin 3 → N1;  d : ∀ (i : Fin 3), Der (ee i) (fn (f - A (C (tv u)))) (fn (g' i))
  generalize hK : _ + hU.op (A (C (tv u))) = K at e
  --> K : NS Space
  --> hK : ↑(kin u) • ∑ a ∈ Ix (rE (u / 2)), z a • ∑ a_1 ∈ range (nB + 1), ↑(tv u a.1.2 a.1.1 a_1) • (ev (osc⁻¹ / 2)) (kn (osc⁻¹ / 2) (lag osc a_1 a.1.2 a.2)) + (Tame.op hU) (A (C (tv u))) = K
  --> e : Qf (kin u) hU f g = Qf (kin u) hU (f - A (C (tv u))) g' + 2 * (⟪K, f - A (C (tv u))⟫_ℂ).re + (⟪K, A (C (tv u))⟫_ℂ).re
  obtain rfl : K = A fun n => C (tk u) n + M (C (tv u) n) := by
    rw [← hK]; simp only [A, Pi.add_apply, smul_add, sum_add_distrib, map_sum, map_smul, M]; congr 1
    --> ⊢ ↑(kin u) • ∑ a ∈ Ix (rE (u / 2)), z a • ∑ a_1 ∈ range (nB + 1), ↑(tv u a.1.2 a.1.1 a_1) • (ev (osc⁻¹ / 2)) (kn (osc⁻¹ / 2) (lag osc a_1 a.1.2 a.2)) = ∑ x ∈ Ix (rE (u / 2)), z x • C (tk u) x.1.1 x.1.2 x.2
    rw [smul_sum]; refine sum_congr rfl fun a _ => ?_
    --> a : (ℕ × ℕ) × ℕ;  x✝ : a ∈ Ix (rE (u / 2))  ⊢ ↑(kin u) • … = z a • C (tk u) a.1.1 a.1.2 a.2
    rw [smul_comm]; congr 1
    --> ⊢ ↑(kin u) • … = C (tk u) a.1.1 a.1.2 a.2
    simp only [C, cmb, tk, ph, ← ev_smul, ← map_sum]; congr 1
    --> ⊢ kin u • ∑ x ∈ range (nB + 1), tv u a.1.2 a.1.1 x • kn (osc⁻¹ / 2) (lag osc x a.1.2 a.2) = ∑ x ∈ range (nB + 1), (kin u * ∑ i ∈ range (nB + 1), tv u a.1.2 a.1.1 i * kinM a.1.2 i x) • lag osc x a.1.2 a.2
    simp only [mul_smul, ← smul_sum, sum_smul]; rw [sum_comm]; congr 1
    --> ⊢ … = ∑ y ∈ range (nB + 1), ∑ x ∈ range (nB + 1), tv u a.1.2 a.1.1 y • kinM a.1.2 y x • lag osc x a.1.2 a.2
    refine sum_congr rfl fun m hm => ?_
    --> m : ℕ;  hm : m ∈ range (nB + 1)
    --> ⊢ tv u a.1.2 a.1.1 m • kn (osc⁻¹ / 2) (lag osc m a.1.2 a.2) = ∑ x ∈ range (nB + 1), tv u a.1.2 a.1.1 m • kinM a.1.2 m x • lag osc x a.1.2 a.2
    rw [← smul_sum]
    --> ⊢ … = tv u a.1.2 a.1.1 m • ∑ x ∈ range (nB + 1), …
    by_cases h : m < nB; swap; /-> h : ¬m < nB -/ rw [tv, if_neg (by omega), if_neg h, zero_smul, zero_smul]
    --> h : m < nB
    congr 1
    --> ⊢ kn (osc⁻¹ / 2) (lag osc m a.1.2 a.2) = ∑ x ∈ range (nB + 1), kinM a.1.2 m x • lag osc x a.1.2 a.2
    simp only [kinM, add_smul, ite_smul, zero_smul, sum_add_distrib, sum_ite_eq', mem_range]
    --> ⊢ … = ((if m + 1 < nB + 1 then (-1 / osc ^ 2) • lag osc (m + 1) a.1.2 a.2 else 0) + if m < nB + 1 then ((2 * ↑m + ↑a.1.2 + 3 / 2) / osc) • lag osc m a.1.2 a.2 else 0) + if m - 1 < nB + 1 then -(↑m * (↑m + ↑a.1.2 + 1 / 2)) • lag osc (m - 1) a.1.2 a.2 else 0
    rw [if_pos (by omega), if_pos (by omega), if_pos (by omega), kn, La_lag, Eu_lag, s_lag]
    match_scalars <;> field_simp <;> ring
  have o : ∀ a ∈ Ix (rE (u / 2)), ⟪phi osc a, f - A (C (tv u))⟫_ℂ = 0 := by
    intro a ha
    --> a : (ℕ × ℕ) × ℕ;  ha : a ∈ Ix (rE (u / 2))
    obtain ⟨a1, a2⟩ := mem_Ix.1 ha
    --> a1 : 2 * a.1.1 + a.1.2 ≤ rE (u / 2);  a2 : a.2 ≤ 2 * a.1.2
    have h0 : ((2 * a.1.2).choose a.2 : ℂ) ≠ 0 := Nat.cast_ne_zero.2 (Nat.choose_pos a2).ne'
    have h1 : nuT a.1.1 a.1.2 ≠ 0 := (nu_pos ht _ _).ne'
    rw [inner_sub_right, inner_sum, sum_congr rfl fun b hb => by
      --> b : (ℕ × ℕ) × ℕ;  hb : b ∈ Ix (rE (u / 2))
      --> ⊢ ⟪phi osc a, z b • C (tv u) b.1.1 b.1.2 b.2⟫_ℂ = ?m.1435 b
      rw [inner_smul_right, phi, q0 _ _ _ (mem_range.2 (by omega)) _ _ _ _ a2 (mem_Ix.1 hb).2], sum_eq_single_of_mem a ha]
    --> ⊢ (⟪phi osc a, f⟫_ℂ - z a * if a.1.2 = a.1.2 ∧ a.2 = a.2 then ↑((fun l => tv u l a.1.1 a.1.1 * nuT a.1.1 l) a.1.2) / ↑((2 * a.1.2).choose a.2) else 0) = 0
    · simp [tv, a1, h1, z, bn]; field_simp; /-> ⊢ ⟪phi osc a, f⟫_ℂ * (1 - 1) = 0 -/ simp
    --> ⊢ ∀ b ∈ Ix (rE (u / 2)), b ≠ a → (z b * if a.1.2 = b.1.2 ∧ a.2 = b.2 then ↑((fun l => tv u l b.1.1 a.1.1 * nuT a.1.1 l) a.1.2) / ↑((2 * a.1.2).choose a.2) else 0) = 0
    · intro b _ hne
      --> b : (ℕ × ℕ) × ℕ;  a✝ : b ∈ Ix (rE (u / 2));  hne : b ≠ a
      split_ifs with h
      --> h : a.1.2 = b.1.2 ∧ a.2 = b.2
      --> ⊢ z b * (↑((fun l => tv u l b.1.1 a.1.1 * nuT a.1.1 l) a.1.2) / ↑((2 * a.1.2).choose a.2)) = 0
      · simp [tv, a1, show a.1.1 ≠ b.1.1 from fun e => hne (by ext <;> omega)]
      --> h : ¬(a.1.2 = b.1.2 ∧ a.2 = b.2)  ⊢ z b * 0 = 0
      · simp
  have gp := loc_gap ht g1 g2 hθ _ hU g3 d o
  --> gp : rEta u * ‖f - A (C (tv u))‖ ^ 2 ≤ Qf (kin u) hU (f - A (C (tv u))) g'
  generalize f - A (C (tv u)) = χ at *
  --> χ : N1;  d : ∀ (i : Fin 3), Der (ee i) (fn χ) (fn (g' i))
  --> e : Qf (kin u) hU f g = Qf (kin u) hU χ g' + 2 * (⟪…, χ⟫_ℂ).re + …
  --> o : ∀ a ∈ Ix (rE (u / 2)), ⟪phi osc a, χ⟫_ℂ = 0;  gp : rEta u * ‖χ‖ ^ 2 ≤ Qf (kin u) hU χ g'
  have e1 : ⟪A fun n => C (tk u) n + M (C (tv u) n), χ⟫_ℂ = ⟪A fun n => C (ta u) n + M (C (tv u) n), χ⟫_ℂ := by
    simp only [A, sum_inner, inner_smul_left, Pi.add_apply, inner_add_left]
    --> ⊢ ∑ x ∈ Ix (rE (u / 2)), (starRingEnd ℂ) (z x) * (⟪C (tk u) x.1.1 x.1.2 x.2, χ⟫_ℂ + ⟪M (C (tv u) x.1.1) x.1.2 x.2, χ⟫_ℂ) = ∑ x ∈ Ix (rE (u / 2)), (starRingEnd ℂ) (z x) * (⟪C (ta u) x.1.1 x.1.2 x.2, χ⟫_ℂ + ⟪M (C (tv u) x.1.1) x.1.2 x.2, χ⟫_ℂ)
    refine sum_congr rfl fun a ha => ?_
    --> a : (ℕ × ℕ) × ℕ;  ha : a ∈ Ix (rE (u / 2))
    --> ⊢ (starRingEnd ℂ) (z a) * (⟪C (tk u) a.1.1 a.1.2 a.2, χ⟫_ℂ + ⟪M (C (tv u) a.1.1) a.1.2 a.2, χ⟫_ℂ) = (starRingEnd ℂ) (z a) * (⟪C (ta u) a.1.1 a.1.2 a.2, χ⟫_ℂ + ⟪M (C (tv u) a.1.1) a.1.2 a.2, χ⟫_ℂ)
    congr 2; simp only [C, cmb, sum_inner, inner_smul_left]; refine sum_congr rfl fun m _ => ?_
    --> m : ℕ;  x✝ : m ∈ range (nB + 1)
    --> ⊢ (starRingEnd ℂ) ↑(tk u a.1.2 a.1.1 m) * ⟪ph osc m a.1.2 a.2, χ⟫_ℂ = (starRingEnd ℂ) ↑(ta u a.1.2 a.1.1 m) * ⟪ph osc m a.1.2 a.2, χ⟫_ℂ
    rw [ta]; split_ifs with h
    --> h : 2 * m + a.1.2 ≤ rE (u / 2)
    --> ⊢ … = (starRingEnd ℂ) ↑(-tu u 0 a.1.2 a.1.1 m / nuT m a.1.2) * ⟪ph osc m a.1.2 a.2, χ⟫_ℂ
    · have := o ((m, a.1.2), a.2) (mem_Ix.2 ⟨h, (mem_Ix.1 ha).2⟩); simp only [phi] at this; /-> this : ⟪ph osc m a.1.2 a.2, χ⟫_ℂ = 0 -/ simp only [this, mul_zero]
    --> h : ¬2 * m + a.1.2 ≤ rE (u / 2)
    --> ⊢ … = (starRingEnd ℂ) ↑(tk u a.1.2 a.1.1 m) * ⟪ph osc m a.1.2 a.2, χ⟫_ℂ
    · rfl
  have e2 := hA (fun n => C (tk u) n + M (C (tv u) n)) (C (tv u)) _ (r1 (tk u) (tv u))
  --> e2 : (⟪A fun n => C (tk u) n + M (C (tv u) n), A (C (tv u))⟫_ℂ).re = QF (rE (u / 2)) (fun l n k => ∑ i ∈ range (nB + 1), tv u l k i * (tk u l n i * nuT i l + tu u 0 l n i)) fun a b => ((starRingEnd ℂ) ⟪phi osc a, f⟫_ℂ * ⟪phi osc b, f⟫_ℂ).re
  have e3 := hA (fun n => C (ta u) n + M (C (tv u) n)) (fun n => C (ta u) n + M (C (tv u) n)) _ r2
  --> e3 : (⟪A fun n => C (ta u) n + M (C (tv u) n), A fun n => C (ta u) n + M (C (tv u) n)⟫_ℂ).re = QF (rE (u / 2)) (fun l n k => ∑ i ∈ range (nB + 1), ta u l k i * (ta u l n i * nuT i l + tu u 0 l n i) + (∑ i ∈ range (nB + 1), ta u l n i * tu u 0 l k i + ∑ m ∈ range (nB + 1), tv u l k m * tu u 1 l n m)) fun a b => ((starRingEnd ℂ) ⟪phi osc a, f⟫_ℂ * ⟪phi osc b, f⟫_ℂ).re
  rw [ns_re] at e3; rw [e1] at e
  --> e : Qf (kin u) hU f g = Qf (kin u) hU χ g' + 2 * (⟪A fun n => C (ta u) n + M (C (tv u) n), χ⟫_ℂ).re + …
  --> e3 : ‖A fun n => C (ta u) n + M (C (tv u) n)‖ ^ 2 = QF (rE (u / 2)) (fun l n k => ∑ i ∈ range (nB + 1), ta u l k i * (ta u l n i * nuT i l + tu u 0 l n i) + (∑ i ∈ range (nB + 1), ta u l n i * tu u 0 l k i + ∑ m ∈ range (nB + 1), tv u l k m * tu u 1 l n m)) fun a b => ((starRingEnd ℂ) ⟪phi osc a, f⟫_ℂ * ⟪phi osc b, f⟫_ℂ).re
  generalize (A fun n => C (ta u) n + M (C (tv u) n)) = R at *
  --> R : N1;  e : Qf (kin u) hU f g = Qf (kin u) hU χ g' + 2 * (⟪R, χ⟫_ℂ).re + …
  --> e1 : ⟪A fun n => C (tk u) n + M (C (tv u) n), χ⟫_ℂ = ⟪R, χ⟫_ℂ;  e3 : ‖R‖ ^ 2 = …
  have cs := neg_le_of_abs_le ((Complex.abs_re_le_norm _).trans (norm_inner_le_norm (𝕜 := ℂ) R χ))
  --> cs : -(‖R‖ * ‖χ‖) ≤ (⟪R, χ⟫_ℂ).re
  have am : 2 * (‖R‖ * ‖χ‖) - rEta u * ‖χ‖ ^ 2 ≤ ‖R‖ ^ 2 / rEta u := by
    rw [le_div_iff₀ hη]; /-> ⊢ (2 * (‖R‖ * ‖χ‖) - rEta u * ‖χ‖ ^ 2) * rEta u ≤ ‖R‖ ^ 2 -/ linarith [sq_nonneg (‖R‖ - rEta u * ‖χ‖)]
  refine le_trans (le_of_eq ?_) (show (⟪A fun n => C (tk u) n + M (C (tv u) n), A (C (tv u))⟫_ℂ).re - ‖R‖ ^ 2 / rEta u ≤ _ by linarith)
  --> ⊢ … = (⟪A fun n => C (tk u) n + M (C (tv u) n), A (C (tv u))⟫_ℂ).re - ‖R‖ ^ 2 / rEta u
  rw [e2, e3]; simp only [QF, sum_div, ← sum_sub_distrib]
  refine sum_congr rfl fun a _ => sum_congr rfl fun b _ => ?_
  --> a : (ℕ × ℕ) × ℕ;  x✝¹ : a ∈ Ix (rE (u / 2));  b : (ℕ × ℕ) × ℕ;  x✝ : b ∈ Ix (rE (u / 2))  ⊢ (long)
  simp only [dg, fesh]; split_ifs <;> ring

end One
end HP
end
/-! One- and two-body operators on many-body states. -/
noncomputable section
namespace HP
section Many
open Finset MeasureTheory ComplexConjugate Function
open scoped InnerProductSpace

abbrev Cf (N : ℕ) := Fin N → Space
variable {N : ℕ}
instance : (volume : Measure (Cf N)).IsAddHaarMeasure := Measure.pi.isAddHaarMeasure _
instance : (volume : Measure (Cf N × Space)).IsAddHaarMeasure := Measure.prod.instIsAddHaarMeasure _ _
instance : (volume : Measure (Space × Space)).IsAddHaarMeasure := Measure.prod.instIsAddHaarMeasure _ _

lemma Nice.comp₂ {E F G : Type} [NormedAddCommGroup E] [NormedAddCommGroup F] [NormedAddCommGroup G]
    {f : F → ℂ} {g : G → ℂ} (hf : Nice f) (hg : Nice g) {a : E → F} {b : E → G} (ha : Continuous a) (hb : Continuous b)
    (h : ∀ x, ‖x‖ ≤ ‖a x‖ + ‖b x‖) : Nice fun x => f (a x) * g (b x) := by
  refine ⟨(hf.1.comp ha).mul (hg.1.comp hb), fun k => ?_⟩
  --> k : ℕ  ⊢ ∃ C, ∀ (x : E), (1 + ‖x‖) ^ k * ‖(fun x => f (a x) * g (b x)) x‖ ≤ C
  obtain ⟨c, hc⟩ := hf.2 k; obtain ⟨d, hd⟩ := hg.2 k
  --> c : ℝ;  hc : ∀ (x : F), (1 + ‖x‖) ^ k * ‖f x‖ ≤ c;  d : ℝ;  hd : ∀ (x : G), (1 + ‖x‖) ^ k * ‖g x‖ ≤ d
  refine ⟨c * d, fun x => ?_⟩
  --> x : E  ⊢ (1 + ‖x‖) ^ k * ‖(fun x => f (a x) * g (b x)) x‖ ≤ c * d
  have : 1 + ‖x‖ ≤ (1 + ‖a x‖) * (1 + ‖b x‖) := by nlinarith [h x, mul_nonneg (norm_nonneg (a x)) (norm_nonneg (b x))]
  grw [this]; rw [norm_mul, mul_pow, mul_mul_mul_comm]
  --> ⊢ (1 + ‖a x‖) ^ k * ‖f (a x)‖ * ((1 + ‖b x‖) ^ k * ‖g (b x)‖) ≤ c * d
  exact mul_le_mul (hc _) (hd _) (by positivity) (le_trans (by positivity) (hc 0))
lemma norm_upd (x : Cf N) (i : Fin N) (y : Space) : ‖x‖ ≤ ‖x i‖ + ‖update x i y‖ ∧ ‖y‖ ≤ ‖update x i y‖ := by
  refine ⟨(pi_norm_le_iff_of_nonneg (by positivity)).2 fun j => ?_, by simpa using norm_le_pi_norm (update x i y) i⟩
  --> j : Fin N  ⊢ ‖x j‖ ≤ ‖x i‖ + ‖update x i y‖
  by_cases h : j = i
  --> h : j = i
  · simp [h]
  --> h : ¬j = i
  · exact le_add_of_nonneg_of_le (norm_nonneg _) (by simpa [h] using norm_le_pi_norm (update x i y) j)
lemma Nice.slice {f : Cf N → ℂ} (hf : Nice f) (x : Cf N) (i : Fin N) : Nice fun y => f (update x i y) :=
  ⟨hf.1.comp (by fun_prop), fun k => (hf.2 k).imp fun C h y => by grw [(norm_upd x i y).2]; /-> ⊢ (1 + ‖update x i y‖) ^ k * ‖(fun y => f (update x i y)) y‖ ≤ C -/ exact h _⟩
lemma Nice.tame_comp {E F : Type} [NormedAddCommGroup E] [NormedAddCommGroup F] {f : F → ℂ} (hf : Nice f)
    {a : E → F} (ha : Continuous a) : Tame fun x => f (a x) := hf.bd.elim fun C h => .of_bd (hf.1.comp ha) C fun _ => h _

lemma slicing {ρ : Space → ℂ} {h : Cf N → ℂ} (hρ : Nice ρ) (hh : Nice h) (i : Fin N) :
    Integrable (fun x : Cf N => ρ (x i) * ∫ y, h (update x i y)) ∧
    ∫ x : Cf N, ρ (x i) * ∫ y, h (update x i y) = (∫ y, ρ y) * ∫ x, h x := by
  constructor
  --> ⊢ Integrable (fun x => ρ (x i) * ∫ (y : Space), h (update x i y)) volume
  · have := (hρ.comp₂ hh (a := fun p : Cf N × Space => p.1 i) (b := fun p => update p.1 i p.2) (by fun_prop) (by fun_prop)
      fun p => max_le (norm_upd _ _ _).1 (le_add_of_nonneg_of_le (norm_nonneg _) (norm_upd _ _ _).2)).int.integral_prod_left
    --> this : Integrable (fun x => ∫ (y : Space), ρ ((x, y).1 i) * h (update (x, y).1 i (x, y).2)) volume
    simpa only [integral_const_mul] using this
  --> ⊢ ∫ (x : Cf N), ρ (x i) * ∫ (y : Space), h (update x i y) = (∫ (y : Space), ρ y) * ∫ (x : Cf N), h x
  obtain ⟨n, rfl⟩ : ∃ n, N = n + 1 := ⟨N - 1, by have := i.2; /-> this : ↑i < N  ⊢ N = N - 1 + 1 -/ omega⟩
  --> ⊢ ∫ (x : Cf (n + 1)), ρ (x i) * ∫ (y : Space), h (update x i y) = (∫ (y : Space), ρ y) * ∫ (x : Cf (n + 1)), h x
  have mp := (volume_preserving_piFinSuccAbove (fun _ : Fin (n + 1) => Space) i).symm
  --> mp : MeasurePreserving (⇑(MeasurableEquiv.piFinSuccAbove (fun x => Space) i).symm) volume volume
  rw [← mp.integral_comp', ← mp.integral_comp' h]
  --> ⊢ ∫ (x : Space × (Fin n → Space)), ρ ((MeasurableEquiv.piFinSuccAbove (fun x => Space) i).symm x i) * ∫ (y : Space), h (update ((MeasurableEquiv.piFinSuccAbove (fun x => Space) i).symm x) i y) ∂volume = (∫ (y : Space), ρ y) * ∫ (x : Space × (Fin n → Space)), h ((MeasurableEquiv.piFinSuccAbove (fun x => Space) i).symm x) ∂volume
  have := (mp.integrable_comp_emb (MeasurableEquiv.measurableEmbedding _)).2 hh.int
  --> this : Integrable (h ∘ ⇑(MeasurableEquiv.piFinSuccAbove (fun x => Space) i).symm) volume
  erw [integral_prod_symm _ this]; rw [← integral_prod_mul]
  --> ⊢ … = ∫ (z : Space × (Fin n → Space)), ρ z.1 * ∫ (x : Space), (h ∘ ⇑…) (x, z.2) ∂volume.prod volume
  congr 1; ext p; /-> p : Space × (Fin n → Space)  ⊢ ρ (… p i) * ∫ (y : Space), h (update (… p) i y) = ρ p.1 * ∫ (x : Space), … (x, p.2) -/ simp [Fin.insertNthEquiv]

lemma Kop_nice (i : Fin N) (u v : N1) {f : Cf N → ℂ} (hf : Nice f) :
    Nice fun x : Cf N => fn u (x i) * ∫ y, conj (fn v y) * f (update x i y) := by
  have hv := fn_nice v; have := hf.1
  --> hv : Nice (fn v);  this : Continuous f
  constructor
  --> ⊢ Continuous fun x => fn u (x i) * ∫ (y : Space), (starRingEnd ℂ) (fn v y) * f (update x i y)
  · obtain ⟨C, hC⟩ := hf.bd
    --> C : ℝ;  hC : ∀ (x : Cf N), ‖f x‖ ≤ C
    refine ((fn_nice u).1.comp (continuous_apply i)).mul (continuous_of_dominated (bound := fun y => ‖fn v y‖ * C)
      (fun x => (hv.conj.mul (hf.slice x i)).int.1) (fun x => .of_forall fun y => ?_) (hv.int.norm.mul_const C) (.of_forall fun y => by fun_prop))
    --> x : Cf N;  y : Space  ⊢ ‖(starRingEnd ℂ) (fn v y) * f (update x i y)‖ ≤ ‖fn v y‖ * C
    rw [norm_mul, RCLike.norm_conj]; gcongr; /-> ⊢ ‖f (update x i y)‖ ≤ C -/ exact hC _
  --> ⊢ ∀ (k : ℕ), ∃ C, ∀ (x : Cf N), (1 + ‖x‖) ^ k * ‖(fun x => …) x‖ ≤ C
  intro k
  --> k : ℕ
  obtain ⟨c, hc⟩ := (fn_nice u).2 k; obtain ⟨d, hd⟩ := hf.2 k
  --> c : ℝ;  hc : ∀ (x : Space), (1 + ‖x‖) ^ k * ‖fn u x‖ ≤ c;  d : ℝ
  --> hd : ∀ (x : Cf N), (1 + ‖x‖) ^ k * ‖f x‖ ≤ d
  refine ⟨∫ y, ‖fn v y‖ * (c * d), fun x => ?_⟩
  --> x : Cf N  ⊢ … ≤ ∫ (y : Space), ‖fn v y‖ * (c * d)
  rw [← norm_smul_of_nonneg (by positivity)]; simp only [← integral_const_mul, ← integral_smul]
  --> ⊢ ‖∫ (a : Space), (1 + ‖x‖) ^ k • (fn u (x i) * ((starRingEnd ℂ) (fn v a) * f (update x i a)))‖ ≤ ∫ (y : Space), ‖fn v y‖ * (c * d)
  refine norm_integral_le_of_norm_le (hv.int.norm.mul_const _) (.of_forall fun y => ?_)
  --> y : Space
  --> ⊢ ‖(1 + ‖x‖) ^ k • (fn u (x i) * ((starRingEnd ℂ) (fn v y) * f (update x i y)))‖ ≤ ‖fn v y‖ * (c * d)
  have : 1 + ‖x‖ ≤ (1 + ‖x i‖) * (1 + ‖update x i y‖) := by
    nlinarith [(norm_upd x i y).1, mul_nonneg (norm_nonneg (x i)) (norm_nonneg (update x i y))]
  rw [norm_smul_of_nonneg (by positivity), norm_mul, norm_mul, RCLike.norm_conj]
  --> ⊢ (1 + ‖x‖) ^ k * (‖fn u (x i)‖ * (‖fn v y‖ * ‖f (update x i y)‖)) ≤ ‖fn v y‖ * (c * d)
  grw [this, ← mul_le_mul (hc (x i)) (hd (update x i y)) (by positivity) (le_trans (by positivity) (hc 0))]
  --> ⊢ ((1 + ‖x i‖) * (1 + ‖update x i y‖)) ^ k * … ≤ ‖fn v y‖ * ((1 + ‖x i‖) ^ k * ‖fn u (x i)‖ * ((1 + ‖update x i y‖) ^ k * ‖f (update x i y)‖))
  rw [mul_pow]; /-> ⊢ (1 + ‖x i‖) ^ k * (1 + ‖update x i y‖) ^ k * … ≤ … -/ exact le_of_eq (by ring)
abbrev NN (N : ℕ) := NS (Cf N)
def slice (x : Cf N) (i : Fin N) : NN N →ₗ[ℂ] N1 where
  toFun f := ((fn_nice f).slice x i).mk
  map_add' _ _ := rfl
  map_smul' _ _ := rfl
@[simp] lemma fn_slice (x : Cf N) (i : Fin N) (f : NN N) (y) : fn (slice x i f) y = fn f (update x i y) := rfl
/-- The operator `|u⟩⟨v|` on particle `i`. -/
def Kop (i : Fin N) (u v : N1) : NN N →ₗ[ℂ] NN N where
  toFun f := (show Nice fun x : Cf N => fn u (x i) * ⟪v, slice x i f⟫_ℂ from Kop_nice i u v (fn_nice f)).mk
  map_add' _ _ := by ext; /-> x✝ : Cf N  ⊢ fn ⋯.mk x✝ = fn (⋯.mk + ⋯.mk) x✝ -/ simp [inner_add_right, mul_add]
  map_smul' _ _ := by ext; /-> x✝ : Cf N  ⊢ fn ⋯.mk x✝ = fn ((RingHom.id ℂ) x✝² • ⋯.mk) x✝ -/ simp [inner_smul_right, mul_left_comm]
lemma fn_Kop (i : Fin N) (u v : N1) (f : NN N) (x) : fn (Kop i u v f) x = fn u (x i) * ⟪v, slice x i f⟫_ℂ := rfl
lemma slice_upd (x : Cf N) (i : Fin N) (y) (f : NN N) : slice (update x i y) i f = slice x i f := by ext; /-> ⊢ fn ((slice (update x i y) i) f) x✝ = fn ((slice x i) f) x✝ -/ simp
lemma slice_Kop (i : Fin N) (u v : N1) (f : NN N) (x) : slice x i (Kop i u v f) = ⟪v, slice x i f⟫_ℂ • u := by
  ext; /-> x✝ : Space  ⊢ fn ((slice x i) ((Kop i u v) f)) x✝ = fn (⟪v, (slice x i) f⟫_ℂ • u) x✝ -/ simp [fn_Kop, slice_upd, mul_comm]
lemma Kop_Kop (i : Fin N) (u v u' v' : N1) (f : NN N) : Kop i u v (Kop i u' v' f) = ⟪v, u'⟫_ℂ • Kop i u v' f := by
  ext; simp [fn_Kop, slice_Kop, inner_smul_right]; /-> x✝ : Cf N  ⊢ fn u (x✝ i) * (⟪v', (slice x✝ i) f⟫_ℂ * ⟪v, u'⟫_ℂ) = ⟪v, u'⟫_ℂ * (fn u (x✝ i) * ⟪v', (slice x✝ i) f⟫_ℂ) -/ ring
lemma oo_ex : ∃ o : N1, ‖o‖ = 1 := by
  have : ev 1 1 ≠ 0 := fun h => by simpa [h, ga] using fn_ev one_pos 1 0
  exact ⟨_, norm_smul_inv_norm (𝕜 := ℂ) this⟩
def oo : N1 := oo_ex.choose
lemma oo_oo : ⟪oo, oo⟫_ℂ = 1 := by rw [inner_self_eq_norm_sq_to_K, oo, oo_ex.choose_spec]; /-> ⊢ ↑1 ^ 2 = 1 -/ simp
lemma inner_slice (i : Fin N) (f g : NN N) :
    Integrable (fun x : Cf N => conj (fn oo (x i)) * fn oo (x i) * ⟪slice x i f, slice x i g⟫_ℂ) ∧
    ⟪f, g⟫_ℂ = ∫ x : Cf N, conj (fn oo (x i)) * fn oo (x i) * ⟪slice x i f, slice x i g⟫_ℂ := by
  have := slicing ((fn_nice oo).conj.mul (fn_nice oo)) ((fn_nice f).conj.mul (fn_nice g)) i
  --> this : Integrable (fun x => (starRingEnd ℂ) (fn oo (x i)) * fn oo (x i) * ∫ (y : Space), (starRingEnd ℂ) (fn f (update x i y)) * fn g (update x i y)) volume ∧ ∫ (x : Cf N), (starRingEnd ℂ) (fn oo (x i)) * fn oo (x i) * ∫ (y : Space), (starRingEnd ℂ) (fn f (update x i y)) * fn g (update x i y) = (∫ (y : Space), (starRingEnd ℂ) (fn oo y) * fn oo y) * ∫ (x : Cf N), (starRingEnd ℂ) (fn f x) * fn g x
  rw [← ns_inner, oo_oo, one_mul] at this; /-> this : Integrable (fun x => (starRingEnd ℂ) (fn oo (x i)) * fn oo (x i) * ∫ (y : Space), (starRingEnd ℂ) (fn f (update x i y)) * fn g (update x i y)) volume ∧ ∫ (x : Cf N), (starRingEnd ℂ) (fn oo (x i)) * fn oo (x i) * ∫ (y : Space), (starRingEnd ℂ) (fn f (update x i y)) * fn g (update x i y) = ∫ (x : Cf N), (starRingEnd ℂ) (fn f x) * fn g x -/ exact ⟨this.1, this.2.symm⟩
lemma Kop_adj (i : Fin N) (u v : N1) (f g : NN N) : ⟪Kop i u v f, g⟫_ℂ = ⟪f, Kop i v u g⟫_ℂ := by
  rw [(inner_slice i _ _).2, (inner_slice i f _).2]; congr 1; ext x
  --> x : Cf N
  --> ⊢ (starRingEnd ℂ) (fn oo (x i)) * fn oo (x i) * ⟪(slice x i) ((Kop i u v) f), (slice x i) g⟫_ℂ = (starRingEnd ℂ) (fn oo (x i)) * fn oo (x i) * ⟪(slice x i) f, (slice x i) ((Kop i v u) g)⟫_ℂ
  simp only [slice_Kop, inner_smul_left, inner_smul_right, inner_conj_symm]; /-> ⊢ … * (⟪(slice x i) f, v⟫_ℂ * ⟪u, (slice x i) g⟫_ℂ) = … * (⟪u, (slice x i) g⟫_ℂ * ⟪(slice x i) f, v⟫_ℂ) -/ ring
def up2 (x : Cf N) (i j : Fin N) (p : Space × Space) : Cf N := update (update x i p.1) j p.2
@[fun_prop] lemma up2_cont (x : Cf N) (i j : Fin N) : Continuous (up2 x i j) := by unfold up2; /-> ⊢ Continuous fun p => update (update x i p.1) j p.2 -/ fun_prop
lemma nice_two {u v : Space → ℂ} (hu : Nice u) (hv : Nice v) : Nice fun p : Space × Space => u p.1 * v p.2 :=
  hu.comp₂ hv continuous_fst continuous_snd fun p => max_le_add_of_nonneg (norm_nonneg _) (norm_nonneg _)
lemma Kop_two {i j : Fin N} (h : i ≠ j) (u v u' v' : N1) (f : NN N) (x) : fn (Kop i u v (Kop j u' v' f)) x =
    fn u (x i) * fn u' (x j) * ∫ p : Space × Space, fn f (up2 x i j p) * (conj (fn v p.1) * conj (fn v' p.2)) := by
  erw [integral_prod _ (((fn_nice f).tame_comp (up2_cont x i j)).nice (nice_two (fn_nice v).conj (fn_nice v').conj)).int]
  --> ⊢ … = fn u (x i) * fn u' (x j) * ∫ (x_1 : Space) (y : Space), fn f (up2 x i j (x_1, y)) * ((starRingEnd ℂ) (fn v (x_1, y).1) * (starRingEnd ℂ) (fn v' (x_1, y).2))
  simp only [fn_Kop, ns_inner, fn_slice, update_of_ne h.symm, ← integral_const_mul, up2]
  --> ⊢ ∫ (a : Space) (a_1 : Space), fn u (x i) * ((starRingEnd ℂ) (fn v a) * (fn u' (x j) * ((starRingEnd ℂ) (fn v' a_1) * fn f (update (update x i a) j a_1)))) = ∫ (a : Space) (a_1 : Space), fn u (x i) * fn u' (x j) * (fn f (update (update x i a) j a_1) * ((starRingEnd ℂ) (fn v a) * (starRingEnd ℂ) (fn v' a_1)))
  congr 1; ext y; congr 1; ext z; /-> y z : Space  ⊢ fn u (x i) * ((starRingEnd ℂ) (fn v y) * (fn u' (x j) * ((starRingEnd ℂ) (fn v' z) * fn f (update (update x i y) j z)))) = fn u (x i) * fn u' (x j) * (fn f (update (update x i y) j z) * ((starRingEnd ℂ) (fn v y) * (starRingEnd ℂ) (fn v' z))) -/ ring
lemma Kop_comm {i j : Fin N} (h : i ≠ j) (u v u' v' : N1) (f : NN N) :
    Kop i u v (Kop j u' v' f) = Kop j u' v' (Kop i u v f) := by
  ext x; rw [Kop_two h, Kop_two h.symm, mul_comm (fn u _)]; congr 1
  --> x : Cf N
  --> ⊢ ∫ (p : Space × Space), fn f (up2 x i j p) * ((starRingEnd ℂ) (fn v p.1) * (starRingEnd ℂ) (fn v' p.2)) = ∫ (p : Space × Space), fn f (up2 x j i p) * ((starRingEnd ℂ) (fn v' p.1) * (starRingEnd ℂ) (fn v p.2))
  refine (integral_prod_swap _).symm.trans ?_
  --> ⊢ ∫ (z : Space × Space), fn f (up2 x i j z.swap) * ((starRingEnd ℂ) (fn v z.swap.1) * (starRingEnd ℂ) (fn v' z.swap.2)) ∂volume.prod volume = …
  simp only [up2, Prod.fst_swap, Prod.snd_swap, update_comm h, mul_comm (conj (fn v _))]; /-> ⊢ ∫ (z : Space × Space), fn f (update (update x j z.1) i z.2) * ((starRingEnd ℂ) (fn v' z.1) * (starRingEnd ℂ) (fn v z.2)) ∂volume.prod volume = ∫ (p : Space × Space), fn f (update (update x j p.1) i p.2) * … -/ rfl

def pull (L : Cf N →L[ℝ] Cf N) (h : Involutive L) : NN N →ₗ[ℂ] NN N where
  toFun f := Nice.mk (f := fun x => fn f (L x)) ⟨(fn_nice f).1.comp L.continuous, fun k => by
    --> ⊢ ∃ C, ∀ (x : Cf N), (1 + ‖x‖) ^ k * ‖(fun x => fn f (L x)) x‖ ≤ C
    obtain ⟨C, hC⟩ := (fn_nice f).2 k
    --> C : ℝ;  hC : ∀ (x : Cf N), (1 + ‖x‖) ^ k * ‖fn f x‖ ≤ C
    refine ⟨(1 + ‖L‖) ^ k * C, fun x => ?_⟩
    --> x : Cf N  ⊢ (1 + ‖x‖) ^ k * ‖(fun x => fn f (L x)) x‖ ≤ (1 + ‖L‖) ^ k * C
    have := L.le_opNorm (L x); rw [h] at this
    --> this : ‖x‖ ≤ ‖L‖ * ‖L x‖
    have : 1 + ‖x‖ ≤ (1 + ‖L‖) * (1 + ‖L x‖) := by nlinarith [norm_nonneg L, norm_nonneg (L x)]
    grw [this, mul_pow, mul_assoc, hC]⟩
  map_add' _ _ := rfl
  map_smul' _ _ := rfl
@[simp] lemma fn_pull (L : Cf N →L[ℝ] Cf N) (h) (f : NN N) (x) : fn (pull L h f) x = fn f (L x) := rfl
lemma invol_int {E F : Type} [NormedAddCommGroup E] [NormedSpace ℝ E] [FiniteDimensional ℝ E] [MeasureSpace E] [BorelSpace E]
    [(volume : Measure E).IsAddHaarMeasure] [NormedAddCommGroup F] [NormedSpace ℝ F]
    (L : E →L[ℝ] E) (h : Involutive L) (f : E → F) : ∫ x, f (L x) = ∫ x, f x := by
  have d : |LinearMap.det (L : E →ₗ[ℝ] E)| = 1 := by
    rw [abs_eq zero_le_one, ← mul_self_eq_one_iff, ← LinearMap.det_comp, ← LinearMap.det_id (A := ℝ) (M := E)]
    --> ⊢ LinearMap.det (↑L ∘ₗ ↑L) = LinearMap.det LinearMap.id
    congr 1; /-> ⊢ ↑L ∘ₗ ↑L = LinearMap.id -/ exact LinearMap.ext h
  have := Measure.map_linearMap_addHaar_eq_smul_addHaar volume (f := (L : E →ₗ[ℝ] E)) (fun e => by simp [e] at d)
  --> this : Measure.map (⇑↑L) volume = ENNReal.ofReal |(LinearMap.det ↑L)⁻¹| • volume
  rw [abs_inv, d] at this
  --> this : Measure.map (⇑↑L) volume = ENNReal.ofReal 1⁻¹ • volume
  exact MeasurePreserving.integral_comp ⟨L.measurable, by simpa using this⟩ (L.continuous.measurableEmbedding h.injective) f
lemma pull_inner (L : Cf N →L[ℝ] Cf N) (h) (f g : NN N) : ⟪pull L h f, g⟫_ℂ = ⟪f, pull L h g⟫_ℂ := by
  rw [ns_inner, ← invol_int L h]; simp only [fn_pull, h _]; /-> ⊢ ∫ (x : Cf N), (starRingEnd ℂ) (fn f x) * fn g (L x) = ⟪f, (pull L h) g⟫_ℂ -/ rfl
def swL (i j : Fin N) : Cf N →L[ℝ] Cf N := ContinuousLinearMap.pi fun k => .proj (Equiv.swap i j k)
def Sw (i j : Fin N) : NN N →ₗ[ℂ] NN N := pull (swL i j) fun x => by funext k; /-> k : Fin N  ⊢ (swL i j) ((swL i j) x) k = x k -/ simp [swL]
lemma fn_Sw (i j : Fin N) (f : NN N) (x) : fn (Sw i j f) x = fn f (x ∘ Equiv.swap i j) := rfl
lemma Sw_inner (i j : Fin N) (f g : NN N) : ⟪Sw i j f, g⟫_ℂ = ⟪f, Sw i j g⟫_ℂ := pull_inner _ _ _ _
lemma Sw_Kop (i j k : Fin N) (u v : N1) (f : NN N) : Sw i j (Kop k u v f) = Kop (Equiv.swap i j k) u v (Sw i j f) := by
  ext x; simp only [fn_Sw, fn_Kop]; congr 2; ext y; /-> x : Cf N;  y : Space  ⊢ fn ((slice (x ∘ ⇑(Equiv.swap i j)) k) f) y = fn ((slice x ((Equiv.swap i j) k)) ((Sw i j) f)) y -/ simp [fn_Sw, update_comp_equiv]

def rot : Space × Space →L[ℝ] Space × Space :=
  (rt • (.snd ℝ _ _ - .fst ℝ _ _) : Space × Space →L[ℝ] Space).prod (rt • (.fst ℝ _ _ + .snd ℝ _ _))
lemma rot_apply (p : Space × Space) : rot p = (rt • (p.2 - p.1), rt • (p.1 + p.2)) := rfl
lemma rot_rot : Involutive rot := fun p => by
  --> ⊢ rot (rot p) = p
  simp only [rot_apply]; /-> ⊢ (rt • (rt • (p.1 + p.2) - rt • (p.2 - p.1)), rt • (rt • (p.2 - p.1) + rt • (p.1 + p.2))) = p -/ refine Prod.ext ?_ ?_ <;> simp only [] <;> match_scalars <;> linarith [rt_sq]
def roL (i j : Fin N) : Cf N →L[ℝ] Cf N := ContinuousLinearMap.pi fun k =>
  if k = j then rt • (.proj i + .proj j) else if k = i then rt • (.proj j - .proj i) else .proj k
lemma roL_apply (i j : Fin N) (x : Cf N) : roL i j x = up2 x i j (rot (x i, x j)) := by
  funext k; simp only [roL, up2, update_apply, ContinuousLinearMap.pi_apply]; /-> k : Fin N  ⊢ (if k = j then rt • (ContinuousLinearMap.proj i + ContinuousLinearMap.proj j) else if k = i then rt • (ContinuousLinearMap.proj j - ContinuousLinearMap.proj i) else ContinuousLinearMap.proj k) x = if k = j then (rot (x i, x j)).2 else if k = i then (rot (x i, x j)).1 else x k -/ split_ifs <;> rfl
lemma roL_up2 {i j : Fin N} (h : i ≠ j) (x : Cf N) (p) : roL i j (up2 x i j p) = up2 x i j (rot p) := by
  funext k; simp only [roL_apply, up2, update_apply, h, if_true, if_false]; /-> k : Fin N  ⊢ (if k = j then (rot (p.1, p.2)).2 else if k = i then (rot (p.1, p.2)).1 else if k = j then p.2 else if k = i then p.1 else x k) = if k = j then (rot p).2 else if k = i then (rot p).1 else x k -/ split_ifs <;> rfl
lemma roL_inv {i j : Fin N} (h : i ≠ j) : Involutive (roL i j) := fun x => by
  --> ⊢ (roL i j) ((roL i j) x) = x
  rw [roL_apply i j x, roL_up2 h, rot_rot]; /-> ⊢ up2 x i j (x i, x j) = x -/ simp [up2]

def An (t : ℝ) (i : Fin N) (a : (ℕ × ℕ) × ℕ) : NN N →ₗ[ℂ] NN N := Kop i oo (phi t a)
def RB : NN N →ₗ[ℝ] NN N →ₗ[ℝ] ℝ := LinearMap.mk₂ ℝ (fun f g => (⟪f, g⟫_ℂ).re)
  (by simp [inner_add_left]) (fun c f g => by rw [← Complex.coe_smul, inner_smul_left]; /-> ⊢ ((starRingEnd ℂ) ↑c * ⟪f, g⟫_ℂ).re = c • (⟪f, g⟫_ℂ).re -/ simp)
  (by simp [inner_add_right]) (fun c f g => by rw [← Complex.coe_smul, inner_smul_right]; /-> ⊢ (↑c * ⟪f, g⟫_ℂ).re = c • (⟪f, g⟫_ℂ).re -/ simp)
lemma RB_def (f g : NN N) : RB f g = (⟪f, g⟫_ℂ).re := rfl
lemma RB_symm (f g : NN N) : RB f g = RB g f := ns_symm f g
lemma RB_pos (f : NN N) : 0 ≤ RB f f := by rw [RB_def, ns_re]; /-> ⊢ 0 ≤ ‖f‖ ^ 2 -/ positivity
lemma RB_Kop (i : Fin N) (u v : N1) (f g : NN N) : RB (Kop i u v f) g = RB (Kop i oo v f) (Kop i oo u g) := by
  simp only [RB_def, Kop_adj, Kop_Kop, oo_oo, one_smul]

lemma An_rot (F : FactM0) {t : ℝ} (ht : 0 < t) {i j : Fin N} (h : i ≠ j) (f : NN N) (L m : ℕ) (α : St)
    (hα : Tri α.1.2 α.2.2 L) (hM : en α ≤ Numerics.mM L) :
    (cpl α.1.2 α.2.2 L m fun p q => An t i (α.1, p) (An t j (α.2, q) (pull _ (roL_inv h) f))) =
    ∑ β ∈ Sh (en α) L, UU L α β • cpl β.1.2 β.2.2 L m fun p q => An t i (β.1, p) (An t j (β.2, q) f) := by
  have hc : 0 < t⁻¹ / 2 := by positivity
  ext x
  --> x : Cf N  ⊢ fn … x = fn (∑ β ∈ Sh (en α) L, …) x
  let e (p : Space × Space) : P6 →ₐ[ℂ] ℂ := MvPolynomial.aeval fun s => co (![p.1, p.2] s.1) s.2
  have eio : ∀ p s q, e p (io s q) = pe (![p.1, p.2] s) q := fun p s q => MvPolynomial.aeval_rename _ _ _
  have es : ∀ p P, e p (sig P) = e (rot p) P := by
    intro p P; rw [← AlgHom.comp_apply]; congr 1; ext ⟨s, k⟩
    --> p : Space × Space;  P : P6;  s : Fin 2;  k : Fin 3
    --> ⊢ ((e p).comp sig) (MvPolynomial.X (s, k)) = (e (rot p)) (MvPolynomial.X (s, k))
    fin_cases s <;> fin_cases k <;> simp [e, rr, rot_apply, co] <;> ring
  let w (P : P6) (p : Space × Space) : ℂ := e p P * (ga (t⁻¹ / 2) p.1 * ga (t⁻¹ / 2) p.2)
  have nw : ∀ P, Nice (w P) := by
    intro P; refine Tame.nice ?_ (nice_two (ga_nice hc) (ga_nice hc))
    --> P : P6  ⊢ Tame fun p => (e p) P
    induction P using MvPolynomial.induction_on with
    --> a : ℂ  ⊢ Tame fun p => (e p) (MvPolynomial.C a)
    | C a => simpa using tame_const a
    --> p q : MvPolynomial (Fin 2 × Fin 3) ℂ;  hp : Tame fun p_1 => (e p_1) p;  hq : Tame fun p => (e p) q
    --> ⊢ Tame fun p_1 => (e p_1) (p + q)
    | add p q hp hq => simpa using hp.add hq
    | mul_X P s hp =>
      --> P : MvPolynomial (Fin 2 × Fin 3) ℂ;  s : Fin 2 × Fin 3;  hp : Tame fun p => (e p) P
      --> ⊢ Tame fun p => (e p) (P * MvPolynomial.X s)
      obtain ⟨s, k⟩ := s
      --> s : Fin 2;  k : Fin 3  ⊢ Tame fun p => (e p) (P * MvPolynomial.X (s, k))
      simp only [map_mul, ← io_X, eio]; refine hp.mul ?_
      --> ⊢ Tame fun p => (pe (![p.1, p.2] s)) (MvPolynomial.X k)
      obtain ⟨c, n, C, hC⟩ := pe_tame (.X k)
      --> c : Continuous fun x => (pe x) (MvPolynomial.X k);  n : ℕ;  C : ℝ
      --> hC : ∀ (x : Space), ‖(fun x => (pe x) (MvPolynomial.X k)) x‖ ≤ C * (1 + ‖x‖) ^ n
      refine ⟨c.comp (by fin_cases s <;> simp <;> fun_prop), n, |C|, fun p => (hC _).trans ?_⟩
      --> p : Space × Space  ⊢ C * (1 + ‖![p.1, p.2] s‖) ^ n ≤ |C| * (1 + ‖p‖) ^ n
      gcongr; exact le_abs_self _; fin_cases s; /-> ⊢ ‖![p.1, p.2] ((fun i => i) ⟨0, ⋯⟩)‖ ≤ ‖p‖ -/ exacts [norm_fst_le p, norm_snd_le p]
  have iw := fun P => (((fn_nice f).tame_comp (up2_cont x i j)).nice (nw P).conj).int
  --> iw : ∀ (P : P6), Integrable (fun x_1 => fn f (up2 x i j x_1) * (starRingEnd ℂ) (w P x_1)) volume
  let Ψ : P6 →ₗ[ℝ] ℂ :=
    { toFun P := fn oo (x i) * fn oo (x j) * ∫ p, fn f (up2 x i j p) * conj (w P p)
      map_add' P Q := by rw [← mul_add, ← integral_add (iw P) (iw Q)]; /-> P Q : P6  ⊢ fn oo (x i) * fn oo (x j) * ∫ (p : Space × Space), fn f (up2 x i j p) * (starRingEnd ℂ) (w (P + Q) p) = fn oo (x i) * fn oo (x j) * ∫ (a : Space × Space), fn f (up2 x i j a) * (starRingEnd ℂ) (w P a) + fn f (up2 x i j a) * (starRingEnd ℂ) (w Q a) -/ simp only [w, map_add, add_mul, mul_add]
      map_smul' a P := by
        --> a : ℝ;  P : P6
        --> ⊢ fn oo (x i) * fn oo (x j) * ∫ (p : Space × Space), fn f (up2 x i j p) * (starRingEnd ℂ) (w (a • P) p) = (RingHom.id ℝ) a • (fn oo (x i) * fn oo (x j) * ∫ (p : Space × Space), fn f (up2 x i j p) * (starRingEnd ℂ) (w P p))
        simp only [w, Algebra.smul_def, map_mul, ← integral_const_mul]; congr 1; ext; simp; ring }
  let X : NN N →ₗ[ℝ] ℂ := (LinearMap.proj x ∘ₗ fn).restrictScalars ℝ
  have h1 : ∀ a b p q, X (An t i (a, p) (An t j (b, q) f)) = Ψ (tp (lag t a.1 a.2 p) (lag t b.1 b.2 q)) := by
    intro a b p q; refine (Kop_two h _ _ _ _ _ _).trans (congrArg _ ?_); congr 1; ext y; congr 1
    --> a b : ℕ × ℕ;  p q : ℕ;  y : Space × Space
    --> ⊢ (starRingEnd ℂ) (fn (phi t (a, p)) y.1) * (starRingEnd ℂ) (fn (phi t (b, q)) y.2) = (starRingEnd ℂ) (w … y)
    simp [w, tp_def, eio, phi, ph, fn_ev hc]; /-> ⊢ (starRingEnd ℂ) ((pe y.1) (lag t a.1 a.2 p)) * ↑(ga (t⁻¹ / 2) y.1) * ((starRingEnd ℂ) ((pe y.2) (lag t b.1 b.2 q)) * ↑(ga (t⁻¹ / 2) y.2)) = (starRingEnd ℂ) ((pe y.1) (lag t a.1 a.2 p)) * (starRingEnd ℂ) ((pe y.2) (lag t b.1 b.2 q)) * (↑(ga (t⁻¹ / 2) y.1) * ↑(ga (t⁻¹ / 2) y.2)) -/ ring
  have h2 : ∀ a b p q, X (An t i (a, p) (An t j (b, q) (pull _ (roL_inv h) f))) = Ψ (sig (tp (lag t a.1 a.2 p) (lag t b.1 b.2 q))) := by
    intro a b p q; refine (Kop_two h _ _ _ _ _ _).trans (congrArg _ ?_)
    --> a b : ℕ × ℕ;  p q : ℕ
    --> ⊢ ∫ (p_1 : Space × Space), fn ((pull (roL i j) ⋯) f) (up2 x i j p_1) * ((starRingEnd ℂ) (fn (phi t (a, p)) p_1.1) * (starRingEnd ℂ) (fn (phi t (b, q)) p_1.2)) = ∫ (p_1 : Space × Space), fn f (up2 x i j p_1) * (starRingEnd ℂ) (w … p_1)
    rw [← invol_int rot rot_rot]; congr 1; ext y
    --> y : Space × Space
    --> ⊢ fn ((pull (roL i j) ⋯) f) (up2 x i j (rot y)) * ((starRingEnd ℂ) (fn (phi t (a, p)) (rot y).1) * (starRingEnd ℂ) (fn (phi t (b, q)) (rot y).2)) = fn f (up2 x i j y) * (starRingEnd ℂ) (w … y)
    have : (ga (t⁻¹ / 2) y.1 * ga (t⁻¹ / 2) y.2 : ℂ) = ga (t⁻¹ / 2) (rot y).1 * ga (t⁻¹ / 2) (rot y).2 := by
      norm_cast; simp only [ga, ← Real.exp_add, ← mul_add]; congr 2
      --> ⊢ ‖y.1‖ ^ 2 + ‖y.2‖ ^ 2 = ‖(rot y).1‖ ^ 2 + ‖(rot y).2‖ ^ 2
      simp only [rot_apply, norm_smul, mul_pow, Real.norm_eq_abs, sq_abs, norm_add_sq_real, norm_sub_sq_real, real_inner_comm y.1, sq rt, rt_sq]; /-> ⊢ ‖y.1‖ ^ 2 + ‖y.2‖ ^ 2 = 1 / 2 * (‖y.2‖ ^ 2 - 2 * ⟪y.1, y.2⟫_ℝ + ‖y.1‖ ^ 2) + 1 / 2 * (‖y.1‖ ^ 2 + 2 * ⟪y.1, y.2⟫_ℝ + ‖y.2‖ ^ 2) -/ ring
    rw [fn_pull, roL_up2 h, rot_rot]; congr 1; simp only [w, es, this]
    --> ⊢ … * … = (starRingEnd ℂ) ((e (rot y)) … * (↑(ga (t⁻¹ / 2) (rot y).1) * ↑(ga (t⁻¹ / 2) (rot y).2)))
    simp [tp_def, eio, phi, ph, fn_ev hc]; /-> ⊢ (starRingEnd ℂ) ((pe (rot y).1) (lag t a.1 a.2 p)) * ↑(ga (t⁻¹ / 2) (rot y).1) * ((starRingEnd ℂ) ((pe (rot y).2) (lag t b.1 b.2 q)) * ↑(ga (t⁻¹ / 2) (rot y).2)) = (starRingEnd ℂ) ((pe (rot y).1) (lag t a.1 a.2 p)) * (starRingEnd ℂ) ((pe (rot y).2) (lag t b.1 b.2 q)) * … -/ ring
  --> h2 : ∀ (a b : ℕ × ℕ) (p q : ℕ), X ((An t i (a, p)) ((An t j (b, q)) ((pull (roL i j) ⋯) f))) = Ψ (sig ((tp (lag t a.1 a.2 p)) (lag t b.1 b.2 q)))
  have := congrArg Ψ (moshinsky F t L m α hα hM)
  --> this : Ψ (cpl α.1.2 α.2.2 L m fun p q => sig ((tp (lag t α.1.1 α.1.2 p)) (lag t α.2.1 α.2.2 q))) = Ψ (∑ β ∈ Sh (en α) L, UU L α β • cpl β.1.2 β.2.2 L m fun p q => (tp (lag t β.1.1 β.1.2 p)) (lag t β.2.1 β.2.2 q))
  show X _ = X _
  --> ⊢ X (cpl α.1.2 α.2.2 L m fun p q => (An t i (α.1, p)) ((An t j (α.2, q)) ((pull (roL i j) ⋯) f))) = X (∑ β ∈ Sh (en α) L, UU L α β • cpl β.1.2 β.2.2 L m fun p q => (An t i (β.1, p)) ((An t j (β.2, q)) f))
  simpa only [map_cpl, map_sum, map_smul, h1, h2] using this

abbrev Ob := (ℕ × ℕ) × ℕ
def iw (t : ℝ) (a : Ob) : ℝ := bn a / nu t a.1.1 a.1.2
def Pj (t : ℝ) (E : ℕ) (i : Fin N) (f : NN N) : NN N := ∑ a ∈ Ix E, iw t a • Kop i (phi t a) (phi t a) f
lemma RB_Pj {t : ℝ} (ht : 0 < t) (E : ℕ) (i : Fin N) (f g : NN N) :
    RB (f - Pj t E i f) (g - Pj t E i g) = RB f g - ∑ a ∈ Ix E, iw t a * RB (An t i a f) (An t i a g) := by
  have h1 : ∀ f g, RB (Pj t E i f) g = ∑ a ∈ Ix E, iw t a * RB (An t i a f) (An t i a g) := fun f g => by
    --> ⊢ (RB (Pj t E i f)) g = ∑ a ∈ Ix E, iw t a * (RB ((An t i a) f)) ((An t i a) g)
    simp only [Pj, LinearMap.map_sum₂, LinearMap.map_smul₂]; /-> ⊢ ∑ x ∈ Ix E, iw t x • (RB ((Kop i (phi t x) (phi t x)) f)) g = … -/ exact sum_congr rfl fun a _ => by rw [RB_Kop]; /-> a : (ℕ × ℕ) × ℕ;  x✝ : a ∈ Ix E  ⊢ iw t a • (RB ((Kop i oo (phi t a)) f)) ((Kop i oo (phi t a)) g) = iw t a * (RB ((An t i a) f)) ((An t i a) g) -/ rfl
  have h2 : ∀ a ∈ Ix E, An t i a (Pj t E i g) = An t i a g := by
    intro a ha
    --> a : (ℕ × ℕ) × ℕ;  ha : a ∈ Ix E
    rw [Pj, map_sum, sum_congr rfl fun b hb => by
      --> b : (ℕ × ℕ) × ℕ;  hb : b ∈ Ix E  ⊢ (An t i a) (iw t b • (Kop i (phi t b) (phi t b)) g) = ?m.134 b
      rw [LinearMap.map_smul_of_tower, An, Kop_Kop, phi_orth ht (mem_Ix.1 ha).2 (mem_Ix.1 hb).2]]
    --> ⊢ ∑ b ∈ Ix E, iw t b • (if a = b then ↑(nu t a.1.1 a.1.2 / bn a) else 0) • (Kop i oo (phi t b)) g = (An t i a) g
    simp only [ite_smul, zero_smul, smul_ite, smul_zero, sum_ite_eq, if_pos ha, Complex.coe_smul, smul_smul]
    --> ⊢ (iw t a * (nu t a.1.1 a.1.2 / bn a)) • (Kop i oo (phi t a)) g = (An t i a) g
    rw [iw, div_mul_div_cancel₀ (nu_pos ht _ _).ne', div_self (bn_pos (mem_Ix.1 ha).2).ne', one_smul]; /-> ⊢ (Kop i oo (phi t a)) g = (An t i a) g -/ rfl
  rw [LinearMap.map_sub₂, h1, sum_eq_zero fun a ha => by simp [h2 a ha], map_sub, RB_symm f (Pj _ _ _ _), h1]
  --> ⊢ (RB f) g - ∑ a ∈ Ix E, iw t a * (RB ((An t i a) g)) ((An t i a) f) - 0 = …
  simp only [RB_symm (An t i _ g), sub_zero]
lemma An_Pj (t : ℝ) (E : ℕ) {i j : Fin N} (h : i ≠ j) (a : Ob) (f : NN N) : An t j a (Pj t E i f) = Pj t E i (An t j a f) := by
  simp only [Pj, An, map_sum, LinearMap.map_smul_of_tower, Kop_comm h]

def Q1 (t : ℝ) (E : ℕ) (F : ℕ → ℕ → ℕ → ℝ) (i : Fin N) (f : NN N) : ℝ := QF E F fun a b => RB (An t i a f) (An t i b f)
def Q2 (t : ℝ) (E : ℕ) (F : ℕ → ℕ → ℕ → ℝ) (c : Ob → Ob → NN N) : ℝ :=
  ∑ e ∈ Ix E, iw t e * QF E F fun a b => RB (c a e) (c b e)
lemma gram_pos {V ι : Type} [AddCommGroup V] [Module ℝ V] (B : V →ₗ[ℝ] V →ₗ[ℝ] ℝ) (S : Finset ι) (v : ι → V)
    (h : ∀ x : ι → ℝ, 0 ≤ B (∑ i ∈ S, x i • v i) (∑ i ∈ S, x i • v i)) : Pos S fun i j => B (v i) (v j) := fun x => by
  --> ⊢ 0 ≤ ∑ i ∈ S, ∑ j ∈ S, x i * (fun i j => (B (v i)) (v j)) i j * x j
  refine (h x).trans_eq ?_
  --> ⊢ (B (∑ i ∈ S, x i • v i)) (∑ i ∈ S, x i • v i) = ∑ i ∈ S, ∑ j ∈ S, x i * (fun i j => (B (v i)) (v j)) i j * x j
  rw [LinearMap.map_sum₂]; /-> ⊢ ∑ i ∈ S, (B (x i • v i)) (∑ i ∈ S, x i • v i) = ∑ i ∈ S, ∑ j ∈ S, x i * (fun i j => (B (v i)) (v j)) i j * x j -/ simp only [map_sum, map_smul, LinearMap.smul_apply, smul_eq_mul, mul_comm (x _) (_ * _)]
lemma Pos.vec {ι : Type} {S : Finset ι} {k : ι → ι → ℝ} (h : Pos S k) (v : ι → NN N) :
    0 ≤ ∑ i ∈ S, ∑ j ∈ S, k i j * RB (v i) (v j) := h.tr (gram_pos RB S v fun _ => RB_pos _) fun _ _ => RB_symm _ _
lemma QF_eq (E : ℕ) (F) (m : Ob → Ob → ℝ) : QF E F m =
    ∑ a ∈ Orb E, ∑ b ∈ Orb E, dg F a b * ∑ k ∈ range (2 * a.2 + 1), bn (a, k) * m (a, k) (b, k) := by
  simp only [QF, sum_Ix]; refine sum_congr rfl fun a _ => ?_
  --> a : ℕ × ℕ;  x✝ : a ∈ Orb E
  --> ⊢ ∑ x ∈ range (2 * a.2 + 1), ∑ x_1 ∈ Orb E, ∑ x_2 ∈ range (2 * x_1.2 + 1), (if x = x_2 then dg F a x_1 * bn (a, x) else 0) * m (a, x) (x_1, x_2) = …
  rw [sum_comm]; refine sum_congr rfl fun b _ => ?_
  --> b : ℕ × ℕ;  x✝ : b ∈ Orb E
  --> ⊢ ∑ x ∈ range (2 * a.2 + 1), ∑ x_1 ∈ range (2 * b.2 + 1), (if x = x_1 then dg F a b * bn (a, x) else 0) * m (a, x) (b, x_1) = …
  rw [mul_sum]; refine sum_congr rfl fun k hk => ?_
  --> k : ℕ;  hk : k ∈ range (2 * a.2 + 1)
  --> ⊢ ∑ x ∈ range (2 * b.2 + 1), (if k = x then dg F a b * bn (a, k) else 0) * m (a, k) (b, x) = dg F a b * (bn (a, k) * m (a, k) (b, k))
  by_cases e : a.2 = b.2
  --> e : a.2 = b.2
  · simp only [ite_mul, zero_mul, sum_ite_eq, ← e, if_pos hk, mul_assoc]
  --> e : ¬a.2 = b.2
  · simp [dg, e]
lemma QF_pos {E : ℕ} {F} (h : Pos (Orb E) (dg F)) (v : Ob → NN N) : 0 ≤ QF E F fun a b => RB (v a) (v b) := by
  refine (sum_nonneg (s := range (2 * E + 1)) fun k _ => h.vec fun a => √(bn (a, k)) • v (a, k)).trans_eq ?_
  --> ⊢ ∑ i ∈ range (2 * E + 1), ∑ i_1 ∈ Orb E, ∑ j ∈ Orb E, dg F i_1 j * (RB (√(bn (i_1, i)) • v (i_1, i))) (√(bn (j, i)) • v (j, i)) = QF E F fun a b => (RB (v a)) (v b)
  rw [QF_eq, sum_comm]; refine sum_congr rfl fun a ha => ?_
  --> a : ℕ × ℕ;  ha : a ∈ Orb E
  --> ⊢ ∑ x ∈ range (2 * E + 1), ∑ j ∈ Orb E, dg F a j * (RB (√(bn (a, x)) • v (a, x))) (√(bn (j, x)) • v (j, x)) = ∑ b ∈ Orb E, dg F a b * ∑ k ∈ range (2 * a.2 + 1), bn (a, k) * (RB (v (a, k))) (v (b, k))
  rw [sum_comm]; refine sum_congr rfl fun b _ => ?_
  --> b : ℕ × ℕ;  x✝ : b ∈ Orb E
  --> ⊢ ∑ x ∈ range (2 * E + 1), dg F a b * (RB (√(bn (a, x)) • v (a, x))) (√(bn (b, x)) • v (b, x)) = …
  by_cases e : a.2 = b.2; swap; /-> e : ¬a.2 = b.2 -/ simp [dg, e]
  --> e : a.2 = b.2
  have := mem_Orb.1 ha
  --> this : 2 * a.1 + a.2 ≤ E
  rw [← mul_sum, sum_subset (range_subset_range.2 (show 2 * a.2 + 1 ≤ 2 * E + 1 by omega))
    fun k _ hk => by simp [bn, Nat.choose_eq_zero_of_lt (show 2 * a.2 < k by simpa using hk)]]
  --> ⊢ dg F a b * ∑ i ∈ range (2 * E + 1), (RB (√(bn (a, i)) • v (a, i))) (√(bn (b, i)) • v (b, i)) = dg F a b * ∑ x ∈ range (2 * E + 1), bn (a, x) * (RB (v (a, x))) (v (b, x))
  simp only [map_smul, LinearMap.smul_apply, smul_eq_mul, bn, e, ← mul_assoc, Real.mul_self_sqrt (Nat.cast_nonneg _)]
lemma Q2_le {t : ℝ} (ht : 0 < t) {E : ℕ} {F} (hF : Pos (Orb E) (dg F)) {i j : Fin N} (h : i ≠ j) (f : NN N) :
    Q2 t E F (fun a b => An t i a (An t j b f)) ≤ Q1 t E F i f := by
  have := QF_pos hF fun a => An t i a f - Pj t E j (An t i a f)
  --> this : 0 ≤ QF E F fun a b => (RB ((An t i a) f - Pj t E j ((An t i a) f))) ((An t i b) f - Pj t E j ((An t i b) f))
  simp only [RB_Pj ht, QF, mul_sub, sum_sub_distrib, sub_nonneg] at this
  --> this : ∑ x ∈ Ix E, ∑ x_1 ∈ Ix E, (if x.2 = x_1.2 then dg F x.1 x_1.1 * bn x else 0) * ∑ a ∈ Ix E, iw t a * (RB ((An t j a) ((An t i x) f))) ((An t j a) ((An t i x_1) f)) ≤ ∑ x ∈ Ix E, ∑ x_1 ∈ Ix E, (if x.2 = x_1.2 then dg F x.1 x_1.1 * bn x else 0) * (RB ((An t i x) f)) ((An t i x_1) f)
  refine le_trans (le_of_eq ?_) this
  --> ⊢ … = ∑ x ∈ Ix E, ∑ x_1 ∈ Ix E, (if x.2 = x_1.2 then dg F x.1 x_1.1 * bn x else 0) * ∑ a ∈ Ix E, iw t a * (RB ((An t j a) ((An t i x) f))) ((An t j a) ((An t i x_1) f))
  simp only [Q2, QF, mul_sum, An, Kop_comm h]; rw [sum_comm]; refine sum_congr rfl fun a _ => ?_
  --> a : (ℕ × ℕ) × ℕ;  x✝ : a ∈ Ix E
  --> ⊢ ∑ x ∈ Ix E, ∑ i_1 ∈ Ix E, iw t x * ((if a.2 = i_1.2 then dg F a.1 i_1.1 * bn a else 0) * (RB ((Kop j oo (phi t x)) ((Kop i oo (phi t a)) f))) ((Kop j oo (phi t x)) ((Kop i oo (phi t i_1)) f))) = ∑ x ∈ Ix E, ∑ i_1 ∈ Ix E, (if a.2 = x.2 then dg F a.1 x.1 * bn a else 0) * (iw t i_1 * (RB ((Kop j oo (phi t i_1)) ((Kop i oo (phi t a)) f))) ((Kop j oo (phi t i_1)) ((Kop i oo (phi t x)) f)))
  rw [sum_comm]; /-> ⊢ ∑ y ∈ Ix E, ∑ x ∈ Ix E, iw t x * ((if a.2 = y.2 then dg F a.1 y.1 * bn a else 0) * … ((Kop j oo (phi t x)) ((Kop i oo (phi t y)) f))) = … -/ simp only [mul_left_comm]
def idF (t : ℝ) (l n m : ℕ) : ℝ := if n = m then 1 / nu t n l else 0
lemma QF_id (t : ℝ) (E : ℕ) (m) : QF E (idF t) m = ∑ a ∈ Ix E, iw t a * m a a := by
  refine sum_congr rfl fun a ha => ?_
  --> a : (ℕ × ℕ) × ℕ;  ha : a ∈ Ix E
  --> ⊢ ∑ b ∈ Ix E, (if a.2 = b.2 then dg (idF t) a.1 b.1 * bn a else 0) * m a b = iw t a * m a a
  rw [sum_eq_single_of_mem a ha fun b _ h => by unfold dg idF; split_ifs <;> simp; /-> b : (ℕ × ℕ) × ℕ;  x✝ : b ∈ Ix E;  h : b ≠ a;  h✝² : a.2 = b.2;  h✝¹ : a.1.2 = b.1.2;  h✝ : a.1.1 = b.1.1  ⊢ (nu t a.1.1 a.1.2 = 0 ∨ bn a = 0) ∨ m a b = 0 -/ grind]
  --> ⊢ (if a.2 = a.2 then dg (idF t) a.1 a.1 * bn a else 0) * m a a = iw t a * m a a
  simp [dg, idF, iw, div_eq_inv_mul]
lemma Q2_id {t : ℝ} (ht : 0 < t) (E : ℕ) {i j : Fin N} (h : i ≠ j) (f : NN N) :
    Q1 t E (idF t) i f + Q1 t E (idF t) j f ≤ RB f f + Q2 t E (idF t) fun a b => An t i a (An t j b f) := by
  have := RB_pos (f - Pj t E i f - Pj t E j (f - Pj t E i f))
  --> this : 0 ≤ (RB (f - Pj t E i f - Pj t E j (f - Pj t E i f))) (f - Pj t E i f - Pj t E j (f - Pj t E i f))
  rw [RB_Pj ht] at this; simp only [map_sub (An t j _), An_Pj t E h, RB_Pj ht, mul_sub, sum_sub_distrib] at this
  --> this : 0 ≤ (RB f) f - ∑ a ∈ Ix E, iw t a * (RB ((An t i a) f)) ((An t i a) f) - (∑ x ∈ Ix E, iw t x * (RB ((An t j x) f)) ((An t j x) f) - ∑ x ∈ Ix E, iw t x * ∑ a ∈ Ix E, iw t a * (RB ((An t i a) ((An t j x) f))) ((An t i a) ((An t j x) f)))
  simp only [Q1, Q2, QF_id]; /-> ⊢ ∑ a ∈ Ix E, iw t a * (RB ((An t i a) f)) ((An t i a) f) + ∑ a ∈ Ix E, iw t a * (RB ((An t j a) f)) ((An t j a) f) ≤ (RB f) f + ∑ x ∈ Ix E, iw t x * ∑ a ∈ Ix E, iw t a * (RB ((An t i a) ((An t j x) f))) ((An t i a) ((An t j x) f)) -/ linarith
lemma QF_lin (E : ℕ) (F G : ℕ → ℕ → ℕ → ℝ) (c : ℝ) (m) :
    QF E (fun l n k => F l n k + c * G l n k) m = QF E F m + c * QF E G m := by
  simp only [QF, mul_sum, ← sum_add_distrib, dg]
  --> ⊢ ∑ x ∈ Ix E, ∑ x_1 ∈ Ix E, (if x.2 = x_1.2 then (if x.1.2 = x_1.1.2 then F x.1.2 x.1.1 x_1.1.1 + c * G x.1.2 x.1.1 x_1.1.1 else 0) * bn x else 0) * m x x_1 = ∑ x ∈ Ix E, ∑ x_1 ∈ Ix E, ((if x.2 = x_1.2 then (if x.1.2 = x_1.1.2 then F x.1.2 x.1.1 x_1.1.1 else 0) * bn x else 0) * m x x_1 + c * ((if x.2 = x_1.2 then (if x.1.2 = x_1.1.2 then G x.1.2 x.1.1 x_1.1.1 else 0) * bn x else 0) * m x x_1))
  exact sum_congr rfl fun _ _ => sum_congr rfl fun _ _ => by split_ifs <;> ring

def dir (i : Fin N) (k : Fin 3) : Cf N := Pi.single i (ee k)
open Numerics in
lemma one_body (hb : 0 < beta) (ht : 0 < osc) {u : ℕ} (hθ : 0 ≤ kin u) (G : Gap u) (i : Fin N) {f w : NN N} {g : Fin 3 → NN N}
    (hw : ∀ x, fn w x = Upot u (x i) * fn f x)
    (hf : ∀ k x, HasDerivAt (fun t : ℝ => fn f (x + t • dir i k)) (fn (g k) x) 0) :
    Q1 osc (rE (u / 2)) (fesh u) i f ≤ kin u * ∑ k, RB (g k) (g k) + RB f w := by
  let ρ := fun x : Cf N => ‖fn oo (x i)‖ ^ 2
  let R (φ : Cf N → ℝ) (r : ℝ) : Prop := Integrable (fun x => ρ x * φ x) ∧ ∫ x, ρ x * φ x = r
  have r0 : ∀ f g : NN N, R (fun x => (⟪slice x i f, slice x i g⟫_ℂ).re) (RB f g) := by
    intro f g
    --> hw : ∀ (x : Cf N), fn w x = ↑(Upot u (x i)) * fn f✝ x
    --> hf : ∀ (k : Fin 3) (x : Cf N), HasDerivAt (fun t => fn f✝ (x + t • dir i k)) (fn (g✝ k) x) 0
    --> g : NN N
    obtain ⟨a, b⟩ := inner_slice i f g
    --> a : Integrable (fun x => (starRingEnd ℂ) (fn oo (x i)) * fn oo (x i) * ⟪(slice x i) f, (slice x i) g⟫_ℂ) volume
    --> b : ⟪f, g⟫_ℂ = ∫ (x : Cf N), (starRingEnd ℂ) (fn oo (x i)) * fn oo (x i) * ⟪(slice x i) f, (slice x i) g⟫_ℂ
    have c := integral_re a; rw [← b] at c
    --> c : ∫ (x : Cf N), RCLike.re ((starRingEnd ℂ) (fn oo (x i)) * fn oo (x i) * ⟪(slice x i) f, (slice x i) g⟫_ℂ) = RCLike.re ⟪f, g⟫_ℂ
    simpa only [R, ρ, RB_def, Complex.conj_mul', ← Complex.ofReal_pow, RCLike.re_to_complex, Complex.re_ofReal_mul] using And.intro a.re c
  have r1 : ∀ {φ r} (c : ℝ), R φ r → R (fun x => c * φ x) (c * r) := fun c h => by
    --> r✝ c : ℝ;  h : R φ✝ r✝  ⊢ R (fun x => c * φ✝ x) (c * r✝)
    simp only [R, mul_left_comm _ c, integral_const_mul, h.2, and_true]; /-> ⊢ Integrable (fun x => c * (ρ x * φ✝ x)) volume -/ exact h.1.const_mul c
  have r2 : ∀ {φ χ r s}, R φ r → R χ s → R (fun x => φ x + χ x) (r + s) := fun h g => by
    --> hf : ∀ (k : Fin 3) (x : Cf N), HasDerivAt (fun t => fn f (x + t • dir i k)) (fn (g✝ k) x) 0
    --> r✝ s✝ : ℝ;  h : R φ✝ r✝;  g : R χ✝ s✝  ⊢ R (fun x => φ✝ x + χ✝ x) (r✝ + s✝)
    simp only [R, mul_add, integral_add h.1 g.1, h.2, g.2, and_true]; /-> ⊢ Integrable (fun x => ρ x * φ✝ x + ρ x * χ✝ x) volume -/ exact h.1.add g.1
  have r3 : ∀ {ι : Type} (S : Finset ι) {φ : ι → _} {r : ι → ℝ}, (∀ a, R (φ a) (r a)) → R (fun x => ∑ a ∈ S, φ a x) (∑ a ∈ S, r a) := by
    intro ι S φ r h
    --> ι : Type;  S : Finset ι;  φ : ι → Cf N → ℝ;  r : ι → ℝ;  h : ∀ (a : ι), R (φ a) (r a)
    simp only [R, mul_sum, integral_finset_sum S fun a _ => (h a).1, (h _).2, and_true]
    --> ⊢ Integrable (fun x => ∑ i ∈ S, ρ x * φ i x) volume
    exact integrable_finset_sum S fun a _ => (h a).1
  --> r3 : ∀ {ι : Type} (S : Finset ι) {φ : ι → Cf N → ℝ} {r : ι → ℝ}, (∀ (a : ι), R (φ a) (r a)) → R (fun x => ∑ a ∈ S, φ a x) (∑ a ∈ S, r a)
  have r4 : ∀ a b, R (fun x => (conj ⟪phi osc a, slice x i f⟫_ℂ * ⟪phi osc b, slice x i f⟫_ℂ).re) (RB (An osc i a f) (An osc i b f)) := by
    intro a b; convert r0 (An osc i a f) (An osc i b f) using 3
    --> a b : (ℕ × ℕ) × ℕ;  x✝ : Cf N
    --> ⊢ (starRingEnd ℂ) ⟪phi osc a, (slice x✝ i) f⟫_ℂ * ⟪phi osc b, (slice x✝ i) f⟫_ℂ = ⟪(slice x✝ i) ((An osc i a) f), (slice x✝ i) ((An osc i b) f)⟫_ℂ
    rw [An, An, slice_Kop, slice_Kop, inner_smul_left, inner_smul_right, oo_oo, mul_one]
  have A := r3 (Ix (rE (u / 2))) fun a => r3 (Ix (rE (u / 2))) fun b => r1 (if a.2 = b.2 then dg (fesh u) a.1 b.1 * bn a else 0) (r4 a b)
  --> A : R (fun x => ∑ a ∈ Ix (rE (u / 2)), ∑ a_1 ∈ Ix (rE (u / 2)), (if a.2 = a_1.2 then dg (fesh u) a.1 a_1.1 * bn a else 0) * ((starRingEnd ℂ) ⟪phi osc a, (slice x i) f⟫_ℂ * ⟪phi osc a_1, (slice x i) f⟫_ℂ).re) (∑ a ∈ Ix (rE (u / 2)), ∑ a_1 ∈ Ix (rE (u / 2)), (if a.2 = a_1.2 then dg (fesh u) a.1 a_1.1 * bn a else 0) * (RB ((An osc i a) f)) ((An osc i a_1) f))
  have B := r2 (r1 (kin u) (r3 univ fun k => r0 (g k) (g k))) (r0 f w)
  --> B : R (fun x => kin u * ∑ a, (⟪(slice x i) (g a), (slice x i) (g a)⟫_ℂ).re + (⟪(slice x i) f, (slice x i) w⟫_ℂ).re) (kin u * ∑ a, (RB (g a)) (g a) + (RB f) w)
  refine A.2.ge.trans ((integral_mono A.1 B.1 fun x => mul_le_mul_of_nonneg_left ?_ (sq_nonneg _)).trans B.2.le)
  --> x : Cf N
  --> ⊢ (fun x => ∑ a ∈ Ix (rE (u / 2)), ∑ a_1 ∈ Ix (rE (u / 2)), (if a.2 = a_1.2 then dg (fesh u) a.1 a_1.1 * bn a else 0) * ((starRingEnd ℂ) ⟪phi osc a, (slice x i) f⟫_ℂ * ⟪phi osc a_1, (slice x i) f⟫_ℂ).re) x ≤ (fun x => kin u * ∑ a, (⟪(slice x i) (g a), (slice x i) (g a)⟫_ℂ).re + (⟪(slice x i) f, (slice x i) w⟫_ℂ).re) x
  refine (feshbach hb ht hθ G (f := slice x i f) (g := fun k => slice x i (g k)) fun k y => ?_).trans_eq ?_
  --> k : Fin 3;  y : Space
  --> ⊢ HasDerivAt (fun t => fn ((slice x i) f) (y + t • ee k)) (fn ((slice x i) (g k)) y) 0
  · have : ∀ t : ℝ, update x i (y + t • ee k) = update x i y + t • dir i k := by
      intro t; funext j; /-> t : ℝ;  j : Fin N  ⊢ update x i (y + t • ee k) j = (update x i y + t • dir i k) j -/ by_cases h : j = i <;> simp [h, dir]
    simp only [fn_slice, this]; /-> ⊢ HasDerivAt (fun t => fn f (update x i y + t • dir i k)) (fn (g k) (update x i y)) 0 -/ exact hf _ _
  --> ⊢ (Qf (kin u) ⋯ ((slice x i) f) fun k => (slice x i) (g k)) = …
  · simp only [Qf, ns_re]; congr 3; ext y; rw [fn_op]; /-> y : Space  ⊢ ↑(Upot u y) * fn ((slice x i) f) y = fn ((slice x i) w) y -/ simp [hw]

def sp (i : Fin N) : Fin 4 := ⟨i % 4, by omega⟩
lemma exch_le (i : Fin N) (T : Finset (Fin N)) (hi : i ∉ T) (f : NN N) (h : ∀ j ∈ T, ∀ k ∈ T, j ≠ k → Sw j k f = -f) :
    ∑ j ∈ T, RB f (Sw i j f) ≤ RB f f := by
  have e : ∀ j ∈ T, ∀ k ∈ T, RB (Sw i j f) (Sw i k f) = (if j = k then RB f f + RB f (Sw i k f) else 0) - RB f (Sw i k f) := by
    intro j hj k hk
    --> j : Fin N;  hj : j ∈ T;  k : Fin N;  hk : k ∈ T
    rw [RB_def, Sw_inner, ← RB_def]
    --> ⊢ (RB f) ((Sw i j) ((Sw i k) f)) = (if j = k then (RB f) f + (RB f) ((Sw i k) f) else 0) - (RB f) ((Sw i k) f)
    split_ifs with e
    --> e : j = k  ⊢ (RB f) ((Sw i j) ((Sw i k) f)) = (RB f) f + (RB f) ((Sw i k) f) - (RB f) ((Sw i k) f)
    · rw [add_sub_cancel_right]; congr 1; ext x; simp only [fn_Sw, e]; apply congrArg; funext a; /-> x : Cf N;  a : Fin N  ⊢ ((x ∘ ⇑(Equiv.swap i k)) ∘ ⇑(Equiv.swap i k)) a = x a -/ simp
    --> e : ¬j = k  ⊢ (RB f) ((Sw i j) ((Sw i k) f)) = 0 - (RB f) ((Sw i k) f)
    · rw [zero_sub, ← map_neg, ← map_neg, ← h j hj k hk e]; congr 1; ext x; simp only [fn_Sw]; apply congrArg; funext a
      --> x : Cf N;  a : Fin N
      --> ⊢ ((x ∘ ⇑(Equiv.swap i j)) ∘ ⇑(Equiv.swap i k)) a = ((x ∘ ⇑(Equiv.swap i k)) ∘ ⇑(Equiv.swap j k)) a
      have : i ≠ j := by rintro rfl; /-> hj : i ∈ T;  e : ¬i = k  ⊢ False -/ exact hi hj
      have : i ≠ k := by rintro rfl; /-> hk : i ∈ T;  e : ¬j = i  ⊢ False -/ exact hi hk
      simp only [comp_apply]; congr 1; simp only [Equiv.swap_apply_def]; /-> ⊢ (if (if a = i then k else if a = k then i else a) = i then j else if (if a = i then k else if a = k then i else a) = j then i else if a = i then k else if a = k then i else a) = if (if a = j then k else if a = k then j else a) = i then k else if (if a = j then k else if a = k then j else a) = k then i else if a = j then k else if a = k then j else a -/ grind
  have := RB_pos (f - ∑ j ∈ T, Sw i j f)
  --> this : 0 ≤ (RB (f - ∑ j ∈ T, (Sw i j) f)) (f - ∑ j ∈ T, (Sw i j) f)
  rw [LinearMap.map_sub₂, map_sub, map_sub, RB_symm (∑ j ∈ T, _) f, LinearMap.map_sum₂] at this
  --> this : 0 ≤ (RB f) f - (RB f) (∑ j ∈ T, (Sw i j) f) - ((RB f) (∑ j ∈ T, (Sw i j) f) - ∑ i_1 ∈ T, (RB ((Sw i i_1) f)) (∑ j ∈ T, (Sw i j) f))
  simp only [map_sum] at this
  --> this : 0 ≤ (RB f) f - ∑ x ∈ T, (RB f) ((Sw i x) f) - (∑ x ∈ T, (RB f) ((Sw i x) f) - ∑ x ∈ T, ∑ x_1 ∈ T, (RB ((Sw i x) f)) ((Sw i x_1) f))
  rw [sum_congr rfl fun j hj => (sum_congr rfl (e j hj)).trans (by rw [sum_sub_distrib, sum_ite_eq, if_pos hj])] at this
  --> this : 0 ≤ … - (∑ x ∈ T, (RB f) ((Sw i x) f) - ∑ j ∈ T, ((RB f) f + (RB f) ((Sw i j) f) - ∑ x ∈ T, (RB f) ((Sw i x) f)))
  simp only [sum_sub_distrib, sum_add_distrib, sum_const, nsmul_eq_mul] at this
  --> this : 0 ≤ … - (∑ x ∈ T, (RB f) ((Sw i x) f) - (↑(#T) * (RB f) f + ∑ x ∈ T, (RB f) ((Sw i x) f) - ↑(#T) * ∑ x ∈ T, (RB f) ((Sw i x) f)))
  exact le_of_mul_le_mul_left (a := (#T + 1 : ℝ)) (by linarith) (by positivity)

def pri (i : Fin N) : (Fin N → NN N) →ₗ[ℝ] NN N := LinearMap.proj i
/-- The quadratic forms of condition G: with no change of spin and isospin, and summed over all changes. -/
def GB (ch : ℕ) : (Fin N → NN N) →ₗ[ℝ] (Fin N → NN N) →ₗ[ℝ] ℝ := ∑ i : Fin N,
  ((if ch = 0 then 1 else 15 : ℝ) • (RB (N := N)).compl₁₂ (pri i) (pri i) + ∑ j ∈ univ.erase i,
    ((if ch = 0 then 1 else -1 : ℝ) • (RB (N := N)).compl₁₂ (pri i) (pri j) +
     (if ch = 0 then 0 else -4 : ℝ) • (RB (N := N)).compl₁₂ (pri i) ((Sw i j).restrictScalars ℝ ∘ₗ pri i)))
lemma GB_def (ch : ℕ) (f g : Fin N → NN N) : GB ch f g = ∑ i, ((if ch = 0 then 1 else 15) * RB (f i) (g i) + ∑ j ∈ univ.erase i,
    ((if ch = 0 then 1 else -1) * RB (f i) (g j) + (if ch = 0 then 0 else -4) * RB (f i) (Sw i j (g i)))) := by
  simp only [GB, LinearMap.sum_apply, LinearMap.add_apply, LinearMap.smul_apply]; /-> ⊢ ∑ x, ((if ch = 0 then 1 else 15) • ((RB.compl₁₂ (pri x) (pri x)) f) g + ∑ x_1 ∈ univ.erase x, ((if ch = 0 then 1 else -1) • ((RB.compl₁₂ (pri x) (pri x_1)) f) g + (if ch = 0 then 0 else -4) • ((RB.compl₁₂ (pri x) (↑ℝ (Sw x x_1) ∘ₗ pri x)) f) g)) = … -/ rfl
lemma GB_eq (ch : ℕ) (f g : Fin N → NN N) : GB ch f g = (if ch = 0 then 1 else -1) * RB (∑ i, f i) (∑ i, g i) +
    (if ch = 0 then 0 else 4) * ∑ i, (4 * RB (f i) (g i) - ∑ j ∈ univ.erase i, RB (f i) (Sw i j (g i))) := by
  rw [GB_def, LinearMap.map_sum₂, mul_sum, mul_sum, ← sum_add_distrib]; refine sum_congr rfl fun i _ => ?_
  --> i : Fin N;  x✝ : i ∈ univ
  --> ⊢ (if ch = 0 then 1 else 15) * (RB (f i)) (g i) + ∑ j ∈ univ.erase i, ((if ch = 0 then 1 else -1) * (RB (f i)) (g j) + (if ch = 0 then 0 else -4) * (RB (f i)) ((Sw i j) (g i))) = (if ch = 0 then 1 else -1) * (RB (f i)) (∑ i, g i) + (if ch = 0 then 0 else 4) * …
  rw [map_sum, ← add_sum_erase _ _ (mem_univ i), sum_add_distrib, ← mul_sum, ← mul_sum]; /-> ⊢ … + ((if ch = 0 then 1 else -1) * ∑ i_1 ∈ univ.erase i, (RB (f i)) (g i_1) + (if ch = 0 then 0 else -4) * ∑ i_1 ∈ univ.erase i, (RB (f i)) ((Sw i i_1) (g i))) = (if ch = 0 then 1 else -1) * ((RB (f i)) (g i) + ∑ x ∈ univ.erase i, (RB (f i)) (g x)) + … -/ split_ifs <;> ring
lemma GB_symm (ch : ℕ) (f g : Fin N → NN N) : GB ch f g = GB ch g f := by
  have : ∀ i j, RB (f i) (Sw i j (g i)) = RB (g i) (Sw i j (f i)) := fun i j => by rw [RB_symm, RB_def, Sw_inner]; /-> i j : Fin N  ⊢ (⟪g i, (Sw i j) (f i)⟫_ℂ).re = (RB (g i)) ((Sw i j) (f i)) -/ rfl
  simp only [GB_eq, this, RB_symm (∑ i, f i), RB_symm (f _) (g _)]
lemma GB_pos (ch : ℕ) (f : Fin N → NN N) (h : ∀ i j k, j ≠ k → sp j = sp k → Sw j k (f i) = -f (Equiv.swap j k i)) :
    0 ≤ GB ch f f := by
  rw [GB_eq]; split_ifs
  --> h✝ : ch = 0
  --> ⊢ 0 ≤ 1 * (RB (∑ i, f i)) (∑ i, f i) + 0 * ∑ i, (4 * (RB (f i)) (f i) - ∑ j ∈ univ.erase i, (RB (f i)) ((Sw i j) (f i)))
  · rw [zero_mul, one_mul, add_zero]; /-> ⊢ 0 ≤ (RB (∑ i, f i)) (∑ i, f i) -/ exact RB_pos _
  --> h✝ : ¬ch = 0
  --> ⊢ 0 ≤ -1 * (RB (∑ i, f i)) (∑ i, f i) + 4 * ∑ i, (4 * (RB (f i)) (f i) - ∑ j ∈ univ.erase i, (RB (f i)) ((Sw i j) (f i)))
  let S := fun s : Fin 4 => ∑ i with sp i = s, f i
  have h1 : ∀ i, RB (f i) (S (sp i)) ≤ 4 * RB (f i) (f i) - ∑ j ∈ univ.erase i, RB (f i) (Sw i j (f i)) := by
    intro i
    --> i : Fin N
    have a : ∑ j ∈ univ.erase i with sp j = sp i, RB (f i) (Sw i j (f i)) = RB (f i) (f i) - RB (f i) (S (sp i)) := by
      rw [sum_congr rfl fun j hj => by
        --> j : Fin N;  hj : j ∈ {j ∈ univ.erase i | sp j = sp i}  ⊢ (RB (f i)) ((Sw i j) (f i)) = ?m.155 j
        rw [h i i j (ne_of_mem_erase (mem_filter.1 hj).1).symm (mem_filter.1 hj).2.symm, Equiv.swap_apply_left, map_neg]]
      --> ⊢ ∑ j ∈ univ.erase i with sp j = sp i, -(RB (f i)) (f j) = (RB (f i)) (f i) - (RB (f i)) (S (sp i))
      rw [filter_erase, sum_erase_eq_sub (by simp)]; simp [S]; /-> ⊢ -∑ x with sp x = sp i, (RB (f i)) (f x) + (RB (f i)) (f i) = (RB (f i)) (f i) - ∑ x with sp x = sp i, (RB (f i)) (f x) -/ ring
    have b := sum_le_sum (s := univ.erase (sp i)) fun s hs => exch_le i {j ∈ univ.erase i | sp j = s} (by simp) (f i)
      fun j hj k hk e => by
        --> s : Fin 4;  hs : s ∈ univ.erase (sp i);  j : Fin N;  hj : j ∈ {j ∈ univ.erase i | sp j = s}
        --> k : Fin N;  hk : k ∈ {j ∈ univ.erase i | sp j = s};  e : j ≠ k  ⊢ (Sw j k) (f i) = -f i
        simp only [mem_filter, mem_erase] at hj hk
        --> hj : (j ≠ i ∧ j ∈ univ) ∧ sp j = s;  hk : (k ≠ i ∧ k ∈ univ) ∧ sp k = s
        rw [h i j k e (hj.2.trans hk.2.symm), Equiv.swap_apply_of_ne_of_ne hj.1.1.symm hk.1.1.symm]
    --> b : ∑ i_1 ∈ univ.erase (sp i), ∑ j ∈ univ.erase i with sp j = i_1, (RB (f i)) ((Sw i j) (f i)) ≤ ∑ i_1 ∈ univ.erase (sp i), (RB (f i)) (f i)
    rw [← sum_fiberwise (univ.erase i) sp, ← add_sum_erase _ _ (mem_univ (sp i)), a]
    --> ⊢ (RB (f i)) (S (sp i)) ≤ 4 * (RB (f i)) (f i) - ((RB (f i)) (f i) - (RB (f i)) (S (sp i)) + ∑ x ∈ univ.erase (sp i), ∑ i_1 ∈ univ.erase i with sp i_1 = x, (RB (f i)) ((Sw i i_1) (f i)))
    rw [sum_const, card_erase_of_mem (mem_univ _), card_univ, Fintype.card_fin, nsmul_eq_mul] at b
    --> b : … ≤ ↑(4 - 1) * (RB (f i)) (f i)
    norm_num1 at b; /-> b : … ≤ 3 * (RB (f i)) (f i) -/ linarith
  have h2 := sum_le_sum (s := univ) fun i _ => h1 i
  --> h2 : ∑ i, (RB (f i)) (S (sp i)) ≤ ∑ i, (4 * (RB (f i)) (f i) - ∑ j ∈ univ.erase i, (RB (f i)) ((Sw i j) (f i)))
  rw [← sum_fiberwise univ sp, sum_congr rfl fun s _ => (sum_congr rfl fun i hi => by rw [(mem_filter.1 hi).2]).trans
    (LinearMap.map_sum₂ RB _ f (S s)).symm] at h2
  --> h2 : ∑ s, (RB (∑ i with sp i = s, f i)) (S s) ≤ …
  change ∑ s, RB (S s) (S s) ≤ _ at h2
  --> h2 : ∑ s, (RB (S s)) (S s) ≤ ∑ i, (4 * (RB (f i)) (f i) - ∑ j ∈ univ.erase i, (RB (f i)) ((Sw i j) (f i)))
  rw [show ∑ i, f i = ∑ s, S s from (sum_fiberwise univ sp f).symm]
  --> ⊢ 0 ≤ -1 * (RB (∑ s, S s)) (∑ s, S s) + …
  have p := fun a b => RB_pos (S a - S b)
  --> p : ∀ (a b : Fin 4), 0 ≤ (RB (S a - S b)) (S a - S b)
  clear_value S
  simp only [Fin.sum_univ_four, map_add, map_sub, LinearMap.add_apply, LinearMap.sub_apply] at h2 p ⊢
  --> h2 : (RB (S 0)) (S 0) + (RB (S 1)) (S 1) + (RB (S 2)) (S 2) + (RB (S 3)) (S 3) ≤ …
  --> p : ∀ (a b : Fin 4), 0 ≤ (RB (S a)) (S a) - (RB (S b)) (S a) - ((RB (S a)) (S b) - (RB (S b)) (S b))
  --> ⊢ 0 ≤ -1 * ((RB (S 0)) (S 0) + (RB (S 1)) (S 0) + (RB (S 2)) (S 0) + (RB (S 3)) (S 0) + ((RB (S 0)) (S 1) + (RB (S 1)) (S 1) + (RB (S 2)) (S 1) + (RB (S 3)) (S 1)) + ((RB (S 0)) (S 2) + (RB (S 1)) (S 2) + (RB (S 2)) (S 2) + (RB (S 3)) (S 2)) + ((RB (S 0)) (S 3) + (RB (S 1)) (S 3) + (RB (S 2)) (S 3) + (RB (S 3)) (S 3))) + …
  linarith [p 0 1, p 0 2, p 0 3, p 1 2, p 1 3, p 2 3]

end Many
end HP
end
/-! The two-body problem: the certificate's matrices bound the many-body energy. -/
noncomputable section
namespace HP
section Quant
open Finset MeasureTheory ComplexConjugate Function Numerics
open scoped InnerProductSpace
variable {N : ℕ}

lemma ten_Ten (F : FactQ0) {a c K : ℕ} (h : a < gL ∧ c < gL ∧ a + c < gK) (t : Tri a c K) : Ten a c K (ten a c K) := by
  have := (((F a h.1 c h.2.1).neg_resolve_left h.2.2).2.2 K (by have := t.1; omega)).neg_resolve_left t
  --> this : ∀ m < 2 * K + 1, ∀ p < 2 * a + 1, ∀ r < 2 * c + 1, (↑p + 1) * ten a c K m (p + 1) r - upN (2 * c) r * ten a c K m p (r - 1) = upN (2 * K) m * ten a c K (m - 1) p r ∧ upN (2 * a) p * ten a c K m (p - 1) r - (↑r + 1) * ten a c K m p (r + 1) = (↑m + 1) * ten a c K (m + 1) p r
  exact ⟨fun _ _ _ h => if_pos h, fun m p r _ _ _ => (this m (by omega) p (by omega) r (by omega)).1,
    fun m p r _ _ _ => (this m (by omega) p (by omega) r (by omega)).2⟩
lemma gker_eq (a b c d K : ℕ) : gker K (ten a c K) (ten d b K) = gkN a b c d K := by
  funext p q r s
  --> p q r s : ℕ  ⊢ gker K (ten a c K) (ten d b K) p q r s = gkN a b c d K p q r s
  simp only [gkN, ← mem_range]; rw [← sum_ite_eq' (range (2 * K + 1)) _ fun m => wtN K m * ten a c K m p r * ten d b K m s q]
  --> ⊢ … = ∑ x ∈ range (2 * K + 1), if x = p + c + K - (r + a) then wtN K x * ten a c K x p r * ten d b K x s q else 0
  refine sum_congr rfl fun m _ => ?_
  --> m : ℕ;  x✝ : m ∈ range (2 * K + 1)
  --> ⊢ wt K m * ten a c K m p r * ten d b K m s q = if m = p + c + K - (r + a) then wtN K m * ten a c K m p r * ten d b K m s q else 0
  split_ifs with h; /-> h : m = p + c + K - (r + a)  ⊢ wt K m * ten a c K m p r * ten d b K m s q = wtN K m * ten a c K m p r * ten d b K m s q -/ rfl
  --> h : ¬m = p + c + K - (r + a)  ⊢ wt K m * ten a c K m p r * ten d b K m s q = 0
  rw [ten, if_pos (by omega)]; /-> ⊢ wt K m * 0 * ten d b K m s q = 0 -/ simp

abbrev O2 (E : ℕ) : Finset St := Orb E ×ˢ Orb E
abbrev Has (n : ℕ) (o : St) : Prop := (o.1.2 < gL ∧ o.2.2 < gL ∧ o.1.2 + o.2.2 < gK) ∧ gHas n o.1.1 o.1.2 o.2.1 o.2.2 = 1
abbrev Both (n : ℕ) (o v : St) : Prop := Has n o ∧ Has n v ∧ (o.1.2 + o.2.2) % 2 = (v.1.2 + v.2.2) % 2
abbrev Op (n K : ℕ) (o : St) : Prop := Has n o ∧ Tri o.1.2 o.2.2 K ∧ gPos n K o.1.1 o.1.2 o.2.1 o.2.2 < gSize n K ((o.1.2 + o.2.2) % 2)
def GM (n h K : ℕ) (o v : St) : ℝ := gM n h K o.1.1 o.1.2 o.2.1 o.2.2 v.1.1 v.1.2 v.2.1 v.2.2
lemma GM_def (n h K : ℕ) (o v : St) : GM n h K o v = if Op n K o ∧ Op n K v ∧ (o.1.2 + o.2.2) % 2 = (v.1.2 + v.2.2) % 2 then
    gEntry n h K ((o.1.2 + o.2.2) % 2) (gPos n K o.1.1 o.1.2 o.2.1 o.2.2) (gPos n K v.1.1 v.1.2 v.2.1 v.2.2) else 0 := by
  unfold GM gM; congr!
lemma GM_cases (n K : ℕ) (o v : St) : (∀ h, GM n h K o v = 0) ∨ Both n o v ∧ Tri o.1.2 o.2.2 K ∧ Tri v.1.2 v.2.2 K := by
  by_cases e : Op n K o ∧ Op n K v ∧ (o.1.2 + o.2.2) % 2 = (v.1.2 + v.2.2) % 2
  --> e : Op n K o ∧ Op n K v ∧ (o.1.2 + o.2.2) % 2 = (v.1.2 + v.2.2) % 2
  · exact .inr ⟨⟨e.1.1, e.2.1.1, e.2.2⟩, e.1.2.1, e.2.1.2.1⟩
  --> e : ¬(Op n K o ∧ Op n K v ∧ (o.1.2 + o.2.2) % 2 = (v.1.2 + v.2.2) % 2)
  · exact .inl fun h => by rw [GM_def, if_neg e]
lemma GM_pos (F : FactQ1) {n h K : ℕ} (hn : n < nC) (hh : h < 2) (hK : K < gK) (S : Finset St) : Pos S (GM n h K) := by
  have P := fun p hp => Pos.pull (show Pos _ _ from F n hn h hh K hK p hp) S (fun o => gPos n K o.1.1 o.1.2 o.2.1 o.2.2)
    (fun o => Op n K o ∧ (o.1.2 + o.2.2) % 2 = p) fun o _ e => mem_range.2 (e.2 ▸ e.1.2.2)
  --> P : ∀ p < 2, Pos S fun i j => if (Op n K i ∧ (i.1.2 + i.2.2) % 2 = p) ∧ Op n K j ∧ (j.1.2 + j.2.2) % 2 = p then gEntry n h K p (gPos n K i.1.1 i.1.2 i.2.1 i.2.2) (gPos n K j.1.1 j.1.2 j.2.1 j.2.2) else 0
  refine ((P 0 (by omega)).add (P 1 (by omega))).congr fun o _ v _ => ?_
  --> o : St;  x✝¹ : o ∈ S;  v : St;  x✝ : v ∈ S
  --> ⊢ ((if (Op n K o ∧ (o.1.2 + o.2.2) % 2 = 0) ∧ Op n K v ∧ (v.1.2 + v.2.2) % 2 = 0 then gEntry n h K 0 (gPos n K o.1.1 o.1.2 o.2.1 o.2.2) (gPos n K v.1.1 v.1.2 v.2.1 v.2.2) else 0) + if (Op n K o ∧ (o.1.2 + o.2.2) % 2 = 1) ∧ Op n K v ∧ (v.1.2 + v.2.2) % 2 = 1 then gEntry n h K 1 (gPos n K o.1.1 o.1.2 o.2.1 o.2.2) (gPos n K v.1.1 v.1.2 v.2.1 v.2.2) else 0) = GM n h K o v
  rw [GM_def]
  --> ⊢ … = if Op n K o ∧ Op n K v ∧ (o.1.2 + o.2.2) % 2 = (v.1.2 + v.2.2) % 2 then gEntry n h K ((o.1.2 + o.2.2) % 2) (gPos n K o.1.1 o.1.2 o.2.1 o.2.2) (gPos n K v.1.1 v.1.2 v.2.1 v.2.2) else 0
  by_cases a : Op n K o; swap; /-> a : ¬Op n K o -/ simp only [a, false_and, if_false, add_zero]
  --> a : Op n K o
  by_cases b : Op n K v; swap; /-> b : ¬Op n K v -/ simp only [b, false_and, and_false, if_false, add_zero]
  --> b : Op n K v
  simp only [eq_true a, eq_true b]
  --> ⊢ ((if (True ∧ (o.1.2 + o.2.2) % 2 = 0) ∧ True ∧ (v.1.2 + v.2.2) % 2 = 0 then … else 0) + if (True ∧ (o.1.2 + o.2.2) % 2 = 1) ∧ True ∧ (v.1.2 + v.2.2) % 2 = 1 then … else 0) = if True ∧ True ∧ … then … else 0
  rcases Nat.mod_two_eq_zero_or_one (o.1.2 + o.2.2) with c | c <;>
    rcases Nat.mod_two_eq_zero_or_one (v.1.2 + v.2.2) with d | d <;> simp [c, d]

def Aop (f : NN N) (K m : ℕ) (o : St) (i : Fin N) : NN N :=
  ∑ p ∈ box o.1.2 o.2.2, ten o.1.2 o.2.2 K m p.1 p.2 • Kop i (phi osc (o.1, p.1)) (phi osc (o.2, p.2)) f
lemma Sw_Aop (f : NN N) (K m : ℕ) (o : St) (i j k : Fin N) : Sw j k (Aop f K m o i) = Aop (Sw j k f) K m o (Equiv.swap j k i) := by
  simp only [Aop, map_sum, LinearMap.map_smul_of_tower, Sw_Kop]
lemma Aop_sum (f g : NN N) (K : ℕ) (o v : St) (i j : Fin N) :
    ∑ m ∈ range (2 * K + 1), wt K m * RB (Aop f K m o i) (Aop g K m v j) =
    ∑ p ∈ box o.1.2 v.2.2, ∑ r ∈ box o.2.2 v.1.2, gker K (ten o.1.2 o.2.2 K) (ten v.1.2 v.2.2 K) p.1 p.2 r.1 r.2 *
      RB (Kop i (phi osc (o.1, p.1)) (phi osc (o.2, r.1)) f) (Kop j (phi osc (v.1, r.2)) (phi osc (v.2, p.2)) g) := by
  simp only [Aop, LinearMap.map_sum₂]; simp only [map_sum, mul_sum, gker, ← sum_product' (box _ _) (box _ _)]
  rw [sum_comm]
  refine sum_nbij' (fun x => ((x.1.1, x.2.2), x.1.2, x.2.1)) (fun x => ((x.1.1, x.2.1), x.2.2, x.1.2)) ?_ ?_ (fun _ _ => rfl) (fun _ _ => rfl) ?_
  --> ⊢ ∀ a ∈ box o.1.2 o.2.2 ×ˢ box v.1.2 v.2.2, ((a.1.1, a.2.2), a.1.2, a.2.1) ∈ box o.1.2 v.2.2 ×ˢ box o.2.2 v.1.2
  · simp only [mem_product, mem_box]; /-> ⊢ ∀ (a : (ℕ × ℕ) × ℕ × ℕ), (a.1.1 ≤ 2 * o.1.2 ∧ a.1.2 ≤ 2 * o.2.2) ∧ a.2.1 ≤ 2 * v.1.2 ∧ a.2.2 ≤ 2 * v.2.2 → (a.1.1 ≤ 2 * o.1.2 ∧ a.2.2 ≤ 2 * v.2.2) ∧ a.1.2 ≤ 2 * o.2.2 ∧ a.2.1 ≤ 2 * v.1.2 -/ omega
  --> ⊢ ∀ a ∈ box o.1.2 v.2.2 ×ˢ box o.2.2 v.1.2, ((a.1.1, a.2.1), a.2.2, a.1.2) ∈ box o.1.2 o.2.2 ×ˢ box v.1.2 v.2.2
  · simp only [mem_product, mem_box]; /-> ⊢ ∀ (a : (ℕ × ℕ) × ℕ × ℕ), (a.1.1 ≤ 2 * o.1.2 ∧ a.1.2 ≤ 2 * v.2.2) ∧ a.2.1 ≤ 2 * o.2.2 ∧ a.2.2 ≤ 2 * v.1.2 → (a.1.1 ≤ 2 * o.1.2 ∧ a.2.1 ≤ 2 * o.2.2) ∧ a.2.2 ≤ 2 * v.1.2 ∧ a.1.2 ≤ 2 * v.2.2 -/ omega
  · intro x _; simp only [sum_mul, map_smul, LinearMap.smul_apply, smul_eq_mul]; /-> x : (ℕ × ℕ) × ℕ × ℕ;  a✝ : x ∈ box o.1.2 o.2.2 ×ˢ box v.1.2 v.2.2  ⊢ (long) -/ exact sum_congr rfl fun _ _ => by ring

def yy (i j : Fin N) (f : NN N) (L m : ℕ) (α : St) : NN N := cpl α.1.2 α.2.2 L m fun p q => An osc i (α.1, p) (An osc j (α.2, q) f)
lemma yy_zero (i j : Fin N) (f : NN N) {L : ℕ} (m : ℕ) {α : St} (h : ¬Tri α.1.2 α.2.2 L) : yy i j f L m α = 0 := if_neg h
lemma yy_swap {i j : Fin N} (h : i ≠ j) (f : NN N) (L m : ℕ) (α : St) :
    yy j i f L m α = (-1 : ℝ) ^ (α.1.2 + α.2.2 - L) • yy i j f L m α.swap := by
  rw [yy, yy, Prod.fst_swap, Prod.snd_swap, ← cpl_swap]; /-> ⊢ (cpl α.1.2 α.2.2 L m fun p q => (An osc j (α.1, p)) ((An osc i (α.2, q)) f)) = cpl α.1.2 α.2.2 L m fun p q => (An osc i (α.2, q)) ((An osc j (α.1, p)) f) -/ simp only [An, Kop_comm h]
lemma yy_Sw {i j : Fin N} (h : i ≠ j) (f : NN N) : yy i j (Sw i j f) = yy j i f := by
  funext L m α; unfold yy An; congr; funext p q
  --> L m : ℕ;  α : St;  p q : ℕ
  --> ⊢ (Kop i oo (phi osc (α.1, p))) ((Kop j oo (phi osc (α.2, q))) ((Sw i j) f)) = (Kop j oo (phi osc (α.1, p))) ((Kop i oo (phi osc (α.2, q))) f)
  have := Sw_Kop i j j oo (phi osc (α.1, p)) (Kop i oo (phi osc (α.2, q)) f)
  --> this : (Sw i j) ((Kop j oo (phi osc (α.1, p))) ((Kop i oo (phi osc (α.2, q))) f)) = (Kop ((Equiv.swap i j) j) oo (phi osc (α.1, p))) ((Sw i j) ((Kop i oo (phi osc (α.2, q))) f))
  rw [Sw_Kop i j i, Equiv.swap_apply_left, Equiv.swap_apply_right] at this
  --> this : … = (Kop i oo (phi osc (α.1, p))) ((Kop j oo (phi osc (α.2, q))) ((Sw i j) f))
  rw [← this]; ext x
  --> x : Cf N
  --> ⊢ fn ((Sw i j) ((Kop j oo (phi osc (α.1, p))) ((Kop i oo (phi osc (α.2, q))) f))) x = fn ((Kop j oo (phi osc (α.1, p))) ((Kop i oo (phi osc (α.2, q))) f)) x
  have e : up2 (x ∘ Equiv.swap i j) j i = up2 x j i := by
    funext p k; simp only [up2, update_apply, comp_apply, Equiv.swap_apply_def]; /-> this : (Sw i j) ((Kop j oo (phi osc (α.1, p✝))) ((Kop i oo (phi osc (α.2, q))) f)) = (Kop i oo (phi osc (α.1, p✝))) …;  p : Space × Space;  k : Fin N  ⊢ (if k = i then p.2 else if k = j then p.1 else x (if k = i then j else if k = j then i else k)) = if k = i then p.2 else if k = j then p.1 else x k -/ split_ifs <;> rfl
  rw [fn_Sw, Kop_two h.symm, Kop_two h.symm, e]; /-> ⊢ fn oo ((x ∘ ⇑(Equiv.swap i j)) j) * fn oo ((x ∘ ⇑(Equiv.swap i j)) i) * ∫ (p_1 : Space × Space), fn f (up2 x j i p_1) * ((starRingEnd ℂ) (fn (phi osc (α.1, p)) p_1.1) * (starRingEnd ℂ) (fn (phi osc (α.2, q)) p_1.2)) = fn oo (x j) * fn oo (x i) * ∫ (p_1 : Space × Space), fn f (up2 x j i p_1) * ((starRingEnd ℂ) (fn (phi osc (α.1, p)) p_1.1) * (starRingEnd ℂ) (fn (phi osc (α.2, q)) p_1.2)) -/ simp only [comp_apply, Equiv.swap_apply_left, Equiv.swap_apply_right, mul_comm (fn oo (x i))]
/-- The sum over total angular momenta and their components. -/
def SL (E : ℕ) : (ℕ → ℕ → ℝ) →ₗ[ℝ] ℝ where
  toFun g := ∑ L ∈ range (2 * E + 1), ∑ m ∈ range (2 * L + 1), om L m * g L m
  map_add' _ _ := by simp [mul_add, sum_add_distrib]
  map_smul' _ _ := by simp [mul_sum, mul_left_comm]
lemma SL_sum {ι : Type} (E : ℕ) (S : Finset ι) (g : ι → ℕ → ℕ → ℝ) : ∑ i ∈ S, SL E (g i) = SL E fun L m => ∑ i ∈ S, g i L m := by
  rw [← map_sum]; congr 1; ext; /-> ⊢ (∑ x ∈ S, g x) x✝¹ x✝ = ∑ i ∈ S, g i x✝¹ x✝ -/ simp
lemma SL_mul (E : ℕ) (c : ℝ) (g : ℕ → ℕ → ℝ) : c * SL E g = SL E fun L m => c * g L m := ((SL E).map_smul c g).symm
lemma SL_add (E : ℕ) (f g : ℕ → ℕ → ℝ) : SL E f + SL E g = SL E fun L m => f L m + g L m := ((SL E).map_add f g).symm

lemma Aop_two (F : FactQ0) {n E : ℕ} (h K : ℕ) {o v : St} (ho : o ∈ O2 E) (hv : v ∈ O2 E) (f g : NN N) {i j : Fin N} (e : i ≠ j) :
    GM n h K o v * ∑ m ∈ range (2 * K + 1), wt K m * RB (Aop f K m o i) (Aop g K m v j) = SL E fun L m =>
      GM n h K o v * (pandya (pIdx o.1.2 o.2.2) (pIdx v.1.2 v.2.2) L K * RB (yy i j g L m (o.1, v.2)) (yy i j f L m (o.2, v.1))) := by
  rw [← SL_mul]
  --> ⊢ … = GM n h K o v * (SL E) fun L m => … * …
  rcases GM_cases n K o v with z | ⟨⟨a, b, c⟩, t1, t2⟩
  --> z : ∀ (h : ℕ), GM n h K o v = 0
  · simp only [z, zero_mul]
  --> a : Has n o;  b : Has n v;  c : (o.1.2 + o.2.2) % 2 = (v.1.2 + v.2.2) % 2;  t1 : Tri o.1.2 o.2.2 K
  --> t2 : Tri v.1.2 v.2.2 K
  congr 1
  --> ⊢ ∑ m ∈ range (2 * K + 1), wt K m * (RB (Aop f K m o i)) (Aop g K m v j) = (SL E) fun L m => pandya (pIdx o.1.2 o.2.2) (pIdx v.1.2 v.2.2) L K * (RB (yy i j g L m (o.1, v.2))) (yy i j f L m (o.2, v.1))
  have r : ∀ a c d b, RB (Kop i (phi osc a) (phi osc c) f) (Kop j (phi osc d) (phi osc b) g) =
      RB (An osc i a (An osc j b g)) (An osc i c (An osc j d f)) := by
    intro a c d b; rw [RB_Kop, Kop_comm e, RB_symm, RB_Kop]; /-> a c d b : (ℕ × ℕ) × ℕ  ⊢ (RB ((Kop j oo (phi osc b)) ((Kop i oo (phi osc a)) g))) ((Kop j oo (phi osc d)) ((Kop i oo (phi osc c)) f)) = … -/ simp only [An, Kop_comm e]
  simp only [Aop_sum, r]
  --> ⊢ ∑ x ∈ box o.1.2 v.2.2, ∑ x_1 ∈ box o.2.2 v.1.2, gker K (ten o.1.2 o.2.2 K) (ten v.1.2 v.2.2 K) x.1 x.2 x_1.1 x_1.2 * (RB ((An osc i (o.1, x.1)) ((An osc j (v.2, x.2)) g))) ((An osc i (o.2, x_1.1)) ((An osc j (v.1, x_1.2)) f)) = …
  simp only [mem_product, mem_Orb] at ho hv
  --> ho : 2 * o.1.1 + o.1.2 ≤ E ∧ 2 * o.2.1 + o.2.2 ≤ E
  --> hv : 2 * v.1.1 + v.1.2 ≤ E ∧ 2 * v.2.1 + v.2.2 ≤ E
  rw [(gker_inv (ten_Ten F a.1 t1) (ten_Ten F b.1 t2)).form (n := 2 * E + 1) (by omega) RB
    (fun p q => An osc i (o.1, p) (An osc j (v.2, q) g)) (fun p q => An osc i (o.2, p) (An osc j (v.1, q) f))]
  --> ⊢ ∑ L ∈ range (2 * E + 1), ∑ m ∈ range (2 * L + 1), om L m * (red o.1.2 v.2.2 o.2.2 v.1.2 L (gker K (ten o.1.2 o.2.2 K) (ten v.1.2 v.2.2 K)) * (RB (cpl o.1.2 v.2.2 L m fun p q => (An osc i (o.1, p)) ((An osc j (v.2, q)) g))) (cpl o.2.2 v.1.2 L m fun p q => (An osc i (o.2, p)) ((An osc j (v.1, q)) f))) = …
  refine sum_congr rfl fun L _ => sum_congr rfl fun m _ => congrArg _ ?_
  --> L : ℕ;  x✝¹ : L ∈ range (2 * E + 1);  m : ℕ;  x✝ : m ∈ range (2 * L + 1)
  --> ⊢ … * … = (fun L m => …) L m
  by_cases t3 : Tri o.1.2 v.2.2 L; swap; /-> t3 : ¬Tri o.1.2 v.2.2 L -/ simp [yy, cpl, t3]
  --> t3 : Tri o.1.2 v.2.2 L
  by_cases t4 : Tri o.2.2 v.1.2 L; swap; /-> t4 : ¬Tri o.2.2 v.1.2 L -/ simp [yy, cpl, t4]
  --> t4 : Tri o.2.2 v.1.2 L
  refine congrArg (· * _) ?_
  --> ⊢ red o.1.2 v.2.2 o.2.2 v.1.2 L (gker K (ten o.1.2 o.2.2 K) (ten v.1.2 v.2.2 K)) = pandya (pIdx o.1.2 o.2.2) (pIdx v.1.2 v.2.2) L K
  obtain ⟨a1, a2, -⟩ := (F _ a.1.1 _ a.1.2.1).neg_resolve_left a.1.2.2
  --> a1 : pLab (pIdx o.1.2 o.2.2) 0 = o.1.2;  a2 : pLab (pIdx o.1.2 o.2.2) 1 = o.2.2
  obtain ⟨b1, b2, -⟩ := (F _ b.1.1 _ b.1.2.1).neg_resolve_left b.1.2.2
  --> b1 : pLab (pIdx v.1.2 v.2.2) 0 = v.1.2;  b2 : pLab (pIdx v.1.2 v.2.2) 1 = v.2.2
  rw [pandya, a1, a2, b1, b2, pandya0, if_pos ⟨c, t1, t2, t3, t4⟩, gker_eq]; /-> ⊢ red o.1.2 v.2.2 o.2.2 v.1.2 L (gkN o.1.2 v.2.2 o.2.2 v.1.2 K) = ∑ p ∈ range (o.1.2 + v.2.2 - L + 1), etaN o.1.2 v.2.2 (o.1.2 + v.2.2 - L) p * ∑ r ∈ range (o.2.2 + v.1.2 - L + 1), etaN o.2.2 v.1.2 (o.2.2 + v.1.2 - L) r * gkN o.1.2 v.2.2 o.2.2 v.1.2 K p (o.1.2 + v.2.2 - L - p) r (o.2.2 + v.1.2 - L - r) -/ rfl

lemma Aop_one (F : FactQ0) (ht : 0 < osc) {n : ℕ} (h K : ℕ) (o v : St) (f : NN N) (i : Fin N) :
    GM n h K o v * ∑ m ∈ range (2 * K + 1), wt K m * RB (Aop f K m o i) (Aop f K m v i) =
    if o.1 = v.1 then if o.2.2 = v.2.2 then GM n h K o v * (nuT o.1.1 o.1.2 * okN o.1.2 o.2.2 K) *
      ∑ k ∈ range (2 * o.2.2 + 1), bn (o.2, k) * RB (An osc i (o.2, k) f) (An osc i (v.2, k) f) else 0 else 0 := by
  rcases GM_cases n K o v with z | ⟨⟨h1, h2, -⟩, t1, t2⟩
  --> z : ∀ (h : ℕ), GM n h K o v = 0
  · simp [z]
  --> h1 : Has n o;  h2 : Has n v;  t1 : Tri o.1.2 o.2.2 K;  t2 : Tri v.1.2 v.2.2 K
  generalize GM n h K o v = G
  --> G : ℝ  ⊢ G * … = if o.1 = v.1 then if o.2.2 = v.2.2 then G * … * … else 0 else 0
  obtain ⟨a, c⟩ := o; obtain ⟨d, b⟩ := v
  --> a c : ℕ × ℕ;  h1 : Has n (a, c);  t1 : Tri (a, c).1.2 (a, c).2.2 K;  d b : ℕ × ℕ;  h2 : Has n (d, b)
  --> t2 : Tri (d, b).1.2 (d, b).2.2 K
  --> ⊢ G * ∑ m ∈ range (2 * K + 1), wt K m * (RB (Aop f K m (a, c) i)) (Aop f K m (d, b) i) = if (a, c).1 = (d, b).1 then if (a, c).2.2 = (d, b).2.2 then G * (nuT (a, c).1.1 (a, c).1.2 * okN (a, c).1.2 (a, c).2.2 K) * ∑ k ∈ range (2 * (a, c).2.2 + 1), bn ((a, c).2, k) * (RB ((An osc i ((a, c).2, k)) f)) ((An osc i ((d, b).2, k)) f) else 0 else 0
  have r : ∀ p ∈ box a.2 b.2, ∀ r ∈ box c.2 d.2, RB (Kop i (phi osc (a, p.1)) (phi osc (c, r.1)) f) (Kop i (phi osc (d, r.2)) (phi osc (b, p.2)) f) =
      if a = d then if p.1 = r.2 then nuT a.1 a.2 / (2 * a.2).factorial * wt a.2 p.1 * RB (An osc i (c, r.1) f) (An osc i (b, p.2) f) else 0 else 0 := by
    intro p hp r hr
    --> p : ℕ × ℕ;  hp : p ∈ box a.2 b.2;  r : ℕ × ℕ;  hr : r ∈ box c.2 d.2
    rw [RB_Kop, Kop_Kop, phi_orth ht (a := (a, p.1)) (b := (d, r.2)) (mem_box.1 hp).1 (mem_box.1 hr).2, ← ite_and]; simp only [Prod.mk.injEq]
    --> ⊢ (RB ((Kop i oo (phi osc (c, r.1))) f)) ((if a = d ∧ p.1 = r.2 then ↑(nu osc a.1 a.2 / bn (a, p.1)) else 0) • (Kop i oo (phi osc (b, p.2))) f) = if a = d ∧ p.1 = r.2 then … else 0
    split_ifs; swap; /-> h✝ : ¬(a = d ∧ p.1 = r.2)  ⊢ (RB ((Kop i oo (phi osc (c, r.1))) f)) (0 • (Kop i oo (phi osc (b, p.2))) f) = 0 -/ simp
    --> h✝ : a = d ∧ p.1 = r.2  ⊢ … (↑(nu osc a.1 a.2 / bn (a, p.1)) • (Kop i oo (phi osc (b, p.2))) f) = …
    rw [Complex.coe_smul, map_smul, smul_eq_mul]; refine congrArg₂ (fun a b : ℝ => a * b) ?_ rfl
    --> ⊢ nu osc a.1 a.2 / bn (a, p.1) = nuT a.1 a.2 / ↑(2 * a.2).factorial * wt a.2 p.1
    simp only [bn]; rw [Nat.cast_choose ℝ (mem_box.1 hp).1, div_div_eq_mul_div, div_mul_eq_mul_div]; /-> ⊢ nu osc a.1 a.2 * (↑p.1.factorial * ↑(2 * a.2 - p.1).factorial) / ↑(2 * a.2).factorial = nuT a.1 a.2 * wt a.2 p.1 / ↑(2 * a.2).factorial -/ rfl
  rw [Aop_sum]; simp +contextual only [r]
  by_cases e : a = d; swap; /-> e : ¬a = d  ⊢ (long) -/ simp [e]
  --> e : a = d  ⊢ (long)
  subst e; simp only [if_true]
  --> h2 : Has n (a, b);  t2 : Tri (a, b).1.2 (a, b).2.2 K
  --> r : ∀ p ∈ box a.2 b.2, ∀ r ∈ box c.2 a.2, … ((Kop i (phi osc (a, r.2)) (phi osc (b, p.2))) f) = if a = a then … else 0
  --> ⊢ (G * ∑ x ∈ box a.2 b.2, ∑ x_1 ∈ box c.2 a.2, gker K (ten a.2 c.2 K) (ten a.2 b.2 K) x.1 x.2 x_1.1 x_1.2 * if x.1 = x_1.2 then nuT a.1 a.2 / ↑(2 * a.2).factorial * wt a.2 x_1.2 * (RB ((An osc i (c, x_1.1)) f)) ((An osc i (b, x.2)) f) else 0) = if c.2 = b.2 then G * (nuT a.1 a.2 * okN a.2 b.2 K) * ∑ x ∈ range (2 * b.2 + 1), bn (c, x) * (RB ((An osc i (c, x)) f)) ((An osc i (b, x)) f) else 0
  trans G * ∑ r ∈ range (2 * c.2 + 1), ∑ q ∈ range (2 * b.2 + 1), oker a.2 K (ten a.2 c.2 K) (ten a.2 b.2 K) r q *
    (nuT a.1 a.2 / (2 * a.2).factorial * RB (An osc i (c, r) f) (An osc i (b, q) f))
  --> ⊢ … = G * ∑ r ∈ range (2 * c.2 + 1), ∑ q ∈ range (2 * b.2 + 1), oker a.2 K (ten a.2 c.2 K) (ten a.2 b.2 K) r q * (nuT a.1 a.2 / ↑(2 * a.2).factorial * (RB ((An osc i (c, r)) f)) ((An osc i (b, q)) f))
  · congr 1; simp only [box, sum_product_right (range (2 * a.2 + 1)), sum_product (range (2 * c.2 + 1)), oker, sum_mul]
    rw [sum_comm (s := range (2 * c.2 + 1))]; refine sum_congr rfl fun q _ => ?_
    --> q : ℕ;  x✝ : q ∈ range (2 * b.2 + 1)  ⊢ (long)
    rw [sum_comm]; refine sum_congr rfl fun r _ => sum_congr rfl fun p hp => ?_
    --> r : ℕ;  x✝ : r ∈ range (2 * c.2 + 1);  p : ℕ;  hp : p ∈ range (2 * a.2 + 1)
    --> ⊢ (∑ x ∈ range (2 * a.2 + 1), gker K (ten a.2 c.2 K) (ten a.2 b.2 K) p q r x * if p = x then nuT a.1 a.2 / ↑(2 * a.2).factorial * wt a.2 x * … else 0) = wt a.2 p * gker K (ten a.2 c.2 K) (ten a.2 b.2 K) p q r p * (nuT a.1 a.2 / ↑(2 * a.2).factorial * (RB ((An osc i (c, r)) f)) ((An osc i (b, q)) f))
    simp only [mul_ite, mul_zero, sum_ite_eq, if_pos hp]; /-> ⊢ … * (nuT a.1 a.2 / ↑(2 * a.2).factorial * wt a.2 p * …) = wt a.2 p * gker K (ten a.2 c.2 K) (ten a.2 b.2 K) p q r p * (nuT a.1 a.2 / ↑(2 * a.2).factorial * (RB ((An osc i (c, r)) f)) ((An osc i (b, q)) f)) -/ ring
  --> ⊢ G * ∑ r ∈ range (2 * c.2 + 1), ∑ q ∈ range (2 * b.2 + 1), oker a.2 K (ten a.2 c.2 K) (ten a.2 b.2 K) r q * (nuT a.1 a.2 / ↑(2 * a.2).factorial * (RB ((An osc i (c, r)) f)) ((An osc i (b, q)) f)) = …
  obtain ⟨z, hz⟩ : ∃ z, z = oker a.2 K (ten a.2 c.2 K) (ten a.2 b.2 K) 0 0 := ⟨_, rfl⟩
  have : ∀ r ∈ range (2 * c.2 + 1), ∀ q ∈ range (2 * b.2 + 1), oker a.2 K (ten a.2 c.2 K) (ten a.2 b.2 K) r q =
      if c.2 = b.2 then z * dl (2 * c.2) r q else 0 := fun r hr q hq =>
    hz ▸ oker_eq (ten_Ten F h1.1 t1) (ten_Ten F h2.1 t2) (mem_range_succ_iff.1 hr) (mem_range_succ_iff.1 hq)
  simp +contextual only [this]; subst hz
  --> this : ∀ r ∈ range (2 * c.2 + 1), ∀ q ∈ range (2 * b.2 + 1), … = if c.2 = b.2 then oker a.2 K (ten a.2 c.2 K) (ten a.2 b.2 K) 0 0 * dl (2 * c.2) r q else 0
  --> ⊢ G * ∑ x ∈ range (2 * c.2 + 1), ∑ x_1 ∈ range (2 * b.2 + 1), (if c.2 = b.2 then oker a.2 K (ten a.2 c.2 K) (ten a.2 b.2 K) 0 0 * dl (2 * b.2) x x_1 else 0) * (nuT a.1 a.2 / ↑(2 * a.2).factorial * (RB ((An osc i (c, x)) f)) ((An osc i (b, x_1)) f)) = …
  by_cases e : c.2 = b.2; swap; /-> e : ¬c.2 = b.2 -/ simp [e]
  --> e : c.2 = b.2
  simp only [← e, if_true]; rw [mul_assoc]; congr 1; rw [mul_sum]; refine sum_congr rfl fun r hr => ?_
  --> r : ℕ;  hr : r ∈ range (2 * c.2 + 1)
  --> ⊢ ∑ x ∈ range (2 * c.2 + 1), oker a.2 K (ten a.2 c.2 K) (ten a.2 c.2 K) 0 0 * dl (2 * c.2) r x * (nuT a.1 a.2 / ↑(2 * a.2).factorial * (RB ((An osc i (c, r)) f)) ((An osc i (b, x)) f)) = nuT a.1 a.2 * okN a.2 c.2 K * (bn (c, r) * (RB ((An osc i (c, r)) f)) ((An osc i (b, r)) f))
  simp only [dl, mul_ite, ite_mul, mul_zero, zero_mul, sum_ite_eq, if_pos hr, oker, gker_eq, okN, bn, show wtN = wt from rfl]; /-> ⊢ (∑ x ∈ range (2 * a.2 + 1), wt a.2 x * gkN a.2 c.2 c.2 a.2 K x 0 0 x) * ↑((2 * c.2).choose r) * (nuT a.1 a.2 / ↑(2 * a.2).factorial * …) = nuT a.1 a.2 * ((∑ x ∈ range (2 * a.2 + 1), wt a.2 x * gkN a.2 c.2 c.2 a.2 K x 0 0 x) / ↑(2 * a.2).factorial) * (↑((2 * c.2).choose r) * (RB ((An osc i (c, r)) f)) ((An osc i (b, r)) f)) -/ ring

lemma sum_Orb (E : ℕ) (f : ℕ × ℕ → ℝ) : ∑ a ∈ Orb E, f a = ∑ a ∈ range (E / 2 + 1), ∑ b ∈ range (E + 1 - 2 * a), f (a, b) :=
  sum_finset_product _ _ (fun a => range (E + 1 - 2 * a)) (by simp [mem_Orb]; /-> ⊢ ∀ (a b : ℕ), 2 * a + b ≤ E ↔ a ≤ E / 2 ∧ b < E + 1 - 2 * a -/ omega)
def SK (E : ℕ) (k : St → St → ℝ) (y z : St → NN N) : ℝ := ∑ α ∈ O2 E, ∑ β ∈ O2 E, k α β * RB (y α) (z β)
def G2 (n L : ℕ) (s t : ℝ) (α β : St) : ℝ := gTwo n L s t α.1.1 α.1.2 β.1.1 β.1.2 β.2.1 β.2.2 α.2.1 α.2.2
def GS (n h : ℕ) (f g : NN N) (i j : Fin N) : ℝ := ∑ o ∈ O2 (rE n), ∑ v ∈ O2 (rE n), ∑ K ∈ range gK,
  GM n h K o v * ∑ m ∈ range (2 * K + 1), wt K m * RB (Aop f K m o i) (Aop g K m v j)
lemma GS_two (F : FactQ0) (n : ℕ) (s t : ℝ) (f g : NN N) {i j : Fin N} (e : i ≠ j) :
    s * GS n 0 f g i j + t * GS n 1 f g i j = SL (rE n) fun L m => SK (rE n) (G2 n L s t) (yy i j g L m) (yy i j f L m) := by
  have := fun h => sum_congr (s₁ := O2 (rE n)) rfl fun o ho => sum_congr (s₁ := O2 (rE n)) rfl fun v hv =>
    sum_congr (s₁ := range gK) rfl fun K _ => Aop_two (n := n) F h K ho hv f g e
  --> this : ∀ (h : ℕ), ∑ o ∈ O2 (rE n), ∑ v ∈ O2 (rE n), ∑ K ∈ range gK, GM n h K o v * ∑ m ∈ range (2 * K + 1), wt K m * (RB (Aop f K m o i)) (Aop g K m v j) = ∑ o ∈ O2 (rE n), ∑ v ∈ O2 (rE n), ∑ K ∈ range gK, (SL (rE n)) fun L m => GM n h K o v * (pandya (pIdx o.1.2 o.2.2) (pIdx v.1.2 v.2.2) L K * (RB (yy i j g L m (o.1, v.2))) (yy i j f L m (o.2, v.1)))
  simp only [GS, this, SL_sum, SL_mul, SL_add]; congr 1; funext L m
  --> L m : ℕ  ⊢ (long)
  simp only [SK, mul_sum, ← sum_add_distrib, ← sum_product' (O2 _) (O2 _)]
  refine sum_nbij' (fun x => ((x.1.1, x.2.2), x.1.2, x.2.1)) (fun x => ((x.1.1, x.2.1), x.2.2, x.1.2)) ?_ ?_ (fun _ _ => rfl) (fun _ _ => rfl) ?_
  --> ⊢ ∀ a ∈ O2 (rE n) ×ˢ O2 (rE n), ((a.1.1, a.2.2), a.1.2, a.2.1) ∈ O2 (rE n) ×ˢ O2 (rE n)
  · simp only [mem_product]; /-> ⊢ ∀ (a : St × St), (a.1.1 ∈ Orb (rE n) ∧ a.1.2 ∈ Orb (rE n)) ∧ a.2.1 ∈ Orb (rE n) ∧ a.2.2 ∈ Orb (rE n) → (a.1.1 ∈ Orb (rE n) ∧ a.2.2 ∈ Orb (rE n)) ∧ a.1.2 ∈ Orb (rE n) ∧ a.2.1 ∈ Orb (rE n) -/ tauto
  --> ⊢ ∀ a ∈ O2 (rE n) ×ˢ O2 (rE n), ((a.1.1, a.2.1), a.2.2, a.1.2) ∈ O2 (rE n) ×ˢ O2 (rE n)
  · simp only [mem_product]; /-> ⊢ ∀ (a : St × St), (a.1.1 ∈ Orb (rE n) ∧ a.1.2 ∈ Orb (rE n)) ∧ a.2.1 ∈ Orb (rE n) ∧ a.2.2 ∈ Orb (rE n) → (a.1.1 ∈ Orb (rE n) ∧ a.2.1 ∈ Orb (rE n)) ∧ a.2.2 ∈ Orb (rE n) ∧ a.1.2 ∈ Orb (rE n) -/ tauto
  rintro ⟨o, v⟩ -
  --> o v : St  ⊢ (long)
  simp only [G2, gTwo]; split_ifs with b
  --> b : ((o.1.2 < gL ∧ o.2.2 < gL ∧ o.1.2 + o.2.2 < gK) ∧ gHas n o.1.1 o.1.2 o.2.1 o.2.2 = 1) ∧ ((v.1.2 < gL ∧ v.2.2 < gL ∧ v.1.2 + v.2.2 < gK) ∧ gHas n v.1.1 v.1.2 v.2.1 v.2.2 = 1) ∧ (o.1.2 + o.2.2) % 2 = (v.1.2 + v.2.2) % 2
  --> ⊢ (long)
  · rw [sum_mul]; exact sum_congr rfl fun _ _ => by unfold GM; /-> x✝ : x✝¹ ∈ range gK  ⊢ (long) -/ ring
  --> b : ¬(((o.1.2 < gL ∧ o.2.2 < gL ∧ o.1.2 + o.2.2 < gK) ∧ gHas n o.1.1 o.1.2 o.2.1 o.2.2 = 1) ∧ ((v.1.2 < gL ∧ v.2.2 < gL ∧ v.1.2 + v.2.2 < gK) ∧ gHas n v.1.1 v.1.2 v.2.1 v.2.2 = 1) ∧ (o.1.2 + o.2.2) % 2 = (v.1.2 + v.2.2) % 2)
  --> ⊢ ∑ x ∈ range gK, (s * (GM n 0 x o v * (pandya (pIdx o.1.2 o.2.2) (pIdx v.1.2 v.2.2) L x * (RB (yy i j g L m (o.1, v.2))) (yy i j f L m (o.2, v.1)))) + t * (GM n 1 x o v * (pandya (pIdx o.1.2 o.2.2) (pIdx v.1.2 v.2.2) L x * (RB (yy i j g L m (o.1, v.2))) (yy i j f L m (o.2, v.1))))) = 0 * (RB (yy i j g L m (o.1, v.2))) (yy i j f L m (o.2, v.1))
  · simp [fun K => (GM_cases n K o v).resolve_right fun h => b h.1]
lemma GS_one (F : FactQ0) (ht : 0 < osc) (n : ℕ) (f : NN N) (i : Fin N) :
    GS n 0 f f i i + 15 * GS n 1 f f i i = Q1 osc (rE n) (gOne n) i f := by
  simp only [GS, Aop_one F ht, Q1, QF_eq, mul_sum (a := (15:ℝ)), ← sum_add_distrib, sum_product_right]
  refine sum_congr rfl fun c _ => ?_
  --> c : ℕ × ℕ;  x✝ : c ∈ Orb (rE n)  ⊢ (long)
  rw [sum_comm]; refine sum_congr rfl fun b _ => ?_
  --> b : ℕ × ℕ;  x✝ : b ∈ Orb (rE n)  ⊢ (long)
  by_cases e : c.2 = b.2; swap; /-> e : ¬c.2 = b.2  ⊢ (long) -/ simp [e, dg]
  --> e : c.2 = b.2  ⊢ (long)
  generalize ∑ k ∈ range (2 * c.2 + 1), bn (c, k) * RB (An osc i (c, k) f) (An osc i (b, k) f) = R
  --> R : ℝ
  --> ⊢ ∑ x ∈ Orb (rE n), ∑ x_1 ∈ Orb (rE n), ∑ x_2 ∈ range gK, ((if x = x_1 then if c.2 = b.2 then GM n 0 x_2 (x, c) (x_1, b) * (nuT x.1 x.2 * okN x.2 c.2 x_2) * R else 0 else 0) + 15 * if x = x_1 then if c.2 = b.2 then GM n 1 x_2 (x, c) (x_1, b) * (nuT x.1 x.2 * okN x.2 c.2 x_2) * R else 0 else 0) = dg (gOne n) c b * R
  rw [sum_congr rfl fun a ha => sum_eq_single_of_mem a ha fun d _ h => by simp [Ne.symm h], sum_Orb]
  --> ⊢ ∑ a ∈ range (rE n / 2 + 1), ∑ b_1 ∈ range (rE n + 1 - 2 * a), ∑ x ∈ range gK, ((if (a, b_1) = (a, b_1) then if c.2 = b.2 then GM n 0 x ((a, b_1), c) ((a, b_1), b) * (nuT (a, b_1).1 (a, b_1).2 * okN (a, b_1).2 c.2 x) * R else 0 else 0) + 15 * if (a, b_1) = (a, b_1) then if c.2 = b.2 then GM n 1 x ((a, b_1), c) ((a, b_1), b) * (nuT (a, b_1).1 (a, b_1).2 * okN (a, b_1).2 c.2 x) * R else 0 else 0) = dg (gOne n) c b * R
  simp only [dg, if_pos e, if_true, gOne, sum_mul]
  refine sum_congr rfl fun a _ => sum_congr rfl fun l _ => ?_
  --> a : ℕ;  x✝¹ : a ∈ range (rE n / 2 + 1);  l : ℕ;  x✝ : l ∈ range (rE n + 1 - 2 * a)  ⊢ (long)
  split_ifs with h
  --> h : ((l < gL ∧ c.2 < gL ∧ l + c.2 < gK) ∧ gHas n a l c.1 c.2 = 1) ∧ ((l < gL ∧ c.2 < gL ∧ l + c.2 < gK) ∧ gHas n a l b.1 c.2 = 1) ∧ True
  --> ⊢ ∑ x ∈ range gK, (GM n 0 x ((a, l), c) ((a, l), b) * (nuT a l * okN l c.2 x) * R + 15 * (GM n 1 x ((a, l), c) ((a, l), b) * (nuT a l * okN l c.2 x) * R)) = (∑ K ∈ range gK, (gM n 0 K a l c.1 c.2 a l b.1 c.2 + 15 * gM n 1 K a l c.1 c.2 a l b.1 c.2) * (nuT a l * okN l c.2 K)) * R
  · rw [sum_mul]; /-> ⊢ … = ∑ i ∈ range gK, (gM n 0 i a l c.1 c.2 a l b.1 c.2 + 15 * gM n 1 i a l c.1 c.2 a l b.1 c.2) * (nuT a l * okN l c.2 i) * R -/ exact sum_congr rfl fun _ _ => by simp only [GM, ← e]; /-> x✝ : x✝¹ ∈ range gK  ⊢ gM n 0 x✝¹ a l c.1 c.2 a l b.1 c.2 * (nuT a l * okN l c.2 x✝¹) * R + 15 * (gM n 1 x✝¹ a l c.1 c.2 a l b.1 c.2 * (nuT a l * okN l c.2 x✝¹) * R) = (gM n 0 x✝¹ a l c.1 c.2 a l b.1 c.2 + 15 * gM n 1 x✝¹ a l c.1 c.2 a l b.1 c.2) * (nuT a l * okN l c.2 x✝¹) * R -/ ring
  --> h : ¬(((l < gL ∧ c.2 < gL ∧ l + c.2 < gK) ∧ gHas n a l c.1 c.2 = 1) ∧ ((l < gL ∧ c.2 < gL ∧ l + c.2 < gK) ∧ gHas n a l b.1 c.2 = 1) ∧ True)
  --> ⊢ ∑ x ∈ range gK, (GM n 0 x ((a, l), c) ((a, l), b) * (nuT a l * okN l c.2 x) * R + 15 * (GM n 1 x ((a, l), c) ((a, l), b) * (nuT a l * okN l c.2 x) * R)) = 0 * R
  · simp [fun K => (GM_cases n K ((a, l), c) ((a, l), b)).resolve_right fun g => h (by simpa only [Both, Has, ← e] using g.1)]

lemma G_cond (F0 : FactQ0) (F1 : FactQ1) (ht : 0 < osc) {n : ℕ} (hn : n < nC) (f : NN N)
    (hf : ∀ j k, j ≠ k → sp j = sp k → Sw j k f = -f) :
    0 ≤ ∑ i, (Q1 osc (rE n) (gOne n) i f + ∑ j ∈ univ.erase i, SL (rE n) fun L m =>
      SK (rE n) (G2 n L 1 (-1)) (yy i j f L m) (yy i j f L m) + SK (rE n) (G2 n L 0 (-4)) (yy j i f L m) (yy i j f L m)) := by
  have P : ∀ h < 2, 0 ≤ ∑ i, ((if h = 0 then 1 else 15) * GS n h f f i i + ∑ j ∈ univ.erase i,
      ((if h = 0 then 1 else -1) * GS n h f f i j + (if h = 0 then 0 else -4) * GS n h f (Sw i j f) i j)) := by
    intro h hh
    --> h : ℕ;  hh : h < 2
    let Λ : (St → St → ℕ → ℕ → ℝ) →ₗ[ℝ] ℝ :=
      { toFun g := ∑ o ∈ O2 (rE n), ∑ v ∈ O2 (rE n), ∑ K ∈ range gK, GM n h K o v * ∑ m ∈ range (2 * K + 1), wt K m * g o v K m
        map_add' _ _ := by simp only [Pi.add_apply, mul_add, sum_add_distrib]
        map_smul' c _ := by simp only [Pi.smul_apply, smul_eq_mul, RingHom.id_apply, mul_sum, mul_left_comm c] }
    have e : ∀ g i j, GS n h f g i j = Λ fun o v K m => RB (Aop f K m o i) (Aop g K m v j) := fun _ _ _ => rfl
    have : 0 ≤ Λ fun o v K m => GB h (Aop f K m o) (Aop f K m v) := by
      refine (sum_nonneg (s := range gK) fun K hK => sum_nonneg (s := range (2 * K + 1)) fun m _ => mul_nonneg (a := wt K m) (by unfold wt; /-> K : ℕ;  hK : K ∈ range gK;  m : ℕ;  x✝ : m ∈ range (2 * K + 1)  ⊢ 0 ≤ ↑m.factorial * ↑(2 * K - m).factorial -/ positivity)
        ((GM_pos F1 hn hh (mem_range.1 hK) (O2 (rE n))).tr (gram_pos (GB h) _ (Aop f K m) fun x => GB_pos _ _ fun i j k a b => ?_)
        fun _ _ => GB_symm _ _ _)).trans_eq ?_
      --> K : ℕ;  hK : K ∈ range gK;  m : ℕ;  x✝ : m ∈ range (2 * K + 1);  x : St → ℝ;  i j k : Fin N
      --> a : j ≠ k;  b : sp j = sp k
      --> ⊢ (Sw j k) ((∑ i ∈ O2 (rE n), x i • Aop f K m i) i) = -(∑ i ∈ O2 (rE n), x i • Aop f K m i) ((Equiv.swap j k) i)
      · simp only [Finset.sum_apply, Pi.smul_apply, map_sum, LinearMap.map_smul_of_tower, Sw_Aop, hf j k a b]
        --> ⊢ ∑ x_1 ∈ O2 (rE n), x x_1 • Aop (-f) K m x_1 ((Equiv.swap j k) i) = -∑ x_1 ∈ O2 (rE n), x x_1 • Aop f K m x_1 ((Equiv.swap j k) i)
        simp only [Aop, map_neg, smul_neg, sum_neg_distrib]
      --> ⊢ ∑ i ∈ range gK, ∑ i_1 ∈ range (2 * i + 1), wt i i_1 * ∑ i_2 ∈ O2 (rE n), ∑ j ∈ O2 (rE n), GM n h i i_2 j * ((GB h) (Aop f i i_1 i_2)) (Aop f i i_1 j) = …
      · simp only [Λ, LinearMap.coe_mk, AddHom.coe_mk, ← sum_product' (O2 _) (O2 _), mul_sum]
        --> ⊢ ∑ x ∈ range gK, ∑ x_1 ∈ range (2 * x + 1), ∑ i ∈ O2 (rE n) ×ˢ O2 (rE n), wt x x_1 * (GM n h x i.1 i.2 * ((GB h) (Aop f x x_1 i.1)) (Aop f x x_1 i.2)) = ∑ x ∈ O2 (rE n) ×ˢ O2 (rE n), ∑ x_1 ∈ range gK, ∑ x_2 ∈ range (2 * x_1 + 1), GM n h x_1 x.1 x.2 * (wt x_1 x_2 * ((GB h) (Aop f x_1 x_2 x.1)) (Aop f x_1 x_2 x.2))
        rw [sum_congr rfl fun _ _ => sum_comm, sum_comm]; /-> ⊢ ∑ y ∈ O2 (rE n) ×ˢ O2 (rE n), ∑ x ∈ range gK, ∑ x_1 ∈ range (2 * x + 1), wt x x_1 * (GM n h x y.1 y.2 * ((GB h) (Aop f x x_1 y.1)) (Aop f x x_1 y.2)) = … -/ simp only [mul_left_comm]
    clear_value Λ
    simp only [e, ← smul_eq_mul, ← Λ.map_smul, ← Λ.map_add, ← map_sum Λ]
    --> ⊢ 0 ≤ Λ (∑ x, (((if h = 0 then 1 else 15) • fun o v K m => (RB (Aop f K m o x)) (Aop f K m v x)) + ∑ x_1 ∈ univ.erase x, (((if h = 0 then 1 else -1) • fun o v K m => (RB (Aop f K m o x)) (Aop f K m v x_1)) + (if h = 0 then 0 else -4) • fun o v K m => (RB (Aop f K m o x)) (Aop ((Sw x x_1) f) K m v x_1))))
    refine this.trans_eq (congrArg _ ?_); funext o v K m
    --> o v : St;  K m : ℕ  ⊢ ((GB h) (Aop f K m o)) (Aop f K m v) = … o v K m
    simp only [GB_def, Finset.sum_apply, Pi.add_apply, Pi.smul_apply, smul_eq_mul, Sw_Aop, Equiv.swap_apply_left]
  refine (add_nonneg (P 0 (by omega)) (P 1 (by omega))).trans_eq ?_
  --> ⊢ ∑ i, ((if 0 = 0 then 1 else 15) * GS n 0 f f i i + ∑ j ∈ univ.erase i, ((if 0 = 0 then 1 else -1) * GS n 0 f f i j + (if 0 = 0 then 0 else -4) * GS n 0 f ((Sw i j) f) i j)) + ∑ i, ((if 1 = 0 then 1 else 15) * GS n 1 f f i i + ∑ j ∈ univ.erase i, ((if 1 = 0 then 1 else -1) * GS n 1 f f i j + (if 1 = 0 then 0 else -4) * GS n 1 f ((Sw i j) f) i j)) = …
  rw [← sum_add_distrib]; refine sum_congr rfl fun i _ => ?_
  --> i : Fin N;  x✝ : i ∈ univ  ⊢ … + … + … = Q1 osc (rE n) (gOne n) i f + …
  simp only [if_true, one_ne_zero, if_false]
  --> ⊢ 1 * GS n 0 f f i i + ∑ x ∈ univ.erase i, (1 * GS n 0 f f i x + 0 * GS n 0 f ((Sw i x) f) i x) + (15 * GS n 1 f f i i + ∑ x ∈ univ.erase i, (-1 * GS n 1 f f i x + -4 * GS n 1 f ((Sw i x) f) i x)) = …
  rw [add_add_add_comm, ← sum_add_distrib, one_mul, GS_one F0 ht]; congr 1; refine sum_congr rfl fun j hj => ?_
  --> j : Fin N;  hj : j ∈ univ.erase i
  --> ⊢ 1 * GS n 0 f f i j + 0 * GS n 0 f ((Sw i j) f) i j + (-1 * GS n 1 f f i j + -4 * GS n 1 f ((Sw i j) f) i j) = …
  have e := (ne_of_mem_erase hj).symm
  --> e : i ≠ j
  rw [add_add_add_comm, GS_two F0 _ _ _ _ _ e, GS_two F0 _ _ _ _ _ e, SL_add, yy_Sw e]

def OK (L : ℕ) (F : ℕ × ℕ → ℕ → ℕ → ℕ → ℝ) (α β : St) : ℝ :=
  if α.2 = β.2 then dg (F α.2) α.1 β.1 * (nrm α.1.2 α.2.2 L / nu osc α.2.1 α.2.2) else 0
lemma SK_OK (E L : ℕ) (F) (y : St → NN N) : SK E (OK L F) y y =
    ∑ e ∈ Orb E, ∑ a ∈ Orb E, ∑ b ∈ Orb E, dg (F e) a b * (nrm a.2 e.2 L / nu osc e.1 e.2) * RB (y (a, e)) (y (b, e)) := by
  rw [SK, sum_product_right]; refine sum_congr rfl fun e he => sum_congr rfl fun a _ => ?_
  --> e : ℕ × ℕ;  he : e ∈ Orb E;  a : ℕ × ℕ;  x✝ : a ∈ Orb E
  --> ⊢ ∑ β ∈ O2 E, OK L F (a, e) β * (RB (y (a, e))) (y β) = …
  simp only [sum_product, OK, ite_mul, zero_mul, sum_ite_eq, if_pos he]
lemma Q2_eq (E : ℕ) (F) (i j : Fin N) (f : NN N) : Q2 osc E F (fun a b => An osc i a (An osc j b f)) =
    SL E fun L m => SK E (OK L fun _ => F) (yy i j f L m) (yy i j f L m) := by
  simp only [SK_OK, ← SL_sum, Q2, sum_Ix, QF_eq]; refine sum_congr rfl fun e he => ?_
  --> e : ℕ × ℕ;  he : e ∈ Orb E
  --> ⊢ ∑ k ∈ range (2 * e.2 + 1), iw osc (e, k) * ∑ a ∈ Orb E, ∑ b ∈ Orb E, dg F a b * ∑ k_1 ∈ range (2 * a.2 + 1), bn (a, k_1) * (RB ((An osc i (a, k_1)) ((An osc j (e, k)) f))) ((An osc i (b, k_1)) ((An osc j (e, k)) f)) = ∑ x ∈ Orb E, ∑ i_1 ∈ Orb E, (SL E) fun L m => dg F x i_1 * (nrm x.2 e.2 L / nu osc e.1 e.2) * (RB (yy i j f L m (x, e))) (yy i j f L m (i_1, e))
  simp only [mul_sum]; rw [sum_comm]; refine sum_congr rfl fun a ha => ?_
  --> a : ℕ × ℕ;  ha : a ∈ Orb E
  --> ⊢ ∑ x ∈ range (2 * e.2 + 1), ∑ x_1 ∈ Orb E, ∑ i_1 ∈ range (2 * a.2 + 1), iw osc (e, x) * (dg F a x_1 * (bn (a, i_1) * (RB ((An osc i (a, i_1)) ((An osc j (e, x)) f))) ((An osc i (x_1, i_1)) ((An osc j (e, x)) f)))) = ∑ i_1 ∈ Orb E, (SL E) fun L m => dg F a i_1 * (nrm a.2 e.2 L / nu osc e.1 e.2) * (RB (yy i j f L m (a, e))) (yy i j f L m (i_1, e))
  rw [sum_comm]; refine sum_congr rfl fun b _ => ?_
  --> b : ℕ × ℕ;  x✝ : b ∈ Orb E
  --> ⊢ ∑ x ∈ range (2 * e.2 + 1), ∑ i_1 ∈ range (2 * a.2 + 1), iw osc (e, x) * (dg F a b * (bn (a, i_1) * … ((An osc i (b, i_1)) ((An osc j (e, x)) f)))) = (SL E) fun L m => dg F a b * (nrm a.2 e.2 L / nu osc e.1 e.2) * (RB (yy i j f L m (a, e))) (yy i j f L m (b, e))
  simp only [div_eq_inv_mul, mul_assoc, ← SL_mul]
  --> ⊢ … = dg F a b * ((nu osc e.1 e.2)⁻¹ * (SL E) fun L m => nrm a.2 e.2 L * …)
  by_cases h : a.2 = b.2; swap; /-> h : ¬a.2 = b.2 -/ simp [dg, h]
  --> h : a.2 = b.2
  rw [mem_Orb] at he ha
  --> he : 2 * e.1 + e.2 ≤ E;  ha : 2 * a.1 + a.2 ≤ E
  have := id_form (a := a.2) (b := e.2) (n := 2 * E + 1) (by omega) RB (fun p q => An osc i (a, p) (An osc j (e, q) f))
    (fun p q => An osc i (b, p) (An osc j (e, q) f))
  --> this : ∑ p ∈ box a.2 e.2, ↑((2 * a.2).choose p.1) * ↑((2 * e.2).choose p.2) * (RB ((An osc i (a, p.1)) ((An osc j (e, p.2)) f))) ((An osc i (b, p.1)) ((An osc j (e, p.2)) f)) = ∑ L ∈ range (2 * E + 1), ∑ m ∈ range (2 * L + 1), om L m * (nrm a.2 e.2 L * (RB (cpl a.2 e.2 L m fun p q => (An osc i (a, p)) ((An osc j (e, q)) f))) (cpl a.2 e.2 L m fun p q => (An osc i (b, p)) ((An osc j (e, q)) f)))
  simp only [SL, LinearMap.coe_mk, AddHom.coe_mk, yy, ← h]; rw [← this]
  --> ⊢ … = dg F a b * ((nu osc e.1 e.2)⁻¹ * ∑ p ∈ box a.2 e.2, ↑((2 * a.2).choose p.1) * ↑((2 * e.2).choose p.2) * (RB ((An osc i (a, p.1)) ((An osc j (e, p.2)) f))) ((An osc i (b, p.1)) ((An osc j (e, p.2)) f)))
  simp only [box, sum_product_right, mul_sum, iw, bn]
  --> ⊢ ∑ x ∈ range (2 * e.2 + 1), ∑ i_1 ∈ range (2 * a.2 + 1), ↑((2 * e.2).choose x) / nu osc e.1 e.2 * (dg F a b * (↑((2 * a.2).choose i_1) * …)) = ∑ x ∈ range (2 * e.2 + 1), ∑ i_1 ∈ range (2 * a.2 + 1), dg F a b * ((nu osc e.1 e.2)⁻¹ * (↑((2 * a.2).choose i_1) * ↑((2 * e.2).choose x) * (RB ((An osc i (a, i_1)) ((An osc j (e, x)) f))) ((An osc i (b, i_1)) ((An osc j (e, x)) f))))
  exact sum_congr rfl fun _ _ => sum_congr rfl fun _ _ => by ring
lemma dg_pos {E : ℕ} {F : ℕ → ℕ → ℕ → ℝ} (h : ∀ l < E + 1, Pos (range ((E - l) / 2 + 1)) (F l)) : Pos (Orb E) (dg F) := by
  intro x
  --> x : ℕ × ℕ → ℝ  ⊢ 0 ≤ ∑ i ∈ Orb E, ∑ j ∈ Orb E, x i * dg F i j * x j
  refine (sum_nonneg (s := range (E + 1)) fun l hl => (h l (mem_range.1 hl)).pull (Orb E) Prod.fst (·.2 = l)
    (fun a ha e => by rw [mem_Orb] at ha; rw [mem_range]; omega) x).trans_eq ?_
  --> ⊢ ∑ i ∈ range (E + 1), ∑ i_1 ∈ Orb E, ∑ j ∈ Orb E, x i_1 * (fun i_2 j => if i_2.2 = i ∧ j.2 = i then F i i_2.1 j.1 else 0) i_1 j * x j = …
  rw [sum_comm]; refine sum_congr rfl fun a ha => ?_
  --> a : ℕ × ℕ;  ha : a ∈ Orb E
  --> ⊢ ∑ x_1 ∈ range (E + 1), ∑ j ∈ Orb E, x a * (fun i j => if i.2 = x_1 ∧ j.2 = x_1 then F x_1 i.1 j.1 else 0) a j * x j = ∑ j ∈ Orb E, x a * dg F a j * x j
  rw [sum_eq_single_of_mem a.2 (by rw [mem_Orb] at ha; rw [mem_range]; omega) fun l _ e => by simp [e.symm]]
  --> ⊢ ∑ j ∈ Orb E, x a * (fun i j => if i.2 = a.2 ∧ j.2 = a.2 then F a.2 i.1 j.1 else 0) a j * x j = ∑ j ∈ Orb E, x a * dg F a j * x j
  simp only [dg, true_and, eq_comm (a := a.2)]
lemma OK_le (ht : 0 < osc) {E : ℕ} (L : ℕ) {F G : ℕ × ℕ → ℕ → ℕ → ℕ → ℝ} (y : St → NN N)
    (h : ∀ e ∈ Orb E, ∀ l < E + 1, Pos (range ((E - l) / 2 + 1)) fun i j => F e l i j - G e l i j) :
    SK E (OK L G) y y ≤ SK E (OK L F) y y := by
  simp only [SK_OK]; refine sum_le_sum fun e he => ?_
  --> e : ℕ × ℕ;  he : e ∈ Orb E
  --> ⊢ ∑ a ∈ Orb E, ∑ b ∈ Orb E, dg (G e) a b * (nrm a.2 e.2 L / nu osc e.1 e.2) * (RB (y (a, e))) (y (b, e)) ≤ ∑ a ∈ Orb E, ∑ b ∈ Orb E, dg (F e) a b * (nrm a.2 e.2 L / nu osc e.1 e.2) * (RB (y (a, e))) (y (b, e))
  rw [← sub_nonneg]; simp only [← sum_sub_distrib]
  --> ⊢ 0 ≤ ∑ x ∈ Orb E, ∑ x_1 ∈ Orb E, (dg (F e) x x_1 * (nrm x.2 e.2 L / nu osc e.1 e.2) * (RB (y (x, e))) (y (x_1, e)) - dg (G e) x x_1 * (nrm x.2 e.2 L / nu osc e.1 e.2) * (RB (y (x, e))) (y (x_1, e)))
  refine ((dg_pos (h e he)).vec fun a => √(nrm a.2 e.2 L / nu osc e.1 e.2) • y (a, e)).trans_eq
    (sum_congr rfl fun a _ => sum_congr rfl fun b _ => ?_)
  --> a : ℕ × ℕ;  x✝¹ : a ∈ Orb E;  b : ℕ × ℕ;  x✝ : b ∈ Orb E
  --> ⊢ dg (fun l i j => F e l i j - G e l i j) a b * (RB (√(nrm a.2 e.2 L / nu osc e.1 e.2) • y (a, e))) (√(nrm b.2 e.2 L / nu osc e.1 e.2) • y (b, e)) = dg (F e) a b * (nrm a.2 e.2 L / nu osc e.1 e.2) * (RB (y (a, e))) (y (b, e)) - dg (G e) a b * (nrm a.2 e.2 L / nu osc e.1 e.2) * (RB (y (a, e))) (y (b, e))
  simp only [dg]; split_ifs with g; swap; /-> g : ¬a.2 = b.2  ⊢ 0 * … = 0 * (nrm a.2 e.2 L / nu osc e.1 e.2) * (RB (y (a, e))) (y (b, e)) - 0 * (nrm a.2 e.2 L / nu osc e.1 e.2) * (RB (y (a, e))) (y (b, e)) -/ simp
  --> g : a.2 = b.2
  --> ⊢ (F e a.2 a.1 b.1 - G e a.2 a.1 b.1) * … = F e a.2 a.1 b.1 * (nrm a.2 e.2 L / nu osc e.1 e.2) * (RB (y (a, e))) (y (b, e)) - G e a.2 a.1 b.1 * (nrm a.2 e.2 L / nu osc e.1 e.2) * (RB (y (a, e))) (y (b, e))
  simp only [map_smul, LinearMap.smul_apply, smul_eq_mul, ← g]
  --> ⊢ (F e a.2 a.1 b.1 - G e a.2 a.1 b.1) * (√(nrm a.2 e.2 L / nu osc e.1 e.2) * (√(nrm a.2 e.2 L / nu osc e.1 e.2) * (RB (y (a, e))) (y (b, e)))) = …
  rw [← mul_assoc (√_), Real.mul_self_sqrt (div_nonneg (nrm_nonneg _ _ _) (nu_pos ht _ _).le)]; /-> ⊢ (F e a.2 a.1 b.1 - G e a.2 a.1 b.1) * (nrm a.2 e.2 L / nu osc e.1 e.2 * (RB (y (a, e))) (y (b, e))) = … -/ ring

def RX (n L : ℕ) (e : ℕ × ℕ) (l : ℕ) : ℕ → ℕ → ℝ := relX n ((qMax n L + 2 - (l + (2 * e.1 + e.2))) / 2) l
def RK (n L : ℕ) (α β : St) : ℝ := if en α ≤ qMax n L ∧ en β ≤ qMax n L then
  relK n L (en α) (en β) (mCol L α.1.1 α.1.2 α.2.1 α.2.2) (mCol L β.1.1 β.1.2 β.2.1 β.2.2) else 0
lemma RX_supp {n L : ℕ} {γ δ : St} (h : ¬(γ.2.1 = δ.2.1 ∧ γ.2.2 = δ.2.2 ∧ γ.1.2 = δ.1.2 ∧ γ.1.1 ≤ δ.1.1 ∧ en δ ≤ qMax n L)) :
    OK L (RX n L) γ δ = 0 := by
  simp only [OK, dg, RX, relX, Prod.ext_iff, en] at h ⊢; /-> h : ¬(γ.2.1 = δ.2.1 ∧ γ.2.2 = δ.2.2 ∧ γ.1.2 = δ.1.2 ∧ γ.1.1 ≤ δ.1.1 ∧ 2 * δ.1.1 + δ.1.2 + (2 * δ.2.1 + δ.2.2) ≤ qMax n L)  ⊢ (if γ.2.1 = δ.2.1 ∧ γ.2.2 = δ.2.2 then (if γ.1.2 = δ.1.2 then if γ.1.1 ≤ δ.1.1 ∧ δ.1.1 < (qMax n L + 2 - (γ.1.2 + (2 * γ.2.1 + γ.2.2))) / 2 then qRel n γ.1.2 ((qMax n L + 2 - (γ.1.2 + (2 * γ.2.1 + γ.2.2))) / 2) γ.1.1 δ.1.1 else 0 else 0) * (nrm γ.1.2 γ.2.2 L / nu osc γ.2.1 γ.2.2) else 0) = 0 -/ split_ifs <;> first | omega | simp
lemma RK_eq (FM : FactM0) (F : FactQ3) {n L : ℕ} (hM : qMax n L ≤ mM L) (α β : St) (t : Tri α.1.2 α.2.2 L) :
    RK n L α β = ∑ γ ∈ Sh (en α) L, ∑ δ ∈ Sh (en β) L, UU L γ α * OK L (RX n L) γ δ * UU L δ β := by
  rw [RK, relK, ← ite_and]; split_ifs with h; swap
  --> h : ¬((en α ≤ qMax n L ∧ en β ≤ qMax n L) ∧ en α ≤ en β ∧ en α % 2 = en β % 2)
  --> ⊢ 0 = ∑ γ ∈ Sh (en α) L, ∑ δ ∈ Sh (en β) L, UU L γ α * OK L (RX n L) γ δ * UU L δ β
  · refine (sum_eq_zero fun γ a => sum_eq_zero fun δ b => ?_).symm
    --> γ : St;  a : γ ∈ Sh (en α) L;  δ : St;  b : δ ∈ Sh (en β) L
    --> ⊢ UU L γ α * OK L (RX n L) γ δ * UU L δ β = 0
    rw [RX_supp, mul_zero, zero_mul]; rw [← (mem_Sh.1 a).2, ← (mem_Sh.1 b).2] at h; simp only [en] at h ⊢; /-> h : ¬((2 * γ.1.1 + γ.1.2 + (2 * γ.2.1 + γ.2.2) ≤ qMax n L ∧ 2 * δ.1.1 + δ.1.2 + (2 * δ.2.1 + δ.2.2) ≤ qMax n L) ∧ 2 * γ.1.1 + γ.1.2 + (2 * γ.2.1 + γ.2.2) ≤ 2 * δ.1.1 + δ.1.2 + (2 * δ.2.1 + δ.2.2) ∧ (2 * γ.1.1 + γ.1.2 + (2 * γ.2.1 + γ.2.2)) % 2 = (2 * δ.1.1 + δ.1.2 + (2 * δ.2.1 + δ.2.2)) % 2)  ⊢ ¬(γ.2.1 = δ.2.1 ∧ γ.2.2 = δ.2.2 ∧ γ.1.2 = δ.1.2 ∧ γ.1.1 ≤ δ.1.1 ∧ 2 * δ.1.1 + δ.1.2 + (2 * δ.2.1 + δ.2.2) ≤ qMax n L) -/ omega
  --> h : (en α ≤ qMax n L ∧ en β ≤ qMax n L) ∧ en α ≤ en β ∧ en α % 2 = en β % 2
  --> ⊢ ∑ j ∈ range (mSize (en α) L), mU (mBase (en α) L + j) (mCol L α.1.1 α.1.2 α.2.1 α.2.2) * relT n L (en α) ((en β - en α) / 2) j * mU (relR L (en α) ((en β - en α) / 2) j) (mCol L β.1.1 β.1.2 β.2.1 β.2.2) = …
  have hT : mM L ≤ mTop := min_le_right _ _
  have hL : L ≤ en α := by have := t.1; unfold en; /-> this : L ≤ α.1.2 + α.2.2  ⊢ L ≤ 2 * α.1.1 + α.1.2 + (2 * α.2.1 + α.2.2) -/ omega
  obtain ⟨F1, F2⟩ := F L (by omega)
  --> F2 : ∀ a < mTop + 1, ∀ b < mTop + 1, ∀ c < mTop + 1, ∀ d < mTop + 1, ¬((L ≤ b + d ∧ b ≤ d + L ∧ d ≤ b + L) ∧ 2 * a + b + (2 * c + d) ≤ mM L) ∨ mCol L a b c d < mSize (2 * a + b + (2 * c + d)) L
  replace F1 := F1 (en α) (by omega)
  have lt : ∀ γ ∈ Sh (en α) L, mCol L γ.1.1 γ.1.2 γ.2.1 γ.2.2 < mSize (en α) L := by
    intro γ hγ
    --> γ : St;  hγ : γ ∈ Sh (en α) L
    obtain ⟨a, b⟩ := mem_Sh.1 hγ
    --> a : Tri γ.1.2 γ.2.2 L;  b : en γ = en α
    have c : en γ ≤ mM L := by omega
    rw [← b]; unfold en at c
    --> c : 2 * γ.1.1 + γ.1.2 + (2 * γ.2.1 + γ.2.2) ≤ mM L  ⊢ mCol L γ.1.1 γ.1.2 γ.2.1 γ.2.2 < mSize (en γ) L
    exact (F2 _ (by omega) _ (by omega) _ (by omega) _ (by omega)).neg_resolve_left ⟨a, c⟩
  have lab := fun (γ : St) (a : Tri γ.1.2 γ.2.2 L) (c : 2 * γ.1.1 + γ.1.2 + (2 * γ.2.1 + γ.2.2) ≤ mM L) =>
    ((FM L (by omega) γ.1.1 (by omega) γ.1.2 (by omega) γ.2.1 (by omega) γ.2.2 (by omega)).neg_resolve_left ⟨a, c⟩).1
  --> lab : ∀ (γ : St), Tri γ.1.2 γ.2.2 L → 2 * γ.1.1 + γ.1.2 + (2 * γ.2.1 + γ.2.2) ≤ mM L → mLab (midx L γ.1.1 γ.1.2 γ.2.1 γ.2.2) 0 = γ.1.1 ∧ mLab (midx L γ.1.1 γ.1.2 γ.2.1 γ.2.2) 1 = γ.1.2 ∧ mLab (midx L γ.1.1 γ.1.2 γ.2.1 γ.2.2) 2 = γ.2.1 ∧ mLab (midx L γ.1.1 γ.1.2 γ.2.1 γ.2.2) 3 = γ.2.2 ∧ mLab (midx L γ.1.1 γ.1.2 γ.2.1 γ.2.2) 4 = L
  refine (sum_nbij' (fun γ : St => mCol L γ.1.1 γ.1.2 γ.2.1 γ.2.2)
    (fun j => ((mLab (mBase (en α) L + j) 0, mLab (mBase (en α) L + j) 1), mLab (mBase (en α) L + j) 2, mLab (mBase (en α) L + j) 3))
    (fun γ h => mem_range.2 (lt γ h)) (fun j h => mem_Sh.2 (F1 j (mem_range.1 h)).1) (fun γ hγ => ?_)
    (fun j h => (F1 j (mem_range.1 h)).2) fun γ hγ => ?_).symm <;> obtain ⟨a, b⟩ := mem_Sh.1 hγ
  --> γ : St;  hγ : γ ∈ Sh (en α) L;  a : Tri γ.1.2 γ.2.2 L;  b : en γ = en α
  --> ⊢ ((mLab (mBase (en α) L + mCol L γ.1.1 γ.1.2 γ.2.1 γ.2.2) 0, mLab (mBase (en α) L + mCol L γ.1.1 γ.1.2 γ.2.1 γ.2.2) 1), mLab (mBase (en α) L + mCol L γ.1.1 γ.1.2 γ.2.1 γ.2.2) 2, mLab (mBase (en α) L + mCol L γ.1.1 γ.1.2 γ.2.1 γ.2.2) 3) = γ
  · have c : en γ ≤ mM L := by omega
    rw [← b]
    --> ⊢ ((mLab (mBase (en γ) L + mCol L γ.1.1 γ.1.2 γ.2.1 γ.2.2) 0, mLab (mBase (en γ) L + mCol L γ.1.1 γ.1.2 γ.2.1 γ.2.2) 1), mLab (mBase (en γ) L + mCol L γ.1.1 γ.1.2 γ.2.1 γ.2.2) 2, mLab (mBase (en γ) L + mCol L γ.1.1 γ.1.2 γ.2.1 γ.2.2) 3) = γ
    obtain ⟨e1, e2, e3, e4, -⟩ := lab γ a c
    --> e1 : mLab (midx L γ.1.1 γ.1.2 γ.2.1 γ.2.2) 0 = γ.1.1
    --> e2 : mLab (midx L γ.1.1 γ.1.2 γ.2.1 γ.2.2) 1 = γ.1.2
    --> e3 : mLab (midx L γ.1.1 γ.1.2 γ.2.1 γ.2.2) 2 = γ.2.1
    --> e4 : mLab (midx L γ.1.1 γ.1.2 γ.2.1 γ.2.2) 3 = γ.2.2
    exact Prod.ext (Prod.ext e1 e2) (Prod.ext e3 e4)
  --> γ : St;  hγ : γ ∈ Sh (en α) L;  a : Tri γ.1.2 γ.2.2 L;  b : en γ = en α
  --> ⊢ … = mU (mBase (en α) L + mCol L γ.1.1 γ.1.2 γ.2.1 γ.2.2) (mCol L α.1.1 α.1.2 α.2.1 α.2.2) * relT n L (en α) ((en β - en α) / 2) (mCol L γ.1.1 γ.1.2 γ.2.1 γ.2.2) * mU (relR L (en α) ((en β - en α) / 2) (mCol L γ.1.1 γ.1.2 γ.2.1 γ.2.2)) (mCol L β.1.1 β.1.2 β.2.1 β.2.2)
  rw [relT, relR, if_pos (lt γ hγ), if_pos ⟨lt γ hγ, by omega⟩]
  generalize hk : (en β - en α) / 2 = k
  --> k : ℕ;  hk : (en β - en α) / 2 = k  ⊢ (long)
  have hk' : en β = en γ + 2 * k := by omega
  rw [← b, hk', sum_eq_single_of_mem ((γ.1.1 + k, γ.1.2), γ.2) (mem_Sh.2 ⟨a, by simp only [en]; /-> ⊢ 2 * (γ.1.1 + k) + γ.1.2 + (2 * γ.2.1 + γ.2.2) = 2 * γ.1.1 + γ.1.2 + (2 * γ.2.1 + γ.2.2) + 2 * k -/ omega⟩)]
  · have := lab γ a (show en γ ≤ mM L by omega); unfold midx at this
    simp only [OK, dg, if_true, en, this]; /-> ⊢ UU L γ α * (RX n L γ.2 γ.1.2 γ.1.1 (γ.1.1 + k) * (nrm γ.1.2 γ.2.2 L / nu osc γ.2.1 γ.2.2)) * UU L ((γ.1.1 + k, γ.1.2), γ.2) β = mU (mBase (2 * γ.1.1 + γ.1.2 + (2 * γ.2.1 + γ.2.2)) L + mCol L γ.1.1 γ.1.2 γ.2.1 γ.2.2) (mCol L α.1.1 α.1.2 α.2.1 α.2.2) * relW n L k γ.1.1 γ.1.2 γ.2.1 γ.2.2 * mU (midx L (γ.1.1 + k) γ.1.2 γ.2.1 γ.2.2) (mCol L β.1.1 β.1.2 β.2.1 β.2.2) -/ rfl
  --> ⊢ ∀ b ∈ Sh (en γ + 2 * k) L, b ≠ ((γ.1.1 + k, γ.1.2), γ.2) → UU L γ α * OK L (RX n L) γ b * UU L b β = 0
  · intro δ hδ ne
    --> δ : (ℕ × ℕ) × ℕ × ℕ;  hδ : δ ∈ Sh (en γ + 2 * k) L;  ne : δ ≠ ((γ.1.1 + k, γ.1.2), γ.2)
    --> ⊢ UU L γ α * OK L (RX n L) γ δ * UU L δ β = 0
    have := (mem_Sh.1 hδ).2; simp only [en] at this
    --> this : 2 * δ.1.1 + δ.1.2 + (2 * δ.2.1 + δ.2.2) = 2 * γ.1.1 + γ.1.2 + (2 * γ.2.1 + γ.2.2) + 2 * k
    rw [RX_supp fun e => ne (by ext <;> simp only [] <;> omega), mul_zero, zero_mul]

lemma SK_rel (FM : FactM0) (F : FactQ3) {n L E : ℕ} (hM : qMax n L ≤ mM L) (hE : qMax n L ≤ E) {y z : St → NN N}
    (y0 : ∀ α, ¬Tri α.1.2 α.2.2 L → y α = 0) (z0 : ∀ α, ¬Tri α.1.2 α.2.2 L → z α = 0)
    (h : ∀ α, Tri α.1.2 α.2.2 L → en α ≤ mM L → z α = ∑ β ∈ Sh (en α) L, UU L α β • y β) :
    SK E (OK L (RX n L)) z z = SK E (RK n L) y y := by
  let S := {α ∈ O2 E | Tri α.1.2 α.2.2 L ∧ en α ≤ qMax n L}
  have hS : ∀ α, α ∈ S ↔ Tri α.1.2 α.2.2 L ∧ en α ≤ qMax n L := fun α => by
    --> α : St  ⊢ α ∈ S ↔ Tri α.1.2 α.2.2 L ∧ en α ≤ qMax n L
    rw [mem_filter, and_iff_right_iff_imp]; simp only [mem_product, mem_Orb, en]; /-> ⊢ Tri α.1.2 α.2.2 L ∧ 2 * α.1.1 + α.1.2 + (2 * α.2.1 + α.2.2) ≤ qMax n L → 2 * α.1.1 + α.1.2 ≤ E ∧ 2 * α.2.1 + α.2.2 ≤ E -/ omega
  have res : ∀ (k : St → St → ℝ) (y : St → NN N), (∀ α, ¬Tri α.1.2 α.2.2 L → y α = 0) →
      (∀ α β, ¬(en α ≤ qMax n L ∧ en β ≤ qMax n L) → k α β = 0) → SK E k y y = ∑ α ∈ S, ∑ β ∈ S, k α β * RB (y α) (y β) := by
    intro k y y0 k0
    --> y0✝ : ∀ (α : St), ¬Tri α.1.2 α.2.2 L → y✝ α = 0
    --> h : ∀ (α : St), Tri α.1.2 α.2.2 L → en α ≤ mM L → z α = ∑ β ∈ Sh (en α) L, UU L α β • y✝ β
    --> k : St → St → ℝ;  k0 : ∀ (α β : St), ¬(en α ≤ qMax n L ∧ en β ≤ qMax n L) → k α β = 0
    rw [SK, ← sum_product', ← sum_product' S]
    --> ⊢ ∑ x ∈ O2 E ×ˢ O2 E, k x.1 x.2 * (RB (y x.1)) (y x.2) = ∑ x ∈ S ×ˢ S, k x.1 x.2 * (RB (y x.1)) (y x.2)
    refine (sum_subset (product_subset_product (filter_subset _ _) (filter_subset _ _)) fun x _ hx => ?_).symm
    --> x : St × St;  x✝ : x ∈ O2 E ×ˢ O2 E
    --> hx : x ∉ {α ∈ O2 E | Tri α.1.2 α.2.2 L ∧ en α ≤ qMax n L} ×ˢ {α ∈ O2 E | Tri α.1.2 α.2.2 L ∧ en α ≤ qMax n L}
    --> ⊢ k x.1 x.2 * (RB (y x.1)) (y x.2) = 0
    by_cases a : Tri x.1.1.2 x.1.2.2 L; swap; /-> a : ¬Tri x.1.1.2 x.1.2.2 L -/ simp [y0 _ a]
    --> a : Tri x.1.1.2 x.1.2.2 L
    by_cases b : Tri x.2.1.2 x.2.2.2 L; swap; /-> b : ¬Tri x.2.1.2 x.2.2.2 L -/ simp [y0 _ b]
    --> b : Tri x.2.1.2 x.2.2.2 L
    rw [k0 _ _ fun e => hx (mem_product.2 ⟨(hS _).2 ⟨a, e.1⟩, (hS _).2 ⟨b, e.2⟩⟩), zero_mul]
  have sw : ∀ g : St → St → ℝ, ∑ γ ∈ S, ∑ α ∈ Sh (en γ) L, g γ α = ∑ α ∈ S, ∑ γ ∈ Sh (en α) L, g γ α := fun g =>
    sum_comm' fun a b => by simp only [hS, mem_Sh]; /-> g : St → St → ℝ;  a b : St  ⊢ (Tri a.1.2 a.2.2 L ∧ en a ≤ qMax n L) ∧ Tri b.1.2 b.2.2 L ∧ en b = en a ↔ (Tri a.1.2 a.2.2 L ∧ en a = en b) ∧ Tri b.1.2 b.2.2 L ∧ en b ≤ qMax n L -/ grind
  rw [res _ z z0 fun α β e => RX_supp (by simp only [en] at e ⊢; omega), res (RK n L) y y0 fun α β e => if_neg e]
  --> ⊢ ∑ α ∈ S, ∑ β ∈ S, OK L (RX n L) α β * (RB (z α)) (z β) = ∑ α ∈ S, ∑ β ∈ S, RK n L α β * (RB (y α)) (y β)
  trans ∑ γ ∈ S, ∑ α ∈ Sh (en γ) L, ∑ δ ∈ S, ∑ β ∈ Sh (en δ) L, UU L γ α * OK L (RX n L) γ δ * UU L δ β * RB (y α) (y β)
  --> ⊢ … = ∑ γ ∈ S, ∑ α ∈ Sh (en γ) L, ∑ δ ∈ S, ∑ β ∈ Sh (en δ) L, UU L γ α * OK L (RX n L) γ δ * UU L δ β * (RB (y α)) (y β)
  · refine sum_congr rfl fun γ a => ?_
    --> γ : St;  a : γ ∈ S  ⊢ ∑ β ∈ S, OK L (RX n L) γ β * (RB (z γ)) (z β) = …
    rw [sum_comm]; refine sum_congr rfl fun δ b => ?_
    --> δ : St;  b : δ ∈ S
    --> ⊢ OK L (RX n L) γ δ * (RB (z γ)) (z δ) = ∑ x ∈ Sh (en γ) L, ∑ β ∈ Sh (en δ) L, UU L γ x * OK L (RX n L) γ δ * UU L δ β * (RB (y x)) (y β)
    rw [hS] at a b
    --> a : Tri γ.1.2 γ.2.2 L ∧ en γ ≤ qMax n L;  b : Tri δ.1.2 δ.2.2 L ∧ en δ ≤ qMax n L
    rw [h γ a.1 (by omega), h δ b.1 (by omega), LinearMap.map_sum₂]
    --> ⊢ OK L (RX n L) γ δ * ∑ i ∈ Sh (en γ) L, (RB (UU L γ i • y i)) (∑ β ∈ Sh (en δ) L, UU L δ β • y β) = …
    simp only [map_sum, mul_sum, map_smul, LinearMap.smul_apply, smul_eq_mul]
    --> ⊢ ∑ x ∈ Sh (en γ) L, ∑ i ∈ Sh (en δ) L, OK L (RX n L) γ δ * (UU L δ i * (UU L γ x * (RB (y x)) (y i))) = …
    exact sum_congr rfl fun _ _ => sum_congr rfl fun _ _ => by ring
  --> ⊢ ∑ γ ∈ S, ∑ α ∈ Sh (en γ) L, ∑ δ ∈ S, ∑ β ∈ Sh (en δ) L, UU L γ α * OK L (RX n L) γ δ * UU L δ β * (RB (y α)) (y β) = …
  rw [sw]; refine sum_congr rfl fun α a => ?_
  --> α : St;  a : α ∈ S  ⊢ ∑ γ ∈ Sh (en α) L, … = …
  rw [sum_congr rfl fun _ _ => sw _, sum_comm]
  --> ⊢ ∑ y_1 ∈ S, ∑ x ∈ Sh (en α) L, ∑ γ ∈ Sh (en y_1) L, UU L x α * OK L (RX n L) x γ * UU L γ y_1 * (RB (y α)) (y y_1) = …
  simp only [RK_eq FM F hM α _ ((hS α).1 a).1, sum_mul]

def TK (n L : ℕ) (α β : St) : ℝ := total n L α.1.1 α.1.2 α.2.1 α.2.2 β.1.1 β.1.2 β.2.1 β.2.2
def OX (n L : ℕ) (t : ℝ) (e : ℕ × ℕ) (l i j : ℕ) : ℝ := oneX n (qCut n L l e.1 e.2) l i j + t * idN l i j
lemma TK_eq (n L : ℕ) (α β : St) : TK n L α β = RK n L α β + OK L (OX n L (qConst n)) α β + OK L (OX n L 0) α.swap β.swap
    - (2 * G2 n L 1 (-1) α β + (-1) ^ (α.2.2 + α.1.2 - L) * G2 n L 0 (-4) α.swap β + (-1) ^ (β.2.2 + β.1.2 - L) * G2 n L 0 (-4) α β.swap) := by
  have : ∀ t (α β : St), OK L (OX n L t) α β = oneK n L t α.1.1 α.1.2 α.2.1 α.2.2 β.1.1 β.1.2 β.2.1 β.2.2 := by
    intro t α β; simp only [OK, dg, oneK, ite_mul, zero_mul, ← ite_and, Prod.ext_iff, and_assoc]; /-> t : ℝ  ⊢ (if α.2.1 = β.2.1 ∧ α.2.2 = β.2.2 ∧ α.1.2 = β.1.2 then OX n L t α.2 α.1.2 α.1.1 β.1.1 * (nrm α.1.2 α.2.2 L / nu osc α.2.1 α.2.2) else 0) = if α.2.1 = β.2.1 ∧ α.2.2 = β.2.2 ∧ α.1.2 = β.1.2 then (oneX n (qCut n L α.1.2 α.2.1 α.2.2) α.1.2 α.1.1 β.1.1 + t * idN α.1.2 α.1.1 β.1.1) * (nrmN α.1.2 α.2.2 L / nuT α.2.1 α.2.2) else 0 -/ rfl
  rw [this, this]; /-> ⊢ TK n L α β = RK n L α β + oneK n L (qConst n) α.1.1 α.1.2 α.2.1 α.2.2 β.1.1 β.1.2 β.2.1 β.2.2 + oneK n L 0 (Prod.swap α).1.1 (Prod.swap α).1.2 (Prod.swap α).2.1 (Prod.swap α).2.2 (Prod.swap β).1.1 (Prod.swap β).1.2 (Prod.swap β).2.1 (Prod.swap β).2.2 - … -/ rfl

lemma TK_pos (F4 : FactQ4) (F5 : FactQ5) (F6 : FactQ6) {n L : ℕ} (hn : n < nC) (hL : L < 2 * rE n + 1) {y : St → NN N}
    (y0 : ∀ α, ¬Tri α.1.2 α.2.2 L → y α = 0) : 0 ≤ SK (rE n) (TK n L) y y := by
  have P : Pos (range (sSize n L)) (block n L) := by
    have := F6.1 n hn (L / 49) (by have := F6.2 n hn; omega) (L / 7 % 7) (by omega) (L % 7) (by omega)
    --> this : ¬49 * (L / 49) + 7 * (L / 7 % 7) + L % 7 < 2 * rE n + 1 ∨ psd (sSize n (49 * (L / 49) + 7 * (L / 7 % 7) + L % 7)) fun i j => block n (49 * (L / 49) + 7 * (L / 7 % 7) + L % 7) i j
    rw [show 49 * (L / 49) + 7 * (L / 7 % 7) + L % 7 = L by omega] at this
    --> this : ¬L < 2 * rE n + 1 ∨ psd (sSize n L) fun i j => block n L i j
    exact this.neg_resolve_left hL
  let I := fun α : St => sIdx n L α.1.1 α.1.2 α.2.1 α.2.2
  have rg : ∀ a ∈ Orb (rE n), a.1 < rE n / 2 + 1 ∧ a.2 < rE n + 1 - 2 * a.1 := fun a h => by rw [mem_Orb] at h; /-> a : ℕ × ℕ;  h : 2 * a.1 + a.2 ≤ rE n  ⊢ a.1 < rE n / 2 + 1 ∧ a.2 < rE n + 1 - 2 * a.1 -/ omega
  refine ((P.pull (O2 (rE n)) I (I · < sSize n L) fun _ _ h => mem_range.2 h).vec y).trans
    (sum_le_sum fun α ha => sum_le_sum fun β hb => ?_)
  --> α : St;  ha : α ∈ O2 (rE n);  β : St;  hb : β ∈ O2 (rE n)
  --> ⊢ (if I α < sSize n L ∧ I β < sSize n L then block n L (I α) (I β) else 0) * (RB (y α)) (y β) ≤ TK n L α β * (RB (y α)) (y β)
  by_cases ta : Tri α.1.2 α.2.2 L; swap; /-> ta : ¬Tri α.1.2 α.2.2 L -/ simp [y0 _ ta]
  --> ta : Tri α.1.2 α.2.2 L
  by_cases tb : Tri β.1.2 β.2.2 L; swap; /-> tb : ¬Tri β.1.2 β.2.2 L -/ simp [y0 _ tb]
  --> tb : Tri β.1.2 β.2.2 L
  rw [mem_product] at ha hb
  --> ha : α.1 ∈ Orb (rE n) ∧ α.2 ∈ Orb (rE n);  hb : β.1 ∈ Orb (rE n) ∧ β.2 ∈ Orb (rE n)
  have A := ((F4 n hn L hL).2.2 _ (rg _ ha.1).1 _ (rg _ ha.1).2 _ (rg _ ha.2).1 _ (rg _ ha.2).2).2.neg_resolve_left ta
  have B := ((F4 n hn L hL).2.2 _ (rg _ hb.1).1 _ (rg _ hb.1).2 _ (rg _ hb.2).1 _ (rg _ hb.2).2).2.neg_resolve_left tb
  split_ifs with h
  --> h : I α < sSize n L ∧ I β < sSize n L
  --> ⊢ block n L (I α) (I β) * (RB (y α)) (y β) ≤ TK n L α β * (RB (y α)) (y β)
  · obtain ⟨-, a⟩ := A.resolve_right fun e => e.1 h.1
    --> a : sLab n L (sIdx n L α.1.1 α.1.2 α.2.1 α.2.2) 0 = α.1.1 ∧ sLab n L (sIdx n L α.1.1 α.1.2 α.2.1 α.2.2) 1 = α.1.2 ∧ sLab n L (sIdx n L α.1.1 α.1.2 α.2.1 α.2.2) 2 = α.2.1 ∧ sLab n L (sIdx n L α.1.1 α.1.2 α.2.1 α.2.2) 3 = α.2.2
    obtain ⟨-, b⟩ := B.resolve_right fun e => e.1 h.2
    --> b : sLab n L (sIdx n L β.1.1 β.1.2 β.2.1 β.2.2) 0 = β.1.1 ∧ sLab n L (sIdx n L β.1.1 β.1.2 β.2.1 β.2.2) 1 = β.1.2 ∧ sLab n L (sIdx n L β.1.1 β.1.2 β.2.1 β.2.2) 2 = β.2.1 ∧ sLab n L (sIdx n L β.1.1 β.1.2 β.2.1 β.2.2) 3 = β.2.2
    simp only [block, I, a, b, TK, le_refl]
  --> h : ¬(I α < sSize n L ∧ I β < sSize n L)  ⊢ 0 * (RB (y α)) (y β) ≤ TK n L α β * (RB (y α)) (y β)
  rw [zero_mul]
  --> ⊢ 0 ≤ TK n L α β * (RB (y α)) (y β)
  by_cases e : α = β
  --> e : α = β
  · subst e; /-> hb : α.1 ∈ Orb (rE n) ∧ α.2 ∈ Orb (rE n);  tb : Tri α.1.2 α.2.2 L;  h : ¬(I α < sSize n L ∧ I α < sSize n L)  ⊢ 0 ≤ TK n L α α * (RB (y α)) (y α) -/ exact mul_nonneg (A.resolve_left fun e => h ⟨e.1, e.1⟩).2.2.2.2 (RB_pos _)
  --> e : ¬α = β
  have g0 : ∀ s t (β : St), β.1 ∈ Orb (rE n) ∧ β.2 ∈ Orb (rE n) → Tri β.1.2 β.2.2 L → ∀ a ∈ Orb (rE n), ∀ b ∈ Orb (rE n), Tri a.2 b.2 L →
      ¬(I (a, b) < sSize n L ∧ I (b, a) < sSize n L ∧ I β < sSize n L ∧ I β.swap < sSize n L) →
      G2 n L s t (a, b) β = 0 := fun s t β hb tb a ha b hb' tr hh => if_neg fun bo => hh <|
    (((F5 n hn _ (rg _ ha).1 _ (rg _ ha).2 _ (rg _ hb.1).1 _ (rg _ hb.1).2).neg_resolve_left bo.1 _ (rg _ hb.2).1 _ (rg _ hb.2).2
      _ (rg _ hb').1 _ (rg _ hb').2).neg_resolve_left bo L (by have := tr.1; have := tb.1; have := bo.1.1; have := bo.2.1.1; omega)).neg_resolve_left ⟨tr, tb⟩
  have out : (qMax n L < en α ∧ qCut n L α.1.2 α.2.1 α.2.2 ≤ α.1.1 ∧ qCut n L α.2.2 α.1.1 α.1.2 ≤ α.2.1) ∨
      (qMax n L < en β ∧ qCut n L β.1.2 β.2.1 β.2.2 ≤ β.1.1 ∧ qCut n L β.2.2 β.1.1 β.1.2 ≤ β.2.1) := by
    rcases A with A | A; swap; /-> A : ¬sIdx n L α.1.1 α.1.2 α.2.1 α.2.2 < sSize n L ∧ qMax n L < 2 * α.1.1 + α.1.2 + (2 * α.2.1 + α.2.2) ∧ qCut n L α.1.2 α.2.1 α.2.2 ≤ α.1.1 ∧ qCut n L α.2.2 α.1.1 α.1.2 ≤ α.2.1 ∧ 0 ≤ total n L α.1.1 α.1.2 α.2.1 α.2.2 α.1.1 α.1.2 α.2.1 α.2.2 -/ exact .inl ⟨A.2.1, A.2.2.1, A.2.2.2.1⟩
    --> A : sIdx n L α.1.1 α.1.2 α.2.1 α.2.2 < sSize n L ∧ sLab n L (sIdx n L α.1.1 α.1.2 α.2.1 α.2.2) 0 = α.1.1 ∧ sLab n L (sIdx n L α.1.1 α.1.2 α.2.1 α.2.2) 1 = α.1.2 ∧ sLab n L (sIdx n L α.1.1 α.1.2 α.2.1 α.2.2) 2 = α.2.1 ∧ sLab n L (sIdx n L α.1.1 α.1.2 α.2.1 α.2.2) 3 = α.2.2
    rcases B with B | B; exact absurd ⟨A.1, B.1⟩ h; /-> B : ¬sIdx n L β.1.1 β.1.2 β.2.1 β.2.2 < sSize n L ∧ qMax n L < 2 * β.1.1 + β.1.2 + (2 * β.2.1 + β.2.2) ∧ qCut n L β.1.2 β.2.1 β.2.2 ≤ β.1.1 ∧ qCut n L β.2.2 β.1.1 β.1.2 ≤ β.2.1 ∧ 0 ≤ total n L β.1.1 β.1.2 β.2.1 β.2.2 β.1.1 β.1.2 β.2.1 β.2.2 -/ exact .inr ⟨B.2.1, B.2.2.1, B.2.2.2.1⟩
  clear A B
  have o0 : ∀ t (α β : St), α ≠ β → qCut n L α.1.2 α.2.1 α.2.2 ≤ α.1.1 ∨ qCut n L β.1.2 β.2.1 β.2.2 ≤ β.1.1 → OK L (OX n L t) α β = 0 := by
    intro t α β ne o
    --> ha : α✝.1 ∈ Orb (rE n) ∧ α✝.2 ∈ Orb (rE n);  hb : β✝.1 ∈ Orb (rE n) ∧ β✝.2 ∈ Orb (rE n)
    --> ta : Tri α✝.1.2 α✝.2.2 L;  tb : Tri β✝.1.2 β✝.2.2 L;  h : ¬(I α✝ < sSize n L ∧ I β✝ < sSize n L)
    --> e : ¬α✝ = β✝
    --> out : qMax n L < en α✝ ∧ qCut n L α✝.1.2 α✝.2.1 α✝.2.2 ≤ α✝.1.1 ∧ qCut n L α✝.2.2 α✝.1.1 α✝.1.2 ≤ α✝.2.1 ∨ qMax n L < en β✝ ∧ qCut n L β✝.1.2 β✝.2.1 β✝.2.2 ≤ β✝.1.1 ∧ qCut n L β✝.2.2 β✝.1.1 β✝.1.2 ≤ β✝.2.1
    --> t : ℝ;  ne : α ≠ β;  o : qCut n L α.1.2 α.2.1 α.2.2 ≤ α.1.1 ∨ qCut n L β.1.2 β.2.1 β.2.2 ≤ β.1.1
    simp only [OK, dg]; split_ifs with a b <;> try simp only [zero_mul]
    --> a : α.2 = β.2;  b : α.1.2 = β.1.2
    --> ⊢ OX n L t α.2 α.1.2 α.1.1 β.1.1 * (nrm α.1.2 α.2.2 L / nu osc α.2.1 α.2.2) = 0
    rw [← a, ← b] at o
    --> o : qCut n L α.1.2 α.2.1 α.2.2 ≤ α.1.1 ∨ qCut n L α.1.2 α.2.1 α.2.2 ≤ β.1.1
    simp [OX, oneX, idN, show α.1.1 ≠ β.1.1 from fun c => ne (Prod.ext (Prod.ext c b) a)]; /-> ⊢ α.1.1 < qCut n L α.1.2 α.2.1 α.2.2 → β.1.1 < qCut n L α.1.2 α.2.1 α.2.2 → qOne n α.1.2 (qCut n L α.1.2 α.2.1 α.2.2) α.1.1 β.1.1 = 0 ∨ nrm α.1.2 α.2.2 L = 0 ∨ nu osc α.2.1 α.2.2 = 0 -/ omega
  rw [TK_eq, RK, if_neg (by omega), o0 _ α β e (by omega), o0 _ α.swap β.swap (by simpa) (by simp only [Prod.fst_swap, Prod.snd_swap]; /-> ⊢ qCut n L α.2.2 α.1.1 α.1.2 ≤ α.2.1 ∨ qCut n L β.2.2 β.1.1 β.1.2 ≤ β.2.1 -/ omega),
    show G2 n L 1 (-1) α β = 0 from g0 _ _ β hb tb _ ha.1 _ ha.2 ta fun e => h ⟨e.1, e.2.2.1⟩,
    show G2 n L 0 (-4) α β.swap = 0 from g0 _ _ β.swap hb.symm (show Tri β.2.2 β.1.2 L by unfold Tri at *; omega) _ ha.1 _ ha.2 ta fun e => h ⟨e.1, e.2.2.2⟩,
    show G2 n L 0 (-4) α.swap β = 0 from g0 _ _ β hb tb _ ha.2 _ ha.1 (by unfold Tri at *; omega) fun e => h ⟨e.2.1, e.2.2.1⟩]
  --> ⊢ 0 ≤ (0 + 0 + 0 - (2 * 0 + (-1) ^ (α.2.2 + α.1.2 - L) * 0 + (-1) ^ (β.2.2 + β.1.2 - L) * 0)) * (RB (y α)) (y β)
  simp

lemma sum_swap2 (E : ℕ) (g : St → ℝ) : ∑ α ∈ O2 E, g α = ∑ α ∈ O2 E, g α.swap := by
  rw [sum_product, sum_product_right]; /-> ⊢ ∑ x ∈ Orb E, ∑ y ∈ Orb E, g (x, y) = ∑ y ∈ Orb E, ∑ x ∈ Orb E, g (x, y).swap -/ rfl

structure FactsQ : Prop where
  m : FactM0
  q0 : FactQ0
  q1 : FactQ1
  q2 : FactQ2
  q3 : FactQ3
  q4 : FactQ4
  q5 : FactQ5
  q6 : FactQ6

def GD (n : ℕ) (f : NN N) (i j : Fin N) : ℝ := SL (rE n) fun L m => SK (rE n) (G2 n L 1 (-1)) (yy i j f L m) (yy i j f L m)
def GX (n : ℕ) (f : NN N) (i j : Fin N) : ℝ := SL (rE n) fun L m => SK (rE n) (G2 n L 0 (-4)) (yy j i f L m) (yy i j f L m)
lemma pair_bound (F : FactsQ) (ht : 0 < osc) {n : ℕ} (hn : n < nC) (f : NN N) {i j : Fin N} (h : i ≠ j) :
    2 * GD n f i j + GX n f i j + GX n f j i ≤
    Q1 osc (rE n) (fesh (2 * n)) i (pull _ (roL_inv h) f) + qConst n * RB f f + Q1 osc (rE n) (oneF n) i f + Q1 osc (rE n) (oneF n) j f := by
  obtain ⟨c0, F2⟩ := F.q2 n hn
  --> c0 : 0 ≤ qConst n
  --> F2 : ∀ l < rE n + 1, (psd ((rE n - l) / 2 + 1) fun i j => oneF n l i j + qConst n * idN l i j) ∧ ∀ q < (rE n - l) / 2 + 2, (psd ((rE n - l) / 2 + 1) fun i j => oneF n l i j - oneX n q l i j) ∧ psd ((rE n - l) / 2 + 1) fun i j => fesh (2 * n) l i j - relX n q l i j
  have p1 : Pos (Orb (rE n)) (dg fun l a b => oneF n l a b + qConst n * idF osc l a b) := dg_pos fun l hl => (F2 l hl).1
  have p2 : Pos (Orb (rE n)) (dg (fesh (2 * n))) := dg_pos fun l hl => Pos.congr ((F2 l hl).2 0 (by omega)).2 (by simp [relX])
  have a1 := Q2_le ht p1 h f
  --> a1 : (Q2 osc (rE n) (fun l a b => oneF n l a b + qConst n * idF osc l a b) fun a b => (An osc i a) ((An osc j b) f)) ≤ Q1 osc (rE n) (fun l a b => oneF n l a b + qConst n * idF osc l a b) i f
  have a2 := Q2_le ht p1 h.symm f
  --> a2 : (Q2 osc (rE n) (fun l a b => oneF n l a b + qConst n * idF osc l a b) fun a b => (An osc j a) ((An osc i b) f)) ≤ Q1 osc (rE n) (fun l a b => oneF n l a b + qConst n * idF osc l a b) j f
  have a3 := Q2_le ht p2 h (pull _ (roL_inv h) f)
  --> a3 : (Q2 osc (rE n) (fesh (2 * n)) fun a b => (An osc i a) ((An osc j b) ((pull (roL i j) ⋯) f))) ≤ Q1 osc (rE n) (fesh (2 * n)) i ((pull (roL i j) ⋯) f)
  have a4 := mul_le_mul_of_nonneg_left (Q2_id ht (rE n) h.symm f) c0
  --> a4 : qConst n * (Q1 osc (rE n) (idF osc) j f + Q1 osc (rE n) (idF osc) i f) ≤ qConst n * ((RB f) f + Q2 osc (rE n) (idF osc) fun a b => (An osc j a) ((An osc i b) f))
  rw [Q1, QF_lin, ← Q1, ← Q1] at a1 a2
  --> a1 : … ≤ Q1 osc (rE n) (oneF n) i f + qConst n * Q1 osc (rE n) (idF osc) i f
  --> a2 : … ≤ Q1 osc (rE n) (oneF n) j f + qConst n * Q1 osc (rE n) (idF osc) j f
  have a5 : ∀ c : Ob → Ob → NN N, Q2 osc (rE n) (fun l a b => oneF n l a b + qConst n * idF osc l a b) c =
      Q2 osc (rE n) (oneF n) c + qConst n * Q2 osc (rE n) (idF osc) c := fun c => by
    --> c : Ob → Ob → NN N
    --> ⊢ Q2 osc (rE n) (fun l a b => oneF n l a b + qConst n * idF osc l a b) c = Q2 osc (rE n) (oneF n) c + qConst n * Q2 osc (rE n) (idF osc) c
    simp only [Q2, QF_lin, mul_add, sum_add_distrib, mul_sum, mul_left_comm]
  rw [a5] at a2; rw [Q2_eq] at a1 a2 a3
  --> a1 : ((SL (rE n)) fun L m => SK (rE n) (OK L fun x l a b => …) (yy i j f L m) (yy i j f L m)) ≤ …
  --> a2 : (((SL (rE n)) fun L m => SK (rE n) (OK L fun x => oneF n) (yy j i f L m) (yy j i f L m)) + qConst n * Q2 osc (rE n) (idF osc) …) ≤ …
  --> a3 : ((SL (rE n)) fun L m => SK (rE n) (OK L fun x => fesh (2 * n)) (yy i j ((pull (roL i j) ⋯) f) L m) (yy i j ((pull (roL i j) ⋯) f) L m)) ≤ …
  refine le_trans ?_ (show _ + _ + _ ≤ _ from (add_le_add (add_le_add a3 a1) (le_sub_iff_add_le.2 a2)).trans (by linarith))
  --> ⊢ … ≤ (((SL (rE n)) fun L m => SK (rE n) (OK L fun x => fesh (2 * n)) (yy i j ((pull (roL i j) ⋯) f) L m) (yy i j ((pull (roL i j) ⋯) f) L m)) + (SL (rE n)) fun L m => SK (rE n) (OK L fun x l a b => oneF n l a b + qConst n * idF osc l a b) (yy i j f L m) (yy i j f L m)) + (SL (rE n)) fun L m => SK (rE n) (OK L fun x => oneF n) (yy j i f L m) (yy j i f L m)
  simp only [GD, GX, SL_add, SL_mul]; simp only [SL, LinearMap.coe_mk, AddHom.coe_mk]
  refine sum_le_sum fun L hL => sum_le_sum fun m _ => mul_le_mul_of_nonneg_left ?_ (om_pos _ _).le
  --> L : ℕ;  hL : L ∈ range (2 * rE n + 1);  m : ℕ;  x✝ : m ∈ range (2 * L + 1)
  --> ⊢ 2 * SK (rE n) (G2 n L 1 (-1)) (yy i j f L m) (yy i j f L m) + SK (rE n) (G2 n L 0 (-4)) (yy j i f L m) (yy i j f L m) + SK (rE n) (G2 n L 0 (-4)) (yy i j f L m) (yy j i f L m) ≤ … + … + …
  obtain ⟨m1, m2, F4⟩ := F.q4 n hn L (mem_range.1 hL)
  --> m1 : qMax n L ≤ mM L;  m2 : qMax n L ≤ rE n
  have cut : ∀ e ∈ Orb (rE n), ∀ l < rE n + 1, Pos (range ((rE n - l) / 2 + 1)) fun i j => oneF n l i j - oneX n (qCut n L l e.1 e.2) l i j := by
    intro e he l hl; rw [mem_Orb] at he
    --> e : ℕ × ℕ;  he : 2 * e.1 + e.2 ≤ rE n;  l : ℕ;  hl : l < rE n + 1
    exact ((F2 l hl).2 _ (F4 0 (by omega) l (by omega) e.1 (by omega) e.2 (by omega)).1).1
  have b1 := OK_le ht L (F := fun _ => fesh (2 * n)) (G := RX n L) (yy i j (pull _ (roL_inv h) f) L m)
    fun e _ l hl => ((F2 l hl).2 _ (by omega)).2
  --> b1 : SK (rE n) (OK L (RX n L)) (yy i j ((pull (roL i j) ⋯) f) L m) (yy i j ((pull (roL i j) ⋯) f) L m) ≤ SK (rE n) (OK L fun x => fesh (2 * n)) (yy i j ((pull (roL i j) ⋯) f) L m) (yy i j ((pull (roL i j) ⋯) f) L m)
  have b2 := OK_le ht L (F := fun _ l a b => oneF n l a b + qConst n * idF osc l a b) (G := OX n L (qConst n)) (yy i j f L m)
    fun e he l hl => (cut e he l hl).congr fun _ _ _ _ => (add_sub_add_right_eq_sub _ _ _).symm
  --> b2 : SK (rE n) (OK L (OX n L (qConst n))) (yy i j f L m) (yy i j f L m) ≤ SK (rE n) (OK L fun x l a b => oneF n l a b + qConst n * idF osc l a b) (yy i j f L m) (yy i j f L m)
  have b3 := OK_le ht L (F := fun _ => oneF n) (G := OX n L 0) (yy j i f L m)
    fun e he l hl => (cut e he l hl).congr (by simp [OX])
  --> b3 : SK (rE n) (OK L (OX n L 0)) (yy j i f L m) (yy j i f L m) ≤ SK (rE n) (OK L fun x => oneF n) (yy j i f L m) (yy j i f L m)
  rw [SK_rel F.m F.q3 m1 m2 (fun _ => yy_zero i j f m) (fun _ => yy_zero i j _ m) (An_rot F.m ht h f L m)] at b1
  --> b1 : SK (rE n) (RK n L) (yy i j f L m) (yy i j f L m) ≤ …
  refine le_trans ?_ (add_le_add (add_le_add b1 b2) b3)
  --> ⊢ … ≤ SK (rE n) (RK n L) (yy i j f L m) (yy i j f L m) + SK (rE n) (OK L (OX n L (qConst n))) (yy i j f L m) (yy i j f L m) + SK (rE n) (OK L (OX n L 0)) (yy j i f L m) (yy j i f L m)
  rw [← sub_nonneg]; refine (TK_pos F.q4 F.q5 F.q6 hn (mem_range.1 hL) fun _ => yy_zero i j f m).trans_eq ?_
  --> ⊢ SK (rE n) (TK n L) (yy i j f L m) (yy i j f L m) = … - (2 * SK (rE n) (G2 n L 1 (-1)) (yy i j f L m) (yy i j f L m) + SK (rE n) (G2 n L 0 (-4)) (yy j i f L m) (yy i j f L m) + SK (rE n) (G2 n L 0 (-4)) (yy i j f L m) (yy j i f L m))
  have s1 : SK (rE n) (OK L (OX n L 0)) (yy j i f L m) (yy j i f L m) =
      SK (rE n) (fun α β => OK L (OX n L 0) α.swap β.swap) (yy i j f L m) (yy i j f L m) := by
    rw [SK, sum_swap2]; refine sum_congr rfl fun α _ => ?_
    --> α : St;  x✝ : α ∈ O2 (rE n)
    --> ⊢ ∑ β ∈ O2 (rE n), OK L (OX n L 0) (Prod.swap α) β * (RB (yy j i f L m (Prod.swap α))) (yy j i f L m β) = ∑ β ∈ O2 (rE n), … α β * (RB (yy i j f L m α)) (yy i j f L m β)
    rw [sum_swap2]; refine sum_congr rfl fun β _ => ?_
    --> β : St;  x✝ : β ∈ O2 (rE n)
    --> ⊢ … * (RB (yy j i f L m (Prod.swap α))) (yy j i f L m (Prod.swap β)) = (fun α β => OK L (OX n L 0) (Prod.swap α) (Prod.swap β)) α β * …
    simp only [OK, dg, yy_swap h, Prod.swap_swap, Prod.fst_swap, Prod.snd_swap]; split_ifs with a b <;> try simp only [zero_mul]
    --> a : α.1 = β.1;  b : α.2.2 = β.2.2
    --> ⊢ OX n L 0 α.1 α.2.2 α.2.1 β.2.1 * (nrm α.2.2 α.1.2 L / nu osc α.1.1 α.1.2) * (RB ((-1) ^ (α.2.2 + α.1.2 - L) • yy i j f L m α)) ((-1) ^ (β.2.2 + β.1.2 - L) • yy i j f L m β) = OX n L 0 α.1 α.2.2 α.2.1 β.2.1 * (nrm α.2.2 α.1.2 L / nu osc α.1.1 α.1.2) * …
    simp only [a, b, map_smul, LinearMap.smul_apply, smul_smul, ← mul_pow]; /-> ⊢ OX n L 0 β.1 β.2.2 α.2.1 β.2.1 * (nrm β.2.2 β.1.2 L / nu osc β.1.1 β.1.2) * (-1 * -1) ^ (β.2.2 + β.1.2 - L) • … = OX n L 0 β.1 β.2.2 α.2.1 β.2.1 * (nrm β.2.2 β.1.2 L / nu osc β.1.1 β.1.2) * (RB (yy i j f L m α)) (yy i j f L m β) -/ simp
  have s2 : SK (rE n) (G2 n L 0 (-4)) (yy j i f L m) (yy i j f L m) =
      SK (rE n) (fun α β => (-1) ^ (α.2.2 + α.1.2 - L) * G2 n L 0 (-4) α.swap β) (yy i j f L m) (yy i j f L m) := by
    rw [SK, sum_swap2]; refine sum_congr rfl fun α _ => sum_congr rfl fun β _ => ?_
    --> α : St;  x✝¹ : α ∈ O2 (rE n);  β : St;  x✝ : β ∈ O2 (rE n)
    --> ⊢ G2 n L 0 (-4) (Prod.swap α) β * (RB (yy j i f L m (Prod.swap α))) (yy i j f L m β) = … α β * (RB (yy i j f L m α)) (yy i j f L m β)
    simp only [yy_swap h, Prod.swap_swap, Prod.fst_swap, Prod.snd_swap, map_smul, LinearMap.smul_apply, smul_eq_mul]; /-> ⊢ G2 n L 0 (-4) (Prod.swap α) β * ((-1) ^ (α.2.2 + α.1.2 - L) * …) = (-1) ^ (α.2.2 + α.1.2 - L) * G2 n L 0 (-4) (Prod.swap α) β * (RB (yy i j f L m α)) (yy i j f L m β) -/ ring
  have s3 : SK (rE n) (G2 n L 0 (-4)) (yy i j f L m) (yy j i f L m) =
      SK (rE n) (fun α β => (-1) ^ (β.2.2 + β.1.2 - L) * G2 n L 0 (-4) α β.swap) (yy i j f L m) (yy i j f L m) := by
    refine sum_congr rfl fun α _ => ?_
    --> α : St;  x✝ : α ∈ O2 (rE n)
    --> ⊢ ∑ β ∈ O2 (rE n), G2 n L 0 (-4) α β * (RB (yy i j f L m α)) (yy j i f L m β) = ∑ β ∈ O2 (rE n), … α β * (RB (yy i j f L m α)) (yy i j f L m β)
    rw [sum_swap2]; refine sum_congr rfl fun β _ => ?_
    --> β : St;  x✝ : β ∈ O2 (rE n)
    --> ⊢ G2 n L 0 (-4) α (Prod.swap β) * (RB (yy i j f L m α)) (yy j i f L m (Prod.swap β)) = …
    simp only [yy_swap h, Prod.swap_swap, Prod.fst_swap, Prod.snd_swap, map_smul, LinearMap.smul_apply, smul_eq_mul]; /-> ⊢ G2 n L 0 (-4) α (Prod.swap β) * ((-1) ^ (β.2.2 + β.1.2 - L) * …) = (-1) ^ (β.2.2 + β.1.2 - L) * G2 n L 0 (-4) α (Prod.swap β) * (RB (yy i j f L m α)) (yy i j f L m β) -/ ring
  simp only [s1, s2, s3]; simp only [SK, TK_eq, ← sum_add_distrib, mul_sum, ← sum_sub_distrib]
  exact sum_congr rfl fun _ _ => sum_congr rfl fun _ _ => by ring

lemma sum_ne (g : Fin N → ℝ) : ∑ i, ∑ j ∈ univ.erase i, g i = (N - 1) * ∑ i, g i := by
  simp only [sum_erase_eq_sub (mem_univ _)]; /-> ⊢ ∑ x, (∑ j, g x - g x) = (↑N - 1) * ∑ i, g i -/ simp [sub_mul, mul_sum]
lemma sum_ne' (g : Fin N → ℝ) : ∑ i, ∑ j ∈ univ.erase i, g j = (N - 1) * ∑ i, g i := by simp [sub_mul]

theorem finite_bound (F : FactsQ) (ht : 0 < osc) (hN : 2 ≤ N) (eN : nP = N) {n : ℕ} (hn : n < nC) (f : NN N)
    (hf : ∀ j k, j ≠ k → sp j = sp k → Sw j k f = -f) (R : Fin N → Fin N → ℝ)
    (hR : ∀ i j (h : i ≠ j), Q1 osc (rE n) (fesh (2 * n)) i (pull _ (roL_inv h) f) + qConst n * RB f f ≤ R i j) :
    0 ≤ 2 * ∑ i, Q1 osc (rE n) (fesh (2 * n + 1)) i f + ∑ i, ∑ j ∈ univ.erase i, R i j := by
  have a := G_cond F.q0 F.q1 ht hn f hf
  --> a : 0 ≤ ∑ i, (Q1 osc (rE n) (gOne n) i f + ∑ j ∈ univ.erase i, (SL (rE n)) fun L m => SK (rE n) (G2 n L 1 (-1)) (yy i j f L m) (yy i j f L m) + SK (rE n) (G2 n L 0 (-4)) (yy j i f L m) (yy i j f L m))
  have b := sum_le_sum (s := univ) fun i _ => sum_le_sum (s := univ.erase i) fun j hj =>
    (pair_bound F ht hn f (ne_of_mem_erase hj).symm).trans (add_le_add (add_le_add (hR i j (ne_of_mem_erase hj).symm) le_rfl) le_rfl)
  --> b : ∑ i, ∑ i_1 ∈ univ.erase i, (2 * GD n f i i_1 + GX n f i i_1 + GX n f i_1 i) ≤ ∑ i, ∑ i_1 ∈ univ.erase i, (R i i_1 + Q1 osc (rE n) (oneF n) i f + Q1 osc (rE n) (oneF n) i_1 f)
  have e : fesh (2 * n + 1) = fun l a b => gOne n l a b + (N - 1) * oneF n l a b := by
    funext l a b; rw [oneF, eN, mul_div_cancel₀, add_sub_cancel]; rw [sub_ne_zero]; norm_cast; /-> l a b : ℕ  ⊢ ¬N = 1 -/ omega
  simp only [← SL_add, ← GD.eq_1, ← GX.eq_1] at a
  --> a : 0 ≤ ∑ x, (Q1 osc (rE n) (gOne n) x f + ∑ x_1 ∈ univ.erase x, (GD n f x x_1 + GX n f x x_1))
  have sw : ∑ i, ∑ j ∈ univ.erase i, GX n f j i = ∑ i, ∑ j ∈ univ.erase i, GX n f i j := sum_comm' (by simp [eq_comm])
  simp only [sum_add_distrib, ← mul_sum] at a b; rw [sum_ne, sum_ne'] at b
  --> a : 0 ≤ ∑ x, Q1 osc (rE n) (gOne n) x f + (∑ x, ∑ x_1 ∈ univ.erase x, GD n f x x_1 + ∑ x, ∑ x_1 ∈ univ.erase x, GX n f x x_1)
  --> b : 2 * ∑ i, ∑ i_1 ∈ univ.erase i, GD n f i i_1 + ∑ x, ∑ x_1 ∈ univ.erase x, GX n f x x_1 + ∑ x, ∑ x_1 ∈ univ.erase x, GX n f x_1 x ≤ ∑ x, ∑ x_1 ∈ univ.erase x, R x x_1 + (↑N - 1) * ∑ i, Q1 osc (rE n) (oneF n) i f + (↑N - 1) * ∑ i, Q1 osc (rE n) (oneF n) i f
  simp only [Q1, e, QF_lin, sum_add_distrib, ← mul_sum] at a b ⊢
  --> a : 0 ≤ (∑ x, QF (rE n) (gOne n) fun a b => (RB ((An osc x a) f)) ((An osc x b) f)) + …
  --> b : … ≤ (∑ x, ∑ x_1 ∈ univ.erase x, R x x_1 + (↑N - 1) * ∑ i, QF (rE n) (oneF n) fun a b => (RB ((An osc i a) f)) ((An osc i b) f)) + (↑N - 1) * ∑ i, QF (rE n) (oneF n) fun a b => (RB ((An osc i a) f)) ((An osc i b) f)
  --> ⊢ 0 ≤ 2 * ((∑ x, QF (rE n) (gOne n) fun a b => (RB ((An osc x a) f)) ((An osc x b) f)) + (↑N - 1) * ∑ i, QF (rE n) (oneF n) fun a b => (RB ((An osc i a) f)) ((An osc i b) f)) + ∑ i, ∑ j ∈ univ.erase i, R i j
  linarith

end Quant
end HP
end
/-! A frame that follows the bulk of the nucleons, and what it costs. -/
noncomputable section
namespace HP
section Frame
open Finset MeasureTheory Function Numerics
open scoped InnerProductSpace
variable {N : ℕ}

lemma gS_pos (s : ℝ) : 0 < gS s := by unfold gS; /-> ⊢ 0 < 1 / √√√(1 + s ^ 4 / frameG ^ 8) -/ positivity
lemma gS_pow (s : ℝ) : gS s ^ 8 * (1 + s ^ 4 / frameG ^ 8) = 1 := by
  rw [gS, div_pow, show ∀ a : ℝ, √a ^ 8 = ((√a ^ 2) ^ 2) ^ 2 from fun _ => by ring]
  --> ⊢ 1 ^ 8 / ((√√√(1 + s ^ 4 / frameG ^ 8) ^ 2) ^ 2) ^ 2 * (1 + s ^ 4 / frameG ^ 8) = 1
  iterate 3 rw [Real.sq_sqrt (by positivity)]
  --> ⊢ 1 ^ 8 / (1 + s ^ 4 / frameG ^ 8) * (1 + s ^ 4 / frameG ^ 8) = 1
  rw [one_pow, one_div_mul_cancel (by positivity)]
lemma gS_anti {s t : ℝ} (h : 0 ≤ s) (g : s ≤ t) : gS t ≤ gS s := by unfold gS; /-> ⊢ 1 / √√√(1 + t ^ 4 / frameG ^ 8) ≤ 1 / √√√(1 + s ^ 4 / frameG ^ 8) -/ gcongr
lemma gS_le {s : ℝ} (h : 0 ≤ s) : gS s ≤ 1 := (gS_anti le_rfl h).trans (by simp [gS])
lemma gS_der (s : ℝ) : HasDerivAt gS (-(s ^ 3 / frameG ^ 8 / 2) * gS s ^ 9) s := by
  have d : DifferentiableAt ℝ gS s := by unfold gS; /-> ⊢ DifferentiableAt ℝ (fun s => 1 / √√√(1 + s ^ 4 / frameG ^ 8)) s -/ fun_prop (disch := positivity)
  have := (d.hasDerivAt.fun_pow 8).fun_mul (((hasDerivAt_pow 4 s).div_const (frameG ^ 8)).const_add 1)
  --> this : HasDerivAt (fun i => gS i ^ 8 * (1 + i ^ 4 / frameG ^ 8)) (↑8 * gS s ^ (8 - 1) * deriv gS s * (1 + s ^ 4 / frameG ^ 8) + gS s ^ 8 * (↑4 * s ^ (4 - 1) / frameG ^ 8)) s
  simp only [gS_pow] at this
  --> this : HasDerivAt (fun i => 1) … s
  have e := this.unique (hasDerivAt_const s (1:ℝ)); norm_num at e
  --> e : 8 * gS s ^ 7 * deriv gS s * (1 + s ^ 4 / frameG ^ 8) + gS s ^ 8 * (4 * s ^ 3 / frameG ^ 8) = 0
  exact d.hasDerivAt.congr_deriv (by linear_combination gS s / 8 * e - deriv gS s * gS_pow s)
@[fun_prop] lemma gS_cont : Continuous gS := continuous_iff_continuousAt.2 fun s => (gS_der s).continuousAt
lemma gx_der (x : ℝ) : HasDerivAt (fun x => gS (x ^ 2)) (-(x ^ 7 / frameG ^ 8) * gS (x ^ 2) ^ 9) x :=
  (HasDerivAt.comp x (h₂ := gS) (gS_der _) (hasDerivAt_pow 2 x)).congr_deriv (by norm_num; /-> ⊢ (x ^ 2) ^ 3 / frameG ^ 8 / 2 * gS (x ^ 2) ^ 9 * (2 * x) = x ^ 7 / frameG ^ 8 * gS (x ^ 2) ^ 9 -/ ring)
lemma fG_der (x : ℝ) : HasDerivAt fG (gS (x ^ 2) ^ 9) x :=
  ((hasDerivAt_id' x).fun_mul (gx_der x)).congr_deriv (by linear_combination -gS (x ^ 2) * gS_pow (x ^ 2))
lemma fG_mono : Monotone fG := monotone_of_hasDerivAt_nonneg fG_der fun _ => (pow_pos (gS_pos _) 9).le
lemma fG_le (h : 0 < frameG) (x : ℝ) : fG x ≤ frameG := by
  refine le_of_pow_le_pow_left₀ (n := 8) (by simp) h.le ?_
  --> ⊢ fG x ^ 8 ≤ frameG ^ 8
  rw [← div_le_one (by positivity), fG]; have := gS_pow (x ^ 2); have := pow_pos (gS_pos (x ^ 2)) 8
  --> this✝ : gS (x ^ 2) ^ 8 * (1 + (x ^ 2) ^ 4 / frameG ^ 8) = 1;  this : 0 < gS (x ^ 2) ^ 8
  --> ⊢ (x * gS (x ^ 2)) ^ 8 / frameG ^ 8 ≤ 1
  linarith [show (x * gS (x ^ 2)) ^ 8 / frameG ^ 8 = gS (x ^ 2) ^ 8 * ((x ^ 2) ^ 4 / frameG ^ 8) by ring]
def gv (y : Space) (k : Fin 3) : ℝ := gS (‖y‖ ^ 2) * y k
lemma gv_firm (y z : Space) : ∑ k, (gv y k - gv z k) ^ 2 ≤ ∑ k, (gv y k - gv z k) * (y k - z k) := by
  have m : Monotone fun x => x - fG x := monotone_of_hasDerivAt_nonneg (fun x => (hasDerivAt_id' x).fun_sub (fG_der x))
    fun x => sub_nonneg.2 (pow_le_one₀ (gS_pos _).le (gS_le (sq_nonneg x)))
  have a : 0 ≤ (fG ‖y‖ - fG ‖z‖) * (‖y‖ - fG ‖y‖ - (‖z‖ - fG ‖z‖)) := (fG_mono.monovary m).sub_mul_sub_nonneg _ _
  have b := mul_nonneg (add_nonneg (mul_nonneg (gS_pos (‖y‖ ^ 2)).le (sub_nonneg.2 (gS_le (sq_nonneg ‖z‖))))
    (mul_nonneg (gS_pos (‖z‖ ^ 2)).le (sub_nonneg.2 (gS_le (sq_nonneg ‖y‖))))) (sub_nonneg.2 (real_inner_le_norm y z))
  --> b : 0 ≤ (gS (‖y‖ ^ 2) * (1 - gS (‖z‖ ^ 2)) + gS (‖z‖ ^ 2) * (1 - gS (‖y‖ ^ 2))) * (‖y‖ * ‖z‖ - ⟪y, z⟫_ℝ)
  simp only [fG, gv, Fin.sum_univ_three, inn] at a b ⊢
  --> a : 0 ≤ (‖y‖ * gS (‖y‖ ^ 2) - ‖z‖ * gS (‖z‖ ^ 2)) * (‖y‖ - ‖y‖ * gS (‖y‖ ^ 2) - (‖z‖ - ‖z‖ * gS (‖z‖ ^ 2)))
  --> b : 0 ≤ … * (‖y‖ * ‖z‖ - (y.ofLp 0 * z.ofLp 0 + y.ofLp 1 * z.ofLp 1 + y.ofLp 2 * z.ofLp 2))
  --> ⊢ (gS (‖y‖ ^ 2) * y.ofLp 0 - gS (‖z‖ ^ 2) * z.ofLp 0) ^ 2 + (gS (‖y‖ ^ 2) * y.ofLp 1 - gS (‖z‖ ^ 2) * z.ofLp 1) ^ 2 + (gS (‖y‖ ^ 2) * y.ofLp 2 - gS (‖z‖ ^ 2) * z.ofLp 2) ^ 2 ≤ (gS (‖y‖ ^ 2) * y.ofLp 0 - gS (‖z‖ ^ 2) * z.ofLp 0) * (y.ofLp 0 - z.ofLp 0) + (gS (‖y‖ ^ 2) * y.ofLp 1 - gS (‖z‖ ^ 2) * z.ofLp 1) * (y.ofLp 1 - z.ofLp 1) + (gS (‖y‖ ^ 2) * y.ofLp 2 - gS (‖z‖ ^ 2) * z.ofLp 2) * (y.ofLp 2 - z.ofLp 2)
  generalize gS (‖y‖ ^ 2) = p at *; generalize gS (‖z‖ ^ 2) = q at *
  --> p q : ℝ;  a : 0 ≤ (‖y‖ * p - ‖z‖ * q) * (‖y‖ - ‖y‖ * p - (‖z‖ - ‖z‖ * q))
  --> b : 0 ≤ (p * (1 - q) + q * (1 - p)) * …
  --> ⊢ (p * y.ofLp 0 - q * z.ofLp 0) ^ 2 + (p * y.ofLp 1 - q * z.ofLp 1) ^ 2 + (p * y.ofLp 2 - q * z.ofLp 2) ^ 2 ≤ (p * y.ofLp 0 - q * z.ofLp 0) * (y.ofLp 0 - z.ofLp 0) + (p * y.ofLp 1 - q * z.ofLp 1) * (y.ofLp 1 - z.ofLp 1) + (p * y.ofLp 2 - q * z.ofLp 2) * (y.ofLp 2 - z.ofLp 2)
  linear_combination a + b + p * (1 - p) * nsq y + q * (1 - q) * nsq z

section
variable {E F : Type} [NormedAddCommGroup E] [NormedAddCommGroup F] {f g : E → ℝ}
/-- Continuous, and of at most polynomial growth. -/
def TT (f : E → ℝ) : Prop := Tame fun x => (f x : ℂ)
lemma TT.const (c : ℝ) : TT fun _ : E => c := tame_const _
lemma TT.add (a : TT f) (b : TT g) : TT fun x => f x + g x := by simpa [TT] using Tame.add a b
lemma TT.mul (a : TT f) (b : TT g) : TT fun x => f x * g x := by simpa [TT] using Tame.mul a b
lemma TT.neg (a : TT f) : TT fun x => -f x := by simpa using (TT.const (-1)).mul a
lemma TT.sub (a : TT f) (b : TT g) : TT fun x => f x - g x := a.add b.neg
lemma TT.div (a : TT f) (c : ℝ) : TT fun x => f x / c := a.mul (.const _)
lemma TT.pow (a : TT f) (n : ℕ) : TT fun x => f x ^ n := by
  induction n with
  --> ⊢ TT fun x => f x ^ 0
  | zero => simpa using TT.const 1
  --> ih : TT fun x => f x ^ n  ⊢ TT fun x => f x ^ (n + 1)
  | succ n ih => simpa only [pow_succ] using ih.mul a
lemma TT.sum {ι : Type} (S : Finset ι) {f : ι → E → ℝ} (h : ∀ i, TT (f i)) : TT fun x => ∑ i ∈ S, f i x := by
  induction S using Finset.cons_induction with
  --> ⊢ TT fun x => ∑ i ∈ ∅, f i x
  | empty => simpa using TT.const 0
  --> a : ι;  h✝ : a ∉ S;  ih : TT fun x => ∑ i ∈ S, f i x  ⊢ TT fun x => ∑ i ∈ cons a S h✝, f i x
  | cons a S _ ih => simpa only [sum_cons] using (h a).add ih
lemma TT.cont (a : TT f) : Continuous f := Complex.continuous_re.comp a.1
lemma TT.bd (a : Continuous f) (C : ℝ) (h : ∀ x, |f x| ≤ C) : TT f := Tame.of_bd (by fun_prop) C (by simpa)
lemma TT.comp (a : TT f) {m : F → E} (c : Continuous m) (C : ℝ) (h : ∀ x, ‖m x‖ ≤ C * (1 + ‖x‖)) : TT fun x => f (m x) := by
  obtain ⟨k, D, hD⟩ := a.2
  --> k : ℕ;  D : ℝ;  hD : ∀ (x : E), ‖(fun x => ↑(f x)) x‖ ≤ D * (1 + ‖x‖) ^ k
  refine ⟨a.1.comp c, k, |D| * (1 + C) ^ k, fun x => (hD _).trans ?_⟩
  --> x : F  ⊢ D * (1 + ‖m x‖) ^ k ≤ |D| * (1 + C) ^ k * (1 + ‖x‖) ^ k
  rw [mul_assoc, ← mul_pow]; gcongr; exact le_abs_self _; /-> ⊢ 1 + ‖m x‖ ≤ (1 + C) * (1 + ‖x‖) -/ linarith [h x, norm_nonneg x]
lemma TT.one {f : Space → ℝ} (a : TT f) (i : Fin N) : TT fun x : Cf N => f (x i) :=
  a.comp (continuous_apply i) 1 fun x => by linarith [norm_le_pi_norm x i]
lemma tt_co (k : Fin 3) : TT fun x : Space => x k :=
  ⟨by fun_prop, 1, 1, fun x => by have := PiLp.norm_apply_le x k; simp at this ⊢; /-> this : |x.ofLp k| ≤ ‖x‖  ⊢ |x.ofLp k| ≤ 1 + ‖x‖ -/ linarith⟩
lemma tt_nsq : TT fun x : Space => ‖x‖ ^ 2 := by simpa only [one_mul, TT] using rt_nsq 1
lemma tt_gS : TT fun x : Space => gS (‖x‖ ^ 2) := .bd (by fun_prop) 1 fun x => by rw [abs_of_pos (gS_pos _)]; /-> ⊢ gS (‖x‖ ^ 2) ≤ 1 -/ exact gS_le (sq_nonneg _)
lemma tt_gv (k : Fin 3) : TT (gv · k) := tt_gS.mul (tt_co k)
lemma TT.int [NormedSpace ℝ E] [FiniteDimensional ℝ E] [MeasureSpace E] [BorelSpace E] [(volume : Measure E).IsAddHaarMeasure]
    (a : TT f) (b : Nice fun x => (g x : ℂ)) : Integrable fun x => f x * g x := by simpa using (Tame.nice a b).int.re
end
macro "tame" : tactic => `(tactic| repeat' with_reducible first
  | exact TT.const _ | assumption | apply TT.add | apply TT.sub | apply TT.mul | apply TT.neg | apply TT.div | apply TT.pow
  | (apply TT.sum; intro) | apply_assumption -exfalso -symm)

/-- `f` is continuously differentiable, with the gradient `d`. -/
structure Grad (f : Cf N → ℝ) (d : Cf N → Fin N → Fin 3 → ℝ) : Prop where
  c : Continuous f
  cd : ∀ i k, Continuous (d · i k)
  d : ∀ x v : Cf N, HasDerivAt (fun t : ℝ => f (x + t • v)) (∑ i, ∑ k, v i k * d x i k) 0
lemma Grad.mul {f g : Cf N → ℝ} {d e} (a : Grad f d) (b : Grad g e) : Grad (fun x => f x * g x) fun x i k => d x i k * g x + f x * e x i k :=
  ⟨a.c.mul b.c, fun i k => ((a.cd i k).mul b.c).add (a.c.mul (b.cd i k)), fun x v => ((a.d x v).fun_mul (b.d x v)).congr_deriv (by
    --> ⊢ (∑ i, ∑ k, (v i).ofLp k * d x i k) * g (x + 0 • v) + f (x + 0 • v) * ∑ i, ∑ k, (v i).ofLp k * e x i k = ∑ i, ∑ k, (v i).ofLp k * (d x i k * g x + f x * e x i k)
    simp only [zero_smul, add_zero, sum_mul, mul_sum, ← sum_add_distrib]
    --> ⊢ ∑ x_1, ∑ x_2, ((v x_1).ofLp x_2 * d x x_1 x_2 * g x + f x * ((v x_1).ofLp x_2 * e x x_1 x_2)) = ∑ x_1, ∑ x_2, (v x_1).ofLp x_2 * (d x x_1 x_2 * g x + f x * e x x_1 x_2)
    exact sum_congr rfl fun _ _ => sum_congr rfl fun _ _ => by ring)⟩
lemma Grad.comp {f : Cf N → ℝ} {d} (a : Grad f d) {φ : ℝ → ℝ} {e : Cf N → ℝ} (c : Continuous e) (h : ∀ x, HasDerivAt φ (e x) (f x)) :
    Grad (fun x => φ (f x)) fun x i k => e x * d x i k :=
  ⟨continuous_iff_continuousAt.2 fun x => (h x).continuousAt.comp a.c.continuousAt, fun i k => c.mul (a.cd i k),
    fun x v => ((h x).comp_of_eq 0 (a.d x v) (by simp)).congr_deriv (by simp only [mul_sum, mul_left_comm])⟩
lemma grad_rad {φ φ' : ℝ → ℝ} (c : Continuous φ') (h : ∀ s, HasDerivAt φ (φ' s) s) :
    Grad (fun x : Cf N => ∑ i, φ (‖x i‖ ^ 2)) fun x i k => 2 * φ' (‖x i‖ ^ 2) * x i k := by
  have : Continuous φ := continuous_iff_continuousAt.2 fun x => (h x).continuousAt
  refine ⟨by fun_prop, by fun_prop, fun x v => HasDerivAt.fun_sum fun i _ => ?_⟩
  --> x v : Cf N;  i : Fin N;  x✝ : i ∈ univ
  --> ⊢ HasDerivAt (fun t => φ (‖(x + t • v) i‖ ^ 2)) (∑ k, (v i).ofLp k * (2 * φ' (‖x i‖ ^ 2) * (x i).ofLp k)) 0
  exact ((h (‖x i‖ ^ 2)).comp_of_eq 0 (nsq_der (x i) (v i)) (by simp)).congr_deriv (by rw [inn, Fin.sum_univ_three]; /-> ⊢ φ' (‖x i‖ ^ 2) * (2 * ((x i).ofLp 0 * (v i).ofLp 0 + (x i).ofLp 1 * (v i).ofLp 1 + (x i).ofLp 2 * (v i).ofLp 2)) = (v i).ofLp 0 * (2 * φ' (‖x i‖ ^ 2) * (x i).ofLp 0) + (v i).ofLp 1 * (2 * φ' (‖x i‖ ^ 2) * (x i).ofLp 1) + (v i).ofLp 2 * (2 * φ' (‖x i‖ ^ 2) * (x i).ofLp 2) -/ ring)
structure Adm (f : Cf N → ℝ) (d : Cf N → Fin N → Fin 3 → ℝ) : Prop where
  g : Grad f d
  s : ∃ K, IsCompact K ∧ ∀ x ∉ K, f x = 0 ∧ d x = 0
  a : ∀ i j, i ≠ j → sp i = sp j → ∀ x, f (x ∘ Equiv.swap i j) = -f x
def Sym (g : Cf N → ℝ) : Prop := ∀ i j x, g (x ∘ Equiv.swap i j) = g x
lemma sym_sum (φ : Space → ℝ) : Sym fun x : Cf N => ∑ i, φ (x i) := fun i j x => Equiv.sum_comp (Equiv.swap i j) (φ ∘ x)
lemma Adm.mul {f g : Cf N → ℝ} {d e} (a : Adm f d) (b : Grad g e) (s : Sym g) :
    Adm (fun x => f x * g x) fun x i k => d x i k * g x + f x * e x i k :=
  ⟨a.g.mul b, a.s.imp fun K h => ⟨h.1, fun x hx => by simp [h.2 x hx]; rfl⟩, fun i j h h' x => by rw [a.a i j h h', s, neg_mul]⟩
def Kd (d : Fin N → Fin 3 → ℝ) : ℝ := 20.735 * (∑ i, ∑ k, d i k ^ 2 - (1 - lamP 0) / N * ∑ k, (∑ i, d i k) ^ 2)
lemma Kd_le (h : lamP 0 ≤ 1) (d : Fin N → Fin 3 → ℝ) : Kd d ≤ 20.735 * ∑ i, ∑ k, d i k ^ 2 := by
  have := sub_nonneg.2 h; unfold Kd; gcongr; /-> this : 0 ≤ 1 - lamP 0  ⊢ ∑ i, ∑ k, d i k ^ 2 - (1 - lamP 0) / ↑N * ∑ k, (∑ i, d i k) ^ 2 ≤ ∑ i, ∑ k, d i k ^ 2 -/ exact sub_le_self _ (by positivity)
def Kb (d e : Fin N → Fin 3 → ℝ) : ℝ := 20.735 * (∑ i, ∑ k, d i k * e i k - (1 - lamP 0) / N * ∑ k, (∑ i, d i k) * ∑ i, e i k)
lemma Kd_add (a b : ℝ) (d e : Fin N → Fin 3 → ℝ) {w : Fin N → Fin 3 → ℝ} (h : ∀ i k, w i k = a * d i k + b * e i k) :
    Kd w = a ^ 2 * Kd d + 2 * a * b * Kb d e + b ^ 2 * Kd e := by
  have : ∀ x y : ℝ, (a * x + b * y) ^ 2 = a ^ 2 * x ^ 2 + 2 * a * b * (x * y) + b ^ 2 * y ^ 2 := fun _ _ => by ring
  simp only [Kd, Kb, h, sum_add_distrib, ← mul_sum, this]; ring
def Bound (U : Cf N → ℝ) : Prop := Continuous U ∧ ∀ f d, Adm f d → 0 ≤ ∫ x, Kd (d x) + U x * f x ^ 2
lemma Adm.int {f U : Cf N → ℝ} {d} (a : Adm f d) (hU : Continuous U) : Integrable fun x => Kd (d x) + U x * f x ^ 2 := by
  obtain ⟨K, k, h⟩ := a.s; have := a.g.c; have := a.g.cd
  --> K : Set (Cf N);  k : IsCompact K;  h : ∀ x ∉ K, f x = 0 ∧ d x = 0;  this✝ : Continuous f
  --> this : ∀ (i : Fin N) (k : Fin 3), Continuous fun x => d x i k
  exact Continuous.integrable_of_hasCompactSupport (by unfold Kd; fun_prop) (.intro k fun x hx => by simp [h x hx, Kd])
lemma Bound.ims (hl : lamP 0 ≤ 1) {U W θ : Cf N → ℝ} {e} (a : Bound U) (b : Bound W) (g : Grad θ e) (s : Sym θ) :
    Bound fun x => (1 - Real.sin (θ x) ^ 2) * U x + Real.sin (θ x) ^ 2 * W x + 20.735 * ∑ i, ∑ k, e x i k ^ 2 := by
  have := a.1; have := b.1; have := g.c; have := g.cd
  --> this✝² : Continuous U;  this✝¹ : Continuous W;  this✝ : Continuous θ
  --> this : ∀ (i : Fin N) (k : Fin 3), Continuous fun x => e x i k
  refine ⟨by fun_prop, fun f d h => ?_⟩
  --> f : Cf N → ℝ;  d : Cf N → Fin N → Fin 3 → ℝ;  h : Adm f d
  --> ⊢ 0 ≤ ∫ (x : Cf N), Kd (d x) + (fun x => …) x * f x ^ 2
  have A := h.mul (g.comp (by fun_prop) fun x => Real.hasDerivAt_cos (θ x)) fun i j x => by simp only [s i j x]
  --> A : Adm (fun x => f x * Real.cos (θ x)) fun x i k => d x i k * Real.cos (θ x) + f x * (-Real.sin (θ x) * e x i k)
  have B := h.mul (g.comp (by fun_prop) fun x => Real.hasDerivAt_sin (θ x)) fun i j x => by simp only [s i j x]
  --> B : Adm (fun x => f x * Real.sin (θ x)) fun x i k => d x i k * Real.sin (θ x) + f x * (Real.cos (θ x) * e x i k)
  refine (add_nonneg (a.2 _ _ A) (b.2 _ _ B)).trans ?_
  --> ⊢ (∫ (x : Cf N), (Kd fun i k => d x i k * Real.cos (θ x) + f x * (-Real.sin (θ x) * e x i k)) + U x * (f x * Real.cos (θ x)) ^ 2) + ∫ (x : Cf N), (Kd fun i k => d x i k * Real.sin (θ x) + f x * (Real.cos (θ x) * e x i k)) + W x * (f x * Real.sin (θ x)) ^ 2 ≤ …
  rw [← integral_add (A.int a.1) (B.int b.1)]
  --> ⊢ ∫ (a : Cf N), (Kd fun i k => d a i k * Real.cos (θ a) + f a * (-Real.sin (θ a) * e a i k)) + U a * (f a * Real.cos (θ a)) ^ 2 + ((Kd fun i k => d a i k * Real.sin (θ a) + f a * (Real.cos (θ a) * e a i k)) + W a * (f a * Real.sin (θ a)) ^ 2) ≤ …
  refine integral_mono ((A.int a.1).add (B.int b.1)) (h.int (by fun_prop)) fun x => ?_
  --> x : Cf N
  --> ⊢ (Kd fun i k => d x i k * Real.cos (θ x) + f x * (-Real.sin (θ x) * e x i k)) + U x * (f x * Real.cos (θ x)) ^ 2 + ((Kd fun i k => d x i k * Real.sin (θ x) + f x * (Real.cos (θ x) * e x i k)) + W x * (f x * Real.sin (θ x)) ^ 2) ≤ …
  beta_reduce
  --> ⊢ … ≤ Kd (d x) + (… + 20.735 * ∑ i, ∑ k, e x i k ^ 2) * f x ^ 2
  rw [Kd_add (Real.cos (θ x)) (-f x * Real.sin (θ x)) (d x) (e x) fun _ _ => by ring,
    Kd_add (Real.sin (θ x)) (f x * Real.cos (θ x)) (d x) (e x) (w := fun i k => _ + _) fun _ _ => by ring]
  --> ⊢ Real.cos (θ x) ^ 2 * Kd (d x) + 2 * Real.cos (θ x) * (-f x * Real.sin (θ x)) * Kb (d x) (e x) + (-f x * Real.sin (θ x)) ^ 2 * Kd (e x) + U x * (f x * Real.cos (θ x)) ^ 2 + (Real.sin (θ x) ^ 2 * Kd (d x) + 2 * Real.sin (θ x) * (f x * Real.cos (θ x)) * Kb (d x) (e x) + (f x * Real.cos (θ x)) ^ 2 * Kd (e x) + W x * (f x * Real.sin (θ x)) ^ 2) ≤ …
  linear_combination mul_le_mul_of_nonneg_left (Kd_le hl (e x)) (sq_nonneg (f x)) +
    (Kd (d x) + f x ^ 2 * Kd (e x) + U x * f x ^ 2) * Real.sin_sq_add_cos_sq (θ x)

def tr (x : Cf N) (a : Space) : Cf N := x + fun _ => a
lemma tr_tr (x : Cf N) (a b : Space) : tr (tr x a) b = tr x (a + b) := add_assoc _ _ _
@[fun_prop] lemma tr_cont : Continuous fun p : Cf N × Space => tr p.1 p.2 := by unfold tr; /-> ⊢ Continuous fun p => p.1 + fun x => p.2 -/ fun_prop
lemma tr_norm [NeZero N] (x : Cf N) (a : Space) : ‖tr x a‖ ≤ ‖x‖ + ‖a‖ ∧ ‖a‖ ≤ ‖x‖ + ‖tr x a‖ := by
  rw [← pi_norm_const (ι := Fin N) a]; /-> ⊢ ‖tr x a‖ ≤ ‖x‖ + ‖fun _i => a‖ ∧ ‖fun _i => a‖ ≤ ‖x‖ + ‖tr x a‖ -/ exact ⟨norm_add_le _ _, by simpa [tr, add_comm] using norm_sub_le (tr x a) x⟩
def rho (x : Cf N) : ℝ := Real.exp (-frameL / 2 * ∑ i, ∫ s in 0..‖x i‖ ^ 2, gS s)
lemma rho_pos (x : Cf N) : 0 < rho x := Real.exp_pos _
lemma uS_der (s : ℝ) : HasDerivAt (fun s => ∫ s in 0..s, gS s) (gS s) s := (gS_cont.integral_hasStrictDerivAt 0 s).hasDerivAt
lemma rho_grad : Grad (rho (N := N)) fun x i k => -frameL * gv (x i) k * rho x := by
  have g := grad_rad (N := N) gS_cont uS_der; have := g.c
  --> g : Grad (fun x => ∑ i, ∫ (s : ℝ) in 0..‖x i‖ ^ 2, gS s) fun x i k => 2 * gS (‖x i‖ ^ 2) * (x i).ofLp k
  --> this : Continuous fun x => ∑ i, ∫ (s : ℝ) in 0..‖x i‖ ^ 2, gS s
  convert g.comp (φ := fun s => Real.exp (-frameL / 2 * s)) (by fun_prop) fun x => ((hasDerivAt_id' _).const_mul _).exp using 4
  --> x✝ : Cf N  ⊢ rho x✝ = Real.exp (-frameL / 2 * ∑ i, ∫ (s : ℝ) in 0..‖x✝ i‖ ^ 2, gS s)
  all_goals simp only [rho, gv]
  --> x✝¹ : Fin N;  x✝ : Fin 3
  --> ⊢ -frameL * (gS (‖x✝² x✝¹‖ ^ 2) * (x✝² x✝¹).ofLp x✝) * Real.exp (-frameL / 2 * ∑ i, ∫ (s : ℝ) in 0..‖x✝² i‖ ^ 2, gS s) = Real.exp (-frameL / 2 * ∑ i, ∫ (s : ℝ) in 0..‖x✝² i‖ ^ 2, gS s) * (-frameL / 2 * 1) * (2 * gS (‖x✝² x✝¹‖ ^ 2) * (x✝² x✝¹).ofLp x✝)
  ring
lemma rho_nice (hL : 0 < frameL) : Nice fun x : Cf N => (rho x : ℂ) := by
  have c : 0 < fG 1 := by simpa [fG] using gS_pos 1
  have d : ∀ x, HasDerivAt (fun x : ℝ => ∫ s in 0..x ^ 2, gS s) (2 * fG x) x := fun x =>
    by have := (uS_der (x ^ 2)).comp_of_eq x (hasDerivAt_pow 2 x) rfl; /-> x : ℝ;  this : HasDerivAt ((fun s => ∫ (s : ℝ) in 0..s, gS s) ∘ fun x => x ^ 2) (gS (x ^ 2) * (↑2 * x ^ (2 - 1))) x  ⊢ HasDerivAt (fun x => ∫ (s : ℝ) in 0..x ^ 2, gS s) (2 * fG x) x -/ exact this.congr_deriv (by simp [fG]; /-> ⊢ gS (x ^ 2) * (2 * x) = 2 * (x * gS (x ^ 2)) -/ ring)
  have p : ∀ x : ℝ, 0 ≤ ∫ s in 0..x ^ 2, gS s := fun x => intervalIntegral.integral_nonneg (sq_nonneg x) fun s _ => (gS_pos s).le
  have l : ∀ x : ℝ, 2 * fG 1 * (x - 1) ≤ ∫ s in 0..x ^ 2, gS s := by
    intro x; rcases le_or_gt x 1 with h | h
    --> x : ℝ;  h : x ≤ 1
    · nlinarith [p x]
    --> x : ℝ;  h : 1 < x
    obtain ⟨y, hy, e⟩ := exists_hasDerivAt_eq_slope _ _ h (fun y _ => (d y).continuousAt.continuousWithinAt) fun y _ => d y
    --> y : ℝ;  hy : y ∈ Set.Ioo 1 x
    --> e : 2 * fG y = ((∫ (s : ℝ) in 0..x ^ 2, gS s) - ∫ (s : ℝ) in 0..1 ^ 2, gS s) / (x - 1)
    rw [eq_div_iff (by linarith)] at e; /-> e : 2 * fG y * (x - 1) = (∫ (s : ℝ) in 0..x ^ 2, gS s) - ∫ (s : ℝ) in 0..1 ^ 2, gS s -/ nlinarith [p 1, fG_mono hy.1.le]
  obtain ⟨b, hb, e⟩ : ∃ b, 0 < b ∧ b = frameL * fG 1 := ⟨_, by positivity, rfl⟩
  refine ⟨Complex.continuous_ofReal.comp rho_grad.c, fun k => ⟨k.factorial / b ^ k * Real.exp (b * (N + 1)), fun x => ?_⟩⟩
  --> k : ℕ;  x : Cf N
  --> ⊢ (1 + ‖x‖) ^ k * ‖(fun x => ↑(rho x)) x‖ ≤ ↑k.factorial / b ^ k * Real.exp (b * (↑N + 1))
  have h1 : ‖x‖ ≤ ∑ i, ‖x i‖ := (pi_norm_le_iff_of_nonneg (by positivity)).2 fun i => single_le_sum (f := (‖x ·‖)) (by simp) (mem_univ i)
  have h2 := sum_le_sum (s := univ) fun i _ => l ‖x i‖
  --> h2 : ∑ i, 2 * fG 1 * (‖x i‖ - 1) ≤ ∑ i, ∫ (s : ℝ) in 0..‖x i‖ ^ 2, gS s
  simp only [← mul_sum, sum_sub_distrib, sum_const, card_univ, Fintype.card_fin, nsmul_eq_mul] at h2
  --> h2 : 2 * fG 1 * (∑ x_1, ‖x x_1‖ - ↑N * 1) ≤ ∑ i, ∫ (s : ℝ) in 0..‖x i‖ ^ 2, gS s
  have h3 : (1 + ‖x‖) ^ k ≤ k.factorial / b ^ k * Real.exp (b * (1 + ‖x‖)) := by
    grw [← Real.pow_div_factorial_le_exp _ (by positivity) k]; rw [mul_pow]; apply le_of_eq; /-> ⊢ (1 + ‖x‖) ^ k = ↑k.factorial / b ^ k * (b ^ k * (1 + ‖x‖) ^ k / ↑k.factorial) -/ field_simp
  grw [h3]; rw [Complex.norm_real, rho, Real.norm_eq_abs, Real.abs_exp, mul_assoc, ← Real.exp_add]; gcongr
  --> ⊢ b * (1 + ‖x‖) + -frameL / 2 * ∑ i, ∫ (s : ℝ) in 0..‖x i‖ ^ 2, gS s ≤ b * (↑N + 1)
  subst e; /-> hb : 0 < frameL * fG 1;  h3 : (1 + ‖x‖) ^ k ≤ ↑k.factorial / (frameL * fG 1) ^ k * Real.exp (frameL * fG 1 * (1 + ‖x‖))  ⊢ frameL * fG 1 * (1 + ‖x‖) + -frameL / 2 * ∑ i, ∫ (s : ℝ) in 0..‖x i‖ ^ 2, gS s ≤ frameL * fG 1 * (↑N + 1) -/ linarith [mul_le_mul_of_nonneg_left h1 hb.le, mul_le_mul_of_nonneg_left h2 hL.le]

variable [NeZero N]
lemma nice_dom {h : Cf N → ℂ} (n : Nice h) (k : ℕ) : ∃ C, 0 ≤ C ∧ ∀ x a, (1 + ‖a‖) ^ k * ‖h (tr x a)‖ ≤ (1 + ‖x‖) ^ k * C := by
  obtain ⟨C, hC⟩ := n.2 k
  --> C : ℝ;  hC : ∀ (x : Cf N), (1 + ‖x‖) ^ k * ‖h x‖ ≤ C
  refine ⟨C, le_trans (by positivity) (hC 0), fun x a => ?_⟩
  --> x : Cf N;  a : Space
  have : 1 + ‖a‖ ≤ (1 + ‖x‖) * (1 + ‖tr x a‖) := by nlinarith [(tr_norm x a).2, mul_nonneg (norm_nonneg x) (norm_nonneg (tr x a))]
  grw [this, mul_pow, mul_assoc, hC]
lemma rho_dom (hL : 0 < frameL) {f : Cf N → ℝ} (t : TT f) (R : ℝ) :
    ∃ b : Space → ℝ, Integrable b ∧ ∀ x, ‖x‖ < R → ∀ a, ‖f (tr x a) * rho (tr x a)‖ ≤ b a := by
  obtain ⟨C, _, hC⟩ := nice_dom (Tame.nice t (rho_nice hL)) 4
  --> C : ℝ;  left✝ : 0 ≤ C
  --> hC : ∀ (x : Cf N) (a : Space), (1 + ‖a‖) ^ 4 * ‖↑(f (tr x a)) * ↑(rho (tr x a))‖ ≤ (1 + ‖x‖) ^ 4 * C
  refine ⟨_, (integrable_one_add_norm (r := (4 : ℕ)) (by norm_num)).const_mul ((1 + R) ^ 4 * C), fun x hx a => ?_⟩
  --> x : Cf N;  hx : ‖x‖ < R;  a : Space
  --> ⊢ ‖f (tr x a) * rho (tr x a)‖ ≤ (1 + R) ^ 4 * C * (1 + ‖a‖) ^ (-↑4)
  rw [Real.rpow_neg (by positivity), Real.rpow_natCast, le_mul_inv_iff₀' (by positivity)]
  --> ⊢ (1 + ‖a‖) ^ 4 * ‖f (tr x a) * rho (tr x a)‖ ≤ (1 + R) ^ 4 * C
  grw [← hx]; /-> ⊢ (1 + ‖a‖) ^ 4 * ‖f (tr x a) * rho (tr x a)‖ ≤ (1 + ‖x‖) ^ 4 * C -/ simpa using hC x a
def av (f : Cf N → ℝ) (x : Cf N) : ℝ := ∫ a, f (tr x a) * rho (tr x a)
lemma rho_nice' (hL : 0 < frameL) (x : Cf N) : Nice fun a => (rho (tr x a) : ℂ) :=
  ⟨(rho_nice hL).1.comp (by fun_prop), fun k => (nice_dom (rho_nice hL) k).elim fun C h => ⟨_, h.2 x⟩⟩
lemma TT.tr {f : Cf N → ℝ} (t : TT f) (x : Cf N) : TT fun a => f (tr x a) :=
  t.comp (by fun_prop) (1 + ‖x‖) fun a => by nlinarith [(tr_norm x a).1, mul_nonneg (norm_nonneg x) (norm_nonneg a)]
lemma av_cont (hL : 0 < frameL) {f : Cf N → ℝ} (t : TT f) : Continuous (av f) := by
  refine continuous_iff_continuousAt.2 fun x => ?_
  --> x : Cf N  ⊢ ContinuousAt (av f) x
  obtain ⟨b, i, h⟩ := rho_dom hL t (‖x‖ + 1)
  --> b : Space → ℝ;  i : Integrable b volume
  --> h : ∀ (x_1 : Cf N), ‖x_1‖ < ‖x‖ + 1 → ∀ (a : Space), ‖f (tr x_1 a) * rho (tr x_1 a)‖ ≤ b a
  have := t.cont; have := (rho_grad (N := N)).c
  --> this✝ : Continuous f;  this : Continuous rho
  exact continuousAt_of_dominated (.of_forall fun y => ((t.tr y).int (rho_nice' hL y)).1)
    ((continuous_norm.continuousAt.eventually_lt continuousAt_const (lt_add_one ‖x‖)).mono fun y hy => .of_forall (h y hy)) i
    (.of_forall fun a => Continuous.continuousAt (by fun_prop))
lemma av_grad (hL : 0 < frameL) : Grad (av fun _ : Cf N => 1) fun x i k => -frameL * av (fun x => gv (x i) k) x := by
  have tg := fun (i : Fin N) k => (tt_gv k).one i
  --> tg : ∀ (i : Fin N) (k : Fin 3), TT fun x => gv (x i) k
  refine ⟨av_cont hL (.const 1), fun i k => (av_cont hL (tg i k)).const_mul _, fun x v => ?_⟩
  --> x v : Cf N
  --> ⊢ HasDerivAt (fun t => av (fun x => 1) (x + t • v)) (∑ i, ∑ k, (v i).ofLp k * (-frameL * av (fun x => gv (x i) k) x)) 0
  have t : TT fun x : Cf N => ∑ i, ∑ k, v i k * (-frameL * gv (x i) k) := by tame
  have I := fun {f : Cf N → ℝ} (t : TT f) y => (t.tr y).int (rho_nice' hL y)
  --> I : ∀ {f : Cf N → ℝ}, TT f → ∀ (y : Cf N), Integrable (fun x => f (tr y x) * rho (tr y x)) volume
  obtain ⟨b, i, h⟩ := rho_dom hL t (‖x‖ + 1)
  --> b : Space → ℝ;  i : Integrable b volume
  --> h : ∀ (x_1 : Cf N), ‖x_1‖ < ‖x‖ + 1 → ∀ (a : Space), ‖(∑ i, ∑ k, (v i).ofLp k * (-frameL * gv (tr x_1 a i) k)) * rho (tr x_1 a)‖ ≤ b a
  refine (hasDerivAt_integral_of_dominated_loc_of_deriv_le (x₀ := (0:ℝ)) (s := {t | ‖x + t • v‖ < ‖x‖ + 1})
    (F' := fun t a => (∑ i, ∑ k, v i k * (-frameL * gv (tr (x + t • v) a i) k)) * rho (tr (x + t • v) a))
    ((isOpen_lt (by fun_prop) continuous_const).mem_nhds (by simp)) (.of_forall fun t => (I (.const 1) (x + t • v)).1) (I (.const 1) _)
    (I t _).1 (.of_forall fun a t ht => h _ ht a) i (.of_forall fun a t _ => ?_)).2.congr_deriv ?_
  --> a : Space;  t : ℝ;  x✝ : t ∈ {t | ‖x + t • v‖ < ‖x‖ + 1}
  --> ⊢ HasDerivAt (fun x_1 => 1 * rho (tr (x + x_1 • v) a)) ((∑ i, ∑ k, (v i).ofLp k * (-frameL * gv (tr (x + t • v) a i) k)) * rho (tr (x + t • v) a)) t
  · have := HasDerivAt.comp_sub_const t t (by rw [sub_self]; /-> ⊢ HasDerivAt ?m.377 ?m.378 0 -/ exact rho_grad.d (tr (x + t • v) a) v)
    --> this : HasDerivAt (fun x_1 => rho (tr (x + t • v) a + (x_1 - t) • v)) (∑ i, ∑ k, (v i).ofLp k * (-frameL * gv (tr (x + t • v) a i) k * rho (tr (x + t • v) a))) t
    have e : ∀ s : ℝ, tr (x + t • v) a + (s - t) • v = tr (x + s • v) a := fun s => by unfold tr; /-> s : ℝ  ⊢ (x + t • v + fun x => a) + (s - t) • v = x + s • v + fun x => a -/ module
    simpa only [e, one_mul, sum_mul, mul_assoc] using this
  --> ⊢ ∫ (a : Space), (∑ i, ∑ k, (v i).ofLp k * (-frameL * gv (tr (x + 0 • v) a i) k)) * rho (tr (x + 0 • v) a) = ∑ i, …
  · simp only [zero_smul, add_zero, sum_mul, mul_assoc]
    --> ⊢ ∫ (a : Space), ∑ x_1, ∑ x_2, (v x_1).ofLp x_2 * (-frameL * (gv (tr x a x_1) x_2 * rho (tr x a))) = ∑ x_1, ∑ x_2, (v x_1).ofLp x_2 * (-frameL * av (fun x => gv (x x_1) x_2) x)
    rw [integral_finset_sum _ fun i _ => integrable_finset_sum _ fun k _ => ((I (tg i k) x).const_mul _).const_mul _]
    --> ⊢ ∑ i, ∫ (a : Space), ∑ i_1, (v i).ofLp i_1 * (-frameL * (gv (tr x a i) i_1 * rho (tr x a))) = …
    refine sum_congr rfl fun i _ => ?_
    --> i : Fin N;  x✝ : i ∈ univ  ⊢ … = ∑ x_1, (v i).ofLp x_1 * (-frameL * av (fun x => gv (x i) x_1) x)
    rw [integral_finset_sum _ fun k _ => ((I (tg i k) x).const_mul _).const_mul _]; /-> ⊢ ∑ i_1, ∫ (a : Space), … = … -/ simp only [integral_const_mul, av]

def SS (x : Cf N) (k : Fin 3) : ℝ := ∑ i, gv (x i) k
/-- `G k` is the derivative of `F k` when all nucleons move along axis `k`. -/
def Fld (F G : Fin 3 → Cf N → ℝ) : Prop := ∀ k, TT (F k) ∧ TT (G k) ∧ ∀ x, HasDerivAt (fun t : ℝ => F k (tr x (t • ee k))) (G k x) 0
def JJ (F G : Fin 3 → Cf N → ℝ) (x : Cf N) : ℝ := ∑ k, (F k x * SS x k - G k x / frameL)

lemma frame_cost (hL : 0 < frameL) (hl : lamP 0 ≤ 1) (eN : nP = N) {F G} (hF : Fld (N := N) F G) (x : Cf N) (d : Fin N → Fin 3 → ℝ) (p c : ℝ)
    (hZ : 0 < av (fun _ => 1) x) :
    ∫ a, (Kd (fun i k => d i k - frameL / 2 * p * (gv (tr x a i) k - av (fun x => gv (x i) k) x / av (fun _ => 1) x)) +
      (c - 3 / 4 * 20.735 * frameL + cS * ∑ k, SS (tr x a) k ^ 2 + JJ F G (tr x a)) * p ^ 2) * rho (tr x a) ≤
    (20.735 * ∑ i, ∑ k, d i k ^ 2 + c * p ^ 2) * av (fun _ => 1) x := by
  have n := rho_nice' hL x
  --> n : Nice fun a => ↑(rho (tr x a))
  let A (f : Space → ℝ) (r : ℝ) : Prop := TT f ∧ ∫ a, f a * rho (tr x a) = r * av (fun _ => 1) x
  have a0 : ∀ {f}, TT f → A f ((∫ a, f a * rho (tr x a)) / av (fun _ => 1) x) := fun t => ⟨t, (div_mul_cancel₀ _ hZ.ne').symm⟩
  --> a0 : ∀ {f : Space → ℝ}, TT f → A f ((∫ (a : Space), f a * rho (tr x a)) / av (fun x => 1) x)
  have ac : ∀ c, A (fun _ => c) c := fun c => ⟨.const c, by simp [av, integral_const_mul]⟩
  --> ac : ∀ (c : ℝ), A (fun x => c) c
  have am : ∀ {f r} (c : ℝ), A f r → A (fun a => c * f a) (c * r) := fun c h => ⟨(TT.const c).mul h.1, by simp only [mul_assoc, integral_const_mul, h.2]⟩
  have aa : ∀ {f g r s}, A f r → A g s → A (fun a => f a + g a) (r + s) := fun h g =>
    ⟨h.1.add g.1, by simp only [add_mul, integral_add (h.1.int n) (g.1.int n), h.2, g.2]⟩
  have ad : ∀ {f g r s}, A f r → A g s → A (fun a => f a - g a) (r - s) := fun h g => by simpa [sub_eq_add_neg] using aa h (am (-1) g)
  have as : ∀ {ι : Type} (S : Finset ι) {f : ι → _} {r : ι → ℝ}, (∀ i, A (f i) (r i)) → A (fun a => ∑ i ∈ S, f i a) (∑ i ∈ S, r i) := fun S _ _ h =>
    ⟨.sum S fun i => (h i).1, by simp only [sum_mul, integral_finset_sum S fun i _ => (h i).1.int n, (h _).2]⟩
  --> as : ∀ {ι : Type} (S : Finset ι) {f : ι → Space → ℝ} {r : ι → ℝ}, (∀ (i : ι), A (f i) (r i)) → A (fun a => ∑ i ∈ S, f i a) (∑ i ∈ S, r i)
  have al : ∀ {f g r}, A g r → TT f → (∀ a, f a ≤ g a) → ∫ a, f a * rho (tr x a) ≤ r * av (fun _ => 1) x := fun h t l =>
    (integral_mono (t.int n) (h.1.int n) fun a => mul_le_mul_of_nonneg_right (l a) (rho_pos _).le).trans h.2.le
  --> al : ∀ {f g : Space → ℝ} {r : ℝ}, A g r → TT f → (∀ (a : Space), f a ≤ g a) → ∫ (a : Space), f a * rho (tr x a) ≤ r * av (fun x => 1) x
  have tg := fun (i : Fin N) k => ((tt_gv k).one i).tr x
  --> tg : ∀ (i : Fin N) (k : Fin 3), TT fun a => gv (tr x a i) k
  have tS : ∀ k, TT fun a => SS (tr x a) k := fun k => .sum _ (tg · k)
  have ibp : ∀ k {f g : Space → ℝ}, TT f → TT g → (∀ a, HasDerivAt (fun t : ℝ => f (a + t • ee k)) (g a) 0) →
      A (fun a => f a * SS (tr x a) k - g a / frameL) 0 := by
    intro k f g tf tg h
    --> k : Fin 3;  f g : Space → ℝ;  tf : TT f;  tg : TT g
    --> h : ∀ (a : Space), HasDerivAt (fun t => f (a + t • ee k)) (g a) 0
    have i1 := (tf.mul (tS k)).int n
    --> i1 : Integrable (fun x_1 => f x_1 * SS (tr x x_1) k * rho (tr x x_1)) volume
    have := integral_bilinear_hasLineDerivAt_right_eq_neg_left_of_integrable (B := ContinuousLinearMap.mul ℝ ℝ) (v := ee k) (μ := volume)
      (f := f) (f' := g) (g := fun a => rho (tr x a)) (g' := fun a => -frameL * SS (tr x a) k * rho (tr x a)) (tg.int n)
      ((i1.const_mul (-frameL)).congr (.of_forall fun a => by simp; ring)) (tf.int n) (fun a _ => h a) fun a _ => by
        --> a : Space;  x✝ : a ∈ tsupport f
        --> ⊢ HasLineDerivAt ℝ (fun a => rho (tr x a)) (-frameL * SS (tr x a) k * rho (tr x a)) a (ee k)
        unfold HasLineDerivAt; simp only [← tr_tr]
        --> ⊢ HasDerivAt (fun t => rho (tr (tr x a) (t • ee k))) (-frameL * SS (tr x a) k * rho (tr x a)) 0
        exact (rho_grad.d (tr x a) fun _ => ee k).congr_deriv (by simp [ee, SS, mul_sum, sum_mul])
    --> this : ∫ (x_1 : Space), ((ContinuousLinearMap.mul ℝ ℝ) (f x_1)) (-frameL * SS (tr x x_1) k * rho (tr x x_1)) = -∫ (x_1 : Space), ((ContinuousLinearMap.mul ℝ ℝ) (g x_1)) (rho (tr x x_1))
    refine ⟨(tf.mul (tS k)).sub (tg.div _), ?_⟩
    --> ⊢ ∫ (a : Space), (fun a => f a * SS (tr x a) k - g a / frameL) a * rho (tr x a) = 0 * av (fun x => 1) x
    simp only [ContinuousLinearMap.mul_apply', show ∀ a b c : ℝ, a * (-frameL * b * c) = -frameL * (a * b * c) from fun _ _ _ => by ring,
      integral_const_mul] at this
    --> this : -frameL * ∫ (a : Space), f a * SS (tr x a) k * rho (tr x a) = -∫ (x_1 : Space), g x_1 * rho (tr x x_1)
    simp only [sub_mul, div_mul_eq_mul_div]; rw [integral_sub i1 ((tg.int n).div_const _), integral_div]; field_simp; /-> ⊢ (∫ (a : Space), f a * SS (tr x a) k * rho (tr x a)) * frameL - ∫ (a : Space), g a * rho (tr x a) = frameL * 0 * av (fun x => 1) x -/ linarith
  have hS : ∀ k, A (fun a => SS (tr x a) k) 0 := fun k => by simpa using ibp k (.const 1) (.const 0) fun _ => hasDerivAt_const _ _
  have hJ := as univ fun k => ibp k ((hF k).1.tr x) ((hF k).2.1.tr x) fun a => by simpa only [tr_tr] using (hF k).2.2 (tr x a)
  --> hJ : A (fun a => ∑ i, (F i (tr x a) * SS (tr x a) i - G i (tr x a) / frameL)) (∑ i, 0)
  obtain ⟨m, hm, em⟩ : ∃ m : Fin N → Fin 3 → ℝ, (∀ i k, A (fun a => gv (tr x a i) k) (m i k)) ∧
    ∀ i k, av (fun x => gv (x i) k) x / av (fun _ => 1) x = m i k := ⟨_, fun i k => a0 (tg i k), fun _ _ => rfl⟩
  --> m : Fin N → Fin 3 → ℝ;  hm : ∀ (i : Fin N) (k : Fin 3), A (fun a => gv (tr x a i) k) (m i k)
  --> em : ∀ (i : Fin N) (k : Fin 3), av (fun x => gv (x i) k) x / av (fun x => 1) x = m i k
  simp only [em]
  --> ⊢ ∫ (a : Space), ((Kd fun i k => d i k - frameL / 2 * p * (gv (tr x a i) k - m i k)) + …) * rho (tr x a) ≤ …
  have m0 : ∀ k, ∑ i, m i k = 0 := fun k => mul_right_cancel₀ hZ.ne' ((as univ (hm · k)).2.symm.trans (hS k).2)
  obtain ⟨b, hb⟩ : ∃ b : Space, ∀ k, A (fun a => a k) (b k) := ⟨WithLp.toLp 2 _, fun k => a0 (tt_co k)⟩
  let e := fun a i k => gv (tr x a i) k - m i k
  have he : ∀ i k, A (e · i k) 0 := fun i k => by simpa using ad (hm i k) (ac (m i k))
  have h1 : A (fun a => Kb d (e a)) 0 := by
    simpa [Kb] using am 20.735 (ad (as univ fun i => as univ fun k => am (d i k) (he i k))
      (am ((1 - lamP 0) / N) (as univ fun k => am (∑ i, d i k) (as univ (he · k)))))
  have h2 := as univ fun k => ad (ibp k ((tt_co k).sub (.const (b k))) (.const 1) fun a => by
    --> k : Fin 3;  a : Space  ⊢ HasDerivAt (fun t => (a + t • ee k).ofLp k - b.ofLp k) 1 0
    simp only [show ∀ t : ℝ, (a + t • ee k) k = a k + t from fun t => by simp [ee]]
    --> ⊢ HasDerivAt (fun t => a.ofLp k + t - b.ofLp k) 1 0
    exact ((hasDerivAt_id' (0:ℝ)).const_add _).sub_const _) (am (SS (tr x b) k) (ad (hb k) (ac (b k))))
  --> h2 : A (fun a => ∑ i, ((a.ofLp i - b.ofLp i) * SS (tr x a) i - 1 / frameL - SS (tr x b) i * (a.ofLp i - b.ofLp i))) (∑ i, (0 - SS (tr x b) i * (b.ofLp i - b.ofLp i)))
  have h3 := as univ fun i => as univ fun k => am (e b i k) (he i k)
  --> h3 : A (fun a => ∑ i, ∑ i_1, e b i i_1 * e a i i_1) (∑ i, ∑ i_1, e b i i_1 * 0)
  have T := aa (aa (ac (20.735 * ∑ i, ∑ k, d i k ^ 2 + c * p ^ 2)) (am (-frameL * p) h1))
    (aa (am (p ^ 2) hJ) (am (20.735 * (frameL / 2 * p) ^ 2) (aa h2 (am 2 h3))))
  refine (al T ?_ fun a => ?_).trans_eq (by simp)
  --> ⊢ TT fun a => … + …
  · have := hJ.1; clear * - this tg tS; unfold Kd JJ; /-> this : TT fun a => ∑ i, (F i (tr x a) * SS (tr x a) i - G i (tr x a) / frameL)  ⊢ TT fun a => 20.735 * (∑ i, ∑ k, (fun i k => …) i k ^ 2 - (1 - lamP 0) / ↑N * ∑ k, (∑ i, (fun i k => d i k - frameL / 2 * p * (gv (tr x a i) k - m i k)) i k) ^ 2) + (… + ∑ k, (F k (tr x a) * SS (tr x a) k - G k (tr x a) / frameL)) * p ^ 2 -/ tame
  --> a : Space
  --> ⊢ … + … ≤ 20.735 * ∑ i, ∑ k, d i k ^ 2 + c * p ^ 2 + -frameL * p * Kb d (e a) + (p ^ 2 * ∑ i, (F i (tr x a) * SS (tr x a) i - G i (tr x a) / frameL) + 20.735 * (frameL / 2 * p) ^ 2 * (∑ i, ((a.ofLp i - b.ofLp i) * SS (tr x a) i - 1 / frameL - SS (tr x b) i * (a.ofLp i - b.ofLp i)) + 2 * ∑ i, ∑ i_1, e b i i_1 * e a i i_1))
  rw [Kd_add 1 (-(frameL / 2 * p)) d (e a) fun _ _ => by ring]
  --> ⊢ 1 ^ 2 * Kd d + 2 * 1 * -(frameL / 2 * p) * Kb d (e a) + (-(frameL / 2 * p)) ^ 2 * Kd (e a) + … ≤ …
  have k1 : Kd (e a) = 20.735 * (∑ i, ∑ k, e a i k ^ 2 - (1 - lamP 0) / N * ∑ k, SS (tr x a) k ^ 2) := by
    simp only [Kd, e, sum_sub_distrib, m0, sub_zero, SS]
  have k2 : ∑ i, ∑ k, e a i k ^ 2 ≤ ∑ k, (SS (tr x a) k - SS (tr x b) k) * (a k - b k) + 2 * ∑ i, ∑ k, e b i k * e a i k := by
    simp only [SS, ← sum_sub_distrib, sum_mul]; rw [sum_comm (s := univ (α := Fin 3)), mul_sum, ← sum_add_distrib]
    --> ⊢ ∑ i, ∑ k, e a i k ^ 2 ≤ ∑ x_1, (∑ x_2, (gv (tr x a x_1) x_2 - gv (tr x b x_1) x_2) * (a.ofLp x_2 - b.ofLp x_2) + 2 * ∑ k, e b x_1 k * e a x_1 k)
    refine sum_le_sum fun i _ => ?_
    --> i : Fin N;  x✝ : i ∈ univ
    --> ⊢ ∑ k, e a i k ^ 2 ≤ ∑ x_1, (gv (tr x a i) x_1 - gv (tr x b i) x_1) * (a.ofLp x_1 - b.ofLp x_1) + 2 * ∑ k, e b i k * e a i k
    have := gv_firm (tr x a i) (tr x b i)
    --> this : ∑ k, (gv (tr x a i) k - gv (tr x b i) k) ^ 2 ≤ ∑ k, (gv (tr x a i) k - gv (tr x b i) k) * ((tr x a i).ofLp k - (tr x b i).ofLp k)
    simp only [show ∀ k, tr x a i k - tr x b i k = a k - b k from fun k => by simp [tr]] at this
    --> this : … ≤ ∑ x_1, (gv (tr x a i) x_1 - gv (tr x b i) x_1) * (a.ofLp x_1 - b.ofLp x_1)
    have s := fun k => sq_nonneg (e b i k)
    --> s : ∀ (k : Fin 3), 0 ≤ e b i k ^ 2
    simp only [e, Fin.sum_univ_three] at this s ⊢; /-> s : ∀ (k : Fin 3), 0 ≤ (gv (tr x b i) k - m i k) ^ 2;  this : (gv (tr x a i) 0 - gv (tr x b i) 0) ^ 2 + (gv (tr x a i) 1 - gv (tr x b i) 1) ^ 2 + (gv (tr x a i) 2 - gv (tr x b i) 2) ^ 2 ≤ (gv (tr x a i) 0 - gv (tr x b i) 0) * (a.ofLp 0 - b.ofLp 0) + (gv (tr x a i) 1 - gv (tr x b i) 1) * (a.ofLp 1 - b.ofLp 1) + (gv (tr x a i) 2 - gv (tr x b i) 2) * (a.ofLp 2 - b.ofLp 2)  ⊢ (long) -/ linarith [s 0, s 1, s 2]
  have k3 := mul_le_mul_of_nonneg_left k2 (show 0 ≤ 20.735 * (frameL / 2 * p) ^ 2 by positivity)
  --> k3 : 20.735 * (frameL / 2 * p) ^ 2 * ∑ i, ∑ k, e a i k ^ 2 ≤ 20.735 * (frameL / 2 * p) ^ 2 * (∑ k, (SS (tr x a) k - SS (tr x b) k) * (a.ofLp k - b.ofLp k) + 2 * ∑ i, ∑ k, e b i k * e a i k)
  rw [k1, cS, eN, JJ]
  --> ⊢ … + (-(frameL / 2 * p)) ^ 2 * (20.735 * (∑ i, ∑ k, e a i k ^ 2 - (1 - lamP 0) / ↑N * ∑ k, SS (tr x a) k ^ 2)) + (c - 3 / 4 * 20.735 * frameL + (1 - lamP 0) * 20.735 * frameL ^ 2 / 4 / ↑N * ∑ k, SS (tr x a) k ^ 2 + ∑ k, (F k (tr x a) * SS (tr x a) k - G k (tr x a) / frameL)) * p ^ 2 ≤ …
  have k4 := Kd_le hl d
  --> k4 : Kd d ≤ 20.735 * ∑ i, ∑ k, d i k ^ 2
  simp only [Fin.sum_univ_three] at k3 k4 ⊢
  --> k3 : 20.735 * (frameL / 2 * p) ^ 2 * ∑ x, (e a x 0 ^ 2 + e a x 1 ^ 2 + e a x 2 ^ 2) ≤ 20.735 * (frameL / 2 * p) ^ 2 * ((SS (tr x a) 0 - SS (tr x b) 0) * (a.ofLp 0 - b.ofLp 0) + (SS (tr x a) 1 - SS (tr x b) 1) * (a.ofLp 1 - b.ofLp 1) + (SS (tr x a) 2 - SS (tr x b) 2) * (a.ofLp 2 - b.ofLp 2) + 2 * ∑ x, (e b x 0 * e a x 0 + e b x 1 * e a x 1 + e b x 2 * e a x 2))
  --> k4 : Kd d ≤ 20.735 * ∑ x, (d x 0 ^ 2 + d x 1 ^ 2 + d x 2 ^ 2)  ⊢ (long)
  linear_combination k3 + k4 + 3 / 4 * 20.735 * p ^ 2 * frameL * mul_inv_cancel₀ hL.ne'

lemma pot_tt : TT (potential (N := N)) := by
  have : ∀ (i j : Fin N) (c : ℝ), TT fun x : Cf N => Real.exp (-(‖x i - x j‖ / c) ^ 2) := fun i j c =>
    .bd (by fun_prop) 1 fun x => by simp [sq_nonneg]
  unfold potential _root_.pair; /-> ⊢ TT fun x => ∑ i, ∑ j < i, (repulsion * Real.exp (-(‖x i - x j‖ / 0.82) ^ 2) - attraction * Real.exp (-(‖x i - x j‖ / 1.6) ^ 2)) -/ tame

theorem frame_bound (hL : 0 < frameL) (hl : lamP 0 ≤ 1) (eN : nP = N) {U : Cf N → ℝ} {F G} (hU : Bound U) (hF : Fld F G) {E : ℝ}
    (h : ∀ x, U x ≤ potential x - E - 3 / 4 * 20.735 * frameL + cS * ∑ k, SS x k ^ 2 + JJ F G x)
    {ψ : Cf N → ℝ} (hψ : IsState N ψ) : E ≤ energy potential ψ := by
  obtain ⟨p1, p2, p3, p4⟩ := hψ
  --> p1 : ContDiff ℝ (↑⊤) ψ;  p2 : HasCompactSupport ψ
  --> p3 : ∀ (i j : Fin N), i ≠ j → ↑i % 4 = ↑j % 4 → ∀ (x : Fin N → Space), ψ (x ∘ ⇑(Equiv.swap i j)) = -ψ x
  --> p4 : ∫ (x : Fin N → Space), ψ x ^ 2 = 1
  let d := fun x i k => fderiv ℝ ψ x (dir i k)
  have c1 := p1.continuous
  --> c1 : Continuous ψ
  have c2 : ∀ i k, Continuous (d · i k) := fun i k => (p1.continuous_fderiv (by simp)).clm_apply continuous_const
  have z : ∀ x ∉ tsupport ψ, ψ x = 0 ∧ d x = 0 := fun x hx =>
    ⟨image_eq_zero_of_notMem_tsupport hx, by simp only [d, fderiv_of_notMem_tsupport ℝ hx]; /-> x : Cf N;  hx : x ∉ tsupport ψ  ⊢ (fun i k => 0 (dir i k)) = 0 -/ rfl⟩
  have ad : ∀ a, Adm (fun x => ψ (tr x (-a))) fun x => d (tr x (-a)) := by
    intro a
    --> a : Space
    refine ⟨⟨by fun_prop, fun i k => (c2 i k).comp (by fun_prop), fun x v => ?_⟩, ⟨(tr · a) '' tsupport ψ, p2.image (by fun_prop),
      fun x hx => z _ fun e => hx ⟨_, e, by funext i; simp [tr]⟩⟩, fun i j e s x => p3 i j e (congrArg Fin.val s) (tr x (-a))⟩
    --> x v : Cf N
    --> ⊢ HasDerivAt (fun t => ψ (tr (x + t • v) (-a))) (∑ i, ∑ k, (v i).ofLp k * d (tr x (-a)) i k) 0
    have := ((p1.differentiable (by simp)) (tr x (-a))).hasFDerivAt.hasLineDerivAt v
    --> this : HasLineDerivAt ℝ ψ ((fderiv ℝ ψ (tr x (-a))) v) (tr x (-a)) v
    have e : v = ∑ i, ∑ k, v i k • dir i k := by ext j l; /-> j : Fin N;  l : Fin 3  ⊢ (v j).ofLp l = ((∑ i, ∑ k, (v i).ofLp k • dir i k) j).ofLp l -/ simp [dir, ee, Pi.single_apply, apply_ite]
    simp only [show ∀ t : ℝ, tr (x + t • v) (-a) = tr x (-a) + t • v from fun _ => add_right_comm _ _ _]
    --> ⊢ HasDerivAt (fun t => ψ (tr x (-a) + t • v)) (∑ x_1, ∑ x_2, (v x_1).ofLp x_2 * d (tr x (-a)) x_1 x_2) 0
    exact HasDerivAt.congr_deriv this (by conv_lhs => rw [e]; simp only [map_sum, map_smul, smul_eq_mul])
  let Z := av fun _ : Cf N => 1
  have hZ : ∀ x, 0 < Z x := fun x => by
    --> x : Cf N  ⊢ 0 < Z x
    have := (TT.const 1).int (rho_nice' hL x); simp only [Z, av, one_mul] at this ⊢; /-> this : Integrable (fun x_1 => rho (tr x x_1)) volume  ⊢ 0 < ∫ (a : Space), rho (tr x a) -/ exact integral_exp_pos this
  have avt : ∀ (f : Cf N → ℝ) x a, av f (tr x a) = av f x := fun f x a => by
    --> f : Cf N → ℝ;  x : Cf N;  a : Space  ⊢ av f (tr x a) = av f x
    simp only [av, tr_tr]; /-> ⊢ ∫ (a_1 : Space), f (tr x (a + a_1)) * rho (tr x (a + a_1)) = ∫ (a : Space), f (tr x a) * rho (tr x a) -/ exact integral_add_left_eq_self (fun a => f (tr x a) * rho (tr x a)) a
  have gZ : Grad Z _ := av_grad hL
  --> gZ : Grad Z fun x i k => -frameL * av (fun x => gv (x i) k) x
  have cZ := gZ.c; have cr := (rho_grad (N := N)).c
  --> cZ : Continuous Z;  cr : Continuous rho
  have g1 := rho_grad.mul (gZ.comp (by exact ((cZ.pow 2).inv₀ fun x => (pow_pos (hZ x) 2).ne').neg) fun x => hasDerivAt_inv (hZ x).ne')
  --> g1 : Grad (fun x => rho x * (Z x)⁻¹) fun x i k => -frameL * gv (x i) k * rho x * (Z x)⁻¹ + rho x * (-(Z x ^ 2)⁻¹ * (-frameL * av (fun x => gv (x i) k) x))
  have ps : ∀ x, 0 < rho x * (Z x)⁻¹ := fun x => mul_pos (rho_pos x) (inv_pos.2 (hZ x))
  have g2 := g1.comp (by exact continuous_const.div (g1.c.sqrt.const_mul 2) fun x => by have := ps x; positivity) fun x => Real.hasDerivAt_sqrt (ps x).ne'
  --> g2 : Grad (fun x => √(rho x * (Z x)⁻¹)) fun x i k => 1 / (2 * √(rho x * (Z x)⁻¹)) * (-frameL * gv (x i) k * rho x * (Z x)⁻¹ + rho x * (-(Z x ^ 2)⁻¹ * (-frameL * av (fun x => gv (x i) k) x)))
  have sr : Sym (rho (N := N)) := fun i j x => congrArg (fun s => Real.exp (-frameL / 2 * s)) (sym_sum (fun y => ∫ s in 0..‖y‖ ^ 2, gS s) i j x)
  have A := fun a => (ad a).mul g2 fun i j x => by
    --> a : Space;  i j : Fin N;  x : Fin N → Space
    --> ⊢ √(rho (x ∘ ⇑(Equiv.swap i j)) * (Z (x ∘ ⇑(Equiv.swap i j)))⁻¹) = √(rho x * (Z x)⁻¹)
    have : Z (x ∘ Equiv.swap i j) = Z x := integral_congr_ae (.of_forall fun a => congrArg (1 * ·) (sr i j (tr x a)))
    simp only [this, sr i j x]
  --> A : ∀ (a : Space), Adm (fun x => ψ (tr x (-a)) * √(rho x * (Z x)⁻¹)) fun x i k => d (tr x (-a)) i k * √(rho x * (Z x)⁻¹) + ψ (tr x (-a)) * (1 / (2 * √(rho x * (Z x)⁻¹)) * (-frameL * gv (x i) k * rho x * (Z x)⁻¹ + rho x * (-(Z x ^ 2)⁻¹ * (-frameL * av (fun x => gv (x i) k) x))))
  let T (x : Cf N) (a : Space) := Kd (fun i k => d x i k - frameL / 2 * ψ x * (gv (tr x a i) k - av (fun x => gv (x i) k) x / Z x)) +
      (potential x - E - 3 / 4 * 20.735 * frameL + cS * ∑ k, SS (tr x a) k ^ 2 + JJ F G (tr x a)) * ψ x ^ 2
  have T0 : ∀ x ∉ tsupport ψ, ∀ a, T x a = 0 := fun x hx a => by simp [T, z x hx, Kd]
  have t1 : ∀ {f : Cf N → ℝ}, TT f → TT fun p : Cf N × Space => f p.1 := fun t => t.comp continuous_fst 1 fun p => by linarith [norm_fst_le p]
  have t2 : ∀ {f : Cf N → ℝ}, TT f → TT fun p : Cf N × Space => f (tr p.1 p.2) := fun t => t.comp tr_cont 2 fun p => by
    --> t : TT f✝;  p : Cf N × Space  ⊢ ‖tr p.1 p.2‖ ≤ 2 * (1 + ‖p‖)
    linarith [norm_fst_le p, norm_snd_le p, (tr_norm p.1 p.2).1]
  have t3 : ∀ {f : Cf N → ℝ}, Continuous f → (∀ x ∉ tsupport ψ, f x = 0) → TT f := fun c h => (Nice.of_cs c (.intro p2 h)).tame
  have tT : TT fun p : Cf N × Space => T p.1 p.2 := by
    have a1 := t1 (t3 c1 fun x h => (z x h).1)
    --> a1 : TT fun p => ψ p.1
    have a2 := fun i k => t1 (t3 (c2 i k) fun x h => by simp [z x h])
    --> a2 : ∀ (i : Fin N) (k : Fin 3), TT fun p => d p.1 i k
    have a3 := fun i k => t2 ((tt_gv k).one i)
    --> a3 : ∀ (i : Fin N) (k : Fin 3), TT fun p => gv (tr p.1 p.2 i) k
    have a4 := fun i k => t1 (t3 (f := fun x => ψ x * (av (fun x => gv (x i) k) x / Z x))
      (c1.mul ((av_cont hL ((tt_gv k).one i)).div cZ fun x => (hZ x).ne')) fun x h => by simp [z x h])
    --> a4 : ∀ (i : Fin N) (k : Fin 3), TT fun p => ψ p.1 * (av (fun x => gv (x i) k) p.1 / Z p.1)
    have a5 := t1 pot_tt; have a6 := fun k => t2 (hF k).1; have a7 := fun k => t2 (hF k).2.1
    --> a5 : TT fun p => potential p.1;  a6 : ∀ (k : Fin 3), TT fun p => F k (tr p.1 p.2)
    --> a7 : ∀ (k : Fin 3), TT fun p => G k (tr p.1 p.2)
    have a8 : ∀ i k, TT fun p : Cf N × Space => d p.1 i k - frameL / 2 * ψ p.1 * (gv (tr p.1 p.2 i) k - av (fun x => gv (x i) k) p.1 / Z p.1) := fun i k => by
      --> i : Fin N;  k : Fin 3
      --> ⊢ TT fun p => d p.1 i k - frameL / 2 * ψ p.1 * (gv (tr p.1 p.2 i) k - av (fun x => gv (x i) k) p.1 / Z p.1)
      simpa only [mul_sub, mul_assoc] using (a2 i k).sub ((TT.const (frameL / 2)).mul ((a1.mul (a3 i k)).sub (a4 i k)))
    refine TT.add ((TT.const _).mul ((TT.sum _ fun i => .sum _ fun k => (a8 i k).pow 2).sub ((TT.const _).mul (.sum _ fun k => (TT.sum _ (a8 · k)).pow 2)))) ?_
    --> ⊢ TT fun p => (potential p.1 - E - 3 / 4 * 20.735 * frameL + cS * ∑ k, SS (tr p.1 p.2) k ^ 2 + JJ F G (tr p.1 p.2)) * ψ p.1 ^ 2
    clear * - a1 a3 a5 a6 a7; unfold JJ SS; /-> ⊢ TT fun p => (… + cS * ∑ k, (∑ i, gv (tr p.1 p.2 i) k) ^ 2 + ∑ k, (F k (tr p.1 p.2) * ∑ i, gv (tr p.1 p.2 i) k - G k (tr p.1 p.2) / frameL)) * ψ p.1 ^ 2 -/ tame
  obtain ⟨b, b1, -, b2, -⟩ := exists_continuous_one_zero_of_isCompact p2 isClosed_empty (Set.disjoint_empty _)
  --> b : C(Fin N → Space, ℝ);  b1 : Set.EqOn (⇑b) 1 (tsupport ψ);  b2 : HasCompactSupport ⇑b
  have I : Integrable fun p : Cf N × Space => T p.1 p.2 * rho (tr p.1 p.2) / Z p.1 := by
    have := (Nice.of_cs (f := fun x => b x * (Z x)⁻¹) (b.continuous.mul (cZ.inv₀ fun x => (hZ x).ne')) b2.mul_right).comp₂ (rho_nice hL)
      continuous_fst tr_cont fun p => max_le (by simp) (tr_norm p.1 p.2).2
    --> this : Nice fun x => ↑(b x.1 * (Z x.1)⁻¹) * ↑(rho (tr x.1 x.2))
    simp only [← Complex.ofReal_mul] at this
    --> this : Nice fun x => ↑(b x.1 * (Z x.1)⁻¹ * rho (tr x.1 x.2))
    refine (tT.int this).congr (.of_forall fun p => ?_)
    --> p : Cf N × Space  ⊢ (fun x => T x.1 x.2 * (b x.1 * (Z x.1)⁻¹ * rho (tr x.1 x.2))) p = … p
    by_cases hx : p.1 ∈ tsupport ψ
    --> hx : p.1 ∈ tsupport ψ
    · simp only [b1 hx, Pi.one_apply]; /-> ⊢ T p.1 p.2 * (1 * (Z p.1)⁻¹ * rho (tr p.1 p.2)) = T p.1 p.2 * rho (tr p.1 p.2) / Z p.1 -/ ring
    --> hx : p.1 ∉ tsupport ψ
    · simp [T0 _ hx]
  have P : ∀ a, 0 ≤ ∫ x, T x a * rho (tr x a) / Z x := by
    intro a
    --> a : Space
    refine (hU.2 _ _ (A a)).trans ?_
    --> ⊢ ∫ (x : Cf N), (Kd fun i k => d (tr x (-a)) i k * √(rho x * (Z x)⁻¹) + ψ (tr x (-a)) * (1 / (2 * √(rho x * (Z x)⁻¹)) * (-frameL * gv (x i) k * rho x * (Z x)⁻¹ + rho x * (-(Z x ^ 2)⁻¹ * (-frameL * av (fun x => gv (x i) k) x))))) + U x * (ψ (tr x (-a)) * √(rho x * (Z x)⁻¹)) ^ 2 ≤ …
    rw [← integral_add_right_eq_self _ (fun _ => a : Cf N)]
    refine integral_mono (((A a).int hU.1).comp_add_right _) (Continuous.integrable_of_hasCompactSupport
      (((tT.cont.comp (continuous_id.prodMk continuous_const)).mul (by fun_prop)).div cZ fun x => (hZ x).ne')
      (.intro p2 fun x hx => by simp [T0 x hx])) fun x => ?_
    --> x : Fin N → Space  ⊢ (long)
    have e1 : tr (tr x a) (-a) = x := by funext i; /-> i : Fin N  ⊢ tr (tr x a) (-a) i = x i -/ simp [tr]
    have e2 : Z (tr x a) = Z x := avt _ _ _
    have e3 : potential (tr x a) = potential x := by simp [potential, tr]
    have q := ps (tr x a); have hh := h (tr x a); have := hZ x
    --> q : 0 < rho (tr x a) * (Z (tr x a))⁻¹
    --> hh : U (tr x a) ≤ potential (tr x a) - E - 3 / 4 * 20.735 * frameL + cS * ∑ k, SS (tr x a) k ^ 2 + JJ F G (tr x a)
    --> this : 0 < Z x  ⊢ (long)
    simp only [show (x + fun _ => a) = tr x a from rfl, e1, e2, e3, avt] at q hh ⊢
    --> q : 0 < rho (tr x a) * (Z x)⁻¹
    --> hh : U (tr x a) ≤ potential x - E - 3 / 4 * 20.735 * frameL + cS * ∑ k, SS (tr x a) k ^ 2 + JJ F G (tr x a)
    --> ⊢ (Kd fun i k => d x i k * √(rho (tr x a) * (Z x)⁻¹) + ψ x * (1 / (2 * √(rho (tr x a) * (Z x)⁻¹)) * (-frameL * gv (tr x a i) k * rho (tr x a) * (Z x)⁻¹ + rho (tr x a) * …))) + U (tr x a) * (ψ x * √(rho (tr x a) * (Z x)⁻¹)) ^ 2 ≤ T x a * rho (tr x a) / Z x
    obtain ⟨χ, c0, c⟩ : ∃ χ, 0 < χ ∧ √(rho (tr x a) * (Z x)⁻¹) = χ := ⟨_, Real.sqrt_pos.2 q, rfl⟩
    have r : rho (tr x a) = χ ^ 2 * Z x := by rw [← c, Real.sq_sqrt q.le]; /-> ⊢ rho (tr x a) = rho (tr x a) * (Z x)⁻¹ * Z x -/ field_simp
    rw [c, Kd_add χ 0 (fun i k => d x i k - frameL / 2 * ψ x * (gv (tr x a i) k - av (fun x => gv (x i) k) x / Z x)) 0
      fun i k => by rw [r]; field_simp; ring, mul_div_assoc, r, mul_div_cancel_right₀ _ this.ne']
    --> ⊢ (χ ^ 2 * Kd fun i k => d x i k - frameL / 2 * ψ x * (gv (tr x a i) k - av (fun x => gv (x i) k) x / Z x)) + 2 * χ * 0 * Kb (fun i k => d x i k - frameL / 2 * ψ x * (gv (tr x a i) k - av (fun x => gv (x i) k) x / Z x)) 0 + 0 ^ 2 * Kd 0 + U (tr x a) * (ψ x * χ) ^ 2 ≤ T x a * χ ^ 2
    linear_combination mul_le_mul_of_nonneg_right hh (sq_nonneg (ψ x * χ))
  have i1 : Integrable fun x => ∑ i, ∑ k, d x i k ^ 2 :=
    Continuous.integrable_of_hasCompactSupport (by fun_prop) (.intro p2 fun x hx => by simp [z x hx])
  have i2 : ∀ {V : Cf N → ℝ}, Continuous V → Integrable fun x => V x * ψ x ^ 2 := fun _ =>
    Continuous.integrable_of_hasCompactSupport (by fun_prop) (.intro p2 fun x hx => by simp [z x hx])
  have := (integral_nonneg P).trans ((integral_integral_swap (f := fun x a => T x a * rho (tr x a) / Z x) I).ge.trans
    (integral_mono I.integral_prod_left ((i1.const_mul 20.735).fun_add (i2 (pot_tt.sub (.const E)).cont)) fun x => by
      --> x : Cf N
      --> ⊢ ∫ (y : Space), T x y * rho (tr x y) / Z x ≤ 20.735 * ∑ i, ∑ k, d x i k ^ 2 + (potential x - E) * ψ x ^ 2
      beta_reduce; rw [integral_div, div_le_iff₀ (hZ x)]; /-> ⊢ ∫ (a : Space), T x a * rho (tr x a) ≤ (20.735 * ∑ i, ∑ k, d x i k ^ 2 + (potential x - E) * ψ x ^ 2) * Z x -/ exact frame_cost hL hl eN hF x (d x) (ψ x) _ (hZ x)))
  --> this : 0 ≤ ∫ (x : Cf N), 20.735 * ∑ i, ∑ k, d x i k ^ 2 + (potential x - E) * ψ x ^ 2
  rw [integral_add (i1.const_mul _) (i2 (pot_tt.sub (.const E)).cont)] at this
  --> this : 0 ≤ (∫ (a : Cf N), 20.735 * ∑ i, ∑ k, d a i k ^ 2) + ∫ (a : Cf N), (potential a - E) * ψ a ^ 2
  simp only [sub_mul] at this
  --> this : 0 ≤ (∫ (a : Cf N), 20.735 * ∑ i, ∑ k, d a i k ^ 2) + ∫ (a : Cf N), potential a * ψ a ^ 2 - E * ψ a ^ 2
  rw [integral_sub (i2 pot_tt.cont) (i2 continuous_const), integral_const_mul, integral_const_mul, p4] at this
  --> this : 0 ≤ (20.735 * ∫ (a : Cf N), ∑ i, ∑ k, d a i k ^ 2) + (∫ (a : Cf N), potential a * ψ a ^ 2 ∂volume - E * 1)
  change E ≤ 20.735 * (∫ x, ∑ i, ∑ k, d x i k ^ 2) + _
  --> ⊢ E ≤ (20.735 * ∫ (x : Cf N), ∑ i, ∑ k, d x i k ^ 2) + ∫ (x : Fin N → Space), potential x * ψ x ^ 2
  linarith

end Frame
end HP
end
/-! The pointwise inequalities, from their values on a grid. -/
noncomputable section
namespace HP
section Cls
open Finset Numerics
open scoped InnerProductSpace

def li (ξ a b : ℝ) : ℝ := (1 - ξ) * a + ξ * b
structure Enc (ξ v a b e : ℝ) : Prop where
  l : 0 ≤ ξ
  u : 0 ≤ 1 - ξ
  e : |v - li ξ a b| ≤ e
section
variable {ξ ζ v w a b c d e f : ℝ}
lemma li_le (l : 0 ≤ ξ) (u : 0 ≤ 1 - ξ) (h : a ≤ c) (g : b ≤ c) : li ξ a b ≤ c := by unfold li; /-> ⊢ (1 - ξ) * a + ξ * b ≤ c -/ nlinarith
lemma le_li (l : 0 ≤ ξ) (u : 0 ≤ 1 - ξ) (h : c ≤ a) (g : c ≤ b) : c ≤ li ξ a b := by unfold li; /-> ⊢ c ≤ (1 - ξ) * a + ξ * b -/ nlinarith
lemma li_abs (l : 0 ≤ ξ) (u : 0 ≤ 1 - ξ) (h : |a| ≤ c) (g : |b| ≤ c) : |li ξ a b| ≤ c := by
  rw [abs_le] at *; /-> h : -c ≤ a ∧ a ≤ c;  g : -c ≤ b ∧ b ≤ c  ⊢ -c ≤ li ξ a b ∧ li ξ a b ≤ c -/ exact ⟨le_li l u h.1 g.1, li_le l u h.2 g.2⟩
lemma Enc.add (h : Enc ξ v a b e) (g : Enc ξ w c d f) : Enc ξ (v + w) (a + c) (b + d) (e + f) :=
  ⟨h.l, h.u, by have := abs_le.1 h.e; have := abs_le.1 g.e; rw [abs_le]; unfold li at *; /-> this✝ : -e ≤ v - ((1 - ξ) * a + ξ * b) ∧ v - ((1 - ξ) * a + ξ * b) ≤ e;  this : -f ≤ w - ((1 - ξ) * c + ξ * d) ∧ w - ((1 - ξ) * c + ξ * d) ≤ f  ⊢ -(e + f) ≤ v + w - ((1 - ξ) * (a + c) + ξ * (b + d)) ∧ v + w - ((1 - ξ) * (a + c) + ξ * (b + d)) ≤ e + f -/ constructor <;> linarith⟩
lemma Enc.smul (h : Enc ξ v a b e) (c : ℝ) : Enc ξ (c * v) (c * a) (c * b) (|c| * e) :=
  ⟨h.l, h.u, by grw [← h.e]; rw [← abs_mul]; /-> ⊢ |c * v - li ξ (c * a) (c * b)| ≤ |c * (v - li ξ a b)| -/ exact le_of_eq (by unfold li; /-> ⊢ |c * v - ((1 - ξ) * (c * a) + ξ * (c * b))| = |c * (v - ((1 - ξ) * a + ξ * b))| -/ ring_nf)⟩
lemma Enc.prod (h : Enc ξ v a b e) (g : Enc ζ w c d f) : |v * w - li ξ a b * li ζ c d| ≤ prodErr a b e c d f := by
  rw [show v * w - li ξ a b * li ζ c d = li ξ a b * (w - li ζ c d) + (v - li ξ a b) * (li ζ c d + (w - li ζ c d)) by ring]
  --> ⊢ |li ξ a b * (w - li ζ c d) + (v - li ξ a b) * (li ζ c d + (w - li ζ c d))| ≤ prodErr a b e c d f
  exact norm_add_le_of_le (E := ℝ) (norm_mul_le_of_le (li_abs h.l h.u (le_max_left _ _) (le_max_right _ _)) g.e)
    (norm_mul_le_of_le h.e (norm_add_le_of_le (li_abs g.l g.u (le_max_left _ _) (le_max_right _ _)) g.e))
lemma xi_le (l : 0 ≤ ξ) (u : 0 ≤ 1 - ξ) (c : ℝ) : |ξ * (1 - ξ) * c| ≤ |c| / 4 := by
  rw [abs_mul, abs_of_nonneg (mul_nonneg l u)]; /-> ⊢ ξ * (1 - ξ) * |c| ≤ |c| / 4 -/ nlinarith [mul_nonneg (abs_nonneg c) (sq_nonneg (2 * ξ - 1))]
lemma Enc.mul (h : Enc ξ v a b e) (g : Enc ξ w c d f) : Enc ξ (v * w) (a * c) (b * d) (mulErr a b e c d f) :=
  ⟨h.l, h.u, by
    --> ⊢ |v * w - li ξ (a * c) (b * d)| ≤ mulErr a b e c d f
    have := abs_le.1 (h.prod g); have := abs_le.1 (xi_le h.l h.u ((b - a) * (d - c)))
    --> this✝ : -prodErr a b e c d f ≤ v * w - li ξ a b * li ξ c d ∧ v * w - li ξ a b * li ξ c d ≤ prodErr a b e c d f
    --> this : -(|(b - a) * (d - c)| / 4) ≤ ξ * (1 - ξ) * ((b - a) * (d - c)) ∧ ξ * (1 - ξ) * ((b - a) * (d - c)) ≤ |(b - a) * (d - c)| / 4
    rw [abs_le, mulErr]; unfold li at *; /-> this✝ : -prodErr a b e c d f ≤ v * w - ((1 - ξ) * a + ξ * b) * ((1 - ξ) * c + ξ * d) ∧ v * w - ((1 - ξ) * a + ξ * b) * ((1 - ξ) * c + ξ * d) ≤ prodErr a b e c d f  ⊢ -(prodErr a b e c d f + |(b - a) * (d - c)| / 4) ≤ v * w - ((1 - ξ) * (a * c) + ξ * (b * d)) ∧ v * w - ((1 - ξ) * (a * c) + ξ * (b * d)) ≤ prodErr a b e c d f + |(b - a) * (d - c)| / 4 -/ constructor <;> linarith⟩
lemma Enc.exact (l : 0 ≤ ξ) (u : 0 ≤ 1 - ξ) (h : v = li ξ a b) : Enc ξ v a b 0 := ⟨l, u, by simp [h]⟩
lemma Enc.sum (l : 0 ≤ ξ) (u : 0 ≤ 1 - ξ) (n : ℕ) {v a b e : ℕ → ℝ} (h : ∀ k, Enc ξ (v k) (a k) (b k) (e k)) :
    Enc ξ (∑ k ∈ range n, v k) (∑ k ∈ range n, a k) (∑ k ∈ range n, b k) (∑ k ∈ range n, e k) := by
  induction n with
  --> ⊢ Enc ξ (∑ k ∈ range 0, v k) (∑ k ∈ range 0, a k) (∑ k ∈ range 0, b k) (∑ k ∈ range 0, e k)
  | zero => exact .exact l u (by simp [li])
  --> ih : Enc ξ (∑ k ∈ range n, v k) (∑ k ∈ range n, a k) (∑ k ∈ range n, b k) (∑ k ∈ range n, e k)
  --> ⊢ Enc ξ (∑ k ∈ range (n + 1), v k) (∑ k ∈ range (n + 1), a k) (∑ k ∈ range (n + 1), b k) (∑ k ∈ range (n + 1), e k)
  | succ n ih => simpa only [sum_range_succ] using ih.add (h n)
lemma Enc.poly (h : Enc ξ v a b e) (q f : ℕ) : Enc ξ (poly q f v) (poly q f a) (poly q f b) (polyErr q f a b e) := by
  have t : ∀ y, Numerics.poly q f y = ∑ k ∈ range nJ, taylor q f ((a + b) / 2) k * (y - (a + b) / 2) ^ k := by
    intro y; simp only [Numerics.poly, taylor, sum_mul]; rw [sum_comm]; refine sum_congr rfl fun j hj => ?_
    --> y : ℝ;  j : ℕ;  hj : j ∈ range nJ
    --> ⊢ qp q f j * y ^ j = ∑ x ∈ range nJ, qp q f j * ↑(j.choose x) * ((a + b) / 2) ^ (j - x) * (y - (a + b) / 2) ^ x
    rw [← sum_subset (range_subset_range.2 (mem_range.1 hj)) fun k _ hk => by simp [Nat.choose_eq_zero_of_lt (show j < k by simpa using hk)]]
    --> ⊢ qp q f j * y ^ j = ∑ x ∈ range j.succ, …
    conv_lhs => rw [← sub_add_cancel y ((a + b) / 2), add_pow, mul_sum]
    --> ⊢ ∑ i ∈ range (j + 1), qp q f j * ((y - (a + b) / 2) ^ i * ((a + b) / 2) ^ (j - i) * ↑(j.choose i)) = …
    exact sum_congr rfl fun _ _ => by ring
  simp only [t]; refine Enc.sum h.l h.u _ fun k => Enc.smul ⟨h.l, h.u, ?_⟩ _
  --> k : ℕ
  --> ⊢ |(v - (a + b) / 2) ^ k - li ξ ((a - (a + b) / 2) ^ k) ((b - (a + b) / 2) ^ k)| ≤ if k = 0 then 0 else if k = 1 then e else ↑(if k = 2 then 1 else 2) * (|b - a| / 2 + e) ^ k
  have e0 := (abs_nonneg _).trans h.e
  --> e0 : 0 ≤ e
  have ha : |a - (a + b) / 2| ≤ |b - a| / 2 := by rw [abs_le]; /-> ⊢ -(|b - a| / 2) ≤ a - (a + b) / 2 ∧ a - (a + b) / 2 ≤ |b - a| / 2 -/ constructor <;> linarith [le_abs_self (b - a), neg_abs_le (b - a)]
  have hb : |b - (a + b) / 2| ≤ |b - a| / 2 := by rw [abs_le]; /-> ⊢ -(|b - a| / 2) ≤ b - (a + b) / 2 ∧ b - (a + b) / 2 ≤ |b - a| / 2 -/ constructor <;> linarith [le_abs_self (b - a), neg_abs_le (b - a)]
  have h1 : |v - (a + b) / 2 - li ξ (a - (a + b) / 2) (b - (a + b) / 2)| ≤ e := le_trans (le_of_eq (by unfold li; ring_nf)) h.e
  have hv : |v - (a + b) / 2| ≤ |b - a| / 2 + e := by linarith [(abs_sub_abs_le_abs_sub _ _).trans h1, li_abs h.l h.u ha hb]
  replace ha := ha.trans (le_add_of_nonneg_right e0); replace hb := hb.trans (le_add_of_nonneg_right e0)
  --> ha : |a - (a + b) / 2| ≤ |b - a| / 2 + e;  hb : |b - (a + b) / 2| ≤ |b - a| / 2 + e
  generalize v - (a + b) / 2 = V at *; generalize a - (a + b) / 2 = A at *; generalize b - (a + b) / 2 = B at *
  --> V : ℝ;  hv : |V| ≤ |b - a| / 2 + e;  A : ℝ;  ha : |A| ≤ |b - a| / 2 + e;  B : ℝ
  --> hb : |B| ≤ |b - a| / 2 + e;  h1 : |V - li ξ A B| ≤ e  ⊢ |V ^ k - li ξ (A ^ k) (B ^ k)| ≤ …
  generalize |b - a| / 2 + e = δ at *
  --> δ : ℝ;  hv : |V| ≤ δ;  ha : |A| ≤ δ;  hb : |B| ≤ δ
  --> ⊢ |V ^ k - li ξ (A ^ k) (B ^ k)| ≤ if k = 0 then 0 else if k = 1 then e else ↑(if k = 2 then 1 else 2) * δ ^ k
  have p : ∀ {x : ℝ}, |x| ≤ δ → |x ^ k| ≤ δ ^ k := fun h => by rw [abs_pow]; /-> h : |x✝| ≤ δ  ⊢ |x✝| ^ k ≤ δ ^ k -/ gcongr
  have p1 := abs_le.1 (p hv); have p2 := abs_le.1 (li_abs h.l h.u (p ha) (p hb))
  --> p1 : -δ ^ k ≤ V ^ k ∧ V ^ k ≤ δ ^ k
  --> p2 : -δ ^ k ≤ li ξ (A ^ k) (B ^ k) ∧ li ξ (A ^ k) (B ^ k) ≤ δ ^ k
  split_ifs with k0 k1 k2
  --> k0 : k = 0  ⊢ |V ^ k - li ξ (A ^ k) (B ^ k)| ≤ 0
  · simp [k0, li]
  --> k0 : ¬k = 0;  k1 : k = 1  ⊢ |V ^ k - li ξ (A ^ k) (B ^ k)| ≤ e
  · simpa [k1] using h1
  --> k0 : ¬k = 0;  k1 : ¬k = 1;  k2 : k = 2  ⊢ |V ^ k - li ξ (A ^ k) (B ^ k)| ≤ ↑1 * δ ^ k
  · subst k2; push_cast; rw [abs_le]; /-> p : ∀ {x : ℝ}, |x| ≤ δ → |x ^ 2| ≤ δ ^ 2;  p1 : -δ ^ 2 ≤ V ^ 2 ∧ V ^ 2 ≤ δ ^ 2;  p2 : -δ ^ 2 ≤ li ξ (A ^ 2) (B ^ 2) ∧ li ξ (A ^ 2) (B ^ 2) ≤ δ ^ 2;  k0 : ¬2 = 0;  k1 : ¬2 = 1  ⊢ -(1 * δ ^ 2) ≤ V ^ 2 - li ξ (A ^ 2) (B ^ 2) ∧ V ^ 2 - li ξ (A ^ 2) (B ^ 2) ≤ 1 * δ ^ 2 -/ constructor <;> linarith [sq_nonneg V, le_li h.l h.u (sq_nonneg A) (sq_nonneg B)]
  --> k0 : ¬k = 0;  k1 : ¬k = 1;  k2 : ¬k = 2  ⊢ |V ^ k - li ξ (A ^ k) (B ^ k)| ≤ ↑2 * δ ^ k
  · push_cast; rw [abs_le]; /-> ⊢ -(2 * δ ^ k) ≤ V ^ k - li ξ (A ^ k) (B ^ k) ∧ V ^ k - li ξ (A ^ k) (B ^ k) ≤ 2 * δ ^ k -/ constructor <;> linarith
lemma Enc.mvt (l : 0 ≤ ξ) (u : 0 ≤ 1 - ξ) (h : a ≤ b) {φ φ' : ℝ → ℝ} (D : ∀ x, HasDerivAt φ (φ' x) x) (c d : ℝ)
    (B : ∀ x, a ≤ x → x ≤ b → c ≤ φ' x ∧ φ' x ≤ d) (he : e = (b - a) / 4 * (d - c)) : Enc ξ (φ (li ξ a b)) (φ a) (φ b) e := by
  have m : ∀ x y, a ≤ x → x ≤ y → y ≤ b → ∃ s, (c ≤ s ∧ s ≤ d) ∧ φ y - φ x = s * (y - x) := by
    intro x y h1 h2 h3; rcases h2.eq_or_lt with rfl | h2
    --> x : ℝ;  h1 : a ≤ x;  h2 : x ≤ x;  h3 : x ≤ b  ⊢ ∃ s, (c ≤ s ∧ s ≤ d) ∧ φ x - φ x = s * (x - x)
    · exact ⟨_, B x h1 h3, by simp⟩
    --> x y : ℝ;  h1 : a ≤ x;  h2✝ : x ≤ y;  h3 : y ≤ b;  h2 : x < y
    obtain ⟨z, hz, e⟩ := exists_hasDerivAt_eq_slope _ _ h2 (fun y _ => (D y).continuousAt.continuousWithinAt) fun y _ => D y
    --> he : e✝ = (b - a) / 4 * (d - c);  z : ℝ;  hz : z ∈ Set.Ioo x y;  e : φ' z = (φ y - φ x) / (y - x)
    exact ⟨_, B z (h1.trans hz.1.le) (hz.2.le.trans h3), by rw [e, div_mul_cancel₀]; /-> ⊢ y - x ≠ 0 -/ linarith⟩
  have h1 := le_li l u le_rfl h; have h2 := li_le l u h le_rfl
  --> h1 : a ≤ li ξ a b;  h2 : li ξ a b ≤ b
  obtain ⟨s, s1, s2⟩ := m _ _ le_rfl h1 h2; obtain ⟨t, t1, t2⟩ := m _ _ h1 h2 le_rfl
  --> s : ℝ;  s1 : c ≤ s ∧ s ≤ d;  s2 : φ (li ξ a b) - φ a = s * (li ξ a b - a);  t : ℝ;  t1 : c ≤ t ∧ t ≤ d
  --> t2 : φ b - φ (li ξ a b) = t * (b - li ξ a b)
  refine ⟨l, u, ?_⟩
  --> ⊢ |φ (li ξ a b) - li ξ (φ a) (φ b)| ≤ e
  rw [show φ (li ξ a b) - li ξ (φ a) (φ b) = ξ * (1 - ξ) * ((b - a) * (s - t)) by unfold li at *; /-> h1 : a ≤ (1 - ξ) * a + ξ * b;  h2 : (1 - ξ) * a + ξ * b ≤ b;  s2 : φ ((1 - ξ) * a + ξ * b) - φ a = s * ((1 - ξ) * a + ξ * b - a);  t2 : φ b - φ ((1 - ξ) * a + ξ * b) = t * (b - ((1 - ξ) * a + ξ * b))  ⊢ φ ((1 - ξ) * a + ξ * b) - ((1 - ξ) * φ a + ξ * φ b) = ξ * (1 - ξ) * ((b - a) * (s - t)) -/ linear_combination (1 - ξ) * s2 - ξ * t2]
  --> ⊢ |ξ * (1 - ξ) * ((b - a) * (s - t))| ≤ e
  have h0 := sub_nonneg.2 h
  --> h0 : 0 ≤ b - a
  grw [xi_le l u, abs_mul, abs_of_nonneg h0, show |s - t| ≤ d - c by rw [abs_le]; constructor <;> linarith]; /-> ⊢ (b - a) * (d - c) / 4 ≤ e -/ linarith
lemma Enc.exp (l : 0 ≤ ξ) (u : 0 ≤ 1 - ξ) (h : a ≤ b) {g : ℝ} (hg : 0 ≤ g) :
    Enc ξ (Real.exp (-g * li ξ a b)) (Real.exp (-g * a)) (Real.exp (-g * b)) (eExp g a b) :=
  Enc.mvt l u h (φ := fun x => Real.exp (-g * x)) (φ' := fun x => -(g * Real.exp (-g * x)))
    (fun x => ((hasDerivAt_id' x).const_mul (-g)).exp.congr_deriv (by ring))
    (-(g * Real.exp (-g * a))) (-(g * Real.exp (-g * b))) (fun x _ _ => by simp only [neg_mul]; constructor <;> gcongr) (by unfold eExp; /-> ⊢ (b - a) / 4 * (g * (Real.exp (-g * a) - Real.exp (-g * b))) = (b - a) / 4 * (-(g * Real.exp (-g * b)) - -(g * Real.exp (-g * a))) -/ ring)
lemma Enc.tail (h : 0 ≤ v) (g : v ≤ a) : Enc 0 v a b a := ⟨le_rfl, by simp, by rw [abs_le, li]; /-> ⊢ -a ≤ v - ((1 - 0) * a + 0 * b) ∧ v - ((1 - 0) * a + 0 * b) ≤ a -/ constructor <;> linarith⟩
lemma li_ex (h : a ≤ v) (g : v ≤ b) : ∃ ξ, 0 ≤ ξ ∧ 0 ≤ 1 - ξ ∧ v = li ξ a b := by
  obtain ⟨s, t, h1, h2, h3, h4⟩ := Icc_subset_segment (𝕜 := ℝ) ⟨h, g⟩
  --> s t : ℝ;  h1 : 0 ≤ s;  h2 : 0 ≤ t;  h3 : s + t = 1;  h4 : s • a + t • b = v
  obtain rfl : s = 1 - t := by linarith
  exact ⟨t, h2, h1, h4.symm⟩
end
lemma cell_ex (g : ℕ → ℝ) (n : ℕ) {x : ℝ} (h : g 0 ≤ x) : ∃ i ξ, 0 ≤ ξ ∧ 0 ≤ 1 - ξ ∧ g i ≤ x ∧
    (i = n ∧ ξ = 0 ∨ i < n ∧ x ≤ g (min (i + 1) n) ∧ x = li ξ (g i) (g (min (i + 1) n))) := by
  have : ∃ i, g i ≤ x ∧ (i = n ∨ i < n ∧ x ≤ g (i + 1)) := by
    induction n with
    --> ⊢ ∃ i, g i ≤ x ∧ (i = 0 ∨ i < 0 ∧ x ≤ g (i + 1))
    | zero => exact ⟨0, h, .inl rfl⟩
    | succ n ih =>
      --> ih : ∃ i, g i ≤ x ∧ (i = n ∨ i < n ∧ x ≤ g (i + 1))
      --> ⊢ ∃ i, g i ≤ x ∧ (i = n + 1 ∨ i < n + 1 ∧ x ≤ g (i + 1))
      obtain ⟨i, a, rfl | b⟩ := ih
      --> i : ℕ;  a : g i ≤ x  ⊢ ∃ i_1, g i_1 ≤ x ∧ (i_1 = i + 1 ∨ i_1 < i + 1 ∧ x ≤ g (i_1 + 1))
      · rcases le_total x (g (i + 1)) with c | c
        --> c : x ≤ g (i + 1)
        exacts [⟨i, a, .inr ⟨by omega, c⟩⟩, ⟨_, c, .inl rfl⟩]
      --> i : ℕ;  a : g i ≤ x;  b : i < n ∧ x ≤ g (i + 1)
      · exact ⟨i, a, .inr ⟨by omega, b.2⟩⟩
  obtain ⟨i, a, b | b⟩ := this
  --> i : ℕ;  a : g i ≤ x;  b : i = n
  · exact ⟨i, 0, le_rfl, by simp, a, .inl ⟨b, rfl⟩⟩
  --> i : ℕ;  a : g i ≤ x;  b : i < n ∧ x ≤ g (i + 1)
  obtain ⟨ξ, l, u, e⟩ := li_ex a b.2
  --> ξ : ℝ;  l : 0 ≤ ξ;  u : 0 ≤ 1 - ξ;  e : x = li ξ (g i) (g (i + 1))
  exact ⟨i, ξ, l, u, a, .inr (by rw [min_eq_left b.1]; /-> ⊢ i < n ∧ x ≤ g (i + 1) ∧ x = li ξ (g i) (g (i + 1)) -/ exact ⟨b.1, b.2, e⟩)⟩

def PS (f : ℕ) (s : ℝ) : ℝ := ∑ j ∈ range nJ, mon f j * Real.exp (-beta * s) ^ j
def PD (f : ℕ) (s : ℝ) : ℝ := ∑ j ∈ range nJ, -beta * j * mon f j * Real.exp (-beta * s) ^ j

lemma gap_of (F : FactC2) (hb : 0 < beta) {u : ℕ} (hu : u < 2 * nC) : Gap u := by
  obtain ⟨h1, h2, h3, h4, h5⟩ := F.2.2 u hu
  --> h1 : 0 < rEta u;  h2 : rE (u / 2) < 2 * nB;  h3 : 0 < rGam u;  h4 : 0 < 1 / osc - rGam u
  --> h5 : ∀ i < gapN + 1, rEta u ≤ min (gapF u (gapS i)) (gapF u (gapS (min (i + 1) gapN))) - gapE u i
  refine ⟨h1, h2, _, h3.le, h4, fun x => ?_⟩
  --> x : Space
  --> ⊢ rEta u ≤ Upot u x + kin u * (ga (rGam u) x * ((2 * ↑(rE (u / 2)) + 5) * (1 / osc - rGam u) - (1 / osc - rGam u) ^ 2 * ‖x‖ ^ 2) - rGam u * ga (rGam u / 2) x)
  obtain ⟨i, ξ, l, r, lo, c⟩ := cell_ex gapS gapN (F.1.le.trans (sq_nonneg ‖x‖))
  --> i : ℕ;  ξ : ℝ;  l : 0 ≤ ξ;  r : 0 ≤ 1 - ξ;  lo : gapS i ≤ ‖x‖ ^ 2
  --> c : i = gapN ∧ ξ = 0 ∨ i < gapN ∧ ‖x‖ ^ 2 ≤ gapS (min (i + 1) gapN) ∧ ‖x‖ ^ 2 = li ξ (gapS i) (gapS (min (i + 1) gapN))
  have hi : i < gapN + 1 := by omega
  have eU : gapF u (‖x‖ ^ 2) = Upot u x + kin u * (ga (rGam u) x * gapL u (‖x‖ ^ 2)) + -(kin u * rGam u) * ga (rGam u / 2) x := by
    rw [gapF, Upot, sum_range_add _ nJ]; congr 3; refine sum_congr rfl fun j hj => ?_
    --> j : ℕ;  hj : j ∈ range nJ
    --> ⊢ qp u 7 j * Real.exp (-(↑(2 - u % 2) * beta) * ‖x‖ ^ 2) ^ j = pc u j * ga (pb u j) x
    simp only [qp, ga, pb, if_pos (mem_range.1 hj), ← Real.exp_nat_mul]; /-> ⊢ (if 7 < 5 then mixP u 7 j else if True then if u < 2 * nC then pc u j else 0 else if j + 1 < nJ then -2 * beta * (↑j + 1) * mixP u (2 * 7 - 8) (j + 1) else 0) * Real.exp (↑j * (-(↑(2 - u % 2) * beta) * ‖x‖ ^ 2)) = pc u j * Real.exp (-(↑j * (↑(2 - u % 2) * beta)) * ‖x‖ ^ 2) -/ simp [hu, mul_assoc]
  suffices Enc ξ (gapF u (‖x‖ ^ 2)) (gapF u (gapS i)) (gapF u (gapS (min (i + 1) gapN))) (gapE u i) by
    --> this : Enc ξ (gapF u (‖x‖ ^ 2)) (gapF u (gapS i)) (gapF u (gapS (min (i + 1) gapN))) (gapE u i)
    have a := (abs_le.1 this.e).1; rw [eU, gapL] at a
    --> a : -gapE u i ≤ Upot u x + kin u * (ga (rGam u) x * ((2 * ↑(rE (u / 2)) + 5) * (1 / osc - rGam u) - (1 / osc - rGam u) ^ 2 * ‖x‖ ^ 2)) + -(kin u * rGam u) * ga (rGam u / 2) x - li ξ (gapF u (gapS i)) (gapF u (gapS (min (i + 1) gapN)))
    linarith [h5 i hi, le_li l r (min_le_left (gapF u (gapS i)) (gapF u (gapS (min (i + 1) gapN)))) (min_le_right _ _)]
  have s0 := sq_nonneg ‖x‖; clear eU; generalize ‖x‖ ^ 2 = s at *
  --> s : ℝ;  lo : gapS i ≤ s
  --> c : i = gapN ∧ ξ = 0 ∨ i < gapN ∧ s ≤ gapS (min (i + 1) gapN) ∧ s = li ξ (gapS i) (gapS (min (i + 1) gapN))
  --> s0 : 0 ≤ s  ⊢ Enc ξ (gapF u s) (gapF u (gapS i)) (gapF u (gapS (min (i + 1) gapN))) (gapE u i)
  have Y : ∀ {g : ℝ}, 0 ≤ g → Enc ξ (Real.exp (-g * s)) (Real.exp (-g * gapS i)) (Real.exp (-g * gapS (min (i + 1) gapN))) (gapY g i) := by
    intro g hg; rcases c with ⟨e, rfl⟩ | ⟨e, hi, rfl⟩
    --> g : ℝ;  hg : 0 ≤ g;  e : i = gapN;  l : 0 ≤ 0;  r : 0 ≤ 1 - 0
    --> ⊢ Enc 0 (Real.exp (-g * s)) (Real.exp (-g * gapS i)) (Real.exp (-g * gapS (min (i + 1) gapN))) (gapY g i)
    · rw [gapY, if_pos e]; split_ifs with z
      --> z : g = 0
      --> ⊢ Enc 0 (Real.exp (-g * s)) (Real.exp (-g * gapS i)) (Real.exp (-g * gapS (min (i + 1) gapN))) 0
      · exact .exact l r (by simp [z, li])
      --> z : ¬g = 0  ⊢ Enc 0 (Real.exp (-g * s)) (Real.exp (-g * gapS i)) … (Real.exp (-g * gapS i))
      exact .tail (Real.exp_pos _).le (by simp only [neg_mul]; /-> ⊢ Real.exp (-(g * s)) ≤ Real.exp (-(g * gapS i)) -/ gcongr)
    --> g : ℝ;  hg : 0 ≤ g;  e : i < gapN;  lo : gapS i ≤ li ξ (gapS i) (gapS (min (i + 1) gapN))
    --> s0 : 0 ≤ li ξ (gapS i) (gapS (min (i + 1) gapN))
    --> hi : li ξ (gapS i) (gapS (min (i + 1) gapN)) ≤ gapS (min (i + 1) gapN)
    --> ⊢ Enc ξ (Real.exp (-g * li ξ (gapS i) (gapS (min (i + 1) gapN)))) (Real.exp (-g * gapS i)) … (gapY g i)
    · rw [gapY, if_neg e.ne]; /-> ⊢ Enc ξ … (Real.exp (-g * gapS i)) … (eExp g (gapS i) (gapS (min (i + 1) gapN))) -/ exact .exp l r (lo.trans hi) hg
  refine Enc.add ?_ ((Y (by positivity)).smul _)
  refine (((Y (by positivity)).poly u 7).add (Enc.sum l r 3 fun j => (Y (pb_nonneg hb _ _)).smul _)).add (Enc.smul ?_ _)
  rcases c with ⟨e, rfl⟩ | ⟨e, hi, rfl⟩
  --> e : i = gapN;  l : 0 ≤ 0;  r : 0 ≤ 1 - 0
  --> Y : ∀ {g : ℝ}, 0 ≤ g → Enc 0 (Real.exp (-g * s)) (Real.exp (-g * gapS i)) … (gapY g i)  ⊢ (long)
  · rw [if_pos e]
    --> ⊢ Enc 0 (Real.exp (-rGam u * s) * gapL u s) (Real.exp (-rGam u * gapS i) * gapL u (gapS i)) (Real.exp (-rGam u * gapS (min (i + 1) gapN)) * gapL u (gapS (min (i + 1) gapN))) (2 * (Real.exp (-(rGam u / 2) * gapS i) * (|gapL u 0| + (1 / osc - rGam u) ^ 2 * (2 / rGam u))))
    have : ∀ s, gapS i ≤ s → |Real.exp (-rGam u * s) * gapL u s| ≤
        Real.exp (-(rGam u / 2) * gapS i) * (|gapL u 0| + (1 / osc - rGam u) ^ 2 * (2 / rGam u)) := by
      intro s hs; have s0 := (F.2.1 i hi).trans hs
      --> lo : gapS i ≤ s✝;  s0✝ : 0 ≤ s✝
      --> Y : ∀ {g : ℝ}, 0 ≤ g → Enc 0 (Real.exp (-g * s✝)) (Real.exp (-g * gapS i)) … (gapY g i)
      --> hs : gapS i ≤ s
      have a : |gapL u s| ≤ (|gapL u 0| + (1 / osc - rGam u) ^ 2 * (2 / rGam u)) * Real.exp (rGam u / 2 * s) := by
        rw [show gapL u s = gapL u 0 * 1 - (1 / osc - rGam u) ^ 2 * (2 / rGam u) * (rGam u / 2 * s) by unfold gapL; field_simp; /-> ⊢ 2 * ↑(rE (u / 2)) + 5 - (1 / osc - rGam u) * s = 2 * ↑(rE (u / 2)) + 5 - (1 / osc - rGam u) * 0 - (1 / osc - rGam u) * s -/ ring]
        --> ⊢ |gapL u 0 * 1 - … * (rGam u / 2 * s)| ≤ (|gapL u 0| + (1 / osc - rGam u) ^ 2 * (2 / rGam u)) * Real.exp (rGam u / 2 * s)
        grw [abs_sub]; rw [abs_mul, abs_one, abs_of_nonneg (a := _ * _) (by positivity), add_mul]
        --> ⊢ |gapL u 0| * 1 + … ≤ |gapL u 0| * Real.exp (rGam u / 2 * s) + … * Real.exp (rGam u / 2 * s)
        gcongr _ * ?_ + _ * ?_
        --> ⊢ 1 ≤ Real.exp (rGam u / 2 * s)
        · exact Real.one_le_exp (by positivity)
        --> ⊢ rGam u / 2 * s ≤ Real.exp (rGam u / 2 * s)
        · linarith [Real.add_one_le_exp (rGam u / 2 * s)]
      rw [abs_mul, Real.abs_exp]; grw [a]; rw [mul_comm (_ + _), ← mul_assoc, ← Real.exp_add]
      --> ⊢ Real.exp (-rGam u * s + rGam u / 2 * s) * … ≤ Real.exp (-(rGam u / 2) * gapS i) * (|gapL u 0| + (1 / osc - rGam u) ^ 2 * (2 / rGam u))
      gcongr Real.exp ?_ * _; /-> ⊢ -rGam u * s + rGam u / 2 * s ≤ -(rGam u / 2) * gapS i -/ nlinarith
    have a := abs_le.1 (this s lo); have b := abs_le.1 (this _ le_rfl)
    --> a : -(Real.exp (-(rGam u / 2) * gapS i) * (|gapL u 0| + (1 / osc - rGam u) ^ 2 * (2 / rGam u))) ≤ Real.exp (-rGam u * s) * gapL u s ∧ Real.exp (-rGam u * s) * gapL u s ≤ Real.exp (-(rGam u / 2) * gapS i) * (|gapL u 0| + (1 / osc - rGam u) ^ 2 * (2 / rGam u))
    --> b : -(Real.exp (-(rGam u / 2) * gapS i) * (|gapL u 0| + (1 / osc - rGam u) ^ 2 * (2 / rGam u))) ≤ Real.exp (-rGam u * gapS i) * gapL u (gapS i) ∧ Real.exp (-rGam u * gapS i) * gapL u (gapS i) ≤ Real.exp (-(rGam u / 2) * gapS i) * (|gapL u 0| + (1 / osc - rGam u) ^ 2 * (2 / rGam u))
    exact ⟨l, r, by rw [abs_le, li]; constructor <;> linarith⟩
  --> e : i < gapN;  lo : gapS i ≤ li ξ (gapS i) (gapS (min (i + 1) gapN))
  --> s0 : 0 ≤ li ξ (gapS i) (gapS (min (i + 1) gapN))
  --> Y : ∀ {g : ℝ}, 0 ≤ g → Enc ξ (Real.exp (-g * li ξ (gapS i) (gapS (min (i + 1) gapN)))) (Real.exp (-g * gapS i)) … (gapY g i)
  --> hi : li ξ (gapS i) (gapS (min (i + 1) gapN)) ≤ gapS (min (i + 1) gapN)  ⊢ (long)
  · rw [if_neg e.ne]; /-> ⊢ Enc ξ (Real.exp (-rGam u * li ξ (gapS i) (gapS (min (i + 1) gapN))) * gapL u (li ξ (gapS i) (gapS (min (i + 1) gapN)))) (Real.exp (-rGam u * gapS i) * gapL u (gapS i)) (Real.exp (-rGam u * gapS (min (i + 1) gapN)) * gapL u (gapS (min (i + 1) gapN))) (mulErr (Real.exp (-rGam u * gapS i)) (Real.exp (-rGam u * gapS (min (i + 1) gapN))) (gapY (rGam u) i) (gapL u (gapS i)) (gapL u (gapS (min (i + 1) gapN))) 0) -/ exact (Y h3.le).mul (.exact l r (by unfold gapL li; /-> ⊢ (2 * ↑(rE (u / 2)) + 5) * (1 / osc - rGam u) - (1 / osc - rGam u) ^ 2 * ((1 - ξ) * gapS i + ξ * gapS (min (i + 1) gapN)) = (1 - ξ) * ((2 * ↑(rE (u / 2)) + 5) * (1 / osc - rGam u) - (1 / osc - rGam u) ^ 2 * gapS i) + ξ * ((2 * ↑(rE (u / 2)) + 5) * (1 / osc - rGam u) - (1 / osc - rGam u) ^ 2 * gapS (min (i + 1) gapN)) -/ ring))

structure In (q : ℕ) (x : ℝ) (i : ℕ) (ξ : ℝ) : Prop where
  l : 0 ≤ ξ
  u : 0 ≤ 1 - ξ
  lo : xl q i ≤ x
  c : i = nX q ∧ ξ = 0 ∨ i < nX q ∧ x ≤ xr q i ∧ x = li ξ (xl q i) (xr q i)
lemma xl_nn (q i : ℕ) : 0 ≤ xl q i := by unfold xl; /-> ⊢ 0 ≤ ↑(xn q i) / 1024 -/ positivity
lemma In.le {q x i ξ} (h : In q x i ξ) : i ≤ nX q := by have := h.c; /-> this : i = nX q ∧ ξ = 0 ∨ i < nX q ∧ x ≤ xr q i ∧ x = li ξ (xl q i) (xr q i) -/ omega
lemma In.hi {q x i ξ} (h : In q x i ξ) (g : i ≠ nX q) : x ≤ xr q i ∧ x = li ξ (xl q i) (xr q i) := (h.c.resolve_left fun e => g e.1).2
lemma In.nn {q x i ξ} (h : In q x i ξ) : 0 ≤ x := (xl_nn _ _).trans h.lo
structure Ctx (q : ℕ) : Prop where
  b : 0 < beta
  g : 0 < frameG
  n : 2 ≤ nP
  c0 : FactC0
  c1 : FactC1
  q : q < nQ
lemma Ctx.ex {q : ℕ} (C : Ctx q) {x : ℝ} (h : 0 ≤ x) : ∃ i ξ, In q x i ξ := by
  obtain ⟨i, ξ, a, b, c, d⟩ := cell_ex (xl q) (nX q) (x := x) (by simpa [xl, (C.c0 q C.q).1])
  --> i : ℕ;  ξ : ℝ;  a : 0 ≤ ξ;  b : 0 ≤ 1 - ξ;  c : xl q i ≤ x
  --> d : i = nX q ∧ ξ = 0 ∨ i < nX q ∧ x ≤ xl q (min (i + 1) (nX q)) ∧ x = li ξ (xl q i) (xl q (min (i + 1) (nX q)))
  exact ⟨i, ξ, a, b, c, d⟩
lemma fY_anti (h : 0 < beta) {x y : ℝ} (a : 0 ≤ x) (b : x ≤ y) : fY y ≤ fY x := by simp only [fY, neg_mul]; /-> ⊢ Real.exp (-(beta * y ^ 2)) ≤ Real.exp (-(beta * x ^ 2)) -/ gcongr
lemma fY_pos (x : ℝ) : 0 < fY x := Real.exp_pos _

lemma In.feat {q x i ξ} (h : In q x i ξ) (C : Ctx q) (f : ℕ) : Enc ξ (feat q f x) (fv q f i) (fv q f (nx q i)) (fe q f i) := by
  have hb := C.b; have a0 := xl_nn q i; have x0 := h.nn; have hg := C.g
  --> hb : 0 < beta;  a0 : 0 ≤ xl q i;  x0 : 0 ≤ x;  hg : 0 < frameG
  have ga : ∀ {x y : ℝ} (n : ℕ), 0 ≤ x → x ≤ y → gS (y ^ 2) ^ n ≤ gS (x ^ 2) ^ n := fun n a b =>
    pow_le_pow_left₀ (gS_pos _).le (gS_anti (sq_nonneg _) (by gcongr)) n
  have gp := fun (s : ℝ) (n : ℕ) => (pow_pos (gS_pos s) n).le
  --> gp : ∀ (s : ℝ) (n : ℕ), 0 ≤ gS s ^ n
  obtain ⟨Y, Q, g, G⟩ : Enc ξ (fY x) (fY (xl q i)) (fY (xr q i)) (eY q i) ∧ Enc ξ (fQ x) (fQ (xl q i)) (fQ (xr q i)) (eQ q i) ∧
      (∀ n, Enc ξ (gS (x ^ 2) ^ (n + 1)) (gS (xl q i ^ 2) ^ (n + 1)) (gS (xr q i ^ 2) ^ (n + 1)) (eg q i (n + 1))) ∧
      Enc ξ (fG x) (fG (xl q i)) (fG (xr q i)) (eG q i) := by
    obtain ⟨l, u, lo, ⟨e, rfl⟩ | ⟨e, hi, rfl⟩⟩ := h
    --> lo : xl q i ≤ x;  e : i = nX q;  l : 0 ≤ 0;  u : 0 ≤ 1 - 0
    --> ⊢ Enc 0 (fY x) (fY (xl q i)) (fY (xr q i)) (eY q i) ∧ Enc 0 (fQ x) (fQ (xl q i)) (fQ (xr q i)) (eQ q i) ∧ (∀ (n : ℕ), Enc 0 (gS (x ^ 2) ^ (n + 1)) (gS (xl q i ^ 2) ^ (n + 1)) (gS (xr q i ^ 2) ^ (n + 1)) (eg q i (n + 1))) ∧ Enc 0 (fG x) (fG (xl q i)) (fG (xr q i)) (eG q i)
    · simp only [eY, eQ, eg, eG, if_pos e]
      --> ⊢ Enc 0 (fY x) (fY (xl q i)) (fY (xr q i)) (fY (xl q i)) ∧ Enc 0 (fQ x) (fQ (xl q i)) (fQ (xr q i)) (fQ (xl q i)) ∧ (∀ (n : ℕ), Enc 0 (gS (x ^ 2) ^ (n + 1)) (gS (xl q i ^ 2) ^ (n + 1)) (gS (xr q i ^ 2) ^ (n + 1)) (gS (xl q i ^ 2) ^ (n + 1))) ∧ Enc 0 (fG x) (fG (xl q i)) (fG (xr q i)) (frameG - fG (xl q i))
      refine ⟨.tail (fY_pos _).le (fY_anti hb a0 lo), .tail (mul_nonneg x0 (fY_pos _).le) ?_, fun n => .tail (gp _ _) (ga _ a0 lo), l, u, ?_⟩
      --> ⊢ fQ x ≤ fQ (xl q i)
      · have big := (C.c0 q C.q).2.2.1; rw [← e] at big; generalize xl q i = a at *
        --> a : ℝ;  a0 : 0 ≤ a;  lo : a ≤ x;  big : 1 ≤ 2 * beta * a ^ 2  ⊢ fQ x ≤ fQ a
        rw [fQ, fQ, show fY a = Real.exp (beta * (x ^ 2 - a ^ 2)) * fY x by simp only [fY, ← Real.exp_add]; ring_nf, ← mul_assoc]
        --> ⊢ x * fY x ≤ a * Real.exp (beta * (x ^ 2 - a ^ 2)) * fY x
        refine mul_le_mul_of_nonneg_right ?_ (fY_pos _).le
        --> ⊢ x ≤ a * Real.exp (beta * (x ^ 2 - a ^ 2))
        grw [← Real.add_one_le_exp]
        --> ⊢ x ≤ a * (beta * (x ^ 2 - a ^ 2) + 1)
        linarith [mul_le_mul_of_nonneg_left big (sub_nonneg.2 lo), show 0 ≤ a * beta * (x - a) ^ 2 by positivity]
      --> ⊢ |fG x - li 0 (fG (xl q i)) (fG (xr q i))| ≤ frameG - fG (xl q i)
      · rw [abs_le, li]; /-> ⊢ -(frameG - fG (xl q i)) ≤ fG x - ((1 - 0) * fG (xl q i) + 0 * fG (xr q i)) ∧ fG x - ((1 - 0) * fG (xl q i) + 0 * fG (xr q i)) ≤ frameG - fG (xl q i) -/ constructor <;> linarith [fG_mono lo, fG_le hg x]
    --> l : 0 ≤ ξ;  u : 0 ≤ 1 - ξ;  e : i < nX q;  x0 : 0 ≤ li ξ (xl q i) (xr q i)
    --> lo : xl q i ≤ li ξ (xl q i) (xr q i);  hi : li ξ (xl q i) (xr q i) ≤ xr q i
    --> ⊢ Enc ξ (fY (li ξ (xl q i) (xr q i))) (fY (xl q i)) (fY (xr q i)) (eY q i) ∧ Enc ξ (fQ (li ξ (xl q i) (xr q i))) (fQ (xl q i)) (fQ (xr q i)) (eQ q i) ∧ (∀ (n : ℕ), Enc ξ (gS (li ξ (xl q i) (xr q i) ^ 2) ^ (n + 1)) (gS (xl q i ^ 2) ^ (n + 1)) (gS (xr q i ^ 2) ^ (n + 1)) (eg q i (n + 1))) ∧ Enc ξ (fG (li ξ (xl q i) (xr q i))) (fG (xl q i)) (fG (xr q i)) (eG q i)
    have ab := lo.trans hi
    --> ab : xl q i ≤ xr q i
    have Y : Enc ξ (fY (li ξ (xl q i) (xr q i))) (fY (xl q i)) (fY (xr q i)) (eY q i) := by
      refine Enc.mvt l u ab (φ' := fun x => -(2 * beta * (x * fY x))) (fun x => ((hasDerivAt_pow 2 x).const_mul (-beta)).exp.congr_deriv (by simp [fY]; /-> ⊢ Real.exp (-(beta * x ^ 2)) * (beta * (2 * x)) = 2 * beta * (x * Real.exp (-(beta * x ^ 2))) -/ ring))
        (-(2 * beta * (xr q i * fY (xl q i)))) (-(2 * beta * (xl q i * fY (xr q i)))) (fun x a b => ?_) (by rw [eY, if_neg e.ne]; /-> ⊢ (xr q i - xl q i) / 4 * (2 * beta * (xr q i * fY (xl q i) - xl q i * fY (xr q i))) = (xr q i - xl q i) / 4 * (-(2 * beta * (xl q i * fY (xr q i))) - -(2 * beta * (xr q i * fY (xl q i)))) -/ ring)
      --> a : xl q i ≤ x;  b : x ≤ xr q i
      --> ⊢ -(2 * beta * (xr q i * fY (xl q i))) ≤ -(2 * beta * (x * fY x)) ∧ -(2 * beta * (x * fY x)) ≤ -(2 * beta * (xl q i * fY (xr q i)))
      have := a0.trans a; have := this.trans b; have := fY_pos x; have := fY_pos (xr q i)
      --> this✝¹ : 0 ≤ xr q i;  this✝ : 0 < fY x;  this : 0 < fY (xr q i)
      constructor <;> gcongr <;> apply fY_anti hb <;> assumption
    refine ⟨Y, by rw [eQ, if_neg e.ne]; exact (Enc.exact l u rfl).mul Y, fun n => ?_, ?_⟩
    --> n : ℕ
    --> ⊢ Enc ξ (gS (li ξ (xl q i) (xr q i) ^ 2) ^ (n + 1)) (gS (xl q i ^ 2) ^ (n + 1)) (gS (xr q i ^ 2) ^ (n + 1)) (eg q i (n + 1))
    · refine Enc.mvt l u ab (φ := fun x => gS (x ^ 2) ^ (n + 1)) (φ' := fun x => -((n + 1) / frameG ^ 8 * (x ^ 7 * gS (x ^ 2) ^ (n + 1 + 8))))
        (fun x => ((gx_der x).fun_pow _).congr_deriv (by simp; /-> ⊢ (↑n + 1) * gS (x ^ 2) ^ n * (x ^ 7 / frameG ^ 8 * gS (x ^ 2) ^ 9) = (↑n + 1) / frameG ^ 8 * (x ^ 7 * gS (x ^ 2) ^ (n + 1 + 8)) -/ ring))
        (-((n + 1) / frameG ^ 8 * (xr q i ^ 7 * gS (xl q i ^ 2) ^ (n + 1 + 8)))) (-((n + 1) / frameG ^ 8 * (xl q i ^ 7 * gS (xr q i ^ 2) ^ (n + 1 + 8))))
        (fun x a b => ?_) (by rw [eg, if_neg e.ne]; push_cast; /-> ⊢ (xr q i - xl q i) / 4 * ((↑n + 1) / frameG ^ 8 * (xr q i ^ 7 * gS (xl q i ^ 2) ^ (n + 1 + 8) - xl q i ^ 7 * gS (xr q i ^ 2) ^ (n + 1 + 8))) = (xr q i - xl q i) / 4 * (-((↑n + 1) / frameG ^ 8 * (xl q i ^ 7 * gS (xr q i ^ 2) ^ (n + 1 + 8))) - -((↑n + 1) / frameG ^ 8 * (xr q i ^ 7 * gS (xl q i ^ 2) ^ (n + 1 + 8)))) -/ ring)
      --> a : xl q i ≤ x;  b : x ≤ xr q i
      --> ⊢ -((↑n + 1) / frameG ^ 8 * (xr q i ^ 7 * gS (xl q i ^ 2) ^ (n + 1 + 8))) ≤ -((↑n + 1) / frameG ^ 8 * (x ^ 7 * gS (x ^ 2) ^ (n + 1 + 8))) ∧ -((↑n + 1) / frameG ^ 8 * (x ^ 7 * gS (x ^ 2) ^ (n + 1 + 8))) ≤ -((↑n + 1) / frameG ^ 8 * (xl q i ^ 7 * gS (xr q i ^ 2) ^ (n + 1 + 8)))
      have x0 := a0.trans a; have := x0.trans b; have := gS_pos (x ^ 2); have := gS_pos (xr q i ^ 2)
      --> x0 : 0 ≤ x;  this✝¹ : 0 ≤ xr q i;  this✝ : 0 < gS (x ^ 2);  this : 0 < gS (xr q i ^ 2)
      constructor <;> gcongr -(_ * (?_ ^ 7 * ?_)); /-> ⊢ gS (x ^ 2) ^ (n + 1 + 8) ≤ gS (xl q i ^ 2) ^ (n + 1 + 8) -/ exacts [ga _ a0 a, ga _ x0 b]
    --> ⊢ Enc ξ (fG (li ξ (xl q i) (xr q i))) (fG (xl q i)) (fG (xr q i)) (eG q i)
    · exact Enc.mvt l u ab fG_der _ _ (fun x a b => ⟨ga _ (a0.trans a) b, ga _ a0 a⟩) (if_neg e.ne)
  have P := Y.poly q
  --> P : ∀ (f : ℕ), Enc ξ (poly q f (fY x)) (poly q f (fY (xl q i))) (poly q f (fY (xr q i))) (polyErr q f (fY (xl q i)) (fY (xr q i)) (eY q i))
  have Z := (P 6).mul Q
  --> Z : Enc ξ (poly q 6 (fY x) * fQ x) (poly q 6 (fY (xl q i)) * fQ (xl q i)) (poly q 6 (fY (xr q i)) * fQ (xr q i)) (mulErr (poly q 6 (fY (xl q i))) (poly q 6 (fY (xr q i))) (polyErr q 6 (fY (xl q i)) (fY (xr q i)) (eY q i)) (fQ (xl q i)) (fQ (xr q i)) (eQ q i))
  simp only [fv, Numerics.feat, fe]; split_ifs
  --> h✝ : f = 0
  --> ⊢ Enc ξ (fP q 2 x * fG x + cS * fG x) (fP q 2 (xl q i) * fG (xl q i) + cS * fG (xl q i)) (fP q 2 (xl q (nx q i)) * fG (xl q (nx q i)) + cS * fG (xl q (nx q i))) (mulErr (fP q 2 (xl q i)) (fP q 2 (xr q i)) (eP q 2 i) (fG (xl q i)) (fG (xr q i)) (eG q i) + |cS| * eG q i)
  exacts [((P 2).mul G).add (G.smul _), G, (P 3).mul G, Z, P 4,
    ((P 1).add ((((P 2).mul (((g 0).smul 2).add (g 8))).add ((P 5).mul (Q.mul G))).smul _)).add ((Z.mul Z).smul _)]

lemma quartic_le {a b c d e s t x z : ℝ} (h : z ≤ quartic a b c d e s t) (s1 : -1 ≤ s) (sx : s ≤ x) (xt : x ≤ t) (t1 : t ≤ 1) :
    z ≤ a + x * (b + x * (c + x * (d + x * e))) := by
  simp only [quartic, le_min_iff] at h
  --> h : (z ≤ a + s * (b + s * (c + s * (d + s * e))) ∧ z ≤ a + t * (b + t * (c + t * (d + t * e)))) ∧ z ≤ (a + s * (b + s * (c + s * (d + s * e))) + (a + t * (b + t * (c + t * (d + t * e)))) - (t - s) * (t - s) * (c + 1.5 * (s + t) * (d + (s + t) * e) + (t - s) * (|d| + 5 * |e|))) * 0.5
  obtain ⟨⟨h1, h2⟩, h3⟩ := h
  --> h3 : z ≤ (a + s * (b + s * (c + s * (d + s * e))) + (a + t * (b + t * (c + t * (d + t * e)))) - (t - s) * (t - s) * (c + 1.5 * (s + t) * (d + (s + t) * e) + (t - s) * (|d| + 5 * |e|))) * 0.5
  --> h1 : z ≤ a + s * (b + s * (c + s * (d + s * e)));  h2 : z ≤ a + t * (b + t * (c + t * (d + t * e)))
  have w0 : 0 ≤ t - s := by linarith
  have b1 : |x - (s + t) / 2| ≤ (t - s) / 2 := by rw [abs_le]; /-> ⊢ -((t - s) / 2) ≤ x - (s + t) / 2 ∧ x - (s + t) / 2 ≤ (t - s) / 2 -/ constructor <;> linarith
  have b2 : |x + 3 * (s + t) / 2| ≤ 4 := by rw [abs_le]; /-> ⊢ -4 ≤ x + 3 * (s + t) / 2 ∧ x + 3 * (s + t) / 2 ≤ 4 -/ constructor <;> linarith
  have b3 : |(t - s) / 4| ≤ 1 := by rw [abs_le]; /-> ⊢ -1 ≤ (t - s) / 4 ∧ (t - s) / 4 ≤ 1 -/ constructor <;> linarith
  have b4 := (le_abs_self _).trans (norm_add_le_of_le (E := ℝ) (norm_mul_le_of_le (le_refl |d|) b1)
    (norm_mul_le_of_le (le_refl |e|) (norm_add_le_of_le (norm_mul_le_of_le b1 b2) (norm_mul_le_of_le (abs_of_nonneg w0).le b3))))
  --> b4 : d * (x - (s + t) / 2) + e * ((x - (s + t) / 2) * (x + 3 * (s + t) / 2) + (t - s) * ((t - s) / 4)) ≤ |d| * ((t - s) / 2) + |e| * ((t - s) / 2 * 4 + (t - s) * 1)
  have b5 := b4.trans (show _ ≤ (t - s) * (|d| + 5 * |e|) by linarith [mul_nonneg w0 (abs_nonneg d), mul_nonneg w0 (abs_nonneg e)])
  --> b5 : d * (x - (s + t) / 2) + e * ((x - (s + t) / 2) * (x + 3 * (s + t) / 2) + (t - s) * ((t - s) / 4)) ≤ (t - s) * (|d| + 5 * |e|)
  obtain ⟨ξ, l, u, rfl⟩ := li_ex sx xt
  --> ξ : ℝ;  l : 0 ≤ ξ;  u : 0 ≤ 1 - ξ;  sx : s ≤ li ξ s t;  xt : li ξ s t ≤ t
  --> b1 : |li ξ s t - (s + t) / 2| ≤ (t - s) / 2;  b2 : |li ξ s t + 3 * (s + t) / 2| ≤ 4
  --> b4 : d * (li ξ s t - (s + t) / 2) + e * ((li ξ s t - (s + t) / 2) * (li ξ s t + 3 * (s + t) / 2) + (t - s) * ((t - s) / 4)) ≤ …
  --> b5 : d * (li ξ s t - (s + t) / 2) + e * ((li ξ s t - (s + t) / 2) * (li ξ s t + 3 * (s + t) / 2) + (t - s) * ((t - s) / 4)) ≤ (t - s) * (|d| + 5 * |e|)
  --> ⊢ z ≤ a + li ξ s t * (b + li ξ s t * (c + li ξ s t * (d + li ξ s t * e)))
  unfold li at b5 ⊢
  --> b5 : d * ((1 - ξ) * s + ξ * t - (s + t) / 2) + e * (((1 - ξ) * s + ξ * t - (s + t) / 2) * ((1 - ξ) * s + ξ * t + 3 * (s + t) / 2) + (t - s) * ((t - s) / 4)) ≤ (t - s) * (|d| + 5 * |e|)
  --> ⊢ z ≤ a + ((1 - ξ) * s + ξ * t) * (b + ((1 - ξ) * s + ξ * t) * (c + ((1 - ξ) * s + ξ * t) * (d + ((1 - ξ) * s + ξ * t) * e)))
  linear_combination mul_le_mul_of_nonneg_left h1 (sq_nonneg (1 - ξ)) + mul_le_mul_of_nonneg_left h2 (sq_nonneg ξ) +
    2 * mul_le_mul_of_nonneg_left h3 (mul_nonneg l u) +
    mul_le_mul_of_nonneg_left b5 (mul_nonneg (mul_nonneg l u) (sq_nonneg (t - s)))

lemma halved_le {n : ℕ} {a b c d e s t x z : ℝ} (h : z ≤ halved n a b c d e s t) (s1 : -1 ≤ s) (sx : s ≤ x) (xt : x ≤ t) (t1 : t ≤ 1) :
    z ≤ a + x * (b + x * (c + x * (d + x * e))) := by
  induction n using Nat.strong_induction_on generalizing s t with | _ n ih
  --> ih : ∀ m < n, ∀ {s t : ℝ}, z ≤ halved m a b c d e s t → -1 ≤ s → s ≤ x → x ≤ t → t ≤ 1 → z ≤ a + x * (b + x * (c + x * (d + x * e)))
  rw [halved] at h; split_ifs at h with zz
  --> zz : n = 0 ∨ t < s + 937e-4;  h : z ≤ quartic a b c d e s t
  · exact quartic_le h s1 sx xt t1
  --> zz : ¬(n = 0 ∨ t < s + 937e-4)
  --> h : z ≤ min (halved (n - 1) a b c d e s ((s + t) / 2)) (halved (n - 1) a b c d e ((s + t) / 2) t)
  have l : n - 1 < n := by omega
  rcases le_total x ((s + t) / 2) with m | m
  --> m : x ≤ (s + t) / 2
  · exact ih _ l (le_min_iff.1 h).1 s1 sx m (by linarith)
  --> m : (s + t) / 2 ≤ x
  · exact ih _ l (le_min_iff.1 h).2 (by linarith) m xt t1

def IP (q i : ℕ) (ξ : ℝ) (f : ℕ → ℝ) : ℝ := li ξ (f i) (f (nx q i))
def KP (q : ℕ) (t : ℝ) (i j : ℕ) : ℝ := kOne q 0 i j + t * (kOne q 1 i j + t * (kOne q 2 i j + t * (kOne q 3 i j + t * kOne q 4 i j)))
def BP (q : ℕ) (t : ℝ) (i : ℕ) (ξ : ℝ) (j : ℕ) (ζ : ℝ) : ℝ := (IP q i ξ fun i => IP q j ζ (KP q t i)) - kErr q i j
def DP (q i : ℕ) (ξ : ℝ) : ℝ := IP q i ξ (dVal q) - dErr q i

set_option maxHeartbeats 1000000 in
lemma pair_ineq {q x i ξ y j ζ} (C : Ctx q) (h : In q x i ξ) (g : In q y j ζ) {r t : ℝ} (r0 : 0 ≤ r) (t1 : -1 ≤ t) (t2 : t ≤ 1)
    (e : r ^ 2 = x ^ 2 + y ^ 2 - 2 * x * y * t) :
    0 ≤ fP q 0 r + BP q t i ξ j ζ + BP q t j ζ i ξ + (DP q i ξ + DP q j ζ) / (nP - 1) := by
  wlog ji : j ≤ i generalizing x i ξ y j ζ
  --> this : ∀ {x : ℝ} {i : ℕ} {ξ y : ℝ} {j : ℕ} {ζ : ℝ}, In q x i ξ → In q y j ζ → r ^ 2 = x ^ 2 + y ^ 2 - 2 * x * y * t → j ≤ i → 0 ≤ fP q 0 r + BP q t i ξ j ζ + BP q t j ζ i ξ + (DP q i ξ + DP q j ζ) / (↑nP - 1)
  --> ji : ¬j ≤ i
  · have := this g h (by linarith) (by omega); rw [add_comm (DP _ _ _)]; /-> this : 0 ≤ fP q 0 r + BP q t j ζ i ξ + BP q t i ξ j ζ + (DP q j ζ + DP q i ξ) / (↑nP - 1)  ⊢ 0 ≤ fP q 0 r + BP q t i ξ j ζ + BP q t j ζ i ξ + (DP q j ζ + DP q i ξ) / (↑nP - 1) -/ linarith
  --> ji : j ≤ i
  obtain ⟨k, κ, K⟩ := C.ex r0
  --> k : ℕ;  κ : ℝ;  K : In q r k κ
  have x0 := h.nn; have y0 := g.nn; have il := h.le; have kl := K.le
  --> x0 : 0 ≤ x;  y0 : 0 ≤ y;  il : i ≤ nX q;  kl : k ≤ nX q
  have xy := mul_nonneg x0 y0
  --> xy : 0 ≤ x * y
  have hc : anyAngle q i j ≤ wA q 1 k ∨ 0 ≤ cell q i j k (pErr q i j) := by
    have T : ∀ {a b c}, xn q a + xn q b < xn q c → xl q a + xl q b < xl q c := fun h => by unfold xl; rify at h; /-> h : ↑(xn q a✝) + ↑(xn q b✝) < ↑(xn q c✝)  ⊢ ↑(xn q a✝) / 1024 + ↑(xn q b✝) / 1024 < ↑(xn q c✝) / 1024 -/ linarith
    rcases (C.c1 i (by have := (C.c0 q C.q).2.2.2.2; omega) q C.q).neg_resolve_left il j (by omega) k (by omega) with a | a | a
    --> a : i < nX q ∧ xn q (nx q i) + xn q (nx q j) < xn q k
    · have : r ≤ x + y := le_of_sq_le_sq (by nlinarith) (by positivity)
      have b := (h.hi a.1.ne).1; have c := (g.hi (by omega)).1; unfold xr at b c; /-> b : x ≤ xl q (nx q i);  c : y ≤ xl q (nx q j) -/ linarith [T a.2, K.lo]
    --> a : k < nX q ∧ xn q (nx q k) + xn q (nx q j) < xn q i
    · have : x - y ≤ r := le_of_sq_le_sq (by nlinarith) r0
      have c : xl q i ≤ xl q (nx q j) + r := by
        by_cases e : j = nX q
        --> e : j = nX q
        · rw [show nx q j = i by unfold nx; omega]; /-> ⊢ xl q i ≤ xl q i + r -/ linarith
        --> e : ¬j = nX q
        · have := (g.hi e).1; unfold xr at this; /-> this : y ≤ xl q (nx q j) -/ linarith [h.lo]
      have b := (K.hi a.1.ne).1; unfold xr at b; /-> b : r ≤ xl q (nx q k) -/ linarith [T a.2]
    --> a : anyAngle q i j ≤ wA q 1 k ∨ 0 ≤ cell q i j k (pErr q i j)
    · exact a
  have k0 := xl_nn q k; have i0 := xl_nn q i; have j0 := xl_nn q j
  --> k0 : 0 ≤ xl q k;  i0 : 0 ≤ xl q i;  j0 : 0 ≤ xl q j
  have r1 : xl q k ^ 2 ≤ r ^ 2 := by gcongr; /-> ⊢ xl q k ≤ r -/ exact K.lo
  have r2 : k ≠ nX q → r ^ 2 ≤ xr q k ^ 2 := fun e => by gcongr; /-> e : k ≠ nX q  ⊢ r ≤ xr q k -/ exact (K.hi e).1
  have W : ∀ o, wA q o k + wB q o k * r ^ 2 ≤ fP q 0 r := by
    intro o
    --> o : ℕ
    obtain ⟨κ, E, b⟩ : ∃ κ, Enc κ (fP q 0 r) (fP q 0 (xl q k)) (fP q 0 (xr q k)) (wErr q k) ∧
        wB q o k * r ^ 2 = wB q o k * li κ (xl q k ^ 2) (xr q k ^ 2) := by
      by_cases e : k = nX q
      --> e : k = nX q
      · exact ⟨0, Enc.poly (by rw [if_pos e]; exact .tail (fY_pos _).le (fY_anti C.b k0 K.lo)) _ _, by simp [wB, e]⟩
      --> e : ¬k = nX q
      obtain ⟨κ, l, u, E⟩ := li_ex r1 (r2 e)
      --> K : In q r k κ✝;  l : 0 ≤ κ;  u : 0 ≤ 1 - κ;  E : r ^ 2 = li κ (xl q k ^ 2) (xr q k ^ 2)
      exact ⟨κ, Enc.poly (by rw [if_neg e, fY, E]; exact .exp l u (r1.trans (r2 e)) C.b.le) _ _, by rw [E]⟩
    have a : wA q o k + wErr q k ≤ _ := (sub_add_cancel _ _).le.trans (le_li E.l E.u (min_le_left _ _) (min_le_right _ _))
    --> a : wA q o k + wErr q k ≤ li κ (fP q 0 (xl q k) - wB q o k * xl q k ^ 2) (fP q 0 (xr q k) - wB q o k * xr q k ^ 2)
    have c := (abs_le.1 E.e).1; unfold li at a b c; /-> b : wB q o k * r ^ 2 = wB q o k * ((1 - κ) * xl q k ^ 2 + κ * xr q k ^ 2);  a : wA q o k + wErr q k ≤ (1 - κ) * … + κ * …;  c : -wErr q k ≤ fP q 0 r - ((1 - κ) * fP q 0 (xl q k) + κ * fP q 0 (xr q k)) -/ linarith
  suffices ∃ c B s T, (-1 ≤ s ∧ s ≤ t) ∧ (t ≤ T ∧ T ≤ 1) ∧ -c ≤ corners q i j B s T ∧
      c + pErr q i j + B * (li ξ (xl q i ^ 2) (xr q i ^ 2) + li ζ (xl q j ^ 2) (xr q j ^ 2) -
      2 * li ξ (xl q i) (xr q i) * li ζ (xl q j) (xr q j) * t) ≤ fP q 0 r by
    --> this : ∃ c B s T, (-1 ≤ s ∧ s ≤ t) ∧ (t ≤ T ∧ T ≤ 1) ∧ -c ≤ corners q i j B s T ∧ c + pErr q i j + B * (li ξ (xl q i ^ 2) (xr q i ^ 2) + li ζ (xl q j ^ 2) (xr q j ^ 2) - 2 * li ξ (xl q i) (xr q i) * li ζ (xl q j) (xr q j) * t) ≤ fP q 0 r
    obtain ⟨c, B, s, T, s1, s2, hc, W2⟩ := this
    --> c B s T : ℝ;  s1 : -1 ≤ s ∧ s ≤ t;  s2 : t ≤ T ∧ T ≤ 1;  hc : -c ≤ corners q i j B s T
    --> W2 : c + pErr q i j + B * (li ξ (xl q i ^ 2) (xr q i ^ 2) + li ζ (xl q j ^ 2) (xr q j ^ 2) - 2 * li ξ (xl q i) (xr q i) * li ζ (xl q j) (xr q j) * t) ≤ fP q 0 r
    simp only [corners, le_min_iff] at hc
    have Q := fun {a b c d e z} h => halved_le (n := 5) (a := a) (b := b) (c := c) (d := d) (e := e) (z := z) h s1.1 s1.2 s2.1 s2.2
    --> Q : ∀ {a b c d e z : ℝ}, z ≤ halved 5 a b c d e s T → z ≤ a + t * (b + t * (c + t * (d + t * e)))
    have R := le_li h.l h.u (le_li g.l g.u (Q hc.1.1) (Q hc.1.2)) (le_li g.l g.u (Q hc.2.1) (Q hc.2.2))
    have n : ∀ i, nx q i ≤ nX q := fun _ => min_le_right _ _
    simp only [kMon, il, g.le, n, and_self, if_true, one_ne_zero, OfNat.ofNat_ne_zero, if_false] at R
    rw [pErr, if_pos ⟨ji, il⟩] at W2
    --> W2 : c + (kErr q i j + kErr q j i + (dErr q i + dErr q j) / (↑nP - 1)) + … ≤ fP q 0 r
    simp only [BP, DP, IP, KP, li, xr] at R W2 ⊢
    --> W2 : … + B * ((1 - ξ) * xl q i ^ 2 + ξ * xl q (nx q i) ^ 2 + ((1 - ζ) * xl q j ^ 2 + ζ * xl q (nx q j) ^ 2) - 2 * ((1 - ξ) * xl q i + ξ * xl q (nx q i)) * ((1 - ζ) * xl q j + ζ * xl q (nx q j)) * t) ≤ fP q 0 r
    --> ⊢ (long)
    linear_combination R + W2
  rcases hc with hc | hc
  --> hc : anyAngle q i j ≤ wA q 1 k
  · rw [anyAngle, if_pos ⟨ji, il⟩] at hc
    --> hc : pErr q i j - corners q i j 0 (-1) 1 ≤ wA q 1 k
    exact ⟨wA q 1 k - pErr q i j, 0, -1, 1, ⟨le_rfl, t1⟩, ⟨t2, le_rfl⟩, by linarith, by simpa [wB] using W 1⟩
  --> hc : 0 ≤ cell q i j k (pErr q i j)
  unfold cell at hc; extract_lets o B c s T at hc
  --> o : ℕ;  B c s T : ℝ;  hc : 0 ≤ c + corners q i j B s T
  have s1 : -1 ≤ s ∧ s ≤ t := by
    unfold s; split_ifs with z; /-> z : k = nX q ∨ xn q i = 0 ∨ xn q j = 0  ⊢ -1 ≤ -1 ∧ -1 ≤ t -/ exact ⟨le_rfl, t1⟩
    --> z : ¬(k = nX q ∨ xn q i = 0 ∨ xn q j = 0)
    --> ⊢ -1 ≤ max (-1) (1 - (xr q k ^ 2 - max 0 (xl q i - xr q j) ^ 2) / (2 * xl q i * xl q j)) ∧ max (-1) (1 - (xr q k ^ 2 - max 0 (xl q i - xr q j) ^ 2) / (2 * xl q i * xl q j)) ≤ t
    push Not at z
    --> z : k ≠ nX q ∧ xn q i ≠ 0 ∧ xn q j ≠ 0
    have p : ∀ {i}, xn q i ≠ 0 → 0 < xl q i := fun h => by unfold xl; /-> h : xn q i✝ ≠ 0  ⊢ 0 < ↑(xn q i✝) / 1024 -/ positivity
    have := p z.2.1; have := p z.2.2
    --> this✝ : 0 < xl q i;  this : 0 < xl q j
    refine ⟨le_max_left _ _, max_le t1 ?_⟩
    --> ⊢ 1 - (xr q k ^ 2 - max 0 (xl q i - xr q j) ^ 2) / (2 * xl q i * xl q j) ≤ t
    rw [sub_le_comm, le_div_iff₀ (by positivity)]
    --> ⊢ (1 - t) * (2 * xl q i * xl q j) ≤ xr q k ^ 2 - max 0 (xl q i - xr q j) ^ 2
    have a : max 0 (xl q i - xr q j) ^ 2 ≤ (x - y) ^ 2 := by
      rw [← sq_abs (x - y)]; gcongr; refine max_le (abs_nonneg _) ?_
      --> ⊢ xl q i - xr q j ≤ |x - y|
      by_cases e : j = nX q
      --> e : j = nX q
      · rw [xr, show nx q j = i by unfold nx; omega]; /-> ⊢ xl q i - xl q i ≤ |x - y| -/ simp
      --> e : ¬j = nX q
      · linarith [h.lo, (g.hi e).1, le_abs_self (x - y)]
    linarith [r2 z.1, mul_le_mul_of_nonneg_left (mul_le_mul h.lo g.lo j0 x0) (sub_nonneg.2 t2)]
  have s2 : t ≤ T ∧ T ≤ 1 := by
    unfold T; split_ifs with z; /-> z : i = nX q  ⊢ t ≤ 1 ∧ 1 ≤ 1 -/ exact ⟨t2, le_rfl⟩
    --> z : ¬i = nX q
    --> ⊢ t ≤ min 1 (1 - (xl q k ^ 2 - max (xr q i - xl q j) (xr q j - xl q i) ^ 2) / (2 * xr q i * xr q j)) ∧ min 1 (1 - (xl q k ^ 2 - max (xr q i - xl q j) (xr q j - xl q i) ^ 2) / (2 * xr q i * xr q j)) ≤ 1
    have b := (h.hi z).1; have c := (g.hi (by omega)).1
    --> hc : 0 ≤ c✝ + corners q i j B s T;  b : x ≤ xr q i;  c : y ≤ xr q j
    refine ⟨le_min t2 ?_, min_le_left _ _⟩
    --> ⊢ t ≤ 1 - (xl q k ^ 2 - max (xr q i - xl q j) (xr q j - xl q i) ^ 2) / (2 * xr q i * xr q j)
    have := x0.trans b; have := y0.trans c
    --> this✝ : 0 ≤ xr q i;  this : 0 ≤ xr q j
    rw [le_sub_comm]; refine div_le_of_le_mul₀ (by positivity) (sub_nonneg.2 t2) ?_
    --> ⊢ xl q k ^ 2 - max (xr q i - xl q j) (xr q j - xl q i) ^ 2 ≤ (1 - t) * (2 * xr q i * xr q j)
    have a : (x - y) ^ 2 ≤ max (xr q i - xl q j) (xr q j - xl q i) ^ 2 := by
      apply sq_le_sq' <;> linarith [h.lo, g.lo, le_max_left (xr q i - xl q j) (xr q j - xl q i), le_max_right (xr q i - xl q j) (xr q j - xl q i)]
    linarith [mul_le_mul_of_nonneg_left (mul_le_mul b c y0 (x0.trans b)) (sub_nonneg.2 t2)]
  have W2 : c + pErr q i j + B * (li ξ (xl q i ^ 2) (xr q i ^ 2) + li ζ (xl q j ^ 2) (xr q j ^ 2) -
      2 * li ξ (xl q i) (xr q i) * li ζ (xl q j) (xr q j) * t) ≤ fP q 0 r := by
    refine le_trans ?_ (W o); change _ ≤ _ + B * _; unfold c
    --> ⊢ wA q o k - pErr q i j - |B| * (((xr q i - xl q i) ^ 2 + (xr q j - xl q j) ^ 2) / 4) + pErr q i j + … ≤ wA q o k + B * r ^ 2
    by_cases z : i = nX q
    --> z : i = nX q
    · simp [show B = 0 by simp [B, o, z, wB]]
    --> z : ¬i = nX q
    have a := (le_abs_self _).trans (xi_le h.l h.u (B * (xr q i - xl q i) ^ 2))
    --> a : ξ * (1 - ξ) * (B * (xr q i - xl q i) ^ 2) ≤ |B * (xr q i - xl q i) ^ 2| / 4
    have b := (le_abs_self _).trans (xi_le g.l g.u (B * (xr q j - xl q j) ^ 2))
    --> b : ζ * (1 - ζ) * (B * (xr q j - xl q j) ^ 2) ≤ |B * (xr q j - xl q j) ^ 2| / 4
    rw [abs_mul, abs_sq] at a b
    --> a : ξ * (1 - ξ) * (B * (xr q i - xl q i) ^ 2) ≤ |B| * (xr q i - xl q i) ^ 2 / 4
    --> b : ζ * (1 - ζ) * (B * (xr q j - xl q j) ^ 2) ≤ |B| * (xr q j - xl q j) ^ 2 / 4
    rw [e, (h.hi z).2, (g.hi (by omega)).2]; unfold li; /-> ⊢ … + B * ((1 - ξ) * xl q i ^ 2 + ξ * xr q i ^ 2 + ((1 - ζ) * xl q j ^ 2 + ζ * xr q j ^ 2) - 2 * ((1 - ξ) * xl q i + ξ * xr q i) * ((1 - ζ) * xl q j + ζ * xr q j) * t) ≤ wA q o k + B * (((1 - ξ) * xl q i + ξ * xr q i) ^ 2 + ((1 - ζ) * xl q j + ζ * xr q j) ^ 2 - 2 * ((1 - ξ) * xl q i + ξ * xr q i) * ((1 - ζ) * xl q j + ζ * xr q j) * t) -/ linear_combination a + b
  exact ⟨c, B, s, T, s1, s2, by linarith, W2⟩

def LP (t : ℝ) : ℕ → ℝ
  | 0 => 1
  | 1 => t
  | 2 => (3 * t ^ 2 - 1) / 2
  | 3 => (5 * t ^ 3 - 3 * t) / 2
  | _ => (35 * t ^ 4 - 30 * t ^ 2 + 3) / 8
lemma LP_pos {N : ℕ} (u : Fin N → Space) (hu : ∀ i, ‖u i‖ = 1) (l : ℕ) (a : Fin N → ℝ) : 0 ≤ ∑ i, ∑ j, LP ⟪u i, u j⟫_ℝ l * (a i * a j) := by
  suffices ∃ s : List (ℕ × (ℝ → ℝ → ℝ → ℝ)), ∀ i j, LP ⟪u i, u j⟫_ℝ l =
      (s.map fun p => (p.1 : ℝ) / 64 * p.2 (u i 0) (u i 1) (u i 2) * p.2 (u j 0) (u j 1) (u j 2)).sum by
    --> this : ∃ s, ∀ (i j : Fin N), LP (⟪u i, u j⟫_ℝ) l = (List.map (fun p => ↑p.1 / 64 * p.2 ((u i).ofLp 0) ((u i).ofLp 1) ((u i).ofLp 2) * p.2 ((u j).ofLp 0) ((u j).ofLp 1) ((u j).ofLp 2)) s).sum
    obtain ⟨s, h⟩ := this; simp only [h]; clear h
    --> s : List (ℕ × (ℝ → ℝ → ℝ → ℝ))
    --> ⊢ 0 ≤ ∑ x, ∑ x_1, (List.map (fun p => ↑p.1 / 64 * p.2 ((u x).ofLp 0) ((u x).ofLp 1) ((u x).ofLp 2) * p.2 ((u x_1).ofLp 0) ((u x_1).ofLp 1) ((u x_1).ofLp 2)) s).sum * (a x * a x_1)
    induction s with
    --> ⊢ 0 ≤ ∑ x, ∑ x_1, (List.map … []).sum * (a x * a x_1)
    | nil => simp
    | cons p s ih =>
      --> p : ℕ × (ℝ → ℝ → ℝ → ℝ)
      --> ih : 0 ≤ ∑ x, ∑ x_1, (List.map (fun p => ↑p.1 / 64 * p.2 ((u x).ofLp 0) ((u x).ofLp 1) ((u x).ofLp 2) * p.2 ((u x_1).ofLp 0) ((u x_1).ofLp 1) ((u x_1).ofLp 2)) s).sum * (a x * a x_1)
      --> ⊢ 0 ≤ ∑ x, ∑ x_1, (List.map … (p :: s)).sum * (a x * a x_1)
      simp only [List.map_cons, List.sum_cons, add_mul, sum_add_distrib]
      --> ⊢ 0 ≤ ∑ x, ∑ x_1, … * (a x * a x_1) + ∑ x, ∑ x_1, (List.map (fun p => ↑p.1 / 64 * p.2 ((u x).ofLp 0) ((u x).ofLp 1) ((u x).ofLp 2) * p.2 ((u x_1).ofLp 0) ((u x_1).ofLp 1) ((u x_1).ofLp 2)) s).sum * (a x * a x_1)
      refine add_nonneg ((show 0 ≤ p.1 / 64 * (∑ i, p.2 (u i 0) (u i 1) (u i 2) * a i) ^ 2 by positivity).trans_eq ?_) ih
      --> ⊢ ↑p.1 / 64 * (∑ i, p.2 ((u i).ofLp 0) ((u i).ofLp 1) ((u i).ofLp 2) * a i) ^ 2 = …
      rw [sq, sum_mul_sum]; simp only [mul_sum]; /-> ⊢ ∑ x, ∑ i, ↑p.1 / 64 * (… * a x * (p.2 ((u i).ofLp 0) ((u i).ofLp 1) ((u i).ofLp 2) * a i)) = ∑ x, ∑ x_1, ↑p.1 / 64 * p.2 ((u x).ofLp 0) ((u x).ofLp 1) ((u x).ofLp 2) * … * (a x * a x_1) -/ exact sum_congr rfl fun _ _ => sum_congr rfl fun _ _ => by ring
  have e : ∀ i j, ‖u i‖ ^ 2 * ‖u j‖ ^ 2 = 1 := by simp [hu]
  match l with
  --> ⊢ ∃ s, ∀ (i j : Fin N), LP (⟪u i, u j⟫_ℝ) 0 = …
  | 0 => exact ⟨[(64, fun _ _ _ => 1)], by simp [LP]⟩
  --> ⊢ ∃ s, ∀ (i j : Fin N), LP (⟪u i, u j⟫_ℝ) 1 = …
  | 1 => exact ⟨[(64, fun x _ _ => x), (64, fun _ y _ => y), (64, fun _ _ z => z)], fun i j => by simp [LP, inn]; /-> i j : Fin N  ⊢ (u i).ofLp 0 * (u j).ofLp 0 + (u i).ofLp 1 * (u j).ofLp 1 + (u i).ofLp 2 * (u j).ofLp 2 = (u i).ofLp 0 * (u j).ofLp 0 + ((u i).ofLp 1 * (u j).ofLp 1 + (u i).ofLp 2 * (u j).ofLp 2) -/ ring⟩
  | 2 =>
    --> ⊢ ∃ s, ∀ (i j : Fin N), LP (⟪u i, u j⟫_ℝ) 2 = …
    refine ⟨[(16, fun x y z => 2*z^2-x^2-y^2), (192, fun x _ z => x*z), (192, fun _ y z => y*z), (192, fun x y _ => x*y), (48, fun x y _ => x^2-y^2)], fun i j => ?_⟩
    --> i j : Fin N
    --> ⊢ LP (⟪u i, u j⟫_ℝ) 2 = (List.map … [(16, fun x y z => 2 * z ^ 2 - x ^ 2 - y ^ 2), (192, fun x x_1 z => x * z), (192, fun x y z => y * z), (192, fun x y x_1 => x * y), (48, fun x y x_1 => x ^ 2 - y ^ 2)]).sum
    have := e i j; simp only [nsq] at this; simp [LP, inn]; /-> this : ((u i).ofLp 0 ^ 2 + (u i).ofLp 1 ^ 2 + (u i).ofLp 2 ^ 2) * ((u j).ofLp 0 ^ 2 + (u j).ofLp 1 ^ 2 + (u j).ofLp 2 ^ 2) = 1  ⊢ (long) -/ linear_combination this / 2
  | 3 =>
    --> ⊢ ∃ s, ∀ (i j : Fin N), LP (⟪u i, u j⟫_ℝ) 3 = …
    refine ⟨[(16, fun x y z => z*(2*z^2-3*x^2-3*y^2)), (24, fun x y z => x*(4*z^2-x^2-y^2)), (24, fun x y z => y*(4*z^2-x^2-y^2)),
      (240, fun x y z => z*(x^2-y^2)), (960, fun x y z => x*y*z), (40, fun x y _ => x*(x^2-3*y^2)), (40, fun x y _ => y*(y^2-3*x^2))], fun i j => ?_⟩
    --> i j : Fin N
    --> ⊢ LP (⟪u i, u j⟫_ℝ) 3 = (List.map … [(16, fun x y z => z * (2 * z ^ 2 - 3 * x ^ 2 - 3 * y ^ 2)), (24, fun x y z => x * (4 * z ^ 2 - x ^ 2 - y ^ 2)), (24, fun x y z => y * (4 * z ^ 2 - x ^ 2 - y ^ 2)), (240, fun x y z => z * (x ^ 2 - y ^ 2)), (960, fun x y z => x * y * z), (40, fun x y x_1 => x * (x ^ 2 - 3 * y ^ 2)), (40, fun x y x_1 => y * (y ^ 2 - 3 * x ^ 2))]).sum
    have := congrArg (⟪u i, u j⟫_ℝ * ·) (e i j); simp only [nsq, inn] at this; simp [LP, inn]; /-> this : ((u i).ofLp 0 * (u j).ofLp 0 + (u i).ofLp 1 * (u j).ofLp 1 + (u i).ofLp 2 * (u j).ofLp 2) * (((u i).ofLp 0 ^ 2 + (u i).ofLp 1 ^ 2 + (u i).ofLp 2 ^ 2) * ((u j).ofLp 0 ^ 2 + (u j).ofLp 1 ^ 2 + (u j).ofLp 2 ^ 2)) = ((u i).ofLp 0 * (u j).ofLp 0 + (u i).ofLp 1 * (u j).ofLp 1 + (u i).ofLp 2 * (u j).ofLp 2) * 1  ⊢ (long) -/ linear_combination 3 / 2 * this
  | l + 4 =>
    --> ⊢ ∃ s, ∀ (i j : Fin N), LP (⟪u i, u j⟫_ℝ) (l + 4) = …
    refine ⟨[(1, fun x y z => 8*z^4-24*z^2*(x^2+y^2)+3*(x^2+y^2)^2), (40, fun x y z => x*z*(4*z^2-3*x^2-3*y^2)), (40, fun x y z => y*z*(4*z^2-3*x^2-3*y^2)),
      (20, fun x y z => (x^2-y^2)*(6*z^2-x^2-y^2)), (80, fun x y z => x*y*(6*z^2-x^2-y^2)), (280, fun x y z => z*x*(x^2-3*y^2)), (280, fun x y z => z*y*(y^2-3*x^2)),
      (35, fun x y _ => x^4-6*x^2*y^2+y^4), (560, fun x y _ => x*y*(x^2-y^2))], fun i j => ?_⟩
    --> i j : Fin N  ⊢ (long)
    have := congrArg (fun s => 30 * ⟪u i, u j⟫_ℝ ^ 2 * s - 3 * s ^ 2) (e i j); simp only [nsq, inn] at this; simp [LP, inn]; linear_combination this / 8

lemma sum_ne1 {N : ℕ} (g : Fin N → ℝ) : ∑ i, ∑ j ∈ univ.erase i, g i = (N - 1) * ∑ i, g i := by
  simp only [sum_erase_eq_sub (mem_univ _)]; simp [sub_mul, mul_sum]
lemma sum_ne_comm {N : ℕ} (g : Fin N → Fin N → ℝ) : ∑ i, ∑ j ∈ univ.erase i, g j i = ∑ i, ∑ j ∈ univ.erase i, g i j :=
  sum_comm' (by simp [eq_comm])

set_option maxHeartbeats 1000000 in
theorem pointwise {q N : ℕ} (C : Ctx q) (eN : nP = N) (x u : Fin N → Space) (hu : ∀ i, ‖u i‖ = 1)
    (hx : ∀ i j, ⟪x i, x j⟫_ℝ = ‖x i‖ * ‖x j‖ * ⟪u i, u j⟫_ℝ) (lo : cLo q ≤ ∑ i, feat q 4 ‖x i‖) (hi : ∑ i, feat q 4 ‖x i‖ ≤ cHi q) :
    0 ≤ ∑ i, ∑ j, ⟪u i, u j⟫_ℝ * (feat q 0 ‖x i‖ * feat q 1 ‖x j‖ + feat q 2 ‖x i‖ * feat q 3 ‖x j‖) - ∑ i, feat q 5 ‖x i‖ +
      (∑ i, ∑ j ∈ univ.erase i, fP q 0 ‖x i - x j‖) / 2 + ((1 - cT q) * cE (cc q) + cT q * cE (cd q)) := by
  choose c ξ h using fun i => C.ex (norm_nonneg (x i))
  --> c : Fin N → ℕ;  ξ : Fin N → ℝ;  h : ∀ (i : Fin N), In q ‖x i‖ (c i) (ξ i)
  have N2 : (2:ℝ) ≤ N := by exact_mod_cast eN ▸ C.n
  let m := fun s i => IP q (c i) (ξ i) (mu q s)
  let B := fun i j => BP q ⟪u i, u j⟫_ℝ (c i) (ξ i) (c j) (ξ j)
  have tt : ∀ i j, |⟪u i, u j⟫_ℝ| ≤ 1 := fun i j => by simpa [hu] using abs_real_inner_le_norm (u i) (u j)
  have h1 := sum_nonneg (s := univ) fun i _ => sum_nonneg (s := univ.erase i) fun j _ =>
    pair_ineq C (h i) (h j) (norm_nonneg (x i - x j)) (abs_le.1 (tt i j)).1 (abs_le.1 (tt i j)).2 (by rw [norm_sub_sq_real, hx]; /-> i : Fin N;  x✝¹ : i ∈ univ;  j : Fin N;  x✝ : j ∈ univ.erase i  ⊢ ‖x i‖ ^ 2 - 2 * (‖x i‖ * ‖x j‖ * ⟪u i, u j⟫_ℝ) + ‖x j‖ ^ 2 = ‖x i‖ ^ 2 + ‖x j‖ ^ 2 - 2 * ‖x i‖ * ‖x j‖ * ⟪u i, u j⟫_ℝ -/ ring)
  --> h1 : 0 ≤ ∑ i, ∑ i_1 ∈ univ.erase i, (fP q 0 ‖x i - x i_1‖ + BP q (⟪u i, u i_1⟫_ℝ) (c i) (ξ i) (c i_1) (ξ i_1) + BP q (⟪u i, u i_1⟫_ℝ) (c i_1) (ξ i_1) (c i) (ξ i) + (DP q (c i) (ξ i) + DP q (c i_1) (ξ i_1)) / (↑nP - 1))
  simp only [sum_add_distrib, ← sum_div] at h1
  --> h1 : 0 ≤ ∑ x_1, ∑ x_2 ∈ univ.erase x_1, fP q 0 ‖x x_1 - x x_2‖ + ∑ x, ∑ x_1 ∈ univ.erase x, BP q (⟪u x, u x_1⟫_ℝ) (c x) (ξ x) (c x_1) (ξ x_1) + ∑ x, ∑ x_1 ∈ univ.erase x, BP q (⟪u x, u x_1⟫_ℝ) (c x_1) (ξ x_1) (c x) (ξ x) + (∑ x, ∑ x_1 ∈ univ.erase x, DP q (c x) (ξ x) + ∑ x, ∑ x ∈ univ.erase x, DP q (c x) (ξ x)) / (↑nP - 1)
  rw [sum_ne_comm fun i _ => DP q (c i) (ξ i), sum_ne1, eN, ← mul_add, mul_div_cancel_left₀ _ (by linarith)] at h1
  --> h1 : 0 ≤ … + (∑ i, DP q (c i) (ξ i) + ∑ i, DP q (c i) (ξ i))
  have h2 : ∑ i, ∑ j ∈ univ.erase i, BP q ⟪u i, u j⟫_ℝ (c j) (ξ j) (c i) (ξ i) = ∑ i, ∑ j ∈ univ.erase i, B i j := by
    rw [← sum_ne_comm B]; /-> ⊢ ∑ i, ∑ j ∈ univ.erase i, BP q (⟪u i, u j⟫_ℝ) (c j) (ξ j) (c i) (ξ i) = ∑ i, ∑ j ∈ univ.erase i, B j i -/ simp only [B, real_inner_comm]
  have h3 : ∀ i, DP q (c i) (ξ i) ≤ B i i - feat q 5 ‖x i‖ - cHi q * m 0 i + cLo q * m 1 i + ((1 - cT q) * cE (cc q) + cT q * cE (cd q)) / N := by
    intro i
    --> i : Fin N
    have a := (abs_le.1 ((h i).feat C 5).e).2
    --> a : feat q 5 ‖x i‖ - li (ξ i) (fv q 5 (c i)) (fv q 5 (nx q (c i))) ≤ fe q 5 (c i)
    have b := (le_abs_self _).trans (xi_le (h i).l (h i).u (kSum q (c i) (c i) - kSum q (c i) (nx q (c i)) - kSum q (nx q (c i)) (c i) + kSum q (nx q (c i)) (nx q (c i))))
    --> b : ξ i * (1 - ξ i) * (kSum q (c i) (c i) - kSum q (c i) (nx q (c i)) - kSum q (nx q (c i)) (c i) + kSum q (nx q (c i)) (nx q (c i))) ≤ |kSum q (c i) (c i) - kSum q (c i) (nx q (c i)) - kSum q (nx q (c i)) (c i) + kSum q (nx q (c i)) (nx q (c i))| / 4
    have k : KP q 1 = kSum q := by funext i j; /-> a : feat q 5 ‖x i✝‖ - li (ξ i✝) (fv q 5 (c i✝)) (fv q 5 (nx q (c i✝))) ≤ fe q 5 (c i✝);  b : ξ i✝ * (1 - ξ i✝) * (kSum q (c i✝) (c i✝) - kSum q (c i✝) (nx q (c i✝)) - kSum q (nx q (c i✝)) (c i✝) + kSum q (nx q (c i✝)) (nx q (c i✝))) ≤ |kSum q (c i✝) (c i✝) - kSum q (c i✝) (nx q (c i✝)) - kSum q (nx q (c i✝)) (c i✝) + kSum q (nx q (c i✝)) (nx q (c i✝))| / 4;  i j : ℕ  ⊢ KP q 1 i j = kSum q i j -/ simp [KP, kSum, sum_range_succ, add_assoc]
    simp only [B, real_inner_self_eq_norm_sq, hu, one_pow, BP, k, DP, dErr, IP, dVal, m, li, eN] at a ⊢
    --> a : feat q 5 ‖x i‖ - ((1 - ξ i) * fv q 5 (c i) + ξ i * fv q 5 (nx q (c i))) ≤ fe q 5 (c i)  ⊢ (long)
    linear_combination a + b
  have h4 : ∀ i j, B i j ≤ ⟪u i, u j⟫_ℝ * (feat q 0 ‖x i‖ * feat q 1 ‖x j‖ + feat q 2 ‖x i‖ * feat q 3 ‖x j‖) + (m 0 i - m 1 i) * feat q 4 ‖x j‖ -
      ∑ p ∈ range 5 ×ˢ range nR, LP ⟪u i, u j⟫_ℝ p.1 * (IP q (c i) (ξ i) (dels q p.1 p.2) * IP q (c j) (ξ j) (dels q p.1 p.2)) := by
    intro i j
    --> i j : Fin N
    have a := fun f g => (abs_le.1 (norm_mul_le_of_le (α := ℝ) (tt i j) (((h i).feat C f).prod ((h j).feat C g)))).1
    --> a : ∀ (f g : ℕ), -(1 * prodErr (fv q f (c i)) (fv q f (nx q (c i))) (fe q f (c i)) (fv q g (c j)) (fv q g (nx q (c j))) (fe q g (c j))) ≤ ⟪u i, u j⟫_ℝ * (feat q f ‖x i‖ * feat q g ‖x j‖ - li (ξ i) (fv q f (c i)) (fv q f (nx q (c i))) * li (ξ j) (fv q g (c j)) (fv q g (nx q (c j))))
    have b := (abs_le.1 ((Enc.exact (a := mu q 0 (c i) - mu q 1 (c i)) (b := mu q 0 (nx q (c i)) - mu q 1 (nx q (c i))) (h i).l (h i).u rfl).prod ((h j).feat C 4))).1
    --> b : -prodErr (mu q 0 (c i) - mu q 1 (c i)) (mu q 0 (nx q (c i)) - mu q 1 (nx q (c i))) 0 (fv q 4 (c j)) (fv q 4 (nx q (c j))) (fe q 4 (c j)) ≤ li (ξ i) (mu q 0 (c i) - mu q 1 (c i)) (mu q 0 (nx q (c i)) - mu q 1 (nx q (c i))) * feat q 4 ‖x j‖ - li (ξ i) (mu q 0 (c i) - mu q 1 (c i)) (mu q 0 (nx q (c i)) - mu q 1 (nx q (c i))) * li (ξ j) (fv q 4 (c j)) (fv q 4 (nx q (c j)))
    have k : ∀ l, ∑ r ∈ range nR, IP q (c i) (ξ i) (dels q l r) * IP q (c j) (ξ j) (dels q l r) = IP q (c i) (ξ i) fun i => IP q (c j) (ξ j) (kDel q l i) := by
      intro l; simp only [IP, li, kDel, mul_sum, ← sum_add_distrib]; /-> l : ℕ  ⊢ ∑ r ∈ range nR, ((1 - ξ i) * dels q l r (c i) + ξ i * dels q l r (nx q (c i))) * ((1 - ξ j) * dels q l r (c j) + ξ j * dels q l r (nx q (c j))) = ∑ x ∈ range nR, ((1 - ξ i) * ((1 - ξ j) * (dels q l x (c i) * dels q l x (c j)) + ξ j * (dels q l x (c i) * dels q l x (nx q (c j)))) + ξ i * ((1 - ξ j) * (dels q l x (nx q (c i)) * dels q l x (c j)) + ξ j * (dels q l x (nx q (c i)) * dels q l x (nx q (c j))))) -/ exact sum_congr rfl fun _ _ => by ring
    simp only [sum_product, ← mul_sum, k]
    --> ⊢ B i j ≤ … - ∑ x ∈ range 5, LP (⟪u i, u j⟫_ℝ) x * IP q (c i) (ξ i) fun i => IP q (c j) (ξ j) (kDel q x i)
    simp only [sum_range_succ, sum_range_zero, LP, B, BP, IP, KP, kOne, kErr, m, li, if_true, if_false, Nat.reduceEqDiff, one_ne_zero, OfNat.ofNat_ne_zero, OfNat.ofNat_ne_one] at a b ⊢
    --> a : ∀ (f g : ℕ), … ≤ ⟪u i, u j⟫_ℝ * (feat q f ‖x i‖ * feat q g ‖x j‖ - ((1 - ξ i) * fv q f (c i) + ξ i * fv q f (nx q (c i))) * ((1 - ξ j) * fv q g (c j) + ξ j * fv q g (nx q (c j))))
    --> b : … ≤ ((1 - ξ i) * (mu q 0 (c i) - mu q 1 (c i)) + ξ i * …) * feat q 4 ‖x j‖ - ((1 - ξ i) * (mu q 0 (c i) - mu q 1 (c i)) + ξ i * …) * ((1 - ξ j) * fv q 4 (c j) + ξ j * fv q 4 (nx q (c j)))
    --> ⊢ (long)
    linear_combination a 0 1 + a 2 3 + b
  have h5 := sum_nonneg (s := range 5 ×ˢ range nR) fun p _ => LP_pos u hu p.1 fun i => IP q (c i) (ξ i) (dels q p.1 p.2)
  --> h5 : 0 ≤ ∑ i ∈ range 5 ×ˢ range nR, ∑ i_1, ∑ j, LP (⟪u i_1, u j⟫_ℝ) i.1 * (IP q (c i_1) (ξ i_1) (dels q i.1 i.2) * IP q (c j) (ξ j) (dels q i.1 i.2))
  rw [sum_comm, sum_congr rfl fun _ _ => sum_comm] at h5
  --> h5 : 0 ≤ ∑ x, ∑ y, ∑ x_1 ∈ range 5 ×ˢ range nR, LP (⟪u x, u y⟫_ℝ) x_1.1 * (IP q (c x) (ξ x) (dels q x_1.1 x_1.2) * IP q (c y) (ξ y) (dels q x_1.1 x_1.2))
  have m0 : ∀ s < 2, 0 ≤ ∑ i, m s i := fun s hs => sum_nonneg fun i _ => le_li (h i).l (h i).u
    ((C.c0 q C.q).2.2.2.1 s hs _ (Nat.lt_succ_of_le (h i).le)) ((C.c0 q C.q).2.2.2.1 s hs _ (Nat.lt_succ_of_le (min_le_right _ _)))
  replace h3 := sum_le_sum (s := univ) fun i _ => h3 i
  --> h3 : ∑ i, DP q (c i) (ξ i) ≤ ∑ i, (… + …)
  replace h4 := sum_le_sum (s := univ) fun i _ => sum_le_sum (s := univ) fun j _ => h4 i j
  --> h4 : ∑ i, ∑ i_1, B i i_1 ≤ ∑ i, ∑ i_1, (⟪u i, u i_1⟫_ℝ * (feat q 0 ‖x i‖ * feat q 1 ‖x i_1‖ + feat q 2 ‖x i‖ * feat q 3 ‖x i_1‖) + (m 0 i - m 1 i) * feat q 4 ‖x i_1‖ - ∑ p ∈ range 5 ×ˢ range nR, LP (⟪u i, u i_1⟫_ℝ) p.1 * (IP q (c i) (ξ i) (dels q p.1 p.2) * IP q (c i_1) (ξ i_1) (dels q p.1 p.2)))
  simp only [sum_add_distrib, sum_sub_distrib, ← mul_sum, ← sum_mul] at h3 h4
  --> h3 : ∑ i, DP q (c i) (ξ i) ≤ ∑ x, B x x - ∑ x_1, feat q 5 ‖x x_1‖ - cHi q * ∑ i, m 0 i + cLo q * ∑ i, m 1 i + ∑ x, …
  --> h4 : ∑ i, ∑ i_1, B i i_1 ≤ ∑ x_1, ∑ x_2, ⟪u x_1, u x_2⟫_ℝ * (feat q 0 ‖x x_1‖ * feat q 1 ‖x x_2‖ + feat q 2 ‖x x_1‖ * feat q 3 ‖x x_2‖) + (∑ x, m 0 x - ∑ x, m 1 x) * ∑ i, feat q 4 ‖x i‖ - ∑ x, ∑ x_1, ∑ p ∈ range 5 ×ˢ range nR, LP (⟪u x, u x_1⟫_ℝ) p.1 * (IP q (c x) (ξ x) (dels q p.1 p.2) * IP q (c x_1) (ξ x_1) (dels q p.1 p.2))
  rw [sum_const, card_univ, Fintype.card_fin, nsmul_eq_mul, mul_div_cancel₀ _ (by linarith)] at h3
  --> h3 : ∑ i, DP q (c i) (ξ i) ≤ … + …
  have h6 : ∑ i, ∑ j ∈ univ.erase i, B i j = ∑ i, ∑ j, B i j - ∑ i, B i i := by simp
  rw [h2] at h1; change 0 ≤ _ + ∑ i, ∑ j ∈ univ.erase i, B i j + _ + _ at h1
  --> h1 : 0 ≤ … + ∑ i, ∑ j ∈ univ.erase i, B i j + ∑ i, ∑ j ∈ univ.erase i, B i j + …
  linarith [mul_le_mul_of_nonneg_left hi (m0 0 (by omega)), mul_le_mul_of_nonneg_left lo (m0 1 (by omega))]

end Cls
end HP
end
/-! The certificates are joined by a partition of unity in the variable `Z`. -/
noncomputable section
namespace HP
section Chain
open Finset MeasureTheory Function Numerics
open scoped InnerProductSpace
variable {N : ℕ}

def UC (c : ℕ) (x : Cf N) : ℝ := ∑ i, Upot (2 * c + 1) (x i) + (∑ i, ∑ j ∈ univ.erase i, (Upot (2 * c) (rt • (x j - x i)) + qConst c)) / 2

set_option maxHeartbeats 1000000 in
theorem cert_bound (A : FactA0) (F : FactsQ) (G : FactC2) (eN : nP = N) {c : ℕ} (hc : c < nC) : Bound (UC (N := N) c) := by
  obtain ⟨hb, ht, hN, -, hl, l1⟩ := A; obtain ⟨l0, l2⟩ := hl c hc
  --> hb : 0 < beta;  ht : 0 < osc;  hN : 2 ≤ nP;  hl : ∀ c < nC, 0 ≤ lamP c ∧ lamP c ≤ lamP 0
  --> l1 : lamP 0 ≤ 1;  l0 : 0 ≤ lamP c;  l2 : lamP c ≤ lamP 0
  rw [eN] at hN
  --> hN : 2 ≤ N
  have cU : ∀ u, Continuous (Upot u) := fun u => TT.cont (Upot_tame hb u)
  refine ⟨by unfold UC; fun_prop, fun f d a => ?_⟩
  --> f : Cf N → ℝ;  d : Cf N → Fin N → Fin 3 → ℝ;  a : Adm f d
  --> ⊢ 0 ≤ ∫ (x : Cf N), Kd (d x) + UC c x * f x ^ 2
  obtain ⟨K, hK, z⟩ := a.s
  --> K : Set (Cf N);  hK : IsCompact K;  z : ∀ x ∉ K, f x = 0 ∧ d x = 0
  have cf := a.g.c; have cd := a.g.cd
  --> cf : Continuous f;  cd : ∀ (i : Fin N) (k : Fin 3), Continuous fun x => d x i k
  have mk : ∀ g : Cf N → ℝ, Continuous g → (∀ x ∉ K, g x = 0) → ∃ G : NN N, ∀ x, fn G x = g x := fun g c h =>
    ⟨(Nice.of_cs c (.intro hK h)).mk, fun _ => rfl⟩
  let R (φ : Cf N → ℝ) (r : ℝ) : Prop := Integrable φ ∧ r ≤ ∫ x, φ x
  have r0 : ∀ {g h : Cf N → ℝ} {G H : NN N}, (∀ x, fn G x = g x) → (∀ x, fn H x = h x) →
      Integrable (fun x => g x * h x) ∧ RB G H = ∫ x, g x * h x := fun {g h G H} a b =>
    ⟨by simpa [a, b] using ((fn_nice G).mul (fn_nice H)).int.re, by
      --> g h : Cf N → ℝ;  G H : NN N;  a : ∀ (x : Cf N), fn G x = ↑(g x);  b : ∀ (x : Cf N), fn H x = ↑(h x)
      --> ⊢ (RB G) H = ∫ (x : Cf N), g x * h x
      simp only [RB_def, ns_inner, a, b, Complex.conj_ofReal, ← Complex.ofReal_mul, integral_complex_ofReal, Complex.ofReal_re]⟩
  have r1 : ∀ {φ r} {c : ℝ}, 0 ≤ c → R φ r → R (fun x => c * φ x) (c * r) := fun c h =>
    ⟨h.1.const_mul _, by rw [integral_const_mul]; /-> hc : c✝¹ < nC;  l0 : 0 ≤ lamP c✝¹;  l2 : lamP c✝¹ ≤ lamP 0;  r✝ c✝ : ℝ;  c : 0 ≤ c✝;  h : R φ✝ r✝  ⊢ c✝ * r✝ ≤ c✝ * ∫ (a : Cf N), φ✝ a -/ exact mul_le_mul_of_nonneg_left h.2 c⟩
  have r2 : ∀ {φ χ r s}, R φ r → R χ s → R (fun x => φ x + χ x) (r + s) := fun h g =>
    ⟨h.1.add g.1, by rw [integral_add h.1 g.1]; /-> r✝ s✝ : ℝ;  h : R φ✝ r✝;  g : R χ✝ s✝  ⊢ r✝ + s✝ ≤ ∫ (a : Cf N), φ✝ a ∂volume + ∫ (a : Cf N), χ✝ a ∂volume -/ exact add_le_add h.2 g.2⟩
  have r3 : ∀ {ι : Type} (S : Finset ι) {φ : ι → _} {r : ι → ℝ}, (∀ a ∈ S, R (φ a) (r a)) → R (fun x => ∑ a ∈ S, φ a x) (∑ a ∈ S, r a) := fun S _ _ h =>
    ⟨integrable_finset_sum S fun a b => (h a b).1, by rw [integral_finset_sum S fun a b => (h a b).1]; /-> ι✝ : Type;  S : Finset ι✝;  x✝¹ : ι✝ → Cf N → ℝ;  x✝ : ι✝ → ℝ;  h : ∀ a ∈ S, R (x✝¹ a) (x✝ a)  ⊢ ∑ a ∈ S, x✝ a ≤ ∑ i ∈ S, ∫ (a : Cf N), x✝¹ i a ∂volume -/ exact sum_le_sum fun a b => (h a b).2⟩
  --> r3 : ∀ {ι : Type} (S : Finset ι) {φ : ι → Cf N → ℝ} {r : ι → ℝ}, (∀ a ∈ S, R (φ a) (r a)) → R (fun x => ∑ a ∈ S, φ a x) (∑ a ∈ S, r a)
  have r4 : ∀ {g h : Cf N → ℝ} {G H : NN N}, (∀ x, fn G x = g x) → (∀ x, fn H x = h x) → R (fun x => g x * h x) (RB G H) :=
    fun a b => ⟨(r0 a b).1, (r0 a b).2.le⟩
  obtain ⟨Φ, hΦ⟩ := mk f cf fun x h => (z x h).1
  --> Φ : NN N;  hΦ : ∀ (x : Cf N), fn Φ x = ↑(f x)
  have k1 : kin (2 * c + 1) = lamP c * 20.735 := by simp [kin, show (2 * c + 1) / 2 = c by omega]
  have k2 : kin (2 * c) = (1 - lamP c) * 2 * 20.735 / N := by simp [kin, eN]
  have p1 : 0 ≤ kin (2 * c + 1) := by rw [k1]; /-> ⊢ 0 ≤ lamP c * 20.735 -/ positivity
  have p2 : 0 ≤ kin (2 * c) := by have := sub_nonneg.2 (l2.trans l1); rw [k2]; /-> this : 0 ≤ 1 - lamP c  ⊢ 0 ≤ (1 - lamP c) * 2 * 20.735 / ↑N -/ positivity
  have b1 : ∀ i, R (fun x => kin (2 * c + 1) * ∑ k, d x i k * d x i k + f x * (Upot (2 * c + 1) (x i) * f x)) (Q1 osc (rE c) (fesh (2 * c + 1)) i Φ) := by
    intro i
    --> i : Fin N
    choose g hg using fun k => mk (d · i k) (cd i k) fun x h => by simp [z x h]
    --> g : Fin 3 → NN N;  hg : ∀ (k : Fin 3) (x : Cf N), fn (g k) x = ↑(d x i k)
    obtain ⟨w, hw⟩ := mk (fun x => Upot (2 * c + 1) (x i) * f x) (by fun_prop) fun x h => by simp [z x h]
    --> w : NN N;  hw : ∀ (x : Cf N), fn w x = ↑(Upot (2 * c + 1) (x i) * f x)
    have := one_body hb ht p1 (gap_of G hb (by omega)) i (f := Φ) (w := w) (g := g) (by simp [hw, hΦ]) fun k x => by
      --> k : Fin 3;  x : Cf N  ⊢ HasDerivAt (fun t => fn Φ (x + t • dir i k)) (fn (g k) x) 0
      simp only [hΦ, hg]; /-> ⊢ HasDerivAt (fun t => ↑(f (x + t • dir i k))) (↑(d x i k)) 0 -/ exact ((a.g.d x (dir i k)).congr_deriv (by simp [dir, ee, Pi.single_apply, apply_ite, ite_apply])).ofReal_comp
    --> this : Q1 osc (rE ((2 * c + 1) / 2)) (fesh (2 * c + 1)) i Φ ≤ kin (2 * c + 1) * ∑ k, (RB (g k)) (g k) + (RB Φ) w
    rw [show (2 * c + 1) / 2 = c by omega] at this
    --> this : Q1 osc (rE c) (fesh (2 * c + 1)) i Φ ≤ kin (2 * c + 1) * ∑ k, (RB (g k)) (g k) + (RB Φ) w
    exact (r2 (r1 p1 (r3 univ fun k _ => r4 (hg k) (hg k))) (r4 hΦ hw)).imp_right this.trans
  let φ := fun i j x => kin (2 * c) * ∑ k, rt * (d x j k - d x i k) * (rt * (d x j k - d x i k)) + f x * (Upot (2 * c) (rt • (x j - x i)) * f x) + qConst c * (f x * f x)
  have b2 : ∀ i j (h : i ≠ j), R (φ i j) (Q1 osc (rE c) (fesh (2 * c)) i (pull _ (roL_inv h) Φ) + qConst c * RB Φ Φ) := by
    intro i j h
    --> i j : Fin N;  h : i ≠ j
    choose g hg using fun k => mk (fun x => rt * (d x j k - d x i k)) (((cd j k).sub (cd i k)).const_mul _) fun x h => by simp [z x h]
    --> g : Fin 3 → NN N;  hg : ∀ (k : Fin 3) (x : Cf N), fn (g k) x = ↑(rt * (d x j k - d x i k))
    obtain ⟨w, hw⟩ := mk (fun x => Upot (2 * c) (rt • (x j - x i)) * f x) (by fun_prop) fun x h => by simp [z x h]
    --> w : NN N;  hw : ∀ (x : Cf N), fn w x = ↑(Upot (2 * c) (rt • (x j - x i)) * f x)
    have := one_body hb ht p2 (gap_of G hb (by omega)) i (f := pull _ (roL_inv h) Φ) (w := pull _ (roL_inv h) w) (g := fun k => pull _ (roL_inv h) (g k))
      (fun x => by
        --> x : Cf N  ⊢ fn ((pull (roL i j) ⋯) w) x = ↑(Upot (2 * c) (x i)) * fn ((pull (roL i j) ⋯) Φ) x
        have e : rt • (roL i j x j - roL i j x i) = x i := by
          have := congrFun (roL_inv h x) i; rw [roL_apply i j (roL i j x)] at this; /-> this : up2 ((roL i j) x) i j (rot ((roL i j) x i, (roL i j) x j)) i = x i -/ simpa [up2, h, rot_apply] using this
        simp only [fn_pull, hw, hΦ, e, Complex.ofReal_mul]) fun k x => by
        --> k : Fin 3;  x : Cf N
        --> ⊢ HasDerivAt (fun t => fn ((pull (roL i j) ⋯) Φ) (x + t • dir i k)) (fn ((pull (roL i j) ⋯) (g k)) x) 0
        have e : roL i j (dir i k) = rt • (dir j k - dir i k) := by
          funext a; simp only [roL_apply, up2, update_apply, rot_apply]; /-> a : Fin N  ⊢ (if a = j then rt • (dir i k i + dir i k j) else if a = i then rt • (dir i k j - dir i k i) else dir i k a) = (rt • (dir j k - dir i k)) a -/ split_ifs with e e' <;> simp [dir, h.symm, *]
        simp only [fn_pull, hΦ, hg, map_add, map_smul, e]
        --> ⊢ HasDerivAt (fun t => ↑(f ((roL i j) x + t • rt • (dir j k - dir i k)))) (↑(rt * (d ((roL i j) x) j k - d ((roL i j) x) i k))) 0
        refine ((a.g.d _ _).congr_deriv ?_).ofReal_comp
        --> ⊢ ∑ i_1, ∑ k_1, ((rt • (dir j k - dir i k)) i_1).ofLp k_1 * d ((roL i j) x) i_1 k_1 = rt * …
        have e : ∀ (j : Fin N) (D : Fin N → Fin 3 → ℝ), ∑ a, ∑ b, dir j k a b * D a b = D j k := fun j D => by
          --> h : i ≠ j✝;  hg : ∀ (k : Fin 3) (x : Cf N), fn (g k) x = ↑(rt * (d x j✝ k - d x i k))
          --> hw : ∀ (x : Cf N), fn w x = ↑(Upot (2 * c) (rt • (x j✝ - x i)) * f x)
          --> e : (roL i j✝) (dir i k) = rt • (dir j✝ k - dir i k);  D : Fin N → Fin 3 → ℝ
          --> ⊢ ∑ a, ∑ b, (dir j k a).ofLp b * D a b = D j k
          simp [dir, ee, Pi.single_apply, apply_ite, ite_apply]
        simp only [Pi.smul_apply, Pi.sub_apply, PiLp.smul_apply, PiLp.sub_apply, smul_eq_mul, mul_assoc, ← mul_sum, sub_mul, sum_sub_distrib, e]
    --> this : Q1 osc (rE (2 * c / 2)) (fesh (2 * c)) i ((pull (roL i j) ⋯) Φ) ≤ kin (2 * c) * ∑ k, (RB ((pull (roL i j) ⋯) (g k))) ((pull (roL i j) ⋯) (g k)) + (RB ((pull (roL i j) ⋯) Φ)) ((pull (roL i j) ⋯) w)
    have e : ∀ f g : NN N, RB (pull _ (roL_inv h) f) (pull _ (roL_inv h) g) = RB f g := fun f g => by
      --> a : Adm f✝ d;  z : ∀ x ∉ K, f✝ x = 0 ∧ d x = 0;  cf : Continuous f✝
      --> hΦ : ∀ (x : Cf N), fn Φ x = ↑(f✝ x)
      --> b1 : ∀ (i : Fin N), R (fun x => … + f✝ x * (Upot (2 * c + 1) (x i) * f✝ x)) …
      --> hg : ∀ (k : Fin 3) (x : Cf N), fn (g✝ k) x = ↑(rt * (d x j k - d x i k))
      --> hw : ∀ (x : Cf N), fn w x = ↑(Upot (2 * c) (rt • (x j - x i)) * f✝ x)
      --> this : … ≤ kin (2 * c) * ∑ k, (RB ((pull (roL i j) ⋯) (g✝ k))) ((pull (roL i j) ⋯) (g✝ k)) + …
      --> f g : NN N  ⊢ (RB ((pull (roL i j) ⋯) f)) ((pull (roL i j) ⋯) g) = (RB f) g
      rw [RB_def, pull_inner, RB_def]; congr 2; ext x; /-> x : Cf N  ⊢ fn ((pull (roL i j) ⋯) ((pull (roL i j) ⋯) g)) x = fn g x -/ simp only [fn_pull, roL_inv h x]
    --> e : ∀ (f g : NN N), (RB ((pull (roL i j) ⋯) f)) ((pull (roL i j) ⋯) g) = (RB f) g
    simp only [e, show 2 * c / 2 = c by omega] at this
    --> this : Q1 osc (rE c) (fesh (2 * c)) i ((pull (roL i j) ⋯) Φ) ≤ kin (2 * c) * ∑ x, (RB (g x)) (g x) + (RB Φ) w
    exact r2 ((r2 (r1 p2 (r3 univ fun k _ => r4 (hg k) (hg k))) (r4 hΦ hw)).imp_right this.trans) (r1 (F.q2 c hc).1 (r4 hΦ hΦ))
  --> b2 : ∀ (i j : Fin N) (h : i ≠ j), R (φ i j) (Q1 osc (rE c) (fesh (2 * c)) i ((pull (roL i j) ⋯) Φ) + qConst c * (RB Φ) Φ)
  have fb := finite_bound F ht hN eN hc Φ (fun j k e s => by ext x; simp [fn_Sw, hΦ, a.a j k e s]) (fun i j => ∫ x, φ i j x) fun i j h => (b2 i j h).2
  --> fb : 0 ≤ 2 * ∑ i, Q1 osc (rE c) (fesh (2 * c + 1)) i Φ + ∑ i, ∑ j ∈ univ.erase i, ∫ (x : Cf N), φ i j x
  have T := r2 (r1 zero_le_two (r3 univ fun i _ => b1 i)) (r3 univ fun i _ => r3 (univ.erase i) (φ := φ i) (r := fun j => ∫ x, φ i j x)
    fun j h => ⟨(b2 i j (ne_of_mem_erase h).symm).1, le_rfl⟩)
  --> T : R (fun x => 2 * ∑ a, (kin (2 * c + 1) * ∑ k, d x a k * d x a k + f x * (Upot (2 * c + 1) (x a) * f x)) + ∑ a, ∑ a_1 ∈ univ.erase a, φ a a_1 x) (2 * ∑ a, Q1 osc (rE c) (fesh (2 * c + 1)) a Φ + ∑ a, ∑ a_1 ∈ univ.erase a, ∫ (x : Cf N), φ a a_1 x)
  refine nonneg_of_mul_nonneg_right ?_ two_pos
  --> ⊢ 0 ≤ 2 * ∫ (x : Cf N), Kd (d x) + UC c x * f x ^ 2
  rw [← integral_const_mul]
  --> ⊢ 0 ≤ ∫ (a : Cf N), 2 * (Kd (d a) + UC c a * f a ^ 2)
  refine (fb.trans T.2).trans (integral_mono T.1 ((a.int (by unfold UC; fun_prop)).const_mul 2) fun x => ?_)
  --> x : Cf N
  --> ⊢ 2 * ∑ a, (kin (2 * c + 1) * ∑ k, d x a k * d x a k + f x * (Upot (2 * c + 1) (x a) * f x)) + ∑ a, ∑ a_1 ∈ univ.erase a, φ a a_1 x ≤ 2 * (Kd (d x) + UC c x * f x ^ 2)
  have e1 : ∀ k, ∑ i, ∑ j ∈ univ.erase i, rt * (d x j k - d x i k) * (rt * (d x j k - d x i k)) = N * ∑ i, d x i k ^ 2 - (∑ i, d x i k) ^ 2 := by
    intro k
    --> k : Fin 3
    have : ∀ a b : ℝ, rt * (b - a) * (rt * (b - a)) = (a ^ 2 + b ^ 2) / 2 - a * b := fun a b => by linear_combination (b - a) ^ 2 * rt_sq
    simp only [sum_erase_eq_sub (mem_univ _), sub_self, mul_zero, sub_zero]
    --> ⊢ ∑ x_1, ∑ j, rt * (d x j k - d x x_1 k) * (rt * (d x j k - d x x_1 k)) = …
    simp only [this, sum_sub_distrib, ← sum_div, sum_add_distrib, sum_const, card_univ, Fintype.card_fin, nsmul_eq_mul, ← mul_sum, ← sum_mul]; /-> ⊢ (↑N * ∑ x_1, d x x_1 k ^ 2 + ↑N * ∑ x_1, d x x_1 k ^ 2) / 2 - (∑ i, d x i k) * ∑ i, d x i k = ↑N * ∑ x_1, d x x_1 k ^ 2 - (∑ i, d x i k) ^ 2 -/ ring
  have e2 : ∀ k, 0 ≤ (∑ i, d x i k) ^ 2 := fun k => sq_nonneg _
  have N0 : (0:ℝ) < N := by positivity
  have e3 := mul_nonneg (div_nonneg (sub_nonneg.2 l2) N0.le) (add_nonneg (add_nonneg (e2 0) (e2 1)) (e2 2))
  --> e3 : 0 ≤ (lamP 0 - lamP c) / ↑N * ((∑ i, d x i 0) ^ 2 + (∑ i, d x i 1) ^ 2 + (∑ i, d x i 2) ^ 2)
  simp only [φ, Fin.sum_univ_three, sum_add_distrib, ← mul_sum (a := kin (2 * c)), ← mul_sum (a := kin (2 * c + 1)), e1, Kd, UC]
  simp only [← mul_sum, ← sum_mul, ← sq, k1, k2]
  have e4 : f x ^ 2 * ∑ i : Fin N, ∑ j ∈ univ.erase i, qConst c = qConst c * ∑ i : Fin N, ∑ j ∈ univ.erase i, f x ^ 2 := by
    simp only [mul_sum]; /-> ⊢ ∑ x_1, ∑ i ∈ univ.erase x_1, f x ^ 2 * qConst c = ∑ x_1, ∑ i ∈ univ.erase x_1, qConst c * f x ^ 2 -/ simp only [mul_comm (qConst c)]
  linear_combination -e4 + 2 * 20.735 * e3 + 2 * 20.735 * (1 - lamP c) * (∑ i, d x i 0 ^ 2 + ∑ i, d x i 1 ^ 2 + ∑ i, d x i 2 ^ 2) * mul_inv_cancel₀ N0.ne'

lemma PS_der (f : ℕ) (s : ℝ) : HasDerivAt (PS f) (PD f s) s := by
  refine HasDerivAt.fun_sum fun j _ => ((((hasDerivAt_id' s).const_mul (-beta)).exp.fun_pow j).const_mul _).congr_deriv ?_
  --> j : ℕ;  x✝ : j ∈ range nJ
  --> ⊢ mon f j * (↑j * Real.exp (-beta * s) ^ (j - 1) * (Real.exp (-beta * s) * (-beta * 1))) = -beta * ↑j * mon f j * Real.exp (-beta * s) ^ j
  cases j <;> simp; /-> x✝ : n✝ + 1 ∈ range nJ  ⊢ mon f (n✝ + 1) * ((↑n✝ + 1) * Real.exp (-(beta * s)) ^ n✝ * (Real.exp (-(beta * s)) * beta)) = beta * (↑n✝ + 1) * mon f (n✝ + 1) * Real.exp (-(beta * s)) ^ (n✝ + 1) -/ ring
@[fun_prop] lemma PS_cont (f : ℕ) : Continuous (PS f) := by unfold PS; /-> ⊢ Continuous fun s => ∑ j ∈ range nJ, mon f j * Real.exp (-beta * s) ^ j -/ fun_prop
@[fun_prop] lemma PD_cont (f : ℕ) : Continuous (PD f) := by unfold PD; /-> ⊢ Continuous fun s => ∑ j ∈ range nJ, -beta * ↑j * mon f j * Real.exp (-beta * s) ^ j -/ fun_prop
lemma tt_PS (h : 0 < beta) (f : ℕ) : TT fun x : Space => PS f (‖x‖ ^ 2) := .sum _ fun j => (TT.const _).mul (TT.pow (ga_tame h.le) j)
lemma tt_PD (h : 0 < beta) (f : ℕ) : TT fun x : Space => PD f (‖x‖ ^ 2) := .sum _ fun j => (TT.const _).mul (TT.pow (ga_tame h.le) j)
def ZZ (x : Cf N) : ℝ := ∑ i, PS (3 * nC) (‖x i‖ ^ 2)
def dZ (x : Cf N) (i : Fin N) (k : Fin 3) : ℝ := 2 * PD (3 * nC) (‖x i‖ ^ 2) * x i k
lemma Z_grad : Grad (ZZ (N := N)) dZ := grad_rad (PD_cont _) (PS_der _)
def FC (c : ℕ) (k : Fin 3) (x : Cf N) : ℝ := ∑ i, PS (3 * c + 2) (‖x i‖ ^ 2) * gv (x i) k
def g1 (c : ℕ) (k : Fin 3) (y : Space) : ℝ := 2 * PD (3 * c + 2) (‖y‖ ^ 2) * gS (‖y‖ ^ 2) * y k ^ 2 +
  PS (3 * c + 2) (‖y‖ ^ 2) * (gS (‖y‖ ^ 2) - (‖y‖ ^ 2) ^ 3 / frameG ^ 8 * gS (‖y‖ ^ 2) ^ 9 * y k ^ 2)
def GC (c : ℕ) (k : Fin 3) (x : Cf N) : ℝ := ∑ i, g1 c k (x i)
lemma FC_fld (h : 0 < beta) (c : ℕ) : Fld (FC (N := N) c) (GC c) := by
  intro k
  --> k : Fin 3
  --> ⊢ TT (FC c k) ∧ TT (GC c k) ∧ ∀ (x : Cf N), HasDerivAt (fun t => FC c k (tr x (t • ee k))) (GC c k x) 0
  refine ⟨.sum _ ((tt_PS h _).mul (tt_gv k)).one, .sum _ (TT.one ?_), fun x => HasDerivAt.fun_sum fun i _ => ?_⟩
  --> ⊢ TT (g1 c k)
  · have := tt_PS h; have := tt_PD h; have := tt_gS; have := tt_co; have := tt_nsq; unfold g1; /-> this✝³ : ∀ (f : ℕ), TT fun x => PS f (‖x‖ ^ 2);  this✝² : ∀ (f : ℕ), TT fun x => PD f (‖x‖ ^ 2);  this✝¹ : TT fun x => gS (‖x‖ ^ 2);  this✝ : ∀ (k : Fin 3), TT fun x => x.ofLp k;  this : TT fun x => ‖x‖ ^ 2  ⊢ TT fun y => 2 * PD (3 * c + 2) (‖y‖ ^ 2) * gS (‖y‖ ^ 2) * y.ofLp k ^ 2 + PS (3 * c + 2) (‖y‖ ^ 2) * (gS (‖y‖ ^ 2) - (‖y‖ ^ 2) ^ 3 / frameG ^ 8 * gS (‖y‖ ^ 2) ^ 9 * y.ofLp k ^ 2) -/ tame
  --> x : Cf N;  i : Fin N;  x✝ : i ∈ univ
  --> ⊢ HasDerivAt (fun t => PS (3 * c + 2) (‖tr x (t • ee k) i‖ ^ 2) * gv (tr x (t • ee k) i) k) (g1 c k (x i)) 0
  have d := nsq_der (x i) (ee k)
  --> d : HasDerivAt (fun t => ‖x i + t • ee k‖ ^ 2) (2 * ⟪x i, ee k⟫_ℝ) 0
  have e : ∀ t : ℝ, (x i + t • ee k) k = x i k + t := fun t => by simp [ee]
  simp only [tr, gv, Pi.add_apply, e]
  --> ⊢ HasDerivAt (fun t => PS (3 * c + 2) (‖x i + t • ee k‖ ^ 2) * (gS (‖x i + t • ee k‖ ^ 2) * ((x i).ofLp k + t))) (g1 c k (x i)) 0
  refine (((PS_der _ (‖x i‖ ^ 2)).comp_of_eq 0 d (by simp)).fun_mul (((gS_der (‖x i‖ ^ 2)).comp_of_eq 0 d (by simp)).fun_mul
    ((hasDerivAt_id' (0:ℝ)).const_add (x i k)))).congr_deriv ?_
  --> ⊢ PD (3 * c + 2) (‖x i‖ ^ 2) * (2 * ⟪x i, ee k⟫_ℝ) * ((gS ∘ fun t => ‖x i + t • ee k‖ ^ 2) 0 * ((x i).ofLp k + 0)) + (PS (3 * c + 2) ∘ fun t => ‖x i + t • ee k‖ ^ 2) 0 * (-((‖x i‖ ^ 2) ^ 3 / frameG ^ 8 / 2) * gS (‖x i‖ ^ 2) ^ 9 * (2 * ⟪x i, ee k⟫_ℝ) * ((x i).ofLp k + 0) + (gS ∘ fun t => ‖x i + t • ee k‖ ^ 2) 0 * 1) = g1 c k (x i)
  simp [g1, ee, EuclideanSpace.inner_single_right]; /-> ⊢ PD (3 * c + 2) (‖x i‖ ^ 2) * (2 * (x i).ofLp k) * (gS (‖x i‖ ^ 2) * (x i).ofLp k) + PS (3 * c + 2) (‖x i‖ ^ 2) * (-((‖x i‖ ^ 2) ^ 3 / frameG ^ 8 / 2 * gS (‖x i‖ ^ 2) ^ 9 * (2 * (x i).ofLp k) * (x i).ofLp k) + gS (‖x i‖ ^ 2)) = 2 * PD (3 * c + 2) (‖x i‖ ^ 2) * gS (‖x i‖ ^ 2) * (x i).ofLp k ^ 2 + PS (3 * c + 2) (‖x i‖ ^ 2) * (gS (‖x i‖ ^ 2) - (‖x i‖ ^ 2) ^ 3 / frameG ^ 8 * gS (‖x i‖ ^ 2) ^ 9 * (x i).ofLp k ^ 2) -/ ring
def slack (U : Cf N → ℝ) (F G : Fin 3 → Cf N → ℝ) (x : Cf N) : ℝ :=
  potential x - energyLow - 3 / 4 * 20.735 * frameL + cS * ∑ k, SS x k ^ 2 + JJ F G x - U x
def SC (c : ℕ) (x : Cf N) : ℝ := slack (UC c) (FC c) (GC c) x
def Mix (c d : ℕ) (x : Cf N) (t p s : ℝ) : ℝ := (1 - t) * SC c x + t * SC d x -
  p / frameL * ∑ k, (FC d k x - FC c k x) * ∑ i, dZ x i k - 20.735 * s ^ 2 * ∑ i, ∑ k, dZ x i k ^ 2

lemma pot_eq (x : Cf N) : potential x = (∑ i, ∑ j ∈ univ.erase i, _root_.pair ‖x i - x j‖) / 2 := by
  have e : ∀ i : Fin N, univ.erase i = Iio i ∪ Ioi i := fun i => by ext; /-> i a✝ : Fin N  ⊢ a✝ ∈ univ.erase i ↔ a✝ ∈ Iio i ∪ Ioi i -/ simp
  simp only [e, sum_union (disjoint_Ioi_Iio _).symm, sum_add_distrib]
  --> ⊢ potential x = (∑ x_1, ∑ x_2 < x_1, pair ‖x x_1 - x x_2‖ + ∑ x_1, ∑ x_2 > x_1, pair ‖x x_1 - x x_2‖) / 2
  rw [sum_comm' (t := Ioi) (t' := univ) (s' := Iio) (by simp)]; simp only [potential, norm_sub_rev]; /-> ⊢ ∑ i, ∑ j < i, pair ‖x i - x j‖ = (∑ i, ∑ j < i, pair ‖x i - x j‖ + …) / 2 -/ ring

lemma SC_eq (eN : nP = N) (c : ℕ) (x : Cf N) : SC c x = cS * ∑ k, SS x k ^ 2 + ∑ k, FC c k x * SS x k -
    ∑ i, (PS (3 * c + 1) (‖x i‖ ^ 2) + (∑ k, g1 c k (x i)) / frameL) + (∑ i, ∑ j ∈ univ.erase i, PS (3 * c) (‖x i - x j‖ ^ 2)) / 2 + cE c := by
  have a : ∀ y, Upot (2 * c + 1) y = PS (3 * c + 1) (‖y‖ ^ 2) + shift (2 * c + 1) := by
    intro y; rw [Upot, sum_range_add]; congr 1
    --> y : Space  ⊢ ∑ x ∈ range nJ, pc (2 * c + 1) x * ga (pb (2 * c + 1) x) y = PS (3 * c + 1) (‖y‖ ^ 2)
    · refine sum_congr rfl fun j hj => ?_
      --> j : ℕ;  hj : j ∈ range nJ
      --> ⊢ pc (2 * c + 1) j * ga (pb (2 * c + 1) j) y = mon (3 * c + 1) j * Real.exp (-beta * ‖y‖ ^ 2) ^ j
      simp only [pc, pb, if_pos (mem_range.1 hj), ga, ← Real.exp_nat_mul]; /-> ⊢ (if (2 * c + 1) % 2 = 0 then -mon (3 * ((2 * c + 1) / 2)) j else mon (3 * ((2 * c + 1) / 2) + 1) j) * Real.exp (-(↑j * (↑(2 - (2 * c + 1) % 2) * beta)) * ‖y‖ ^ 2) = mon (3 * c + 1) j * Real.exp (↑j * (-beta * ‖y‖ ^ 2)) -/ simp [show (2 * c + 1) / 2 = c by omega, mul_assoc]
    --> y : Space
    --> ⊢ ∑ x ∈ range 3, pc (2 * c + 1) (nJ + x) * ga (pb (2 * c + 1) (nJ + x)) y = shift (2 * c + 1)
    · simp [sum_range_succ, pc, pb, ga]
  have b : ∀ y z : Space, Upot (2 * c) (rt • (z - y)) = -PS (3 * c) (‖y - z‖ ^ 2) + (_root_.pair ‖y - z‖ + shift (2 * c)) := by
    intro y z
    --> y z : Space
    have : ‖rt • (z - y)‖ ^ 2 = ‖y - z‖ ^ 2 / 2 := by rw [norm_smul, mul_pow, Real.norm_eq_abs, sq_abs, sq rt, rt_sq, norm_sub_rev]; /-> ⊢ 1 / 2 * ‖y - z‖ ^ 2 = ‖y - z‖ ^ 2 / 2 -/ ring
    rw [Upot, sum_range_add, PS, ← sum_neg_distrib]; simp only [ga, this]; congr 1
    --> ⊢ ∑ x ∈ range nJ, pc (2 * c) x * Real.exp (-pb (2 * c) x * (‖y - z‖ ^ 2 / 2)) = ∑ x ∈ range nJ, -(mon (3 * c) x * Real.exp (-beta * ‖y - z‖ ^ 2) ^ x)
    · refine sum_congr rfl fun j hj => ?_
      --> j : ℕ;  hj : j ∈ range nJ
      --> ⊢ pc (2 * c) j * Real.exp (-pb (2 * c) j * (‖y - z‖ ^ 2 / 2)) = -(mon (3 * c) j * Real.exp (-beta * ‖y - z‖ ^ 2) ^ j)
      simp only [pc, pb, if_pos (mem_range.1 hj), ← Real.exp_nat_mul]; simp; left; /-> ⊢ ↑j * (2 * beta) * (‖y - z‖ ^ 2 / 2) = ↑j * (beta * ‖y - z‖ ^ 2) -/ ring
    --> ⊢ ∑ x ∈ range 3, pc (2 * c) (nJ + x) * Real.exp (-pb (2 * c) (nJ + x) * (‖y - z‖ ^ 2 / 2)) = pair ‖y - z‖ + shift (2 * c)
    · simp [sum_range_succ, pc, pb, _root_.pair, show vRep = repulsion by norm_num [vRep, repulsion], show vAtt = attraction by norm_num [vAtt, attraction]]; /-> ⊢ shift (2 * c) + repulsion * Real.exp (-(‖y - z‖ ^ 2 / 0.82 ^ 2)) + -(attraction * Real.exp (-(‖y - z‖ ^ 2 / 1.6 ^ 2))) = repulsion * Real.exp (-(‖y - z‖ / 0.82) ^ 2) - attraction * Real.exp (-(‖y - z‖ / 1.6) ^ 2) + shift (2 * c) -/ ring_nf
  simp only [SC, slack, UC, JJ, GC, a, b, pot_eq, cE, eN, Fin.sum_univ_three, sum_add_distrib, ← sum_div, sum_neg_distrib]
  simp only [sum_ne1 fun _ => _, sum_const (s := univ), card_univ, Fintype.card_fin, nsmul_eq_mul]; ring

lemma mix_ok {q : ℕ} (C : Ctx q) (eN : nP = N) (x : Cf N) (lo : cLo q ≤ ZZ x) (hi : ZZ x ≤ cHi q) :
    0 ≤ Mix (cc q) (cd q) x (cT q) ((q % 2 : ℕ) * cSlope q) (cSlope q) := by
  have : ∀ y : Space, ∃ u : Space, ‖u‖ = 1 ∧ y = ‖y‖ • u := fun y => by
    --> y : Space  ⊢ ∃ u, ‖u‖ = 1 ∧ y = ‖y‖ • u
    by_cases h : y = 0
    --> h : y = 0
    · exact ⟨ee 0, by simp [ee, h]⟩
    --> h : ¬y = 0
    · exact ⟨‖y‖⁻¹ • y, by simp [norm_smul, h]⟩
  choose u hu hx using fun i => this (x i)
  --> u : Fin N → Space;  hu : ∀ (i : Fin N), ‖u i‖ = 1;  hx : ∀ (i : Fin N), x i = ‖x i‖ • u i
  have hi' : ∀ i j, ⟪x i, x j⟫_ℝ = ‖x i‖ * ‖x j‖ * ⟪u i, u j⟫_ℝ := fun i j => by
    --> i j : Fin N  ⊢ ⟪x i, x j⟫_ℝ = ‖x i‖ * ‖x j‖ * ⟪u i, u j⟫_ℝ
    rw [mul_assoc, ← real_inner_smul_right, ← real_inner_smul_left, ← hx, ← hx]
  have p0 : ∀ f < 3, ∀ r, fP q f r = (1 - cT q) * PS (3 * cc q + f) (r ^ 2) + cT q * PS (3 * cd q + f) (r ^ 2) := fun f h r => by
    --> f : ℕ;  h : f < 3;  r : ℝ
    --> ⊢ fP q f r = (1 - cT q) * PS (3 * cc q + f) (r ^ 2) + cT q * PS (3 * cd q + f) (r ^ 2)
    simp only [fP, poly, qp, mixP, h, show f < 5 by omega, if_true, PS, fY, add_mul, sum_add_distrib, mul_sum, mul_assoc]
  have p3 : ∀ r, fP q 3 r = (q % 2 : ℕ) * cSlope q / frameL * (PS (3 * cc q + 2) (r ^ 2) - PS (3 * cd q + 2) (r ^ 2)) := fun r => by
    --> r : ℝ
    --> ⊢ fP q 3 r = ↑(q % 2) * cSlope q / frameL * (PS (3 * cc q + 2) (r ^ 2) - PS (3 * cd q + 2) (r ^ 2))
    simp only [fP, poly, PS, ← sum_sub_distrib, mul_sum]; refine sum_congr rfl fun _ _ => ?_; simp [qp, mixP, fY]; /-> x✝ : x✝¹ ∈ range nJ  ⊢ ↑(q % 2) * cSlope q / frameL * (mon (3 * cc q + 2) x✝¹ - mon (3 * cd q + 2) x✝¹) * Real.exp (-(beta * r ^ 2)) ^ x✝¹ = ↑(q % 2) * cSlope q / frameL * (mon (3 * cc q + 2) x✝¹ * Real.exp (-(beta * r ^ 2)) ^ x✝¹ - mon (3 * cd q + 2) x✝¹ * Real.exp (-(beta * r ^ 2)) ^ x✝¹) -/ ring
  have p4 : ∀ r, feat q 4 r = PS (3 * nC) (r ^ 2) := fun r => rfl
  have sh : ∀ f r, 2 * PD f (r ^ 2) = (∑ j ∈ range nJ, (if j + 1 < nJ then -2 * beta * (j + 1) * mon f (j + 1) else 0) * fY r ^ j) * fY r := by
    intro f r; unfold PD; cases nJ with
    --> f : ℕ;  r : ℝ
    --> ⊢ 2 * ∑ j ∈ range 0, -beta * ↑j * mon f j * Real.exp (-beta * r ^ 2) ^ j = (∑ j ∈ range 0, (if j + 1 < 0 then … else 0) * fY r ^ j) * fY r
    | zero => simp
    | succ n =>
      --> f : ℕ;  r : ℝ;  n : ℕ
      --> ⊢ 2 * ∑ j ∈ range (n + 1), -beta * ↑j * mon f j * Real.exp (-beta * r ^ 2) ^ j = (∑ j ∈ range (n + 1), (if j + 1 < n + 1 then … else 0) * fY r ^ j) * fY r
      rw [sum_range_succ', sum_range_succ]; simp only [lt_irrefl, if_false, Nat.cast_zero, mul_zero, zero_mul, add_zero, mul_sum, sum_mul]
      --> ⊢ ∑ i ∈ range n, 2 * (-beta * ↑(i + 1) * mon f (i + 1) * Real.exp (-beta * r ^ 2) ^ (i + 1)) = ∑ i ∈ range n, (if i + 1 < n + 1 then -2 * beta * (↑i + 1) * mon f (i + 1) else 0) * fY r ^ i * fY r
      exact sum_congr rfl fun j hj => by rw [if_pos (by simpa using hj), fY]; push_cast; /-> j : ℕ;  hj : j ∈ range n  ⊢ 2 * (-beta * (↑j + 1) * mon f (j + 1) * Real.exp (-beta * r ^ 2) ^ (j + 1)) = -2 * beta * (↑j + 1) * mon f (j + 1) * Real.exp (-beta * r ^ 2) ^ j * Real.exp (-beta * r ^ 2) -/ ring
  have p5 : ∀ r, fP q 5 r * fY r = (1 - cT q) * (2 * PD (3 * cc q + 2) (r ^ 2)) + cT q * (2 * PD (3 * cd q + 2) (r ^ 2)) := fun r => by
    --> r : ℝ
    --> ⊢ fP q 5 r * fY r = (1 - cT q) * (2 * PD (3 * cc q + 2) (r ^ 2)) + cT q * (2 * PD (3 * cd q + 2) (r ^ 2))
    simp only [sh, fP, poly, sum_mul, mul_sum, ← sum_add_distrib]; refine sum_congr rfl fun _ _ => ?_
    --> x✝ : x✝¹ ∈ range nJ
    --> ⊢ qp q 5 x✝¹ * fY r ^ x✝¹ * fY r = (1 - cT q) * ((if x✝¹ + 1 < nJ then -2 * beta * (↑x✝¹ + 1) * mon (3 * cc q + 2) (x✝¹ + 1) else 0) * fY r ^ x✝¹ * fY r) + cT q * ((if x✝¹ + 1 < nJ then -2 * beta * (↑x✝¹ + 1) * mon (3 * cd q + 2) (x✝¹ + 1) else 0) * fY r ^ x✝¹ * fY r)
    simp [qp, mixP]; /-> ⊢ (if x✝¹ + 1 < nJ then -(2 * beta * (↑x✝¹ + 1) * ((1 - cT q) * mon (3 * cc q + 2) (x✝¹ + 1) + cT q * mon (3 * cd q + 2) (x✝¹ + 1)) * fY r ^ x✝¹ * fY r) else 0) = (if x✝¹ + 1 < nJ then -((1 - cT q) * (2 * beta * (↑x✝¹ + 1) * mon (3 * cc q + 2) (x✝¹ + 1) * fY r ^ x✝¹ * fY r)) else 0) + if x✝¹ + 1 < nJ then -(cT q * (2 * beta * (↑x✝¹ + 1) * mon (3 * cd q + 2) (x✝¹ + 1) * fY r ^ x✝¹ * fY r)) else 0 -/ split_ifs <;> ring
  have p6 : ∀ r, fZ q r = 2 * PD (3 * nC) (r ^ 2) * r := fun r => by rw [sh, mul_assoc, mul_comm _ r]; /-> r : ℝ  ⊢ fZ q r = (∑ j ∈ range nJ, (if j + 1 < nJ then -2 * beta * (↑j + 1) * mon (3 * nC) (j + 1) else 0) * fY r ^ j) * (r * fY r) -/ rfl
  have P := pointwise C eN x u hu hi' lo hi
  --> P : 0 ≤ ∑ i, ∑ j, ⟪u i, u j⟫_ℝ * (feat q 0 ‖x i‖ * feat q 1 ‖x j‖ + feat q 2 ‖x i‖ * feat q 3 ‖x j‖) - ∑ i, feat q 5 ‖x i‖ + (∑ i, ∑ j ∈ univ.erase i, fP q 0 ‖x i - x j‖) / 2 + ((1 - cT q) * cE (cc q) + cT q * cE (cd q))
  have e1 : ∀ i j, ⟪u i, u j⟫_ℝ * (feat q 0 ‖x i‖ * feat q 1 ‖x j‖ + feat q 2 ‖x i‖ * feat q 3 ‖x j‖) = ∑ k,
      (((1 - cT q) * (PS (3 * cc q + 2) (‖x i‖ ^ 2) * gv (x i) k) + cT q * (PS (3 * cd q + 2) (‖x i‖ ^ 2) * gv (x i) k) + cS * gv (x i) k) * gv (x j) k +
      (q % 2 : ℕ) * cSlope q / frameL * (PS (3 * cc q + 2) (‖x i‖ ^ 2) * gv (x i) k - PS (3 * cd q + 2) (‖x i‖ ^ 2) * gv (x i) k) * dZ x j k) := by
    intro i j
    --> i j : Fin N
    trans ⟪x i, x j⟫_ℝ * (gS (‖x i‖ ^ 2) * ((fP q 2 ‖x i‖ + cS) * gS (‖x j‖ ^ 2) + fP q 3 ‖x i‖ * (2 * PD (3 * nC) (‖x j‖ ^ 2))))
    --> ⊢ … = ⟪x i, x j⟫_ℝ * (gS (‖x i‖ ^ 2) * ((fP q 2 ‖x i‖ + cS) * gS (‖x j‖ ^ 2) + fP q 3 ‖x i‖ * (2 * PD (3 * nC) (‖x j‖ ^ 2))))
    · rw [hi']; simp [feat, fG, p6]; /-> ⊢ ⟪u i, u j⟫_ℝ * ((fP q 2 ‖x i‖ * (‖x i‖ * gS (‖x i‖ ^ 2)) + cS * (‖x i‖ * gS (‖x i‖ ^ 2))) * (‖x j‖ * gS (‖x j‖ ^ 2)) + fP q 3 ‖x i‖ * (‖x i‖ * gS (‖x i‖ ^ 2)) * (2 * PD (3 * nC) (‖x j‖ ^ 2) * ‖x j‖)) = ‖x i‖ * ‖x j‖ * ⟪u i, u j⟫_ℝ * … -/ ring
    --> ⊢ ⟪x i, x j⟫_ℝ * (gS (‖x i‖ ^ 2) * ((fP q 2 ‖x i‖ + cS) * gS (‖x j‖ ^ 2) + fP q 3 ‖x i‖ * (2 * PD (3 * nC) (‖x j‖ ^ 2)))) = …
    · simp only [inn, Fin.sum_univ_three, p0 2 (by omega), p3, gv, dZ]; ring
  have e2 : ∀ i, feat q 5 ‖x i‖ = (1 - cT q) * (PS (3 * cc q + 1) (‖x i‖ ^ 2) + (∑ k, g1 (cc q) k (x i)) / frameL) +
      cT q * (PS (3 * cd q + 1) (‖x i‖ ^ 2) + (∑ k, g1 (cd q) k (x i)) / frameL) + 20.735 * cSlope q ^ 2 * ∑ k, dZ x i k ^ 2 := by
    intro i
    --> i : Fin N
    have a : ∀ c, ∑ k, g1 c k (x i) = 2 * PD (3 * c + 2) (‖x i‖ ^ 2) * (‖x i‖ * fG ‖x i‖) + PS (3 * c + 2) (‖x i‖ ^ 2) * fD ‖x i‖ := by
      intro c; simp only [Fin.sum_univ_three, g1, fG, fD, show x i 2 ^ 2 = ‖x i‖ ^ 2 - x i 0 ^ 2 - x i 1 ^ 2 by linarith [nsq (x i)]]
      --> c : ℕ  ⊢ (long)
      linear_combination -PS (3 * c + 2) (‖x i‖ ^ 2) * gS (‖x i‖ ^ 2) * gS_pow (‖x i‖ ^ 2)
    have b : ∑ k, dZ x i k ^ 2 = fZ q ‖x i‖ * fZ q ‖x i‖ := by
      simp only [Fin.sum_univ_three, dZ, p6]; /-> ⊢ (2 * PD (3 * nC) (‖x i‖ ^ 2) * (x i).ofLp 0) ^ 2 + (2 * PD (3 * nC) (‖x i‖ ^ 2) * (x i).ofLp 1) ^ 2 + (2 * PD (3 * nC) (‖x i‖ ^ 2) * (x i).ofLp 2) ^ 2 = 2 * PD (3 * nC) (‖x i‖ ^ 2) * ‖x i‖ * (2 * PD (3 * nC) (‖x i‖ ^ 2) * ‖x i‖) -/ linear_combination -4 * PD (3 * nC) (‖x i‖ ^ 2) ^ 2 * nsq (x i)
    rw [a, a, b]; simp [feat, p0 1 (by omega), p0 2 (by omega), fQ]
    linear_combination ‖x i‖ * fG ‖x i‖ / frameL * p5 ‖x i‖
  refine P.trans_eq ?_
  --> ⊢ ∑ i, ∑ j, ⟪u i, u j⟫_ℝ * (feat q 0 ‖x i‖ * feat q 1 ‖x j‖ + feat q 2 ‖x i‖ * feat q 3 ‖x j‖) - ∑ i, feat q 5 ‖x i‖ + (∑ i, ∑ j ∈ univ.erase i, fP q 0 ‖x i - x j‖) / 2 + ((1 - cT q) * cE (cc q) + cT q * cE (cd q)) = …
  simp only [e1, e2, p0 0 (by omega), Mix, SC_eq eN, FC, SS, add_zero, Fin.sum_univ_three, sum_add_distrib, sum_sub_distrib, ← mul_sum, ← sum_mul]
  ring

lemma ramp (a D : ℝ) (hD : 0 ≤ D) : ∃ r r' : ℝ → ℝ, Continuous r' ∧ ∀ z, HasDerivAt r (r' z) z ∧ 0 ≤ r' z ∧ r' z ≤ 1 ∧
    (z ≤ a → r z = 0 ∧ r' z = 0) ∧ (a + D + 1 / 64 ≤ z → r z = D ∧ r' z = 0) ∧
    (a ≤ z → z ≤ a + D + 1 / 64 → 0 ≤ r z ∧ r z ≤ D ∧ z ≤ a + r z + 1 / 64 ∧ a + r z ≤ z) := by
  let l := fun z => max 0 (min D (z - a))
  have c : Continuous l := by fun_prop
  have m : Monotone l := fun x y h => by simp only [l]; /-> x y : ℝ;  h : x ≤ y  ⊢ max 0 (min D (x - a)) ≤ max 0 (min D (y - a)) -/ gcongr
  have d := fun z => (c.integral_hasStrictDerivAt 0 z).hasDerivAt
  --> d : ∀ (z : ℝ), HasDerivAt (fun u => ∫ (x : ℝ) in 0..u, l x) (l z) z
  refine ⟨fun z => 64 * ((∫ s in 0..z, l s) - ∫ s in 0..z - 1 / 64, l s), fun z => 64 * (l z - l (z - 1 / 64)), by fun_prop,
    fun z => ⟨((d z).sub ((d _).comp_sub_const z _)).const_mul _, ?_⟩⟩
  --> z : ℝ  ⊢ (long)
  beta_reduce
  rw [intervalIntegral.integral_interval_sub_left (c.intervalIntegrable _ _) (c.intervalIntegrable _ _)]
  have h : z - 1 / 64 ≤ z := by linarith
  have h1 := intervalIntegral.integral_mono_on (μ := volume) h (c.intervalIntegrable _ _) intervalIntegrable_const fun s hs => m hs.2
  --> h1 : ∫ (u : ℝ) in z - 1 / 64..z, l u ≤ ∫ (u : ℝ) in z - 1 / 64..z, l z  ⊢ (long)
  have h2 := intervalIntegral.integral_mono_on (μ := volume) h intervalIntegrable_const (c.intervalIntegrable _ _) fun s hs => m hs.1
  --> h2 : ∫ (u : ℝ) in z - 1 / 64..z, l (z - 1 / 64) ≤ ∫ (u : ℝ) in z - 1 / 64..z, l u  ⊢ (long)
  simp only [intervalIntegral.integral_const, sub_sub_cancel, smul_eq_mul] at h1 h2
  --> h1 : ∫ (u : ℝ) in z - 1 / 64..z, l u ≤ 1 / 64 * l z
  --> h2 : 1 / 64 * l (z - 1 / 64) ≤ ∫ (u : ℝ) in z - 1 / 64..z, l u  ⊢ (long)
  generalize ∫ s in z - 1 / 64..z, l s = I at *
  --> I : ℝ;  h1 : I ≤ 1 / 64 * l z;  h2 : 1 / 64 * l (z - 1 / 64) ≤ I
  --> ⊢ 0 ≤ 64 * (l z - l (z - 1 / 64)) ∧ 64 * (l z - l (z - 1 / 64)) ≤ 1 ∧ (z ≤ a → 64 * I = 0 ∧ 64 * (l z - l (z - 1 / 64)) = 0) ∧ (a + D + 1 / 64 ≤ z → 64 * I = D ∧ 64 * (l z - l (z - 1 / 64)) = 0) ∧ (a ≤ z → z ≤ a + D + 1 / 64 → 0 ≤ 64 * I ∧ 64 * I ≤ D ∧ z ≤ a + 64 * I + 1 / 64 ∧ a + 64 * I ≤ z)
  simp only [l] at h1 h2 ⊢; clear d m c l; grind (splits := 60)

set_option maxHeartbeats 1000000 in
theorem lower_bound (A : FactA0) (Q : FactsQ) (F : FactF0) (C0 : FactC0) (C1 : FactC1) (C2 : FactC2) (eN : nP = N)
    {ψ : Cf N → ℝ} (hψ : IsState N ψ) : energyLow ≤ energy potential ψ := by
  have CB := fun c => cert_bound A Q C2 eN (c := c)
  --> CB : ∀ c < nC, Bound (UC c)
  obtain ⟨hb, ht, hN, n0, -, l1⟩ := A; obtain ⟨hL, hG, zm, zs⟩ := F
  --> hb : 0 < beta;  ht : 0 < osc;  hN : 2 ≤ nP;  n0 : 0 < nC;  l1 : lamP 0 ≤ 1;  hL : 0 < frameL
  --> hG : 0 < frameG;  zm : ↑nP * ∑ j ∈ range nJ, |mon (3 * nC) j| ≤ zMax;  zs : ∀ c < nC - 1, 0 < zStep c
  have : NeZero N := ⟨by omega⟩
  have M := fun q (h : q < 10 * nC - 8) => mix_ok ⟨hb, hG, hN, C0, C1, h⟩ eN
  --> M : ∀ q < 10 * nC - 8, ∀ (x : Cf N), cLo q ≤ ZZ x → ZZ x ≤ cHi q → 0 ≤ Mix (cc q) (cd q) x (cT q) (↑(q % 2) * cSlope q) (cSlope q)
  have zb : ∀ x : Cf N, |ZZ x| ≤ zMax := fun x => by
    --> x : Cf N  ⊢ |ZZ x| ≤ zMax
    refine (norm_sum_le_of_le (E := ℝ) _ fun i _ => norm_sum_le_of_le _ fun j _ => (?_ : _ ≤ |mon (3 * nC) j|)).trans (by simpa [eN] using zm)
    --> i : Fin N;  x✝¹ : i ∈ univ;  j : ℕ;  x✝ : j ∈ range nJ
    --> ⊢ ‖mon (3 * nC) j * Real.exp (-beta * ‖x i‖ ^ 2) ^ j‖ ≤ |mon (3 * nC) j|
    rw [norm_mul, norm_pow]; /-> ⊢ ‖mon (3 * nC) j‖ * ‖Real.exp (-beta * ‖x i‖ ^ 2)‖ ^ j ≤ |mon (3 * nC) j| -/ exact mul_le_of_le_one_right (abs_nonneg _) (pow_le_one₀ (abs_nonneg _) ((Real.abs_exp _).trans_le (ga_le hb.le _)))
  have key : ∀ c < nC, ∃ (U : Cf N → ℝ) (F G : Fin 3 → Cf N → ℝ), Bound U ∧ Fld F G ∧ ∀ x, (ZZ x ≤ zNode c → 0 ≤ slack U F G x) ∧
      (zNode c ≤ ZZ x → U x = UC c x ∧ ∀ k, F k x = FC c k x ∧ G k x = GC c k x) := by
    intro c; induction c with
    | zero =>
      --> ⊢ 0 < nC → ∃ U F G, Bound U ∧ Fld F G ∧ ∀ (x : Cf N), (ZZ x ≤ zNode 0 → 0 ≤ slack U F G x) ∧ (zNode 0 ≤ ZZ x → U x = UC 0 x ∧ ∀ (k : Fin 3), F k x = FC 0 k x ∧ G k x = GC 0 k x)
      refine fun h => ⟨_, _, _, CB 0 h, FC_fld hb 0, fun x => ⟨fun hx => ?_, by simp⟩⟩
      --> h : 0 < nC;  x : Cf N;  hx : ZZ x ≤ zNode 0  ⊢ 0 ≤ slack (UC 0) (FC 0) (GC 0) x
      simpa [Mix, cT, cSlope, cc, SC] using M 0 (by omega) x (abs_le.1 (zb x)).1 hx
    | succ c ih =>
    --> c : ℕ
    --> ih : c < nC → ∃ U F G, Bound U ∧ Fld F G ∧ ∀ (x : Cf N), (ZZ x ≤ zNode c → 0 ≤ slack U F G x) ∧ (zNode c ≤ ZZ x → U x = UC c x ∧ ∀ (k : Fin 3), F k x = FC c k x ∧ G k x = GC c k x)
    --> ⊢ c + 1 < nC → ∃ U F G, Bound U ∧ Fld F G ∧ ∀ (x : Cf N), (ZZ x ≤ zNode (c + 1) → 0 ≤ slack U F G x) ∧ (zNode (c + 1) ≤ ZZ x → U x = UC (c + 1) x ∧ ∀ (k : Fin 3), F k x = FC (c + 1) k x ∧ G k x = GC (c + 1) k x)
    intro hc
    --> hc : c + 1 < nC
    obtain ⟨U, F, G, bU, fF, h⟩ := ih (by omega)
    --> U : Cf N → ℝ;  F G : Fin 3 → Cf N → ℝ;  bU : Bound U;  fF : Fld F G
    --> h : ∀ (x : Cf N), (ZZ x ≤ zNode c → 0 ≤ slack U F G x) ∧ (zNode c ≤ ZZ x → U x = UC c x ∧ ∀ (k : Fin 3), F k x = FC c k x ∧ G k x = GC c k x)
    have s0 := zs c (by omega)
    --> s0 : 0 < zStep c
    have zn : zNode (c + 1) = zNode c + 4 * zStep c + 1 / 64 := by unfold zStep; /-> ⊢ zNode (c + 1) = zNode c + 4 * ((zNode (c + 1) - zNode c - 1 / 64) / 4) + 1 / 64 -/ ring
    obtain ⟨r, r', cr, hr⟩ := ramp (zNode c) (4 * zStep c) (by positivity)
    --> r r' : ℝ → ℝ;  cr : Continuous r'
    --> hr : ∀ (z : ℝ), HasDerivAt r (r' z) z ∧ 0 ≤ r' z ∧ r' z ≤ 1 ∧ (z ≤ zNode c → r z = 0 ∧ r' z = 0) ∧ (zNode c + 4 * zStep c + 1 / 64 ≤ z → r z = 4 * zStep c ∧ r' z = 0) ∧ (zNode c ≤ z → z ≤ zNode c + 4 * zStep c + 1 / 64 → 0 ≤ r z ∧ r z ≤ 4 * zStep c ∧ z ≤ zNode c + r z + 1 / 64 ∧ zNode c + r z ≤ z)
    obtain ⟨s, hs, sp⟩ : ∃ s, s = Real.pi / 8 / zStep c ∧ 0 < s := ⟨_, rfl, by positivity⟩
    have ss : s * zStep c = Real.pi / 8 := by rw [hs]; /-> ⊢ Real.pi / 8 / zStep c * zStep c = Real.pi / 8 -/ field_simp
    have cZ := (Z_grad (N := N)).c
    --> cZ : Continuous ZZ
    have gθ := (Z_grad (N := N)).comp (φ := fun z => s * r z) (e := fun x => s * r' (ZZ x)) (by fun_prop) fun x => (hr _).1.const_mul s
    --> gθ : Grad (fun x => s * r (ZZ x)) fun x i k => s * r' (ZZ x) * dZ x i k
    have cθ := gθ.c
    --> cθ : Continuous fun x => s * r (ZZ x)
    let t := fun x : Cf N => Real.sin (s * r (ZZ x)) ^ 2
    let p := fun x : Cf N => Real.sin (2 * (s * r (ZZ x))) * (s * r' (ZZ x))
    refine ⟨_, fun k x => F k x + t x * (FC (c + 1) k x - F k x),
      fun k x => G k x + (p x * (∑ i, dZ x i k) * (FC (c + 1) k x - F k x) + t x * (GC (c + 1) k x - G k x)),
      bU.ims l1 (CB _ hc) gθ fun i j x => congrArg (fun z => s * r z) (sym_sum (fun y => PS (3 * nC) (‖y‖ ^ 2)) i j x), fun k => ?_, fun x => ?_⟩
    --> k : Fin 3
    --> ⊢ TT ((fun k x => F k x + t x * (FC (c + 1) k x - F k x)) k) ∧ TT ((fun k x => G k x + ((p x * ∑ i, dZ x i k) * (FC (c + 1) k x - F k x) + t x * (GC (c + 1) k x - G k x))) k) ∧ ∀ (x : Cf N), HasDerivAt (fun t_1 => (fun k x => F k x + t x * (FC (c + 1) k x - F k x)) k (tr x (t_1 • ee k))) ((fun k x => G k x + ((p x * ∑ i, dZ x i k) * (FC (c + 1) k x - F k x) + t x * (GC (c + 1) k x - G k x))) k x) 0
    · obtain ⟨a1, a2, a3⟩ := fF k; obtain ⟨b1, b2, b3⟩ := FC_fld (N := N) hb (c + 1) k
      --> a1 : TT (F k);  a2 : TT (G k)
      --> a3 : ∀ (x : Cf N), HasDerivAt (fun t => F k (tr x (t • ee k))) (G k x) 0;  b1 : TT (FC (c + 1) k)
      --> b2 : TT (GC (c + 1) k)
      --> b3 : ∀ (x : Cf N), HasDerivAt (fun t => FC (c + 1) k (tr x (t • ee k))) (GC (c + 1) k x) 0
      have tt : TT t := (TT.bd (Real.continuous_sin.comp cθ) 1 fun _ => Real.abs_sin_le_one _).pow 2
      have tp : TT p := (TT.bd (Real.continuous_sin.comp (cθ.const_mul 2)) 1 fun _ => Real.abs_sin_le_one _).mul
        ((TT.const s).mul (.bd (cr.comp cZ) 1 fun x => (abs_of_nonneg (hr _).2.1).trans_le (hr _).2.2.1))
      have td : TT fun x : Cf N => ∑ i, dZ x i k := .sum _ (((TT.const 2).mul (tt_PD hb _)).mul (tt_co k)).one
      refine ⟨a1.add (tt.mul (b1.sub a1)), a2.add (((tp.mul td).mul (b1.sub a1)).add (tt.mul (b2.sub a2))), fun x => ?_⟩
      --> x : Cf N
      refine ((a3 x).fun_add (((gθ.d x fun _ => ee k).sin.fun_pow 2).fun_mul ((b3 x).fun_sub (a3 x)))).congr_deriv ?_
      --> ⊢ G k x + (↑2 * Real.sin (s * r (ZZ (x + 0 • fun x => ee k))) ^ (2 - 1) * (Real.cos (s * r (ZZ (x + 0 • fun x => ee k))) * ∑ i, ∑ k_1, (ee k).ofLp k_1 * (s * r' (ZZ x) * dZ x i k_1)) * (FC (c + 1) k (tr x (0 • ee k)) - F k (tr x (0 • ee k))) + Real.sin (s * r (ZZ (x + 0 • fun x => ee k))) ^ 2 * (GC (c + 1) k x - G k x)) = … k x
      have : tr x 0 = x := add_zero x
      simp [this, p, t, ee, Real.sin_two_mul, ← mul_sum]; left; /-> ⊢ 2 * Real.sin (s * r (ZZ x)) * (Real.cos (s * r (ZZ x)) * (s * r' (ZZ x) * ∑ i, dZ x i k)) = 2 * Real.sin (s * r (ZZ x)) * Real.cos (s * r (ZZ x)) * (s * r' (ZZ x)) * ∑ i, dZ x i k -/ ring
    --> x : Cf N  ⊢ (long)
    obtain ⟨-, r0, r1, rl, rh, rm⟩ := hr (ZZ x)
    --> r0 : 0 ≤ r' (ZZ x);  r1 : r' (ZZ x) ≤ 1;  rl : ZZ x ≤ zNode c → r (ZZ x) = 0 ∧ r' (ZZ x) = 0
    --> rh : zNode c + 4 * zStep c + 1 / 64 ≤ ZZ x → r (ZZ x) = 4 * zStep c ∧ r' (ZZ x) = 0
    --> rm : zNode c ≤ ZZ x → ZZ x ≤ zNode c + 4 * zStep c + 1 / 64 → 0 ≤ r (ZZ x) ∧ r (ZZ x) ≤ 4 * zStep c ∧ ZZ x ≤ zNode c + r (ZZ x) + 1 / 64 ∧ zNode c + r (ZZ x) ≤ ZZ x
    --> ⊢ (long)
    refine ⟨fun hi => ?_, fun hx => ?_⟩; swap
    --> hx : zNode (c + 1) ≤ ZZ x
    --> ⊢ (1 - Real.sin (s * r (ZZ x)) ^ 2) * U x + Real.sin (s * r (ZZ x)) ^ 2 * UC (c + 1) x + 20.735 * ∑ i, ∑ k, (s * r' (ZZ x) * dZ x i k) ^ 2 = UC (c + 1) x ∧ ∀ (k : Fin 3), (fun k x => F k x + t x * (FC (c + 1) k x - F k x)) k x = FC (c + 1) k x ∧ (fun k x => G k x + ((p x * ∑ i, dZ x i k) * (FC (c + 1) k x - F k x) + t x * (GC (c + 1) k x - G k x))) k x = GC (c + 1) k x
    · simp [t, p, rh (zn ▸ hx), show s * (4 * zStep c) = Real.pi / 2 by linarith]
    --> hi : ZZ x ≤ zNode (c + 1)
    --> ⊢ 0 ≤ slack (fun x => (1 - Real.sin (s * r (ZZ x)) ^ 2) * U x + Real.sin (s * r (ZZ x)) ^ 2 * UC (c + 1) x + 20.735 * ∑ i, ∑ k, (s * r' (ZZ x) * dZ x i k) ^ 2) (fun k x => F k x + t x * (FC (c + 1) k x - F k x)) (fun k x => G k x + ((p x * ∑ i, dZ x i k) * (FC (c + 1) k x - F k x) + t x * (GC (c + 1) k x - G k x))) x
    rcases le_total (ZZ x) (zNode c) with lo | lo
    --> lo : ZZ x ≤ zNode c
    · simpa [slack, JJ, t, p, rl lo] using (h x).1 lo
    --> lo : zNode c ≤ ZZ x
    obtain ⟨m0, m1, m2, m3⟩ := rm lo (zn ▸ hi)
    --> m0 : 0 ≤ r (ZZ x);  m1 : r (ZZ x) ≤ 4 * zStep c;  m2 : ZZ x ≤ zNode c + r (ZZ x) + 1 / 64
    --> m3 : zNode c + r (ZZ x) ≤ ZZ x
    obtain ⟨k, hk, k1, k2⟩ : ∃ k < 4, (k : ℕ) * zStep c ≤ r (ZZ x) ∧ r (ZZ x) ≤ (k + 1 : ℕ) * zStep c := by
      by_contra! H; have a := H 0; have b := H 1; have c := H 2; have d := H 3; norm_num at a b c d
      --> ih : c✝ < nC → ∃ U F G, Bound U ∧ Fld F G ∧ ∀ (x : Cf N), (ZZ x ≤ zNode c✝ → 0 ≤ slack U F G x) ∧ (zNode c✝ ≤ ZZ x → U x = UC c✝ x ∧ ∀ (k : Fin 3), F k x = FC c✝ k x ∧ G k x = GC c✝ k x)
      --> hc : c✝ + 1 < nC
      --> h : ∀ (x : Cf N), (ZZ x ≤ zNode c✝ → 0 ≤ slack U F G x) ∧ (zNode c✝ ≤ ZZ x → U x = UC c✝ x ∧ ∀ (k : Fin 3), F k x = FC c✝ k x ∧ G k x = GC c✝ k x)
      --> s0 : 0 < zStep c✝;  zn : zNode (c✝ + 1) = zNode c✝ + 4 * zStep c✝ + 1 / 64
      --> hr : ∀ (z : ℝ), HasDerivAt r (r' z) z ∧ 0 ≤ r' z ∧ r' z ≤ 1 ∧ (z ≤ zNode c✝ → r z = 0 ∧ r' z = 0) ∧ (zNode c✝ + 4 * zStep c✝ + 1 / 64 ≤ z → r z = 4 * zStep c✝ ∧ r' z = 0) ∧ (zNode c✝ ≤ z → z ≤ zNode c✝ + 4 * zStep c✝ + 1 / 64 → 0 ≤ r z ∧ r z ≤ 4 * zStep c✝ ∧ z ≤ zNode c✝ + r z + 1 / 64 ∧ zNode c✝ + r z ≤ z)
      --> hs : s = Real.pi / 8 / zStep c✝;  ss : s * zStep c✝ = Real.pi / 8
      --> rl : ZZ x ≤ zNode c✝ → r (ZZ x) = 0 ∧ r' (ZZ x) = 0
      --> rh : zNode c✝ + 4 * zStep c✝ + 1 / 64 ≤ ZZ x → r (ZZ x) = 4 * zStep c✝ ∧ r' (ZZ x) = 0
      --> rm : zNode c✝ ≤ ZZ x → ZZ x ≤ zNode c✝ + 4 * zStep c✝ + 1 / 64 → 0 ≤ r (ZZ x) ∧ r (ZZ x) ≤ 4 * zStep c✝ ∧ ZZ x ≤ zNode c✝ + r (ZZ x) + 1 / 64 ∧ zNode c✝ + r (ZZ x) ≤ ZZ x
      --> hi : ZZ x ≤ zNode (c✝ + 1);  lo : zNode c✝ ≤ ZZ x;  m1 : r (ZZ x) ≤ 4 * zStep c✝
      --> m2 : ZZ x ≤ zNode c✝ + r (ZZ x) + 1 / 64;  m3 : zNode c✝ + r (ZZ x) ≤ ZZ x
      --> H : ∀ k < 4, ↑k * zStep c✝ ≤ r (ZZ x) → ↑(k + 1) * zStep c✝ < r (ZZ x)
      --> a : 0 ≤ r (ZZ x) → zStep c✝ < r (ZZ x);  b : zStep c✝ ≤ r (ZZ x) → 2 * zStep c✝ < r (ZZ x)
      --> c : 2 * zStep c✝ ≤ r (ZZ x) → 3 * zStep c✝ < r (ZZ x)
      --> d : 3 * zStep c✝ ≤ r (ZZ x) → 4 * zStep c✝ < r (ZZ x)  ⊢ False
      linarith [d (c (b (a m0).le).le).le]
    have node : ∀ n, k ≤ n → n ≤ k + 1 → ∀ e : ℕ, e < 2 → 0 ≤ Mix c (c + 1) x (Real.sin (Real.pi / 8 * n) ^ 2) (e * s) s := by
      intro n n1 n2 e he
      --> n : ℕ;  n1 : k ≤ n;  n2 : n ≤ k + 1;  e : ℕ;  he : e < 2
      obtain ⟨q, hq⟩ : ∃ q, q = 2 + 10 * c + 2 * n + e := ⟨_, rfl⟩
      have q0 : q ≠ 0 ∧ q ≠ 1 ∧ ¬q < 2 ∧ (q - 2) / 10 = c ∧ (q - 2) / 2 % 5 = n ∧ q % 2 = e := by omega
      have := M q (by omega) x
      --> this : cLo q ≤ ZZ x → ZZ x ≤ cHi q → 0 ≤ Mix (cc q) (cd q) x (cT q) (↑(q % 2) * cSlope q) (cSlope q)
      simp only [cLo, cHi, cd, cc, ck, cT, cSlope, q0, if_false, ← hs] at this
      --> this : zNode c + ↑(n - 1) * zStep c ≤ ZZ x → ZZ x ≤ zNode c + ↑(min (n + 1) 4) * zStep c + 1 / 64 → 0 ≤ Mix c (c + 1) x (Real.sin (Real.pi / 8 * ↑n) ^ 2) (↑e * s) s
      have a : (n - 1 : ℕ) * zStep c ≤ k * zStep c := by gcongr; /-> ⊢ n - 1 ≤ k -/ omega
      have b : (k + 1 : ℕ) * zStep c ≤ (min (n + 1) 4 : ℕ) * zStep c := by gcongr ((?_ : ℕ) : ℝ) * _; /-> ⊢ k + 1 ≤ min (n + 1) 4 -/ omega
      exact this (by linarith) (by linarith)
    have sm : ∀ {a b}, 0 ≤ a → a ≤ b → b ≤ 4 * zStep c → Real.sin (s * a) ^ 2 ≤ Real.sin (s * b) ^ 2 := fun a b c =>
      pow_le_pow_left₀ (Real.sin_nonneg_of_nonneg_of_le_pi (by positivity) (by nlinarith [Real.pi_pos]))
        (Real.sin_le_sin_of_le_of_le_pi_div_two (by nlinarith [Real.pi_pos]) (by nlinarith) (by gcongr)) 2
    obtain ⟨ξ, l, u, e⟩ := li_ex (sm (by positivity) k1 m1) (sm m0 k2 (by gcongr; /-> ⊢ ↑(k + 1) ≤ 4 -/ norm_cast))
    --> ξ : ℝ;  l : 0 ≤ ξ;  u : 0 ≤ 1 - ξ
    --> e : Real.sin (s * r (ZZ x)) ^ 2 = li ξ (Real.sin (s * (↑k * zStep c)) ^ 2) (Real.sin (s * (↑(k + 1) * zStep c)) ^ 2)
    simp only [mul_left_comm s _ (zStep c), ss, mul_comm _ (Real.pi / 8)] at e
    --> e : Real.sin (s * r (ZZ x)) ^ 2 = li ξ (Real.sin (Real.pi / 8 * ↑k) ^ 2) (Real.sin (Real.pi / 8 * ↑(k + 1)) ^ 2)
    have w0 : 0 ≤ Real.sin (2 * (s * r (ZZ x))) * r' (ZZ x) := mul_nonneg (Real.sin_nonneg_of_nonneg_of_le_pi (by positivity) (by nlinarith)) r0
    have w1 := sub_nonneg.2 (mul_le_one₀ (Real.sin_le_one (2 * (s * r (ZZ x)))) r0 r1)
    --> w1 : 0 ≤ 1 - Real.sin (2 * (s * r (ZZ x))) * r' (ZZ x)
    have R := le_li l u (le_li w0 w1 (node k le_rfl (by omega) 0 (by omega)) (node k le_rfl (by omega) 1 (by omega)))
      (le_li w0 w1 (node (k + 1) (by omega) le_rfl 0 (by omega)) (node (k + 1) (by omega) le_rfl 1 (by omega)))
    --> R : 0 ≤ li ξ (li (Real.sin (2 * (s * r (ZZ x))) * r' (ZZ x)) (Mix c (c + 1) x (Real.sin (Real.pi / 8 * ↑k) ^ 2) (↑0 * s) s) (Mix c (c + 1) x (Real.sin (Real.pi / 8 * ↑k) ^ 2) (↑1 * s) s)) (li (Real.sin (2 * (s * r (ZZ x))) * r' (ZZ x)) (Mix c (c + 1) x (Real.sin (Real.pi / 8 * ↑(k + 1)) ^ 2) (↑0 * s) s) (Mix c (c + 1) x (Real.sin (Real.pi / 8 * ↑(k + 1)) ^ 2) (↑1 * s) s))
    have I : 0 ≤ (1 - r' (ZZ x) ^ 2) * (20.735 * s ^ 2 * ∑ i, ∑ k, dZ x i k ^ 2) := mul_nonneg (sub_nonneg.2 (pow_le_one₀ r0 r1)) (by positivity)
    simp only [slack, JJ, t, p, (h x).2 lo, e, li, Mix, SC, mul_pow, ← mul_sum, Nat.cast_zero, Nat.cast_one] at R ⊢
    simp only [Fin.sum_univ_three] at R I ⊢
    --> I : 0 ≤ (1 - r' (ZZ x) ^ 2) * (20.735 * s ^ 2 * ∑ x_1, (dZ x x_1 0 ^ 2 + dZ x x_1 1 ^ 2 + dZ x x_1 2 ^ 2))
    --> ⊢ (long)
    linear_combination R + I
  obtain ⟨U, F, G, bU, fF, h⟩ := key (nC - 1) (by omega)
  --> U : Cf N → ℝ;  F G : Fin 3 → Cf N → ℝ;  bU : Bound U;  fF : Fld F G
  --> h : ∀ (x : Cf N), (ZZ x ≤ zNode (nC - 1) → 0 ≤ slack U F G x) ∧ (zNode (nC - 1) ≤ ZZ x → U x = UC (nC - 1) x ∧ ∀ (k : Fin 3), F k x = FC (nC - 1) k x ∧ G k x = GC (nC - 1) k x)
  refine frame_bound hL l1 eN bU fF (fun x => sub_nonneg.1 ?_) hψ
  --> x : Cf N
  --> ⊢ 0 ≤ potential x - energyLow - 3 / 4 * 20.735 * frameL + cS * ∑ k, SS x k ^ 2 + JJ F G x - U x
  rcases le_total (ZZ x) (zNode (nC - 1)) with lo | lo
  --> lo : ZZ x ≤ zNode (nC - 1)
  · exact (h x).1 lo
  --> lo : zNode (nC - 1) ≤ ZZ x
  · simpa [Mix, cT, cSlope, cc, SC, slack, JJ, (h x).2 lo] using M 1 (by omega) x lo (abs_le.1 (zb x)).2

end Chain
end HP
end
/-! Gaussian moments for the upper bound. -/
noncomputable section
namespace HP
section Wick
open Finset MeasureTheory Function Numerics

abbrev V1 := Fin 16 → ℝ
abbrev V3 := Fin 3 → V1
instance : (volume : Measure V3).IsAddHaarMeasure := Measure.pi.isAddHaarMeasure _
def xx (y : V1) (i : ℕ) : ℝ := y (Fin.ofNat 16 i)
@[simp] lemma xx_val (y : V1) (i : Fin 16) : xx y i = y i := by simp [xx]
def G1 (y : V1) : ℝ := Real.exp (-(y ⬝ᵥ y) / uT)
lemma nice_exp {E : Type} [NormedAddCommGroup E] {q : E → ℝ} (c : Continuous q) {t : ℝ} (ht : 0 < t) (h : ∀ x, ‖x‖ ^ 2 ≤ q x) :
    Nice fun x => (Real.exp (-q x / t) : ℂ) := by
  refine ⟨by fun_prop, fun k => ⟨Real.exp (k ^ 2 * t / 4), fun x => ?_⟩⟩
  --> k : ℕ;  x : E  ⊢ (1 + ‖x‖) ^ k * ‖(fun x => ↑(Real.exp (-q x / t))) x‖ ≤ Real.exp (↑k ^ 2 * t / 4)
  rw [Complex.norm_real, Real.norm_eq_abs, Real.abs_exp, add_comm]
  --> ⊢ (‖x‖ + 1) ^ k * Real.exp (-q x / t) ≤ Real.exp (↑k ^ 2 * t / 4)
  grw [Real.add_one_le_exp ‖x‖]
  --> ⊢ Real.exp ‖x‖ ^ k * Real.exp (-q x / t) ≤ Real.exp (↑k ^ 2 * t / 4)
  rw [← Real.exp_nat_mul, ← Real.exp_add, Real.exp_le_exp, add_div' _ _ _ ht.ne', div_le_iff₀ ht]
  --> ⊢ ↑k * ‖x‖ * t + -q x ≤ ↑k ^ 2 * t / 4 * t
  nlinarith [sq_nonneg (2 * ‖x‖ - k * t), h x]
lemma pi_sq {ι E : Type} [Fintype ι] [NormedAddCommGroup E] (y : ι → E) : ‖y‖ ^ 2 ≤ ∑ i, ‖y i‖ ^ 2 :=
  (Real.le_sqrt (norm_nonneg _) (by positivity)).1 ((pi_norm_le_iff_of_nonneg (Real.sqrt_nonneg _)).2 fun i =>
    Real.le_sqrt_of_sq_le (single_le_sum (f := fun i => ‖y i‖ ^ 2) (fun _ _ => sq_nonneg _) (mem_univ i)))
lemma v1_sq (y : V1) : ‖y‖ ^ 2 ≤ y ⬝ᵥ y := (pi_sq y).trans (by simp [dotProduct, sq])
lemma G1_nice (ht : 0 < uT) : Nice fun y => (G1 y : ℂ) := nice_exp (by fun_prop) ht v1_sq
lemma TT.pi {ι E : Type} [Fintype ι] [NormedAddCommGroup E] {f : E → ℝ} (a : TT f) (i : ι) : TT fun x : ι → E => f (x i) :=
  a.comp (continuous_apply i) 1 fun x => by linarith [norm_le_pi_norm x i]
lemma tt_id : TT fun x : ℝ => x := ⟨by fun_prop, 1, 1, fun x => by simp⟩
lemma tt_dot (b : V1) : TT fun y : V1 => b ⬝ᵥ y := .sum _ fun i => (TT.const _).mul (tt_id.pi i)
lemma TT.prod {E ι : Type} [NormedAddCommGroup E] (S : Finset ι) {f : ι → E → ℝ} (h : ∀ i, TT (f i)) : TT fun x => ∏ i ∈ S, f i x := by
  induction S using Finset.cons_induction with
  --> ⊢ TT fun x => ∏ i ∈ ∅, f i x
  | empty => simpa using TT.const 1
  --> a : ι;  h✝ : a ∉ S;  ih : TT fun x => ∏ i ∈ S, f i x  ⊢ TT fun x => ∏ i ∈ cons a S h✝, f i x
  | cons a S _ ih => simpa only [prod_cons] using (h a).mul ih
lemma ibp0 {E : Type} [NormedAddCommGroup E] [NormedSpace ℝ E] [FiniteDimensional ℝ E] [MeasureSpace E] [BorelSpace E]
    [(volume : Measure E).IsAddHaarMeasure] {f g : E → ℝ} (v : E) (a : Integrable f) (b : Integrable g)
    (h : ∀ x, HasDerivAt (fun t : ℝ => f (x + t • v)) (g x) 0) : ∫ x, g x = 0 := …  -- left out, as it's much like another proof
lemma dot_der (b y v : V1) : HasDerivAt (fun t : ℝ => b ⬝ᵥ (y + t • v)) (b ⬝ᵥ v) 0 := by
  simp only [dotProduct_add, dotProduct_smul, smul_eq_mul]; /-> ⊢ HasDerivAt (fun t => b ⬝ᵥ y + t * b ⬝ᵥ v) (b ⬝ᵥ v) 0 -/ exact (hasDerivAt_mul_const _).const_add _
lemma G1_der (y v : V1) : HasDerivAt (fun t : ℝ => G1 (y + t • v)) (-2 / uT * (v ⬝ᵥ y) * G1 y) 0 := by
  have := (((dot_der y y v).fun_add ((hasDerivAt_id' (0:ℝ)).fun_mul (dot_der v y v))).fun_neg.div_const uT).exp
  --> this : HasDerivAt (fun x => Real.exp (-(y ⬝ᵥ (y + x • v) + x * v ⬝ᵥ (y + x • v)) / uT)) (Real.exp (-(y ⬝ᵥ (y + 0 • v) + 0 * v ⬝ᵥ (y + 0 • v)) / uT) * (-(y ⬝ᵥ v + (1 * v ⬝ᵥ (y + 0 • v) + 0 * v ⬝ᵥ v)) / uT)) 0
  simp only [G1, add_dotProduct, smul_dotProduct, smul_eq_mul]; /-> ⊢ HasDerivAt (fun t => Real.exp (-(y ⬝ᵥ (y + t • v) + t * v ⬝ᵥ (y + t • v)) / uT)) (-2 / uT * v ⬝ᵥ y * Real.exp (-(y ⬝ᵥ y) / uT)) 0 -/ exact this.congr_deriv (by simp [dotProduct_comm y v]; /-> ⊢ Real.exp (-(y ⬝ᵥ y) / uT) * ((-(v ⬝ᵥ y) + -(v ⬝ᵥ y)) / uT) = -2 / uT * v ⬝ᵥ y * Real.exp (-(y ⬝ᵥ y) / uT) -/ ring)
lemma ibp1 (ht : 0 < uT) {f g : V1 → ℝ} (v : V1) (a : TT f) (b : TT g) (h : ∀ x, HasDerivAt (fun t : ℝ => f (x + t • v)) (g x) 0) :
    ∫ y, v ⬝ᵥ y * f y * G1 y = uT / 2 * ∫ y, g y * G1 y := by
  have i1 := b.int (G1_nice ht); have i2 := (((tt_dot v).mul a).int (G1_nice ht)).const_mul (2 / uT)
  --> i1 : Integrable (fun x => g x * G1 x) volume
  --> i2 : Integrable (fun x => 2 / uT * (v ⬝ᵥ x * f x * G1 x)) volume
  have := ibp0 v (a.int (G1_nice ht)) (i1.sub i2) fun x => ((h x).fun_mul (G1_der x v)).congr_deriv (by simp; /-> x : V1  ⊢ g x * G1 x + f x * (-2 / uT * v ⬝ᵥ x * G1 x) = g x * G1 x - 2 / uT * (v ⬝ᵥ x * f x * G1 x) -/ ring)
  --> this : ∫ (x : V1), ((fun x => g x * G1 x) - fun x => 2 / uT * (v ⬝ᵥ x * f x * G1 x)) x = 0
  rw [integral_sub' i1 i2, integral_const_mul, sub_eq_zero] at this; rw [this]; /-> this : ∫ (a : V1), g a * G1 a = 2 / uT * ∫ (a : V1), v ⬝ᵥ a * f a * G1 a  ⊢ ∫ (y : Fin 16 → ℝ), v ⬝ᵥ y * f y * G1 y = uT / 2 * (2 / uT * ∫ (a : V1), v ⬝ᵥ a * f a * G1 a) -/ field_simp

lemma stretch (ht : 0 < uT) (v : V1) {β : ℝ} (hβ : 0 ≤ β) : ∃ κ, 2 * κ + κ ^ 2 * (v ⬝ᵥ v) = -(β * uT) / (1 + β * uT * (v ⬝ᵥ v)) ∧
    ∀ f : V1 → ℝ, ∫ y, f y * Real.exp (-β * (v ⬝ᵥ y) ^ 2) * G1 y = 1 / √(1 + β * uT * (v ⬝ᵥ v)) * ∫ y, f (y + (κ * (v ⬝ᵥ y)) • v) * G1 y := by
  have v0 := (sq_nonneg _).trans (v1_sq v)
  --> v0 : 0 ≤ v ⬝ᵥ v
  obtain ⟨r, r0, r1, r2⟩ : ∃ r, 0 < r ∧ r ^ 2 = 1 + β * uT * (v ⬝ᵥ v) ∧ √(1 + β * uT * (v ⬝ᵥ v)) = r := ⟨_, by positivity, Real.sq_sqrt (by positivity), rfl⟩
  obtain ⟨κ, hκ⟩ : ∃ κ, κ = -(β * uT) / (r * (r + 1)) := ⟨_, rfl⟩
  have k1 : 1 + κ * (v ⬝ᵥ v) = 1 / r := by rw [hκ]; field_simp; /-> ⊢ r * (r + 1) + -(β * uT * v ⬝ᵥ v) = r + 1 -/ linarith
  have k2 : 2 * κ + κ ^ 2 * (v ⬝ᵥ v) = -(β * uT) / r ^ 2 := by
    rw [show 2 * κ + κ ^ 2 * (v ⬝ᵥ v) = κ * (1 + (1 + κ * (v ⬝ᵥ v))) by ring, k1, hκ]; /-> ⊢ -(β * uT) / (r * (r + 1)) * (1 + 1 / r) = -(β * uT) / r ^ 2 -/ field_simp
  refine ⟨κ, r1 ▸ k2, fun f => ?_⟩
  --> f : V1 → ℝ
  let M := 1 + Matrix.replicateCol Unit (κ • v) * Matrix.replicateRow Unit v
  have d : M.det = 1 / r := by rw [Matrix.det_one_add_replicateCol_mul_replicateRow, dotProduct_smul, ← k1]; /-> ⊢ 1 + κ • (v ⬝ᵥ v) = 1 + κ * v ⬝ᵥ v -/ rfl
  have d0 : M.det ≠ 0 := by rw [d]; /-> ⊢ 1 / r ≠ 0 -/ positivity
  have e : ∀ y, Matrix.toLin' M y = y + (κ * (v ⬝ᵥ y)) • v := fun y => by
    --> y : Fin 16 → ℝ  ⊢ (Matrix.toLin' M) y = y + (κ * v ⬝ᵥ y) • v
    rw [Matrix.toLin'_apply, Matrix.add_mulVec, Matrix.one_mulVec]; congr 1; ext i
    --> i : Fin 16
    --> ⊢ (Matrix.replicateCol Unit (κ • v) * Matrix.replicateRow Unit v).mulVec y i = ((κ * v ⬝ᵥ y) • v) i
    simp [Matrix.mulVec, dotProduct, Matrix.mul_apply, mul_sum, sum_mul]; /-> ⊢ ∑ x, κ * v i * v x * y x = ∑ i_1, κ * (v i_1 * y i_1) * v i -/ exact sum_congr rfl fun _ _ => by ring
  have := ((Matrix.toLin' M).continuous_of_finiteDimensional.measurableEmbedding
    (Matrix.mulVec_injective_of_isUnit ((Matrix.isUnit_iff_isUnit_det _).2 d0.isUnit))).integral_map (μ := volume)
    fun y => f y * Real.exp (-β * (v ⬝ᵥ y) ^ 2) * G1 y
  --> this : ∫ (y : Fin 16 → ℝ), f y * Real.exp (-β * (v ⬝ᵥ y) ^ 2) * G1 y ∂Measure.map (⇑(Matrix.toLin' M)) volume = ∫ (x : Fin 16 → ℝ), f ((Matrix.toLin' M) x) * Real.exp (-β * (v ⬝ᵥ (Matrix.toLin' M) x) ^ 2) * G1 ((Matrix.toLin' M) x)
  rw [Real.map_matrix_volume_pi_eq_smul_volume_pi d0, integral_smul_measure, d, one_div, inv_inv, abs_of_pos r0, ENNReal.toReal_ofReal r0.le] at this
  --> this : r • ∫ (x : Fin 16 → ℝ), f x * Real.exp (-β * (v ⬝ᵥ x) ^ 2) * G1 x ∂volume = …
  rw [r2, one_div, eq_inv_mul_iff_mul_eq₀ r0.ne']; refine this.trans ?_; congr 1; ext y
  --> y : Fin 16 → ℝ
  --> ⊢ f ((Matrix.toLin' M) y) * Real.exp (-β * (v ⬝ᵥ (Matrix.toLin' M) y) ^ 2) * G1 ((Matrix.toLin' M) y) = f (y + (κ * v ⬝ᵥ y) • v) * G1 y
  rw [e, mul_assoc, G1, G1, ← Real.exp_add]; congr 2
  --> ⊢ -β * (v ⬝ᵥ (y + (κ * v ⬝ᵥ y) • v)) ^ 2 + -((y + (κ * v ⬝ᵥ y) • v) ⬝ᵥ (y + (κ * v ⬝ᵥ y) • v)) / uT = -(y ⬝ᵥ y) / uT
  rw [show v ⬝ᵥ (y + (κ * (v ⬝ᵥ y)) • v) = (1 + κ * (v ⬝ᵥ v)) * (v ⬝ᵥ y) by simp; ring, k1,
    show (y + (κ * (v ⬝ᵥ y)) • v) ⬝ᵥ (y + (κ * (v ⬝ᵥ y)) • v) = y ⬝ᵥ y + (2 * κ + κ ^ 2 * (v ⬝ᵥ v)) * (v ⬝ᵥ y) ^ 2 by simp [dotProduct_comm y v]; ring, k2]
  --> ⊢ -β * (1 / r * v ⬝ᵥ y) ^ 2 + -(y ⬝ᵥ y + -(β * uT) / r ^ 2 * (v ⬝ᵥ y) ^ 2) / uT = -(y ⬝ᵥ y) / uT
  field_simp; /-> ⊢ -(β * (v ⬝ᵥ y) ^ 2 * uT) + -(r ^ 2 * y ⬝ᵥ y + -(β * (v ⬝ᵥ y) ^ 2 * uT)) = -(r ^ 2 * y ⬝ᵥ y) -/ ring

def wg (g u n : ℕ) (x : ℕ → ℝ) : ℝ := ∏ s ∈ range n, Real.exp (-uB g u s * (x (uEdge g s 0) - x (uEdge g s 1)) ^ 2)
lemma uB_nn (g u s : ℕ) : 0 ≤ uB g u s := by unfold uB; /-> ⊢ 0 ≤ if s < 4 then ↑(uWeight g s) / 1024 else if u = 0 then 0 else if u = 1 then 1 / 0.82 ^ 2 else 1 / 1.6 ^ 2 -/ split_ifs <;> positivity
lemma gauss_graph (ht : 0 < uT) (g u n : ℕ) (he : ∀ s < n, ∀ e < 2, uEdge g s e < 16) : ∃ B : ℕ → V1,
    (∀ i < 16, ∀ j < 16, uC n g u i j = uT / 2 * (B i ⬝ᵥ B j)) ∧
    ∀ f : (ℕ → ℝ) → ℝ, ∫ y, f (xx y) * wg g u n (xx y) * G1 y = uZ g u n * ∫ y, f (B · ⬝ᵥ y) * G1 y := by
  induction n with
  | zero =>
    --> he : ∀ s < 0, ∀ e < 2, uEdge g s e < 16
    --> ⊢ ∃ B, (∀ i < 16, ∀ j < 16, uC 0 g u i j = uT / 2 * B i ⬝ᵥ B j) ∧ ∀ (f : (ℕ → ℝ) → ℝ), ∫ (y : V1), f (xx y) * wg g u 0 (xx y) * G1 y = uZ g u 0 * …
    refine ⟨fun i => Pi.single (Fin.ofNat 16 i) 1, fun i hi j hj => ?_, fun f => by simp only [wg, uZ, prod_range_zero, single_dotProduct, mul_one, one_mul]; /-> f : (ℕ → ℝ) → ℝ  ⊢ ∫ (y : V1), f (xx y) * G1 y = ∫ (y : Fin 16 → ℝ), (f fun x => y (Fin.ofNat 16 x)) * G1 y -/ rfl⟩
    --> i : ℕ;  hi : i < 16;  j : ℕ;  hj : j < 16
    --> ⊢ uC 0 g u i j = uT / 2 * (fun i => Pi.single (Fin.ofNat 16 i) 1) i ⬝ᵥ (fun i => Pi.single (Fin.ofNat 16 i) 1) j
    rw [uC]; simp [Pi.single_apply, Fin.ext_iff, Nat.mod_eq_of_lt hi, Nat.mod_eq_of_lt hj, eq_comm]
  | succ n ih =>
    --> ih : (∀ s < n, ∀ e < 2, uEdge g s e < 16) → ∃ B, (∀ i < 16, ∀ j < 16, uC n g u i j = uT / 2 * B i ⬝ᵥ B j) ∧ ∀ (f : (ℕ → ℝ) → ℝ), ∫ (y : V1), f (xx y) * wg g u n (xx y) * G1 y = uZ g u n * ∫ (y : Fin 16 → ℝ), (f fun x => B x ⬝ᵥ y) * G1 y
    --> he : ∀ s < n + 1, ∀ e < 2, uEdge g s e < 16
    --> ⊢ ∃ B, (∀ i < 16, ∀ j < 16, uC (n + 1) g u i j = uT / 2 * B i ⬝ᵥ B j) ∧ ∀ (f : (ℕ → ℝ) → ℝ), ∫ (y : V1), f (xx y) * wg g u (n + 1) (xx y) * G1 y = uZ g u (n + 1) * …
    obtain ⟨B, c, h⟩ := ih fun s hs => he s (by omega)
    --> B : ℕ → V1;  c : ∀ i < 16, ∀ j < 16, uC n g u i j = uT / 2 * B i ⬝ᵥ B j
    --> h : ∀ (f : (ℕ → ℝ) → ℝ), ∫ (y : V1), f (xx y) * wg g u n (xx y) * G1 y = uZ g u n * ∫ (y : Fin 16 → ℝ), (f fun x => B x ⬝ᵥ y) * G1 y
    have a := he n (by omega) 0 (by omega); have b := he n (by omega) 1 (by omega)
    --> a : uEdge g n 0 < 16;  b : uEdge g n 1 < 16
    obtain ⟨v, hv⟩ : ∃ v, v = B (uEdge g n 0) - B (uEdge g n 1) := ⟨_, rfl⟩
    obtain ⟨κ, k1, k2⟩ := stretch ht v (uB_nn g u n)
    --> κ : ℝ;  k1 : 2 * κ + κ ^ 2 * v ⬝ᵥ v = -(uB g u n * uT) / (1 + uB g u n * uT * v ⬝ᵥ v)
    --> k2 : ∀ (f : V1 → ℝ), ∫ (y : V1), f y * Real.exp (-uB g u n * (v ⬝ᵥ y) ^ 2) * G1 y = 1 / √(1 + uB g u n * uT * v ⬝ᵥ v) * ∫ (y : Fin 16 → ℝ), f (y + (κ * v ⬝ᵥ y) • v) * G1 y
    have d : ∀ i < 16, uD n g u i = uT / 2 * (B i ⬝ᵥ v) := fun i hi => by rw [uD, c i hi _ a, c i hi _ b, hv, dotProduct_sub, mul_sub]
    have e : 2 * uB g u n * (uD n g u (uEdge g n 0) - uD n g u (uEdge g n 1)) = uB g u n * uT * (v ⬝ᵥ v) := by
      rw [d _ a, d _ b, ← mul_sub, ← sub_dotProduct, ← hv]; /-> ⊢ 2 * uB g u n * (uT / 2 * v ⬝ᵥ v) = uB g u n * uT * v ⬝ᵥ v -/ ring
    refine ⟨fun i => B i + (κ * (B i ⬝ᵥ v)) • v, fun i hi j hj => ?_, fun f => ?_⟩
    --> i : ℕ;  hi : i < 16;  j : ℕ;  hj : j < 16
    --> ⊢ uC (n + 1) g u i j = uT / 2 * (fun i => B i + (κ * B i ⬝ᵥ v) • v) i ⬝ᵥ (fun i => B i + (κ * B i ⬝ᵥ v) • v) j
    · rw [uC]; simp only [Nat.add_sub_cancel, Nat.succ_ne_zero, if_false, ← uD.eq_1, e]
      --> ⊢ uC n g u i j - 2 * uB g u n * uD n g u i * uD n g u j / (1 + uB g u n * uT * v ⬝ᵥ v) = uT / 2 * (B i + (κ * B i ⬝ᵥ v) • v) ⬝ᵥ (B j + (κ * B j ⬝ᵥ v) • v)
      rw [d i hi, d j hj, c i hi j hj]; simp only [dotProduct_add, add_dotProduct, dotProduct_smul, smul_dotProduct, smul_eq_mul, dotProduct_comm v (B j)]
      --> ⊢ uT / 2 * B i ⬝ᵥ B j - 2 * uB g u n * (uT / 2 * B i ⬝ᵥ v) * (uT / 2 * B j ⬝ᵥ v) / (1 + uB g u n * uT * v ⬝ᵥ v) = uT / 2 * (B i ⬝ᵥ B j + κ * B i ⬝ᵥ v * B j ⬝ᵥ v + κ * B j ⬝ᵥ v * (B i ⬝ᵥ v + κ * B i ⬝ᵥ v * v ⬝ᵥ v))
      linear_combination -uT / 2 * (B i ⬝ᵥ v) * (B j ⬝ᵥ v) * k1
    --> f : (ℕ → ℝ) → ℝ
    --> ⊢ … = uZ g u (n + 1) * ∫ (y : Fin 16 → ℝ), (f fun x => (fun i => B i + (κ * B i ⬝ᵥ v) • v) x ⬝ᵥ y) * G1 y
    have := h fun x => f x * Real.exp (-uB g u n * (x (uEdge g n 0) - x (uEdge g n 1)) ^ 2)
    --> this : ∫ (y : V1), f (xx y) * Real.exp (-uB g u n * (xx y (uEdge g n 0) - xx y (uEdge g n 1)) ^ 2) * wg g u n (xx y) * G1 y = uZ g u n * ∫ (y : Fin 16 → ℝ), (f fun x => B x ⬝ᵥ y) * Real.exp (-uB g u n * ((fun x => B x ⬝ᵥ y) (uEdge g n 0) - (fun x => B x ⬝ᵥ y) (uEdge g n 1)) ^ 2) * G1 y
    simp only [← sub_dotProduct, ← hv] at this; rw [k2] at this
    --> this : … = uZ g u n * (1 / √(1 + uB g u n * uT * v ⬝ᵥ v) * ∫ (y : Fin 16 → ℝ), (f fun x => B x ⬝ᵥ (y + (κ * v ⬝ᵥ y) • v)) * G1 y)
    rw [uZ, prod_range_succ, e, mul_assoc]; refine Eq.trans ?_ (this.trans (congrArg _ (congrArg _ ?_))) <;> congr 1 <;> ext y
    --> y : V1
    --> ⊢ … = f (xx y) * Real.exp (-uB g u n * (xx y (uEdge g n 0) - xx y (uEdge g n 1)) ^ 2) * wg g u n (xx y) * G1 y
    · simp only [wg, prod_range_succ]; /-> ⊢ f (xx y) * ((∏ s ∈ range n, Real.exp (-uB g u s * (xx y (uEdge g s 0) - xx y (uEdge g s 1)) ^ 2)) * …) * G1 y = (f (xx y) * Real.exp (-uB g u n * (xx y (uEdge g n 0) - xx y (uEdge g n 1)) ^ 2) * ∏ s ∈ range n, Real.exp (-uB g u s * (xx y (uEdge g s 0) - xx y (uEdge g s 1)) ^ 2)) * G1 y -/ ring
    --> y : Fin 16 → ℝ  ⊢ (f fun x => B x ⬝ᵥ (y + (κ * v ⬝ᵥ y) • v)) * G1 y = …
    · congr 2; ext i; simp; /-> i : ℕ  ⊢ κ * v ⬝ᵥ y * B i ⬝ᵥ v = κ * B i ⬝ᵥ v * v ⬝ᵥ y -/ ring

def dig (n v : ℕ) : ℕ := n / 3 ^ v % 3
lemma dig_succ (n v : ℕ) : dig n (v + 1) = dig (n / 3) v := by simp [dig, Nat.div_div_eq_div_mul, pow_succ']
lemma dig_sub {n v : ℕ} (h : 0 < dig n v) : 3 ^ v ≤ n ∧ ∀ u, dig (n - 3 ^ v) u = dig n u - if u = v then 1 else 0 := by
  induction v generalizing n with
  | zero =>
    --> h : 0 < dig n 0  ⊢ 3 ^ 0 ≤ n ∧ ∀ (u : ℕ), dig (n - 3 ^ 0) u = dig n u - if u = 0 then 1 else 0
    simp [dig] at h; refine ⟨by omega, fun u => ?_⟩
    --> h : 0 < n % 3;  u : ℕ
    cases u with
    --> ⊢ dig (n - 3 ^ 0) 0 = dig n 0 - if 0 = 0 then 1 else 0
    | zero => simp [dig]; /-> ⊢ (n - 1) % 3 = n % 3 - 1 -/ omega
    --> ⊢ dig (n - 3 ^ 0) (u + 1) = dig n (u + 1) - if u + 1 = 0 then 1 else 0
    | succ u => simp [dig_succ, show (n - 1) / 3 = n / 3 by omega]
  | succ v ih =>
    --> ih : ∀ {n : ℕ}, 0 < dig n v → 3 ^ v ≤ n ∧ ∀ (u : ℕ), dig (n - 3 ^ v) u = dig n u - if u = v then 1 else 0
    --> h : 0 < dig n (v + 1)
    --> ⊢ 3 ^ (v + 1) ≤ n ∧ ∀ (u : ℕ), dig (n - 3 ^ (v + 1)) u = dig n u - if u = v + 1 then 1 else 0
    obtain ⟨a, b⟩ := ih (dig_succ n v ▸ h); refine ⟨by omega, fun u => ?_⟩
    --> a : 3 ^ v ≤ n / 3;  b : ∀ (u : ℕ), dig (n / 3 - 3 ^ v) u = dig (n / 3) u - if u = v then 1 else 0
    --> u : ℕ
    cases u with
    --> ⊢ dig (n - 3 ^ (v + 1)) 0 = dig n 0 - if 0 = v + 1 then 1 else 0
    | zero => simp [dig]; /-> ⊢ (n - 3 ^ (v + 1)) % 3 = n % 3 -/ omega
    --> ⊢ dig (n - 3 ^ (v + 1)) (u + 1) = dig n (u + 1) - if u + 1 = v + 1 then 1 else 0
    | succ u => simp [dig_succ, show (n - 3 ^ (v + 1)) / 3 = n / 3 - 3 ^ v by omega, b]
def mono (m n : ℕ) (x : ℕ → ℝ) : ℝ := ∏ v ∈ range m, x v ^ dig n v
lemma mono_sub {m n v : ℕ} (hv : v < m) (h : 0 < dig n v) (x : ℕ → ℝ) :
    mono m (n - 3 ^ v) x = x v ^ (dig n v - 1) * ∏ u ∈ (range m).erase v, x u ^ dig n u := by
  rw [mono, ← mul_prod_erase _ _ (mem_range.2 hv)]; simp only [(dig_sub h).2, if_true]
  --> ⊢ x v ^ (dig n v - 1) * ∏ x_1 ∈ (range m).erase v, x x_1 ^ (dig n x_1 - if x_1 = v then 1 else 0) = …
  exact congrArg _ (prod_congr rfl fun u hu => by simp [ne_of_mem_erase hu])
lemma mono_mul {m n v : ℕ} (hv : v < m) (h : 0 < dig n v) (x : ℕ → ℝ) : mono m n x = x v * mono m (n - 3 ^ v) x := by
  rw [mono_sub hv h, ← mul_assoc, ← pow_succ', Nat.sub_add_cancel h, mono, ← mul_prod_erase _ _ (mem_range.2 hv)]
lemma mono_succ (m n : ℕ) (x : ℕ → ℝ) : mono (m + 1) n x = mono m (n / 3) (fun v => x (v + 1)) * x 0 ^ (n % 3) := by
  simp only [mono, prod_range_succ', dig_succ]; /-> ⊢ (∏ x_1 ∈ range m, x (x_1 + 1) ^ dig (n / 3) x_1) * x 0 ^ dig n 0 = (∏ x_1 ∈ range m, x (x_1 + 1) ^ dig (n / 3) x_1) * x 0 ^ (n % 3) -/ simp [dig]
def fm (g : ℕ) (x : ℕ → ℝ) (v : ℕ) : ℝ := if v < uM g then x v else x (uEdge g 4 0) - x (uEdge g 4 1)

lemma wick (F : FactU0) {g u : ℕ} (hg : g < uG) (hu : u < 3) (n : ℕ) (hn : n < 3 ^ (uM g + if u = 0 then 1 else 0)) :
    (∫ y, G1 y) * uW (uOff (3 * g + u) + n) = ∫ y, mono 11 n (fm g (xx y)) * wg g u 5 (xx y) * G1 y := by
  obtain ⟨ht, lo, F⟩ := F; obtain ⟨m1, ed, of, -⟩ := F g hg
  --> ht : 0 < uT;  lo : ∀ n < p3 11, n = 0 ∨ uLow n < 11 ∧ 0 < n / p3 (uLow n) % 3
  --> F : ∀ g < uG, uM g ≤ 10 ∧ (∀ s < 5, ∀ e < 2, uEdge g s e < uM g) ∧ (∀ u < 3, ∀ n < p3 (uM g + if u = 0 then 1 else 0), uOf (uOff (3 * g + u) + n) = 3 * g + u) ∧ ∀ v < uM g + 1, uCut g v = 0 ∨ v ≤ uEdge g 4 0 ∧ ∀ s < 5, v ≤ uEdge g s 0 ∧ v ≤ uEdge g s 1 ∨ uEdge g s 0 < v ∧ uEdge g s 1 < v
  --> m1 : uM g ≤ 10;  ed : ∀ s < 5, ∀ e < 2, uEdge g s e < uM g
  --> of : ∀ u < 3, ∀ n < p3 (uM g + if u = 0 then 1 else 0), uOf (uOff (3 * g + u) + n) = 3 * g + u
  have e0 := ed 4 (by omega) 0 (by omega); have e1 := ed 4 (by omega) 1 (by omega)
  --> e0 : uEdge g 4 0 < uM g;  e1 : uEdge g 4 1 < uM g
  obtain ⟨B, c, h⟩ := gauss_graph ht g u 5 fun s a e b => by have := ed s a e b; /-> s : ℕ;  a : s < 5;  e : ℕ;  b : e < 2;  this : uEdge g s e < uM g  ⊢ uEdge g s e < 16 -/ omega
  --> B : ℕ → V1;  c : ∀ i < 16, ∀ j < 16, uC 5 g u i j = uT / 2 * B i ⬝ᵥ B j
  --> h : ∀ (f : (ℕ → ℝ) → ℝ), ∫ (y : V1), f (xx y) * wg g u 5 (xx y) * G1 y = uZ g u 5 * ∫ (y : Fin 16 → ℝ), (f fun x => B x ⬝ᵥ y) * G1 y
  let b := fun v => if v < uM g then B v else B (uEdge g 4 0) - B (uEdge g 4 1)
  have hb : ∀ y, fm g (B · ⬝ᵥ y) = (b · ⬝ᵥ y) := fun y => by ext v; simp only [fm, b]; /-> y : Fin 16 → ℝ;  v : ℕ  ⊢ (if v < uM g then B v ⬝ᵥ y else B (uEdge g 4 0) ⬝ᵥ y - B (uEdge g 4 1) ⬝ᵥ y) = (if v < uM g then B v else B (uEdge g 4 0) - B (uEdge g 4 1)) ⬝ᵥ y -/ split_ifs <;> simp
  have q : (3 * g + u) / 3 = g ∧ (3 * g + u) % 3 = u := by omega
  have hF : ∀ v w, uF (3 * g + u) v w = uT / 2 * (b v ⬝ᵥ b w) := fun v w => by
    --> v w : ℕ  ⊢ uF (3 * g + u) v w = uT / 2 * b v ⬝ᵥ b w
    simp only [uF, uH, q, b]; split_ifs <;> simp (disch := omega) only [c, dotProduct_sub, sub_dotProduct] <;> ring
  rw [h fun x => mono 11 n (fm g x)]; simp only [hb]; clear_value b
  --> ⊢ … = uZ g u 5 * ∫ (y : Fin 16 → ℝ), (mono 11 n fun x => b x ⬝ᵥ y) * G1 y
  have tm : ∀ n, TT fun y => mono 11 n (b · ⬝ᵥ y) := fun n => .prod _ fun v => (tt_dot _).pow _
  induction n using Nat.strong_induction_on with | _ n ih
  --> ih : ∀ m < n, m < 3 ^ (uM g + if u = 0 then 1 else 0) → (∫ (y : V1), G1 y) * uW (uOff (3 * g + u) + m) = uZ g u 5 * ∫ (y : Fin 16 → ℝ), (mono 11 m fun x => b x ⬝ᵥ y) * G1 y
  rw [uW]; simp -zeta only [← sum_range_add, Nat.reduceAdd]; simp only [of u hu n hn, Nat.add_sub_cancel_left, q, p3, ← dig.eq_1]
  --> ⊢ ((∫ (y : V1), G1 y) * if n = 0 then uZ g u 5 else ∑ x ∈ range 11, if 0 < dig (n - 3 ^ uLow n) x then ↑(dig (n - 3 ^ uLow n) x) * (uF (3 * g + u) (uLow n) x * if uOff (3 * g + u) + (n - 3 ^ uLow n - 3 ^ x) < uOff (3 * g + u) + n then uW (uOff (3 * g + u) + (n - 3 ^ uLow n - 3 ^ x)) else 0) else 0) = …
  by_cases z : n = 0
  --> z : n = 0
  · simp [z, mono, dig, mul_comm]
  --> z : ¬n = 0
  obtain ⟨l1, l2⟩ := (lo n (hn.trans_le (Nat.pow_le_pow_right (by omega) (by split_ifs <;> omega)))).resolve_left z
  --> l1 : uLow n < 11;  l2 : 0 < n / p3 (uLow n) % 3
  simp only [if_neg z, mono_mul l1 l2]; generalize uLow n = v
  --> v : ℕ
  --> ⊢ ((∫ (y : V1), G1 y) * ∑ x ∈ range 11, if 0 < dig (n - 3 ^ v) x then ↑(dig (n - 3 ^ v) x) * (uF (3 * g + u) v x * if uOff (3 * g + u) + (n - 3 ^ v - 3 ^ x) < uOff (3 * g + u) + n then uW (uOff (3 * g + u) + (n - 3 ^ v - 3 ^ x)) else 0) else 0) = uZ g u 5 * ∫ (y : Fin 16 → ℝ), (b v ⬝ᵥ y * mono 11 (n - 3 ^ v) fun x => b x ⬝ᵥ y) * G1 y
  rw [ibp1 ht (b v) (tm _) (g := fun y => ∑ w ∈ range 11, dig (n - 3 ^ v) w * (b v ⬝ᵥ b w) * mono 11 (n - 3 ^ v - 3 ^ w) (b · ⬝ᵥ y))
    (.sum _ fun w => (TT.const _).mul (tm _))]
  --> ⊢ … = uZ g u 5 * (uT / 2 * ∫ (y : V1), (∑ w ∈ range 11, ↑(dig (n - 3 ^ v) w) * b v ⬝ᵥ b w * mono 11 (n - 3 ^ v - 3 ^ w) fun x => b x ⬝ᵥ y) * G1 y)
  · simp only [sum_mul, mul_assoc]; rw [integral_finset_sum _ fun w _ => (((tm _).int (G1_nice ht)).const_mul _).const_mul _]
    --> ⊢ … = uZ g u 5 * (uT / 2 * ∑ i ∈ range 11, ∫ (a : Fin 16 → ℝ), ↑(dig (n - 3 ^ v) i) * (b v ⬝ᵥ b i * ((mono 11 (n - 3 ^ v - 3 ^ i) fun x => b x ⬝ᵥ a) * G1 a)))
    simp only [mul_sum, integral_const_mul]; refine sum_congr rfl fun w _ => ?_
    --> w : ℕ;  x✝ : w ∈ range 11
    --> ⊢ ((∫ (y : V1), G1 y) * if 0 < dig (n - 3 ^ v) w then ↑(dig (n - 3 ^ v) w) * (uF (3 * g + u) v w * if uOff (3 * g + u) + (n - 3 ^ v - 3 ^ w) < uOff (3 * g + u) + n then uW (uOff (3 * g + u) + (n - 3 ^ v - 3 ^ w)) else 0) else 0) = uZ g u 5 * (uT / 2 * (↑(dig (n - 3 ^ v) w) * (b v ⬝ᵥ b w * ∫ (a : Fin 16 → ℝ), (mono 11 (n - 3 ^ v - 3 ^ w) fun x => b x ⬝ᵥ a) * G1 a)))
    have : n - 3 ^ v - 3 ^ w < n := by exact (Nat.sub_le _ _).trans_lt (Nat.sub_lt (Nat.pos_of_ne_zero z) (by positivity))
    rw [if_pos (Nat.add_lt_add_left this _)]; split_ifs with p
    --> p : 0 < dig (n - 3 ^ v) w
    --> ⊢ (∫ (y : V1), G1 y) * (↑(dig (n - 3 ^ v) w) * (uF (3 * g + u) v w * …)) = …
    · rw [hF]; /-> ⊢ (∫ (y : V1), G1 y) * (↑(dig (n - 3 ^ v) w) * (uT / 2 * b v ⬝ᵥ b w * …)) = … -/ linear_combination dig (n - 3 ^ v) w * (uT / 2 * (b v ⬝ᵥ b w)) * ih _ this (by omega)
    --> p : ¬0 < dig (n - 3 ^ v) w  ⊢ (∫ (y : V1), G1 y) * 0 = …
    · simp [show dig (n - 3 ^ v) w = 0 by omega]
  --> ⊢ ∀ (x : V1), HasDerivAt (fun t => mono 11 (n - 3 ^ v) fun x_1 => b x_1 ⬝ᵥ (x + t • b v)) (∑ w ∈ range 11, ↑(dig (n - 3 ^ v) w) * b v ⬝ᵥ b w * mono 11 (n - 3 ^ v - 3 ^ w) fun x_1 => b x_1 ⬝ᵥ x) 0
  intro y
  --> y : V1
  --> ⊢ HasDerivAt (fun t => mono 11 (n - 3 ^ v) fun x => b x ⬝ᵥ (y + t • b v)) (∑ w ∈ range 11, ↑(dig (n - 3 ^ v) w) * b v ⬝ᵥ b w * mono 11 (n - 3 ^ v - 3 ^ w) fun x => b x ⬝ᵥ y) 0
  refine (HasDerivAt.fun_finset_prod fun w _ => (dot_der (b w) y (b v)).fun_pow _).congr_deriv (sum_congr rfl fun w hw => ?_)
  --> w : ℕ;  hw : w ∈ range 11
  --> ⊢ (∏ j ∈ (range 11).erase w, (b j ⬝ᵥ (y + 0 • b v)) ^ dig (n - 3 ^ v) j) • (↑(dig (n - 3 ^ v) w) * (b w ⬝ᵥ (y + 0 • b v)) ^ (dig (n - 3 ^ v) w - 1) * b w ⬝ᵥ b v) = …
  rcases Nat.eq_zero_or_pos (dig (n - 3 ^ v) w) with p | p
  --> p : dig (n - 3 ^ v) w = 0
  · simp [p]
  --> p : dig (n - 3 ^ v) w > 0
  · simp only [mono_sub (mem_range.1 hw) p, zero_smul, add_zero, smul_eq_mul, dotProduct_comm (b v) (b w)]; /-> ⊢ (∏ x ∈ (range 11).erase w, (b x ⬝ᵥ y) ^ dig (n - 3 ^ v) x) * (↑(dig (n - 3 ^ v) w) * (b w ⬝ᵥ y) ^ (dig (n - 3 ^ v) w - 1) * b w ⬝ᵥ b v) = ↑(dig (n - 3 ^ v) w) * b w ⬝ᵥ b v * ((b w ⬝ᵥ y) ^ (dig (n - 3 ^ v) w - 1) * ∏ u ∈ (range 11).erase w, (b u ⬝ᵥ y) ^ dig (n - 3 ^ v) u) -/ ring

def G3 (y : V3) : ℝ := ∏ d, G1 (y d)
lemma G3_nice (ht : 0 < uT) : Nice fun y => (G3 y : ℂ) := by
  simp only [G3, G1, ← Real.exp_sum, ← sum_div, sum_neg_distrib]
  --> ⊢ Nice fun y => ↑(Real.exp ((-∑ x, y x ⬝ᵥ y x) / uT))
  exact nice_exp (by fun_prop) ht fun y => (pi_sq y).trans (sum_le_sum fun _ _ => v1_sq _)
/-- The integral with the Gaussian weight. -/
def E3 (f : V3 → ℝ) : ℝ := ∫ y, f y * G3 y
lemma E3_mul (c : ℝ) (f : V3 → ℝ) : E3 (fun y => c * f y) = c * E3 f := by simp only [E3, mul_assoc, integral_const_mul]
lemma E3_add (ht : 0 < uT) {f g : V3 → ℝ} (a : TT f) (b : TT g) : E3 (fun y => f y + g y) = E3 f + E3 g := by
  simp only [E3, add_mul, integral_add (a.int (G3_nice ht)) (b.int (G3_nice ht))]
lemma E3_sum (ht : 0 < uT) {ι : Type} (S : Finset ι) {f : ι → V3 → ℝ} (a : ∀ i, TT (f i)) : E3 (fun y => ∑ i ∈ S, f i y) = ∑ i ∈ S, E3 (f i) := by
  simp only [E3, sum_mul, integral_finset_sum S fun i _ => (a i).int (G3_nice ht)]
lemma E3_prod (a b c : V1 → ℝ) : E3 (fun y => a (y 0) * b (y 1) * c (y 2)) = (∫ y, a y * G1 y) * (∫ y, b y * G1 y) * ∫ y, c y * G1 y := by
  have := integral_fintype_prod_volume_eq_prod fun (d : Fin 3) (y : V1) => ![a, b, c] d y * G1 y
  --> this : ∫ (x : Fin 3 → V1), ∏ i, ![a, b, c] i (x i) * G1 (x i) = ∏ i, ∫ (x : V1), ![a, b, c] i x * G1 x
  simp only [prod_mul_distrib] at this; /-> this : ∫ (x : Fin 3 → V1), (∏ x_1, ![a, b, c] x_1 (x x_1)) * ∏ x_1, G1 (x x_1) = … -/ simpa [E3, G3, Fin.prod_univ_three] using this
lemma tt_y (d : Fin 3) (i : Fin 16) : TT fun y : V3 => y d i := (tt_id.pi i).pi d
lemma TT.nexp {E : Type} [NormedAddCommGroup E] {f : E → ℝ} (c : Continuous f) (h : ∀ x, f x ≤ 0) : TT fun x => Real.exp (f x) :=
  .bd (by fun_prop) 1 fun x => by simp [h x]
def dy (d : Fin 3) (i : Fin 16) : V3 := Pi.single d (Pi.single i 1)
lemma dy_apply (d e : Fin 3) (i j : Fin 16) : dy d i e j = if e = d then if j = i then 1 else 0 else 0 := by
  simp [dy, Pi.single_apply, ite_apply]
lemma ibp3 (ht : 0 < uT) {f g : V3 → ℝ} (d : Fin 3) (i : Fin 16) (a : TT f) (b : TT g)
    (h : ∀ y, HasDerivAt (fun t : ℝ => f (y + t • dy d i)) (g y) 0) : E3 (fun y => y d i * f y) = uT / 2 * E3 g := by
  have D : ∀ y, HasDerivAt (fun t : ℝ => G3 (y + t • dy d i)) (-2 / uT * y d i * G3 y) 0 := fun y => by
    --> y : V3  ⊢ HasDerivAt (fun t => G3 (y + t • dy d i)) (-2 / uT * y d i * G3 y) 0
    simp only [G3, Fin.prod_univ_three]
    --> ⊢ HasDerivAt (fun t => G1 ((y + t • dy d i) 0) * G1 ((y + t • dy d i) 1) * G1 ((y + t • dy d i) 2)) (-2 / uT * y d i * (G1 (y 0) * G1 (y 1) * G1 (y 2))) 0
    refine (((G1_der (y 0) (dy d i 0)).fun_mul (G1_der (y 1) (dy d i 1))).fun_mul (G1_der (y 2) (dy d i 2))).congr_deriv ?_
    --> ⊢ (-2 / uT * dy d i 0 ⬝ᵥ y 0 * G1 (y 0) * G1 (y 1 + 0 • dy d i 1) + G1 (y 0 + 0 • dy d i 0) * (-2 / uT * dy d i 1 ⬝ᵥ y 1 * G1 (y 1))) * G1 (y 2 + 0 • dy d i 2) + G1 (y 0 + 0 • dy d i 0) * G1 (y 1 + 0 • dy d i 1) * (-2 / uT * dy d i 2 ⬝ᵥ y 2 * G1 (y 2)) = -2 / uT * y d i * (G1 (y 0) * G1 (y 1) * G1 (y 2))
    fin_cases d <;> simp [dy] <;> ring
  have i1 := b.int (G3_nice ht); have i2 := (((tt_y d i).mul a).int (G3_nice ht)).const_mul (2 / uT)
  --> i1 : Integrable (fun x => g x * G3 x) volume
  --> i2 : Integrable (fun x => 2 / uT * (x d i * f x * G3 x)) volume
  have := ibp0 (dy d i) (a.int (G3_nice ht)) (i1.sub i2) fun x => ((h x).fun_mul (D x)).congr_deriv (by simp; /-> x : V3  ⊢ g x * G3 x + f x * (-2 / uT * x d i * G3 x) = g x * G3 x - 2 / uT * (x d i * f x * G3 x) -/ ring)
  --> this : ∫ (x : V3), ((fun x => g x * G3 x) - fun x => 2 / uT * (x d i * f x * G3 x)) x = 0
  rw [integral_sub' i1 i2, integral_const_mul, sub_eq_zero] at this; rw [E3, E3, this]; /-> this : ∫ (a : V3), g a * G3 a = 2 / uT * ∫ (a : V3), a d i * f a * G3 a  ⊢ ∫ (y : V3), y d i * f y * G3 y = uT / 2 * (2 / uT * ∫ (a : V3), a d i * f a * G3 a) -/ field_simp

def mt3 (t v : ℕ) (y : V3) : ℝ := ∏ d : Fin 3, xx (y d) v ^ uExp t d
lemma tt_mt3 (t v : ℕ) : TT (mt3 t v) := .prod _ fun d => (tt_y d _).pow _
/-- `f` depends only on the first `v` nucleons. -/
def Dep (v : ℕ) (f : V3 → ℝ) : Prop := ∀ y z : V3, (∀ d, ∀ i < v, xx (y d) i = xx (z d) i) → f y = f z
lemma E3_idle (ht : 0 < uT) {t v : ℕ} (he : ∀ d < 3, uExp t d < 3) (hv : v < 16) {f : V3 → ℝ} (a : TT f) (dp : Dep v f) :
    E3 (fun y => mt3 t v y * f y) = uNu t * E3 f := by
  lift v to Fin 16 using hv
  --> v : Fin 16;  dp : Dep (↑v) f  ⊢ (E3 fun y => mt3 t (↑v) y * f y) = uNu t * E3 f
  have one : ∀ (d : Fin 3) {f : V3 → ℝ}, TT f → (∀ y (s : ℝ), f (y + s • dy d v) = f y) → ∀ e < 3,
      E3 (fun y => y d v ^ e * f y) = (if e = 0 then 1 else if e = 1 then 0 else uT / 2) * E3 f := by
    intro d f a h e he; interval_cases e
    --> a✝ : TT f✝;  dp : Dep (↑v) f✝;  d : Fin 3;  h : ∀ (y : V3) (s : ℝ), f (y + s • dy d v) = f y;  e : ℕ
    --> he : 0 < 3
    --> ⊢ (E3 fun y => y d v ^ 0 * f y) = (if 0 = 0 then 1 else if 0 = 1 then 0 else uT / 2) * E3 f
    · simp
    --> a✝ : TT f✝;  dp : Dep (↑v) f✝;  d : Fin 3;  h : ∀ (y : V3) (s : ℝ), f (y + s • dy d v) = f y;  e : ℕ
    --> he : 1 < 3
    --> ⊢ (E3 fun y => y d v ^ 1 * f y) = (if 1 = 0 then 1 else if 1 = 1 then 0 else uT / 2) * E3 f
    · simpa [E3] using ibp3 ht d v a (.const 0) fun y => by simp only [h]; /-> y : V3  ⊢ HasDerivAt (fun t => f y) 0 0 -/ exact hasDerivAt_const _ _
    --> a✝ : TT f✝;  dp : Dep (↑v) f✝;  d : Fin 3;  h : ∀ (y : V3) (s : ℝ), f (y + s • dy d v) = f y;  e : ℕ
    --> he : 2 < 3
    --> ⊢ (E3 fun y => y d v ^ 2 * f y) = (if 2 = 0 then 1 else if 2 = 1 then 0 else uT / 2) * E3 f
    · simpa [sq, mul_assoc] using ibp3 ht d v ((tt_y d v).mul a) a fun y => by
        --> y : V3  ⊢ HasDerivAt (fun t => (y + t • dy d v) d v * f (y + t • dy d v)) (f y) 0
        simp only [h, Pi.add_apply, Pi.smul_apply, dy_apply, if_true, smul_eq_mul]
        --> ⊢ HasDerivAt (fun t => (y d v + t * 1) * f y) (f y) 0
        exact (((hasDerivAt_mul_const 1).const_add _).mul_const _).congr_deriv (one_mul _)
  have h : ∀ d y (s : ℝ), f (y + s • dy d v) = f y := fun d y s => dp _ _ fun e i hi => by
    --> d : Fin 3;  y : V3;  s : ℝ;  e : Fin 3;  i : ℕ;  hi : i < ↑v
    --> ⊢ xx ((y + s • dy d v) e) i = xx (y e) i
    simp only [xx, Pi.add_apply, Pi.smul_apply, dy_apply, if_neg (show Fin.ofNat 16 i ≠ v by simp [Fin.ext_iff]; omega)]; /-> ⊢ (y e (Fin.ofNat 16 i) + s • if e = d then 0 else 0) = y e (Fin.ofNat 16 i) -/ simp
  simp only [mt3, Fin.prod_univ_three, xx_val, mul_assoc, uNu, prod_range_succ, prod_range_zero, one_mul]
  --> ⊢ (E3 fun y => y 0 v ^ uExp t ↑0 * (y 1 v ^ uExp t ↑1 * (y 2 v ^ uExp t ↑2 * f y))) = (if uExp t 0 = 0 then 1 else if uExp t 0 = 1 then 0 else uT / 2) * ((if uExp t 1 = 0 then 1 else if uExp t 1 = 1 then 0 else uT / 2) * ((if uExp t 2 = 0 then 1 else if uExp t 2 = 1 then 0 else uT / 2) * E3 f))
  rw [one 0 (((tt_y _ _).pow _).mul (((tt_y _ _).pow _).mul a)) (by simp [h, dy_apply]) _ (he _ (by simp)),
    one 1 (((tt_y _ _).pow _).mul a) (by simp [h, dy_apply]) _ (he _ (by simp)), one 2 a (h 2) _ (he _ (by simp))]; /-> ⊢ (if uExp t ↑0 = 0 then 1 else if uExp t ↑0 = 1 then 0 else uT / 2) * ((if uExp t ↑1 = 0 then 1 else if uExp t ↑1 = 1 then 0 else uT / 2) * ((if uExp t ↑2 = 0 then 1 else if uExp t ↑2 = 1 then 0 else uT / 2) * E3 f)) = … -/ rfl

abbrev Cn := Fin 10 → ℕ
def WW (R : Cn → ℝ) : ℕ → Cn → V3 → ℝ
  | 0, c, _ => R c
  | v + 1, c, y => ∑ t : Fin 10, mt3 t v y * WW R v (c + Pi.single t 1) y
lemma WW_tt (R : Cn → ℝ) (v : ℕ) (c : Cn) : TT (WW R v c) ∧ Dep v (WW R v c) := by
  induction v generalizing c with
  --> ⊢ TT (WW R 0 c) ∧ Dep 0 (WW R 0 c)
  | zero => exact ⟨.const (R c), fun _ _ _ => rfl⟩
  | succ v ih =>
    --> ih : ∀ (c : Cn), TT (WW R v c) ∧ Dep v (WW R v c)
    --> ⊢ TT (WW R (v + 1) c) ∧ Dep (v + 1) (WW R (v + 1) c)
    refine ⟨.sum _ fun t => (tt_mt3 _ _).mul (ih _).1, fun y z h => sum_congr rfl fun t _ => ?_⟩
    --> y z : V3;  h : ∀ (d : Fin 3), ∀ i < v + 1, xx (y d) i = xx (z d) i;  t : Fin 10;  x✝ : t ∈ univ
    --> ⊢ mt3 (↑t) v y * WW R v (c + Pi.single t 1) y = mt3 (↑t) v z * WW R v (c + Pi.single t 1) z
    simp only [mt3, h _ v (by omega), (ih _).2 y z fun d i hi => h d i (by omega)]
lemma WW_sum {ι : Type} (S : Finset ι) (a : ι → ℝ) (R : ι → Cn → ℝ) (v c y) :
    WW (fun c => ∑ i ∈ S, a i * R i c) v c y = ∑ i ∈ S, a i * WW (R i) v c y := by
  induction v generalizing c with
  --> ⊢ WW (fun c => ∑ i ∈ S, a i * R i c) 0 c y = ∑ i ∈ S, a i * WW (R i) 0 c y
  | zero => rfl
  --> ih : ∀ (c : Cn), WW (fun c => ∑ i ∈ S, a i * R i c) v c y = ∑ i ∈ S, a i * WW (R i) v c y
  --> ⊢ WW (fun c => ∑ i ∈ S, a i * R i c) (v + 1) c y = ∑ i ∈ S, a i * WW (R i) (v + 1) c y
  | succ v ih => simp only [WW, ih, mul_sum]; rw [sum_comm]; /-> ⊢ ∑ y_1 ∈ S, ∑ x, mt3 (↑x) v y * (a y_1 * WW (R y_1) v (c + Pi.single x 1) y) = ∑ i ∈ S, ∑ i_1, a i * (mt3 (↑i_1) v y * WW (R i) v (c + Pi.single i_1 1) y) -/ simp only [mul_left_comm]
def Rn (n c : Cn) : ℝ := ∏ t : Fin 10, uFall t (n t) (c t)
lemma Rn_step (n c : Cn) (t : Fin 10) : uNu t * Rn n (c + Pi.single t 1) = (n t - c t) * Rn n c := by
  simp only [Rn, ← mul_prod_erase _ _ (mem_univ t), ← mul_assoc]; congr 1; swap
  --> ⊢ ∏ t_1 ∈ univ.erase t, uFall (↑t_1) (n t_1) ((c + Pi.single t 1) t_1) = ∏ t ∈ univ.erase t, uFall (↑t) (n t) (c t)
  · exact prod_congr rfl fun u hu => by simp [ne_of_mem_erase hu]
  --> ⊢ uNu ↑t * uFall (↑t) (n t) ((c + Pi.single t 1) t) = (↑(n t) - ↑(c t)) * uFall (↑t) (n t) (c t)
  simp only [Pi.add_apply, Pi.single_eq_same, uFall, Nat.factorial_succ]; push_cast
  --> ⊢ uNu ↑t * ((↑(c t) + 1) * ↑(c t).factorial * ↑((n t).choose (c t + 1)) * uNu ↑t ^ (n t - (c t + 1))) = (↑(n t) - ↑(c t)) * (↑(c t).factorial * ↑((n t).choose (c t)) * uNu ↑t ^ (n t - c t))
  have := choose_up (n t) (c t)
  --> this : (↑(n t) - ↑(c t)) * ↑((n t).choose (c t)) = (↑(c t) + 1) * ↑((n t).choose (c t + 1))
  rcases le_or_gt (n t) (c t) with h | h
  --> h : n t ≤ c t
  · rw [Nat.choose_eq_zero_of_lt (Nat.lt_succ_of_le h)] at this ⊢; /-> this : (↑(n t) - ↑(c t)) * ↑((n t).choose (c t)) = (↑(c t) + 1) * ↑0  ⊢ uNu ↑t * ((↑(c t) + 1) * ↑(c t).factorial * ↑0 * uNu ↑t ^ (n t - (c t + 1))) = … -/ linear_combination -((c t).factorial * uNu t ^ (n t - c t)) * this
  --> h : c t < n t
  · rw [show n t - c t = n t - (c t + 1) + 1 by omega]; /-> ⊢ … = (↑(n t) - ↑(c t)) * (… * uNu ↑t ^ (n t - (c t + 1) + 1)) -/ linear_combination -((c t).factorial * uNu t ^ (n t - (c t + 1) + 1)) * this
def RR (c : Cn) : ℝ := ∑ j ∈ range uJ, uCo j * Rn (uN j ·) c
lemma sum_single (c : Cn) (t : Fin 10) : ∑ s, (c + Pi.single t 1 : Cn) s = ∑ s, c s + 1 := by simp [sum_add_distrib]
lemma WW_euler {R : Cn → ℝ} (h : ∀ c, ∑ t : Fin 10, uNu t * R (c + Pi.single t 1) = (16 - (∑ t, c t : ℕ)) * R c) (v c y) :
    ∑ t : Fin 10, uNu t * WW R v (c + Pi.single t 1) y = (16 - v - (∑ t, c t : ℕ)) * WW R v c y := by
  induction v generalizing c with
  --> ⊢ ∑ t, uNu ↑t * WW R 0 (c + Pi.single t 1) y = (16 - ↑0 - ↑(∑ t, c t)) * WW R 0 c y
  | zero => simpa [WW] using h c
  | succ v ih =>
    --> ih : ∀ (c : Cn), ∑ t, uNu ↑t * WW R v (c + Pi.single t 1) y = (16 - ↑v - ↑(∑ t, c t)) * WW R v c y
    --> ⊢ ∑ t, uNu ↑t * WW R (v + 1) (c + Pi.single t 1) y = (16 - ↑(v + 1) - ↑(∑ t, c t)) * WW R (v + 1) c y
    simp only [WW, mul_sum]; rw [sum_comm]; refine sum_congr rfl fun t _ => ?_
    --> t : Fin 10;  x✝ : t ∈ univ
    --> ⊢ ∑ x, uNu ↑x * (mt3 (↑t) v y * WW R v (c + Pi.single x 1 + Pi.single t 1) y) = (16 - ↑(v + 1) - ↑(∑ t, c t)) * (mt3 (↑t) v y * WW R v (c + Pi.single t 1) y)
    simp only [add_right_comm c _ (Pi.single t 1), mul_left_comm (uNu _), ← mul_sum, ih, sum_single]; push_cast; /-> ⊢ mt3 (↑t) v y * ((16 - ↑v - (∑ x, ↑(c x) + 1)) * WW R v (c + Pi.single t 1) y) = (16 - (↑v + 1) - ∑ x, ↑(c x)) * … -/ ring
lemma WW_perm (n : Cn) (y : V3) (v : ℕ) (σ : Fin v → Fin 10) (c : Cn) (h : ∑ i, Pi.single (σ i) 1 + c = n) :
    WW (Rn n) v c y = (∏ t, ((n t).descFactorial (c t) : ℝ)) * ∑ π : Equiv.Perm (Fin v), ∏ i, mt3 (σ (π i)) (v - 1 - i) y := by
  have z : ∀ t v (c : Cn), n t < c t → WW (Rn n) v c y = 0 := by
    intro t v; induction v with
    --> t : Fin 10  ⊢ ∀ (c : Cn), n t < c t → WW (Rn n) 0 c y = 0
    | zero => intro c h; rw [WW, Rn]; /-> h✝ : ∑ i, Pi.single (σ i) 1 + c✝ = n;  h : n t < c t  ⊢ ∏ t, uFall (↑t) (n t) (c t) = 0 -/ exact prod_eq_zero (mem_univ t) (by simp [uFall, Nat.choose_eq_zero_of_lt h])
    --> σ : Fin v✝ → Fin 10;  t : Fin 10;  ih : ∀ (c : Cn), n t < c t → WW (Rn n) v c y = 0
    --> ⊢ ∀ (c : Cn), n t < c t → WW (Rn n) (v + 1) c y = 0
    | succ v ih => exact fun c h => sum_eq_zero fun s _ => by rw [ih _ (Nat.lt_add_right _ h), mul_zero]
  induction v generalizing c with
  --> σ : Fin 0 → Fin 10
  --> ⊢ WW (Rn n) 0 c y = (∏ t, ↑((n t).descFactorial (c t))) * ∑ π, ∏ i, mt3 (↑(σ (π i))) (0 - 1 - ↑i) y
  | zero => simp at h; /-> h : c = n -/ simp [WW, Rn, h, uFall, Nat.descFactorial_self]
  | succ v ih =>
    --> ih : ∀ (σ : Fin v → Fin 10) (c : Cn), ∑ i, Pi.single (σ i) 1 + c = n → WW (Rn n) v c y = (∏ t, ↑((n t).descFactorial (c t))) * ∑ π, ∏ i, mt3 (↑(σ (π i))) (v - 1 - ↑i) y
    --> σ : Fin (v + 1) → Fin 10
    --> ⊢ WW (Rn n) (v + 1) c y = (∏ t, ↑((n t).descFactorial (c t))) * ∑ π, ∏ i, mt3 (↑(σ (π i))) (v + 1 - 1 - ↑i) y
    rw [WW, ← Equiv.Perm.decomposeFin.symm.sum_comp, Fintype.sum_prod_type, mul_sum, ← sum_fiberwise univ σ]
    --> ⊢ ∑ t, mt3 (↑t) v y * WW (Rn n) v (c + Pi.single t 1) y = ∑ j, ∑ i with σ i = j, (∏ t, ↑((n t).descFactorial (c t))) * ∑ y_1, ∏ i_1, mt3 (↑(σ ((Equiv.Perm.decomposeFin.symm (i, y_1)) i_1))) (v + 1 - 1 - ↑i_1) y
    refine sum_congr rfl fun t _ => ?_
    --> t : Fin 10;  x✝ : t ∈ univ  ⊢ … = ∑ i with σ i = t, …
    have k : #{i | σ i = t} + c t = n t := by rw [← h]; /-> ⊢ #{i | σ i = t} + c t = (∑ i, Pi.single (σ i) 1 + c) t -/ simp [Pi.single_apply, eq_comm]
    rcases Nat.eq_zero_or_pos #{i | σ i = t} with k0 | k0
    --> k0 : #{i | σ i = t} = 0
    · rw [z t _ _ (by simp; omega), card_eq_zero.1 k0]; /-> ⊢ mt3 (↑t) v y * 0 = ∑ i ∈ ∅, … -/ simp
    --> k0 : #{i | σ i = t} > 0
    apply mul_left_cancel₀ (Nat.cast_ne_zero.2 k0.ne' : (_ : ℝ) ≠ 0)
    --> ⊢ ↑(#{i | σ i = t}) * (mt3 (↑t) v y * WW (Rn n) v (c + Pi.single t 1) y) = ↑(#{i | σ i = t}) * …
    rw [← nsmul_eq_mul, ← sum_const, mul_sum]; refine sum_congr rfl fun p hp => ?_
    --> p : Fin (v + 1);  hp : p ∈ {i | σ i = t}
    --> ⊢ mt3 (↑t) v y * WW (Rn n) v (c + Pi.single t 1) y = ↑(#{i | σ i = t}) * ((∏ t, ↑((n t).descFactorial (c t))) * ∑ y_1, ∏ i, mt3 (↑(σ ((Equiv.Perm.decomposeFin.symm (p, y_1)) i))) (v + 1 - 1 - ↑i) y)
    have hp := (mem_filter.1 hp).2
    --> hp : σ p = t
    rw [ih fun i => σ (Equiv.swap 0 p i.succ)]
    --> ⊢ mt3 (↑t) v y * ((∏ t_1, ↑((n t_1).descFactorial ((c + Pi.single t 1) t_1))) * ∑ π, ∏ i, mt3 (↑(σ ((Equiv.swap 0 p) (π i).succ))) (v - 1 - ↑i) y) = …
    · have : ∏ s, ((n s).descFactorial ((c + Pi.single t 1 : Cn) s) : ℝ) = #{i | σ i = t} * ∏ s, ((n s).descFactorial (c s) : ℝ) := by
        simp only [← mul_prod_erase _ _ (mem_univ t), ← mul_assoc]; congr 1
        --> ⊢ ↑((n t).descFactorial ((c + Pi.single t 1) t)) = ↑(#{i | σ i = t}) * ↑((n t).descFactorial (c t))
        · simp only [Pi.add_apply, Pi.single_eq_same, Nat.descFactorial_succ, Nat.cast_mul]; congr; /-> ⊢ n t - c t = #{i | σ i = t} -/ omega
        --> ⊢ ∏ s ∈ univ.erase t, … = ∏ s ∈ univ.erase t, ↑((n s).descFactorial (c s))
        · exact prod_congr rfl fun u hu => by simp [ne_of_mem_erase hu]
      simp only [this, Fin.prod_univ_succ (n := v), Equiv.Perm.decomposeFin_symm_apply_zero, Equiv.Perm.decomposeFin_symm_apply_succ, hp, ← mul_sum,
        Fin.val_zero, Fin.val_succ, Nat.add_sub_cancel, Nat.sub_zero, Nat.sub_sub v 1, add_comm 1]; /-> ⊢ mt3 (↑t) v y * ((↑(#{i | σ i = t}) * ∏ s, ↑((n s).descFactorial (c s))) * ∑ x, ∏ x_1, mt3 (↑(σ ((Equiv.swap 0 p) (x x_1).succ))) (v - (↑x_1 + 1)) y) = ↑(#{i | σ i = t}) * ((∏ s, ↑((n s).descFactorial (c s))) * (mt3 (↑t) v y * ∑ i, ∏ x, mt3 (↑(σ ((Equiv.swap 0 p) (i x).succ))) (v - (↑x + 1)) y)) -/ ring
    --> ⊢ ∑ i, Pi.single (σ ((Equiv.swap 0 p) i.succ)) 1 + (c + Pi.single t 1) = n
    · rw [← h, ← Equiv.sum_comp (Equiv.swap 0 p) fun i => (Pi.single (σ i) 1 : Cn), Fin.sum_univ_succ, Equiv.swap_apply_left, hp]; /-> ⊢ … = Pi.single t 1 + ∑ i, Pi.single (σ ((Equiv.swap 0 p) i.succ)) 1 + c -/ abel

def orb (h : Fin 4) (i : Fin 16) (y : V3) : ℝ := ![1, y 0 i, y 1 i, y 2 i] h
def pl : Fin 4 × Fin 4 ≃ Fin 16 := finProdFinEquiv
def DD (y : V3) : ℝ := ∏ s : Fin 4, (Matrix.of fun h k : Fin 4 => orb h (pl (k, s)) y).det
def pm (π : Equiv.Perm (Fin 16)) (y : V3) : V3 := fun d i => y d (π i)
def WS (y : V3) : ℝ := ∑ π, DD (pm π y) ^ 2
lemma perm_ex {n : ℕ} {p : ℕ → ℕ} (h : ∀ x < n, p x < n ∧ ∀ y < x, p y ≠ p x) : ∃ π : Equiv.Perm (Fin n), ∀ i, (π i : ℕ) = p i :=
  ⟨Equiv.ofBijective (fun i => ⟨p i, (h i i.2).1⟩) (Finite.injective_iff_bijective.1 (Injective.of_lt_imp_ne fun i j l e =>
    (h j j.2).2 i l (congrArg Fin.val e))), fun _ => rfl⟩
lemma sum_fun4 {n : ℕ} (f : ℕ → ℕ → ℕ → ℕ → ℝ) : ∑ v : Fin 4 → Fin n, f (v 0) (v 1) (v 2) (v 3) =
    ∑ a ∈ range n, ∑ b ∈ range n, ∑ c ∈ range n, ∑ d ∈ range n, f a b c d := by
  simp only [sum_range, ← Fintype.sum_prod_type']
  --> ⊢ ∑ v, f ↑(v 0) ↑(v 1) ↑(v 2) ↑(v 3) = ∑ x, f ↑x.1 ↑x.2.1 ↑x.2.2.1 ↑x.2.2.2
  exact Fintype.sum_equiv ⟨fun v => (v 0, v 1, v 2, v 3), fun p => ![p.1, p.2.1, p.2.2.1, p.2.2.2], fun v => by ext i; fin_cases i <;> rfl, fun _ => rfl⟩ _ _ fun _ => rfl

lemma WS_eq (F : FactU1) : (∃ k > 0, ∀ y, WS y = k * WW RR 16 0 y) ∧
    ∀ c, ∑ t : Fin 10, uNu t * RR (c + Pi.single t 1) = (16 - (∑ t, c t : ℕ)) * RR c := by
  obtain ⟨ty, -, pe, ix⟩ := F
  --> ty : ∀ h < 4, ∀ k < 4, uType h k < 10 ∧ ∀ d < 3, uExp (uType h k) d = (if h = d + 1 then 1 else 0) + if k = d + 1 then 1 else 0
  --> pe : ∀ r < 24, (∀ h < 4, uPerm r h < 4 ∧ ∀ k < h, uPerm r k ≠ uPerm r h) ∧ ∀ s < r, uPerm s 0 ≠ uPerm r 0 ∨ uPerm s 1 ≠ uPerm r 1 ∨ uPerm s 2 ≠ uPerm r 2
  --> ix : ∀ a < 24, ∀ b < 24, ∀ c < 24, ∀ d < 24, uIdx a b c d < uJ ∧ ∀ t < 10, uN (uIdx a b c d) t = uCount a t + uCount b t + uCount c t + uCount d t
  choose ρ hρ using fun r : Fin 24 => perm_ex (pe r r.2).1
  --> ρ : Fin 24 → Equiv.Perm (Fin 4);  hρ : ∀ (r : Fin 24) (i : Fin 4), ↑((ρ r) i) = uPerm ↑r ↑i
  have bij : Bijective ρ := (Fintype.bijective_iff_injective_and_card ρ).2 ⟨Injective.of_lt_imp_ne fun s r l e => by
    --> s r : Fin 24;  l : s < r;  e : ρ s = ρ r  ⊢ False
    have a := fun i : Fin 4 => (hρ s i).symm.trans (e ▸ hρ r i)
    --> a : ∀ (i : Fin 4), uPerm ↑s ↑i = uPerm ↑r ↑i
    exact ((pe r r.2).2 s l).elim (· (a 0)) (·.elim (· (a 1)) (· (a 2))), by simp [Fintype.card_perm, Nat.factorial]⟩
  have sg : ∀ r : Fin 24, uSign r = ((Equiv.Perm.sign (ρ r) : ℤ) : ℝ) := fun r => by
    --> r : Fin 24  ⊢ uSign ↑r = ↑↑(Equiv.Perm.sign (ρ r))
    simp only [uSign, prod_range, Equiv.Perm.sign_eq_prod_prod_Iio, ← hρ]; push_cast; refine prod_congr rfl fun j _ => ?_
    --> j : Fin 4;  x✝ : j ∈ univ
    --> ⊢ (∏ x, if ↑j ≤ ↑x ∨ ↑((ρ r) x) < ↑((ρ r) j) then 1 else -1) = ∏ i < j, ↑↑(if (ρ r) i < (ρ r) j then 1 else -1)
    rw [← filter_gt_eq_Iio, prod_filter]; refine prod_congr rfl fun i _ => ?_
    --> i : Fin 4;  x✝ : i ∈ univ
    --> ⊢ (if ↑j ≤ ↑i ∨ ↑((ρ r) i) < ↑((ρ r) j) then 1 else -1) = if i < j then … else 1
    split_ifs <;> first | omega | simp
  let T (h k : Fin 4) : Fin 10 := ⟨uType h k, (ty h h.2 k k.2).1⟩
  have hT : ∀ h k (i : Fin 16) y, mt3 (T h k) i y = orb h i y * orb k i y := fun h k i y => by
    --> h k : Fin 4;  i : Fin 16;  y : V3  ⊢ mt3 (↑(T h k)) (↑i) y = orb h i y * orb k i y
    simp only [mt3, T, fun d : Fin 3 => (ty h h.2 k k.2).2 d d.2, pow_add, prod_mul_distrib]
    --> ⊢ ((∏ x, xx (y x) ↑i ^ if ↑h = ↑x + 1 then 1 else 0) * ∏ x, xx (y x) ↑i ^ if ↑k = ↑x + 1 then 1 else 0) = orb h i y * orb k i y
    congr 1; fin_cases h <;> simp [Fin.prod_univ_three, orb]; /-> ⊢ (∏ x, xx (y x) ↑i ^ if ↑k = ↑x + 1 then 1 else 0) = orb k i y -/ fin_cases k <;> simp [Fin.prod_univ_three, orb]
  let n (r : Fin 4 → Fin 24) : Cn := ∑ s, ∑ h, Pi.single (T h (ρ (r s) h)) 1
  have hR : RR = fun c => ∑ r : Fin 4 → Fin 24, (∏ s, uSign (r s)) * Rn (n r) c := by
    ext c; simp only [RR, uCo, ← sum_fun4, sum_mul]; rw [sum_comm]; refine sum_congr rfl fun r _ => ?_
    --> c : Cn;  r : Fin 4 → Fin 24;  x✝ : r ∈ univ
    --> ⊢ ∑ x ∈ range uJ, (if uIdx ↑(r 0) ↑(r 1) ↑(r 2) ↑(r 3) = x then uSign ↑(r 0) * uSign ↑(r 1) * uSign ↑(r 2) * uSign ↑(r 3) else 0) * Rn (fun x_1 => uN x ↑x_1) c = (∏ s, uSign ↑(r s)) * Rn (n r) c
    obtain ⟨a, b⟩ := ix _ (r 0).2 _ (r 1).2 _ (r 2).2 _ (r 3).2
    --> a : uIdx ↑(r 0) ↑(r 1) ↑(r 2) ↑(r 3) < uJ
    --> b : ∀ t < 10, uN (uIdx ↑(r 0) ↑(r 1) ↑(r 2) ↑(r 3)) t = uCount (↑(r 0)) t + uCount (↑(r 1)) t + uCount (↑(r 2)) t + uCount (↑(r 3)) t
    simp only [ite_mul, zero_mul, sum_ite_eq, mem_range, if_pos a, Fin.prod_univ_four]; congr 2; ext t
    --> t : Fin 10  ⊢ uN (uIdx ↑(r 0) ↑(r 1) ↑(r 2) ↑(r 3)) ↑t = n r t
    simp only [b t t.2, n, uCount, sum_range, Finset.sum_apply, Pi.single_apply, Fin.ext_iff, T, hρ, eq_comm (a := t.1)]
    --> ⊢ ((((∑ i, if uType (↑i) (uPerm ↑(r 0) ↑i) = ↑t then 1 else 0) + ∑ i, if uType (↑i) (uPerm ↑(r 1) ↑i) = ↑t then 1 else 0) + ∑ i, if uType (↑i) (uPerm ↑(r 2) ↑i) = ↑t then 1 else 0) + ∑ i, if uType (↑i) (uPerm ↑(r 3) ↑i) = ↑t then 1 else 0) = ∑ x, ∑ x_1, if uType (↑x_1) (uPerm ↑(r x) ↑x_1) = ↑t then 1 else 0
    rw [Fin.sum_univ_four fun s => ∑ h : Fin 4, _]
  have det : ∀ a : Fin 4 → Fin 4 → ℝ, (Matrix.of a).det ^ 2 = ∑ r : Fin 24, uSign r * ∑ π : Equiv.Perm (Fin 4), ∏ k, a (π k) k * a (ρ r (π k)) k := by
    intro a; simp only [sg]
    --> a : Fin 4 → Fin 4 → ℝ
    --> ⊢ (Matrix.of a).det ^ 2 = ∑ x, ↑↑(Equiv.Perm.sign (ρ x)) * ∑ π, ∏ k, a (π k) k * a ((ρ x) (π k)) k
    rw [bij.sum_comp fun ρ => ((Equiv.Perm.sign ρ : ℤ) : ℝ) * ∑ π : Equiv.Perm (Fin 4), ∏ k, a (π k) k * a (ρ (π k)) k, sq, Matrix.det_apply', sum_mul_sum]
    --> ⊢ ∑ i, ∑ j, (↑↑(Equiv.Perm.sign i) * ∏ i_1, Matrix.of a (i i_1) i_1) * (↑↑(Equiv.Perm.sign j) * ∏ i, Matrix.of a (j i) i) = ∑ i, ↑↑(Equiv.Perm.sign i) * ∑ π, ∏ k, a (π k) k * a (i (π k)) k
    simp only [mul_sum]; conv_rhs => rw [sum_comm]
    --> ⊢ … = ∑ y, ∑ x, ↑↑(Equiv.Perm.sign x) * ∏ k, a (y k) k * a (x (y k)) k
    refine sum_congr rfl fun π _ => ?_
    --> π : Equiv.Perm (Fin 4);  x✝ : π ∈ univ
    --> ⊢ ∑ j, (↑↑(Equiv.Perm.sign π) * ∏ i, Matrix.of a (π i) i) * … = ∑ x, ↑↑(Equiv.Perm.sign x) * ∏ k, a (π k) k * a (x (π k)) k
    rw [← Equiv.sum_comp (Equiv.mulRight π)]; refine sum_congr rfl fun τ _ => ?_
    --> τ : Equiv.Perm (Fin 4);  x✝ : τ ∈ univ
    --> ⊢ … * (↑↑(Equiv.Perm.sign ((Equiv.mulRight π) τ)) * ∏ i, Matrix.of a (((Equiv.mulRight π) τ) i) i) = ↑↑(Equiv.Perm.sign τ) * ∏ k, a (π k) k * a (τ (π k)) k
    rcases Int.units_eq_one_or (Equiv.Perm.sign π) with e | e <;> simp [e, prod_mul_distrib] <;> ring
  refine ⟨⟨Fintype.card (Fin 4 → Equiv.Perm (Fin 4)), Nat.cast_pos.2 Fintype.card_pos, fun y => ?_⟩, fun c => ?_⟩
  --> y : V3  ⊢ WS y = ↑(Fintype.card (Fin 4 → Equiv.Perm (Fin 4))) * WW RR 16 0 y
  · simp only [WS, DD, ← prod_pow, det, Fintype.prod_sum, hR, WW_sum]; rw [sum_comm, mul_sum]; refine sum_congr rfl fun r _ => ?_
    --> r : Fin 4 → Fin 24;  x✝ : r ∈ univ
    --> ⊢ ∑ x, ∏ i, uSign ↑(r i) * ∑ π, ∏ k, orb (π k) (pl (k, i)) (pm x y) * orb ((ρ (r i)) (π k)) (pl (k, i)) (pm x y) = … * ((∏ s, uSign ↑(r s)) * WW (Rn (n r)) 16 0 y)
    simp only [← hT, prod_mul_distrib, ← mul_sum, Fintype.prod_sum]; rw [mul_left_comm, sum_comm, ← card_univ, ← nsmul_eq_mul, ← sum_const]
    --> ⊢ (∏ x, uSign ↑(r x)) * ∑ y_1, ∑ x, ∏ i, ∏ x_1, mt3 (↑(T ((y_1 i) x_1) ((ρ (r i)) ((y_1 i) x_1)))) (↑(pl (x_1, i))) (pm x y) = (∏ x, uSign ↑(r x)) * ∑ _x, WW (Rn (n r)) 16 0 y
    refine congrArg _ (sum_congr rfl fun p _ => ?_)
    --> p : Fin 4 → Equiv.Perm (Fin 4);  x✝ : p ∈ univ
    --> ⊢ ∑ x, ∏ i, ∏ x_1, mt3 (↑(T ((p i) x_1) ((ρ (r i)) ((p i) x_1)))) (↑(pl (x_1, i))) (pm x y) = WW (Rn (n r)) 16 0 y
    rw [WW_perm _ y 16 (fun i => T (p (pl.symm i).2 (pl.symm i).1) (ρ (r (pl.symm i).2) (p (pl.symm i).2 (pl.symm i).1)))]
    --> ⊢ … = (∏ t, ↑((n r t).descFactorial (0 t))) * ∑ π, ∏ i, mt3 (↑(T ((p (pl.symm (π i)).2) (pl.symm (π i)).1) ((ρ (r (pl.symm (π i)).2)) ((p (pl.symm (π i)).2) (pl.symm (π i)).1)))) (16 - 1 - ↑i) y
    · simp only [Pi.zero_apply, Nat.descFactorial_zero, Nat.cast_one, prod_const_one, one_mul]
      --> ⊢ ∑ x, ∏ i, ∏ x_1, mt3 (↑(T ((p i) x_1) ((ρ (r i)) ((p i) x_1)))) (↑(pl (x_1, i))) (pm x y) = ∑ π, ∏ i, mt3 (↑(T ((p (pl.symm (π i)).2) (pl.symm (π i)).1) ((ρ (r (pl.symm (π i)).2)) ((p (pl.symm (π i)).2) (pl.symm (π i)).1)))) (16 - 1 - ↑i) y
      refine Fintype.sum_equiv ((Equiv.inv _).trans (Equiv.mulRight Fin.revPerm)) _ _ fun π => ?_
      --> π : Equiv.Perm (Fin 16)  ⊢ (long)
      rw [← Fintype.prod_prod_type_right']
      refine Fintype.prod_equiv (pl.trans (π.trans Fin.revPerm)) _ _ fun q => ?_
      --> q : Fin 4 × Fin 4  ⊢ (long)
      have : ∀ i : Fin 16, 16 - 1 - (i.rev : ℕ) = i := fun i => by simp; /-> i : Fin 16  ⊢ 15 - (15 - ↑i) = ↑i -/ omega
      simp only [Equiv.trans_apply, Fin.revPerm_apply, this, mt3, xx_val]; simp [pm]
    --> ⊢ ∑ i, Pi.single (T ((p (pl.symm i).2) (pl.symm i).1) ((ρ (r (pl.symm i).2)) ((p (pl.symm i).2) (pl.symm i).1))) 1 + 0 = n r
    · rw [add_zero, ← pl.sum_comp, Fintype.sum_prod_type_right]; simp only [Equiv.symm_apply_apply]
      --> ⊢ ∑ x, ∑ x_1, Pi.single (T ((p x) x_1) ((ρ (r x)) ((p x) x_1))) 1 = n r
      exact sum_congr rfl fun s _ => Equiv.sum_comp (p s) fun h => (Pi.single (T h (ρ (r s) h)) 1 : Cn)
  --> c : Cn
  · simp only [hR, mul_sum]; rw [sum_comm]; refine sum_congr rfl fun r _ => ?_
    --> r : Fin 4 → Fin 24;  x✝ : r ∈ univ
    --> ⊢ ∑ x, uNu ↑x * ((∏ s, uSign ↑(r s)) * Rn (n r) (c + Pi.single x 1)) = (16 - ↑(∑ t, c t)) * ((∏ s, uSign ↑(r s)) * Rn (n r) c)
    have : ∑ t, n r t = 16 := by
      simp only [n, Finset.sum_apply]; rw [sum_comm, sum_congr rfl fun _ _ => sum_comm]; /-> ⊢ ∑ x, ∑ y, ∑ x_1, Pi.single (T y ((ρ (r x)) y)) 1 x_1 = 16 -/ simp
    simp only [mul_left_comm (uNu _), Rn_step, ← mul_sum, ← sum_mul, sum_sub_distrib, ← Nat.cast_sum, this]; push_cast; /-> ⊢ (∏ s, uSign ↑(r s)) * ((16 - ∑ x, ↑(c x)) * Rn (n r) c) = (16 - ∑ x, ↑(c x)) * ((∏ s, uSign ↑(r s)) * Rn (n r) c) -/ ring

lemma WS_idle (ht : 0 < uT) (F : FactU1) : ∃ k > 0, ∀ v ≤ 16, ∀ f, TT f → Dep v f →
    E3 (fun y => WS y * f y) = k * ((16 - v).factorial * E3 fun y => WW RR v 0 y * f y) := by
  obtain ⟨⟨k, k0, h⟩, eu⟩ := WS_eq F
  --> eu : ∀ (c : Cn), ∑ t, uNu ↑t * RR (c + Pi.single t 1) = (16 - ↑(∑ t, c t)) * RR c;  k : ℝ;  k0 : k > 0
  --> h : ∀ (y : V3), WS y = k * WW RR 16 0 y
  refine ⟨k, k0, fun v hv f tf => ?_⟩
  --> v : ℕ;  hv : v ≤ 16;  f : V3 → ℝ;  tf : TT f
  induction hv using Nat.decreasingInduction with
  --> ⊢ Dep 16 f → (E3 fun y => WS y * f y) = k * (↑(16 - 16).factorial * E3 fun y => WW RR 16 0 y * f y)
  | self => intro _; /-> a✝ : Dep 16 f -/ simp [h, mul_assoc, E3_mul]
  | of_succ v hv ih =>
    --> hv : v < 16
    --> ih : Dep (v + 1) f → (E3 fun y => WS y * f y) = k * (↑(16 - (v + 1)).factorial * E3 fun y => WW RR (v + 1) 0 y * f y)
    intro dp
    --> dp : Dep v f
    rw [ih fun y z e => dp y z fun d i hi => e d i (by omega), show 16 - v = 16 - (v + 1) + 1 by omega, Nat.factorial_succ]
    --> ⊢ k * (↑(16 - (v + 1)).factorial * E3 fun y => WW RR (v + 1) 0 y * f y) = k * (↑((16 - (v + 1) + 1) * (16 - (v + 1)).factorial) * E3 fun y => WW RR v 0 y * f y)
    have t := fun c => (WW_tt RR v c).1.mul tf
    --> t : ∀ (c : Cn), TT fun x => WW RR v c x * f x
    simp only [WW, sum_mul, mul_assoc]
    --> ⊢ k * (↑(16 - (v + 1)).factorial * E3 fun y => ∑ x, mt3 (↑x) v y * (WW RR v (0 + Pi.single x 1) y * f y)) = …
    rw [E3_sum ht _ fun _ => (tt_mt3 _ _).mul (t _), sum_congr rfl fun (s : Fin 10) _ => E3_idle ht (F.2.1 s s.2) hv (t _)
      fun y z e => congrArg₂ (· * ·) ((WW_tt RR v _).2 y z e) (dp y z e)]
    --> ⊢ k * (↑(16 - (v + 1)).factorial * ∑ s, uNu ↑s * E3 fun x => WW RR v (0 + Pi.single s 1) x * f x) = …
    simp only [← E3_mul (uNu _)]; rw [← E3_sum ht _ fun _ => (TT.const _).mul (t _)]
    --> ⊢ k * (↑(16 - (v + 1)).factorial * E3 fun y => ∑ i, uNu ↑i * (WW RR v (0 + Pi.single i 1) y * f y)) = …
    simp only [← mul_assoc (uNu _), ← sum_mul, WW_euler eu, mul_assoc (16 - (v:ℝ) - _), E3_mul]
    --> ⊢ k * (↑(16 - (v + 1)).factorial * ((16 - ↑v - ↑(∑ t, 0 t)) * E3 fun y => WW RR v 0 y * f y)) = …
    simp only [Nat.cast_mul, Nat.cast_add, Nat.cast_sub (show v + 1 ≤ 16 from hv)]; simp; left; /-> ⊢ ↑(15 - v).factorial * ((16 - ↑v) * E3 fun y => WW RR v 0 y * f y) = (16 - (↑v + 1) + 1) * ↑(15 - v).factorial * E3 fun y => WW RR v 0 y * f y -/ ring

end Wick
end HP
end
/-! The upper bound: a trial function of sixteen nucleons. -/
noncomputable section
namespace HP
section Upper
open Finset MeasureTheory Function Numerics

def mv (v m n : ℕ) (y : V1) : ℝ := mono (m - v) n fun i => xx y (v + i)
lemma mv_step {v m e : ℕ} (h : v < m) (he : e < 3) (n : ℕ) (y : V1) : mv v m (3 * n + e) y = mv (v + 1) m n y * xx y v ^ e := by
  rw [mv, show m - v = m - (v + 1) + 1 by omega, mono_succ, show (3 * n + e) / 3 = n by omega, show (3 * n + e) % 3 = e by omega]
  --> ⊢ (mono (m - (v + 1)) n fun v_1 => xx y (v + (v_1 + 1))) * xx y (v + 0) ^ e = mv (v + 1) m n y * xx y v ^ e
  simp only [mv, add_assoc, add_comm 1, add_zero]
lemma mono_top {m n : ℕ} (h : n < 3 ^ m) {e : ℕ} (he : e < 3) (k : ℕ) (x : ℕ → ℝ) : mono (k + 1 + m) (n + e * 3 ^ m) x = mono m n x * x m ^ e := by
  induction m generalizing n x with
  --> h : n < 3 ^ 0  ⊢ mono (k + 1 + 0) (n + e * 3 ^ 0) x = mono 0 n x * x 0 ^ e
  | zero => obtain rfl : n = 0 := by omega
            --> ⊢ mono (k + 1 + 0) (0 + e * 3 ^ 0) x = mono 0 0 x * x 0 ^ e
            rw [add_zero, mono_succ]; /-> ⊢ (mono k ((0 + e * 3 ^ 0) / 3) fun v => x (v + 1)) * x 0 ^ ((0 + e * 3 ^ 0) % 3) = mono 0 0 x * x 0 ^ e -/ simp [Nat.div_eq_of_lt he, Nat.mod_eq_of_lt he, mono, dig]
  | succ m ih =>
    --> ih : ∀ {n : ℕ}, n < 3 ^ m → ∀ (x : ℕ → ℝ), mono (k + 1 + m) (n + e * 3 ^ m) x = mono m n x * x m ^ e
    --> h : n < 3 ^ (m + 1)
    --> ⊢ mono (k + 1 + (m + 1)) (n + e * 3 ^ (m + 1)) x = mono (m + 1) n x * x (m + 1) ^ e
    rw [← add_assoc, mono_succ, mono_succ m, pow_succ, ← mul_assoc, Nat.add_mul_div_right _ _ three_pos, Nat.add_mul_mod_self_right, ih (by omega)]; /-> ⊢ (mono m (n / 3) fun v => x (v + 1)) * x (m + 1) ^ e * x 0 ^ (n % 3) = (mono m (n / 3) fun v => x (v + 1)) * x 0 ^ (n % 3) * x (m + 1) ^ e -/ ring
lemma mono_neg {m n : ℕ} (h : n < 3 ^ m) (x : ℕ → ℝ) : mono m n (fun i => -x i) = (-1) ^ n * mono m n x := by
  induction m generalizing n x with
  --> h : n < 3 ^ 0  ⊢ (mono 0 n fun i => -x i) = (-1) ^ n * mono 0 n x
  | zero => simp [mono, show n = 0 by omega]
  | succ m ih =>
    --> ih : ∀ {n : ℕ}, n < 3 ^ m → ∀ (x : ℕ → ℝ), (mono m n fun i => -x i) = (-1) ^ n * mono m n x
    --> h : n < 3 ^ (m + 1)  ⊢ (mono (m + 1) n fun i => -x i) = (-1) ^ n * mono (m + 1) n x
    rw [mono_succ, mono_succ, ih (by omega), neg_pow (x 0), show (-1 : ℝ) ^ n = (-1) ^ (3 * (n / 3) + n % 3) by rw [Nat.div_add_mod], pow_add, pow_mul]
    --> ⊢ ((-1) ^ (n / 3) * mono m (n / 3) fun v => x (v + 1)) * ((-1) ^ (n % 3) * x 0 ^ (n % 3)) = ((-1) ^ 3) ^ (n / 3) * (-1) ^ (n % 3) * ((mono m (n / 3) fun v => x (v + 1)) * x 0 ^ (n % 3))
    norm_num; /-> ⊢ … = (-1) ^ (n / 3) * (-1) ^ (n % 3) * … -/ ring
def r2 (i j : Fin 16) (y : V3) : ℝ := ∑ d, (y d i - y d j) ^ 2
lemma tt_r2 (i j : Fin 16) : TT (r2 i j) := .sum _ fun d => ((tt_y d i).sub (tt_y d j)).pow 2
lemma r2_nn (i j y) : 0 ≤ r2 i j y := by unfold r2; /-> ⊢ 0 ≤ ∑ d, (y d i - y d j) ^ 2 -/ positivity
lemma r2_comm (i j y) : r2 i j y = r2 j i y := sum_congr rfl fun _ _ => by ring
def eg' (g s e : ℕ) : Fin 16 := Fin.ofNat 16 (uEdge g s e)
def pv (s : ℝ) : ℝ := uV 0 + uV 1 * Real.exp (-(1 / 0.82 ^ 2) * s) + uV 2 * Real.exp (-(1 / 1.6 ^ 2) * s)
def ins (o : ℕ) (s : ℝ) : ℝ := if o = 0 then pv s else s
lemma tt_ins (o : ℕ) (i j : Fin 16) : TT fun y => ins o (r2 i j y) := by
  have := fun (c : ℝ) (h : 0 ≤ c) => TT.nexp ((tt_r2 i j).cont.const_mul (-c)) fun y => by nlinarith [r2_nn i j y]
  --> this : ∀ (c : ℝ), 0 ≤ c → TT fun x => Real.exp (-c * r2 i j x)
  unfold ins; split_ifs
  --> h✝ : o = 0  ⊢ TT fun y => pv (r2 i j y)
  exacts [((TT.const _).add ((TT.const _).mul (this _ (by positivity)))).add ((TT.const _).mul (this _ (by positivity))), tt_r2 i j]
def gw (g o : ℕ) (y : V3) : ℝ := Real.exp (-∑ s ∈ range 4, uWeight g s / 1024 * r2 (eg' g s 0) (eg' g s 1) y) * ins o (r2 (eg' g 4 0) (eg' g 4 1) y)

set_option maxHeartbeats 1000000 in
lemma graph_val (F0 : FactU0) (F1 : FactU1) : ∃ k > 0, ∀ g < uG, ∀ o, E3 (fun y => WS y * gw g o y) = k * uVal g o := by
  have ht := F0.1
  --> ht : 0 < uT
  obtain ⟨k, k0, H⟩ := WS_idle ht F1
  --> k : ℝ;  k0 : k > 0
  --> H : ∀ v ≤ 16, ∀ (f : V3 → ℝ), TT f → Dep v f → (E3 fun y => WS y * f y) = k * (↑(16 - v).factorial * E3 fun y => WW RR v 0 y * f y)
  have z0 : 0 < ∫ y, G1 y := integral_exp_pos (by simpa [G1] using (TT.const 1).int (G1_nice ht))
  refine ⟨k * (∫ y, G1 y) ^ 3, by positivity, fun g hg o => ?_⟩
  --> g : ℕ;  hg : g < uG;  o : ℕ  ⊢ (E3 fun y => WS y * gw g o y) = k * (∫ (y : V1), G1 y) ^ 3 * uVal g o
  obtain ⟨m1, ed, -, cut⟩ := F0.2.2 g hg
  --> m1 : uM g ≤ 10;  ed : ∀ s < 5, ∀ e < 2, uEdge g s e < uM g
  --> cut : ∀ v < uM g + 1, uCut g v = 0 ∨ v ≤ uEdge g 4 0 ∧ ∀ s < 5, v ≤ uEdge g s 0 ∧ v ≤ uEdge g s 1 ∨ uEdge g s 0 < v ∧ uEdge g s 1 < v
  have tg : TT (gw g o) := (TT.nexp (by unfold r2; fun_prop) fun y => neg_nonpos.2 (by unfold r2; positivity)).mul (tt_ins _ _ _)
  let I (u e n : ℕ) (y : V1) := mv 0 (uM g) n y * (xx y (uEdge g 4 0) - xx y (uEdge g 4 1)) ^ e * wg g u 5 (xx y)
  have tm : ∀ v n, TT (mv v (uM g) n) := fun v n => TT.prod (range (uM g - v)) fun i => (tt_id.pi (Fin.ofNat 16 (v + i))).pow (dig n i)
  have tI : ∀ u e n, TT (I u e n) := fun u e n => ((tm _ _).mul (((tt_id.pi _).sub (tt_id.pi _)).pow _)).mul
    (.prod _ fun s => .nexp (by unfold xx; fun_prop) fun y => mul_nonpos_of_nonpos_of_nonneg (neg_nonpos.2 (uB_nn _ _ _)) (sq_nonneg _))
  have hI : ∀ u < 3, ∀ e, e = 0 ∨ e = 2 ∧ u = 0 → ∀ n < 3 ^ uM g, ∫ y, I u e n y * G1 y = (∫ y, G1 y) * uW (uOff (3 * g + u) + (n + e * 3 ^ uM g)) := by
    intro u hu e he n hn
    --> u : ℕ;  hu : u < 3;  e : ℕ;  he : e = 0 ∨ e = 2 ∧ u = 0;  n : ℕ;  hn : n < 3 ^ uM g
    rw [wick F0 hg hu _ (by rcases he with rfl | ⟨rfl, rfl⟩ <;> split_ifs <;> simp only [add_zero, pow_succ] <;> omega), show 11 = 10 - uM g + 1 + uM g by omega]
    --> ⊢ ∫ (y : V1), I u e n y * G1 y = ∫ (y : V1), mono (10 - uM g + 1 + uM g) (n + e * 3 ^ uM g) (fm g (xx y)) * wg g u 5 (xx y) * G1 y
    simp only [mono_top hn (show e < 3 by omega), I]; congr 1; ext y; congr 3
    --> y : V1  ⊢ mv 0 (uM g) n y = mono (uM g) n (fm g (xx y))
    · simp only [mv, mono, Nat.sub_zero]; /-> ⊢ ∏ x ∈ range (uM g), xx y (0 + x) ^ dig n x = ∏ v ∈ range (uM g), fm g (xx y) v ^ dig n v -/ exact prod_congr rfl fun v hv => by simp [fm, show v < uM g from mem_range.1 hv]
    --> y : V1  ⊢ (xx y (uEdge g 4 0) - xx y (uEdge g 4 1)) ^ e = fm g (xx y) (uM g) ^ e
    · simp [fm]
  let S (v a b c : ℕ) (n : Cn) := E3 fun y => WW RR v n y * (mv v (uM g) a (y 0) * mv v (uM g) b (y 1) * mv v (uM g) c (y 2) * gw g o y)
  have prune : ∀ v ≤ uM g, ∀ a < 3 ^ (uM g - v), ∀ b < 3 ^ (uM g - v), ∀ c < 3 ^ (uM g - v), ∀ n,
      uCut g v ≠ 0 ∧ (a % 2 = 1 ∨ b % 2 = 1 ∨ c % 2 = 1) → S v a b c n = 0 := by
    rintro v hv a ha b hb c hc n ⟨h, odd⟩
    --> v : ℕ;  hv : v ≤ uM g;  a : ℕ;  ha : a < 3 ^ (uM g - v);  b : ℕ;  hb : b < 3 ^ (uM g - v);  c : ℕ
    --> hc : c < 3 ^ (uM g - v);  n : Cn;  h : uCut g v ≠ 0;  odd : a % 2 = 1 ∨ b % 2 = 1 ∨ c % 2 = 1
    have sides := ((cut v (by omega)).resolve_left h).2
    --> sides : ∀ s < 5, v ≤ uEdge g s 0 ∧ v ≤ uEdge g s 1 ∨ uEdge g s 0 < v ∧ uEdge g s 1 < v
    have : ∀ σ : Fin 3 → ℝ, (∀ d, σ d = 1 ∨ σ d = -1) → S v a b c n = σ 0 ^ a * σ 1 ^ b * σ 2 ^ c * S v a b c n := by
      intro σ hσ
      --> σ : Fin 3 → ℝ;  hσ : ∀ (d : Fin 3), σ d = 1 ∨ σ d = -1
      let L : V3 →L[ℝ] V3 := ContinuousLinearMap.mul ℝ V3 fun d i => if v ≤ i then σ d else 1
      have hL : ∀ y d i, L y d i = (if v ≤ i then σ d else 1) * y d i := fun _ _ _ => rfl
      clear_value L
      have e1 : ∀ y, G3 (L y) = G3 y := fun y => prod_congr rfl fun d _ => by
        --> y : V3;  d : Fin 3;  x✝ : d ∈ univ  ⊢ G1 (L y d) = G1 (y d)
        simp only [G1, dotProduct, hL]; congr 3; refine sum_congr rfl fun i _ => ?_; /-> i : Fin 16;  x✝ : i ∈ univ  ⊢ (if v ≤ ↑i then σ d else 1) * y d i * ((if v ≤ ↑i then σ d else 1) * y d i) = y d i * y d i -/ rcases hσ d with e | e <;> split_ifs <;> simp [e]
      have e2 : ∀ y, WW RR v n (L y) = WW RR v n y := fun y => (WW_tt _ _ _).2 _ _ fun d i hi => by
        --> y : V3;  d : Fin 3;  i : ℕ;  hi : i < v  ⊢ xx (L y d) i = xx (y d) i
        rw [xx, hL, if_neg (by simp; omega), one_mul]; /-> ⊢ y d (Fin.ofNat 16 i) = xx (y d) i -/ rfl
      have e3 : ∀ y, ∀ s < 5, r2 (eg' g s 0) (eg' g s 1) (L y) = r2 (eg' g s 0) (eg' g s 1) y := fun y s hs => sum_congr rfl fun d _ => by
        --> y : V3;  s : ℕ;  hs : s < 5;  d : Fin 3;  x✝ : d ∈ univ
        --> ⊢ (L y d (eg' g s 0) - L y d (eg' g s 1)) ^ 2 = (y d (eg' g s 0) - y d (eg' g s 1)) ^ 2
        have := sides s hs; have := ed s hs 0 (by omega); have := ed s hs 1 (by omega)
        --> this✝¹ : v ≤ uEdge g s 0 ∧ v ≤ uEdge g s 1 ∨ uEdge g s 0 < v ∧ uEdge g s 1 < v
        --> this✝ : uEdge g s 0 < uM g;  this : uEdge g s 1 < uM g
        simp only [hL, eg', Fin.val_ofNat]; /-> ⊢ ((if v ≤ uEdge g s 0 % 16 then σ d else 1) * y d (Fin.ofNat 16 (uEdge g s 0)) - (if v ≤ uEdge g s 1 % 16 then σ d else 1) * y d (Fin.ofNat 16 (uEdge g s 1))) ^ 2 = (y d (Fin.ofNat 16 (uEdge g s 0)) - y d (Fin.ofNat 16 (uEdge g s 1))) ^ 2 -/ rcases hσ d with e | e <;> rw [e] <;> split_ifs <;> first | omega | ring
      have e4 : ∀ y d, ∀ a < 3 ^ (uM g - v), mv v (uM g) a (L y d) = σ d ^ a * mv v (uM g) a (y d) := fun y d a ha => by
        --> ha✝ : a✝ < 3 ^ (uM g - v);  odd : a✝ % 2 = 1 ∨ b % 2 = 1 ∨ c % 2 = 1;  y : V3;  d : Fin 3
        --> ⊢ mv v (uM g) a (L y d) = σ d ^ a * mv v (uM g) a (y d)
        trans mono (uM g - v) a fun i => σ d * xx (y d) (v + i)
        --> ⊢ mv v (uM g) a (L y d) = mono (uM g - v) a fun i => σ d * xx (y d) (v + i)
        · simp only [mv, mono]; refine prod_congr rfl fun i hi => ?_; have := mem_range.1 hi; simp only [xx, hL]; /-> i : ℕ;  hi : i ∈ range (uM g - v);  this : i < uM g - v  ⊢ ((if v ≤ ↑(Fin.ofNat 16 (v + i)) then σ d else 1) * y d (Fin.ofNat 16 (v + i))) ^ dig a i = (σ d * y d (Fin.ofNat 16 (v + i))) ^ dig a i -/ rw [if_pos (by rw [Fin.val_ofNat]; /-> ⊢ v ≤ (v + i) % 16 -/ omega)]
        --> ⊢ (mono (uM g - v) a fun i => σ d * xx (y d) (v + i)) = σ d ^ a * mv v (uM g) a (y d)
        · rcases hσ d with e | e <;> simp [e, mv, mono_neg ha]
      simp only [S, ← E3_mul]; rw [E3, ← invol_int L fun y => by ext d i; rw [hL, hL]; /-> y : V3;  d : Fin 3;  i : Fin 16  ⊢ (if v ≤ ↑i then σ d else 1) * ((if v ≤ ↑i then σ d else 1) * y d i) = y d i -/ rcases hσ d with e | e <;> split_ifs <;> simp [e]]
      --> ⊢ ∫ (x : V3), WW RR v n (L x) * (mv v (uM g) a (L x 0) * mv v (uM g) b (L x 1) * mv v (uM g) c (L x 2) * gw g o (L x)) * G3 (L x) = E3 fun y => σ 0 ^ a * σ 1 ^ b * σ 2 ^ c * (WW RR v n y * (mv v (uM g) a (y 0) * mv v (uM g) b (y 1) * mv v (uM g) c (y 2) * gw g o y))
      refine integral_congr_ae (.of_forall fun y => ?_)
      --> y : V3  ⊢ (fun x => …) y = (fun y => (fun y => …) y * G3 y) y
      simp (disch := omega) only [e1, e2, gw, sum_range_succ, e3, e4, sum_range_zero]; ring
    rcases odd with e | e | e
    --> e : a % 2 = 1
    · have := this ![-1, 1, 1] (by simp [Fin.forall_fin_succ]); simp [(Nat.odd_iff.2 e).neg_one_pow] at this; /-> this : S v a b c n = -S v a b c n -/ linarith
    --> e : b % 2 = 1
    · have := this ![1, -1, 1] (by simp [Fin.forall_fin_succ]); simp [(Nat.odd_iff.2 e).neg_one_pow] at this; linarith
    --> e : c % 2 = 1
    · have := this ![1, 1, -1] (by simp [Fin.forall_fin_succ]); simp [(Nat.odd_iff.2 e).neg_one_pow] at this; linarith
  have main : ∀ v ≤ uM g, ∀ a < 3 ^ (uM g - v), ∀ b < 3 ^ (uM g - v), ∀ c < 3 ^ (uM g - v), ∀ n : Cn, (∀ t, n t + v < 17) →
      S v a b c n = (∫ y, G1 y) ^ 3 * uRec v g o a b c (∑ t, n t * 17 ^ (t : ℕ)) := by
    intro v; induction v using Nat.strong_induction_on with | _ v ih
    --> v : ℕ
    --> ih : ∀ m < v, m ≤ uM g → ∀ a < 3 ^ (uM g - m), ∀ b < 3 ^ (uM g - m), ∀ c < 3 ^ (uM g - m), ∀ (n : Cn), (∀ (t : Fin 10), n t + m < 17) → S m a b c n = (∫ (y : V1), G1 y) ^ 3 * uRec m g o a b c (∑ t, n t * 17 ^ ↑t)
    --> ⊢ v ≤ uM g → …
    intro hv a ha b hb c hc n hn
    --> hv : v ≤ uM g;  a : ℕ;  ha : a < 3 ^ (uM g - v);  b : ℕ;  hb : b < 3 ^ (uM g - v);  c : ℕ
    --> hc : c < 3 ^ (uM g - v);  n : Cn;  hn : ∀ (t : Fin 10), n t + v < 17
    rw [uRec]; split_ifs with p z
    --> p : uCut g v ≠ 0 ∧ (a % 2 = 1 ∨ b % 2 = 1 ∨ c % 2 = 1)  ⊢ S v a b c n = (∫ (y : V1), G1 y) ^ 3 * 0
    · rw [prune v hv a ha b hb c hc n p, mul_zero]
    --> p : ¬(uCut g v ≠ 0 ∧ (a % 2 = 1 ∨ b % 2 = 1 ∨ c % 2 = 1));  z : v = 0
    --> ⊢ S v a b c n = (∫ (y : V1), G1 y) ^ 3 * (uLam (∑ t, n t * 17 ^ ↑t) * uLeaf g o a b c)
    · subst z
      --> ih : ∀ m < 0, m ≤ uM g → ∀ a < 3 ^ (uM g - m), ∀ b < 3 ^ (uM g - m), ∀ c < 3 ^ (uM g - m), ∀ (n : Cn), (∀ (t : Fin 10), n t + m < 17) → S m a b c n = (∫ (y : V1), G1 y) ^ 3 * uRec m g o a b c (∑ t, n t * 17 ^ ↑t)
      --> hv : 0 ≤ uM g;  ha : a < 3 ^ (uM g - 0);  hb : b < 3 ^ (uM g - 0);  hc : c < 3 ^ (uM g - 0)
      --> hn : ∀ (t : Fin 10), n t + 0 < 17;  p : ¬(uCut g 0 ≠ 0 ∧ (a % 2 = 1 ∨ b % 2 = 1 ∨ c % 2 = 1))
      --> ⊢ S 0 a b c n = (∫ (y : V1), G1 y) ^ 3 * (uLam (∑ t, n t * 17 ^ ↑t) * uLeaf g o a b c)
      have e : uLam (∑ t, n t * 17 ^ (t : ℕ)) = RR n := by
        rw [show ∀ k, uLam k = uLam0 k from fun k => by simp only [uLam, uLamT]; split_ifs with e; rw [e]; /-> k0 : k✝ > 0;  H : ∀ v ≤ 16, ∀ (f : V3 → ℝ), TT f → Dep v f → (E3 fun y => WS y * f y) = k✝ * …;  k : ℕ;  e : ¬uKey (uHash 0 (k % 1419857) + uHash 1 (k / 1419857)) = k  ⊢ uLam0 k = uLam0 k -/ rfl]
        --> ⊢ uLam0 (∑ t, n t * 17 ^ ↑t) = RR n
        refine sum_congr rfl fun j _ => congrArg _ ((prod_range _).trans (prod_congr rfl fun t _ => congrArg _ ?_))
        --> j : ℕ;  x✝¹ : j ∈ range uJ;  t : Fin 10;  x✝ : t ∈ univ  ⊢ (∑ t, n t * 17 ^ ↑t) / 17 ^ ↑t % 17 = n t
        exact congrArg Fin.val (congrFun (finFunctionFinEquiv.symm_apply_apply fun t => (⟨n t, hn t⟩ : Fin 17)) t)
      simp only [e, S, WW, E3_mul]; rw [mul_left_comm]; congr 1
      --> ⊢ (E3 fun y => mv 0 (uM g) a (y 0) * mv 0 (uM g) b (y 1) * mv 0 (uM g) c (y 2) * gw g o y) = (∫ (y : V1), G1 y) ^ 3 * uLeaf g o a b c
      have t3 := fun u e f h => (((tI u e a).pi (0 : Fin 3)).mul ((tI u f b).pi 1)).mul ((tI u h c).pi 2)
      --> t3 : ∀ (u e f h : ℕ), TT fun x => I u e a (x 0) * I u f b (x 1) * I u h c (x 2)
      have w : ∀ u (y : V3), wg g u 5 (xx (y 0)) * wg g u 5 (xx (y 1)) * wg g u 5 (xx (y 2)) =
          Real.exp (-∑ s ∈ range 4, uWeight g s / 1024 * r2 (eg' g s 0) (eg' g s 1) y) * Real.exp (-uB g u 4 * r2 (eg' g 4 0) (eg' g 4 1) y) := fun u y => by
        --> u : ℕ;  y : V3
        --> ⊢ wg g u 5 (xx (y 0)) * wg g u 5 (xx (y 1)) * wg g u 5 (xx (y 2)) = Real.exp (-∑ s ∈ range 4, ↑(uWeight g s) / 1024 * r2 (eg' g s 0) (eg' g s 1) y) * Real.exp (-uB g u 4 * r2 (eg' g 4 0) (eg' g 4 1) y)
        simp only [wg, ← Real.exp_sum, ← Real.exp_add]; congr 1
        --> ⊢ ∑ x ∈ range 5, -uB g u x * (xx (y 0) (uEdge g x 0) - xx (y 0) (uEdge g x 1)) ^ 2 + ∑ x ∈ range 5, -uB g u x * (xx (y 1) (uEdge g x 0) - xx (y 1) (uEdge g x 1)) ^ 2 + ∑ x ∈ range 5, -uB g u x * (xx (y 2) (uEdge g x 0) - xx (y 2) (uEdge g x 1)) ^ 2 = -… + -uB g u 4 * r2 (eg' g 4 0) (eg' g 4 1) y
        simp only [sum_range_succ, sum_range_zero, r2, Fin.sum_univ_three, xx, eg', uB, Nat.reduceLT, if_true]; ring
      by_cases z : o = 0
      --> z : o = 0
      · trans E3 fun y => uV 0 * (I 0 0 a (y 0) * I 0 0 b (y 1) * I 0 0 c (y 2)) + uV 1 * (I 1 0 a (y 0) * I 1 0 b (y 1) * I 1 0 c (y 2)) +
          uV 2 * (I 2 0 a (y 0) * I 2 0 b (y 1) * I 2 0 c (y 2))
        --> ⊢ … = E3 fun y => uV 0 * (I 0 0 a (y 0) * I 0 0 b (y 1) * I 0 0 c (y 2)) + uV 1 * (I 1 0 a (y 0) * I 1 0 b (y 1) * I 1 0 c (y 2)) + uV 2 * (I 2 0 a (y 0) * I 2 0 b (y 1) * I 2 0 c (y 2))
        · congr 1; ext y; have w0 := w 0 y; have w1 := w 1 y; have w2 := w 2 y
          --> y : V3
          --> w0 : wg g 0 5 (xx (y 0)) * wg g 0 5 (xx (y 1)) * wg g 0 5 (xx (y 2)) = Real.exp (-∑ s ∈ range 4, ↑(uWeight g s) / 1024 * r2 (eg' g s 0) (eg' g s 1) y) * Real.exp (-uB g 0 4 * r2 (eg' g 4 0) (eg' g 4 1) y)
          --> w1 : wg g 1 5 (xx (y 0)) * wg g 1 5 (xx (y 1)) * wg g 1 5 (xx (y 2)) = Real.exp (-∑ s ∈ range 4, ↑(uWeight g s) / 1024 * r2 (eg' g s 0) (eg' g s 1) y) * Real.exp (-uB g 1 4 * r2 (eg' g 4 0) (eg' g 4 1) y)
          --> w2 : wg g 2 5 (xx (y 0)) * wg g 2 5 (xx (y 1)) * wg g 2 5 (xx (y 2)) = Real.exp (-∑ s ∈ range 4, ↑(uWeight g s) / 1024 * r2 (eg' g s 0) (eg' g s 1) y) * Real.exp (-uB g 2 4 * r2 (eg' g 4 0) (eg' g 4 1) y)
          --> ⊢ mv 0 (uM g) a (y 0) * mv 0 (uM g) b (y 1) * mv 0 (uM g) c (y 2) * gw g o y = uV 0 * (I 0 0 a (y 0) * I 0 0 b (y 1) * I 0 0 c (y 2)) + uV 1 * (I 1 0 a (y 0) * I 1 0 b (y 1) * I 1 0 c (y 2)) + uV 2 * (I 2 0 a (y 0) * I 2 0 b (y 1) * I 2 0 c (y 2))
          simp only [uB, lt_irrefl, if_false, if_true, one_ne_zero, OfNat.ofNat_ne_zero, OfNat.ofNat_ne_one, neg_zero, zero_mul, Real.exp_zero] at w0 w1 w2
          --> w0 : wg g 0 5 (xx (y 0)) * wg g 0 5 (xx (y 1)) * wg g 0 5 (xx (y 2)) = Real.exp (-∑ s ∈ range 4, ↑(uWeight g s) / 1024 * r2 (eg' g s 0) (eg' g s 1) y) * 1
          --> w1 : … = … * Real.exp (-(1 / 0.82 ^ 2) * r2 (eg' g 4 0) (eg' g 4 1) y)
          --> w2 : … = … * Real.exp (-(1 / 1.6 ^ 2) * r2 (eg' g 4 0) (eg' g 4 1) y)
          simp only [I, gw, ins, if_pos z, pv]
          linear_combination -mv 0 (uM g) a (y 0) * mv 0 (uM g) b (y 1) * mv 0 (uM g) c (y 2) * (uV 0 * w0 + uV 1 * w1 + uV 2 * w2)
        --> ⊢ (E3 fun y => uV 0 * (I 0 0 a (y 0) * I 0 0 b (y 1) * I 0 0 c (y 2)) + uV 1 * (I 1 0 a (y 0) * I 1 0 b (y 1) * I 1 0 c (y 2)) + uV 2 * (I 2 0 a (y 0) * I 2 0 b (y 1) * I 2 0 c (y 2))) = …
        have t := fun u => (TT.const (uV u)).mul (t3 u 0 0 0)
        --> t : ∀ (u : ℕ), TT fun x => uV u * (I u 0 a (x 0) * I u 0 b (x 1) * I u 0 c (x 2))
        rw [E3_add ht ((t 0).add (t 1)) (t 2), E3_add ht (t 0) (t 1), E3_mul, E3_mul, E3_mul, E3_prod, E3_prod, E3_prod]
        --> ⊢ uV 0 * (((∫ (y : V1), I 0 0 a y * G1 y) * ∫ (y : V1), I 0 0 b y * G1 y) * ∫ (y : V1), I 0 0 c y * G1 y) + uV 1 * (((∫ (y : V1), I 1 0 a y * G1 y) * ∫ (y : V1), I 1 0 b y * G1 y) * ∫ (y : V1), I 1 0 c y * G1 y) + uV 2 * (((∫ (y : V1), I 2 0 a y * G1 y) * ∫ (y : V1), I 2 0 b y * G1 y) * ∫ (y : V1), I 2 0 c y * G1 y) = …
        simp (disch := first | assumption | omega) only [hI, uLeaf, if_pos z, uP, zero_mul, add_zero]; ring
      --> z : ¬o = 0
      · trans E3 fun y => I 0 2 a (y 0) * I 0 0 b (y 1) * I 0 0 c (y 2) + I 0 0 a (y 0) * I 0 2 b (y 1) * I 0 0 c (y 2) + I 0 0 a (y 0) * I 0 0 b (y 1) * I 0 2 c (y 2)
        --> ⊢ … = E3 fun y => I 0 2 a (y 0) * I 0 0 b (y 1) * I 0 0 c (y 2) + I 0 0 a (y 0) * I 0 2 b (y 1) * I 0 0 c (y 2) + I 0 0 a (y 0) * I 0 0 b (y 1) * I 0 2 c (y 2)
        · congr 1; ext y; have w0 := w 0 y
          --> y : V3
          --> w0 : wg g 0 5 (xx (y 0)) * wg g 0 5 (xx (y 1)) * wg g 0 5 (xx (y 2)) = Real.exp (-∑ s ∈ range 4, ↑(uWeight g s) / 1024 * r2 (eg' g s 0) (eg' g s 1) y) * Real.exp (-uB g 0 4 * r2 (eg' g 4 0) (eg' g 4 1) y)
          --> ⊢ mv 0 (uM g) a (y 0) * mv 0 (uM g) b (y 1) * mv 0 (uM g) c (y 2) * gw g o y = I 0 2 a (y 0) * I 0 0 b (y 1) * I 0 0 c (y 2) + I 0 0 a (y 0) * I 0 2 b (y 1) * I 0 0 c (y 2) + I 0 0 a (y 0) * I 0 0 b (y 1) * I 0 2 c (y 2)
          simp only [uB, lt_irrefl, if_false, if_true, neg_zero, zero_mul, Real.exp_zero, mul_one] at w0
          --> w0 : wg g 0 5 (xx (y 0)) * wg g 0 5 (xx (y 1)) * wg g 0 5 (xx (y 2)) = Real.exp (-∑ s ∈ range 4, ↑(uWeight g s) / 1024 * r2 (eg' g s 0) (eg' g s 1) y)
          simp only [I, gw, ins, if_neg z, ← w0]; simp only [r2, Fin.sum_univ_three, eg', ← xx.eq_1]; ring
        --> ⊢ (E3 fun y => I 0 2 a (y 0) * I 0 0 b (y 1) * I 0 0 c (y 2) + I 0 0 a (y 0) * I 0 2 b (y 1) * I 0 0 c (y 2) + I 0 0 a (y 0) * I 0 0 b (y 1) * I 0 2 c (y 2)) = …
        rw [E3_add ht ((t3 ..).add (t3 ..)) (t3 ..), E3_add ht (t3 ..) (t3 ..), E3_prod, E3_prod, E3_prod]
        --> ⊢ ((((∫ (y : V1), I 0 2 a y * G1 y) * ∫ (y : V1), I 0 0 b y * G1 y) * ∫ (y : V1), I 0 0 c y * G1 y) + ((∫ (y : V1), I 0 0 a y * G1 y) * ∫ (y : V1), I 0 2 b y * G1 y) * ∫ (y : V1), I 0 0 c y * G1 y) + ((∫ (y : V1), I 0 0 a y * G1 y) * ∫ (y : V1), I 0 0 b y * G1 y) * ∫ (y : V1), I 0 2 c y * G1 y = …
        simp (disch := first | assumption | omega) only [hI, uLeaf, if_neg z, uP, p3, zero_mul, add_zero]; ring
    --> p : ¬(uCut g v ≠ 0 ∧ (a % 2 = 1 ∨ b % 2 = 1 ∨ c % 2 = 1));  z : ¬v = 0
    --> ⊢ S v a b c n = (∫ (y : V1), G1 y) ^ 3 * ∑ t ∈ range 10, uRec (v - 1) g o (3 * a + uExp t 0) (3 * b + uExp t 1) (3 * c + uExp t 2) (∑ t, n t * 17 ^ ↑t + p17 t)
    obtain ⟨v, rfl⟩ := Nat.exists_eq_add_one_of_ne_zero z
    --> ih : ∀ m < v + 1, …;  hv : v + 1 ≤ uM g;  ha : a < 3 ^ (uM g - (v + 1))
    --> hb : b < 3 ^ (uM g - (v + 1));  hc : c < 3 ^ (uM g - (v + 1))
    --> hn : ∀ (t : Fin 10), n t + (v + 1) < 17
    --> p : ¬(uCut g (v + 1) ≠ 0 ∧ (a % 2 = 1 ∨ b % 2 = 1 ∨ c % 2 = 1));  z : ¬v + 1 = 0
    --> ⊢ S (v + 1) a b c n = (∫ (y : V1), G1 y) ^ 3 * ∑ t ∈ range 10, uRec (v + 1 - 1) g o (3 * a + uExp t 0) (3 * b + uExp t 1) (3 * c + uExp t 2) (∑ t, n t * 17 ^ ↑t + p17 t)
    simp only [S, WW, sum_mul]
    --> ⊢ (E3 fun y => ∑ i, mt3 (↑i) v y * WW RR v (n + Pi.single i 1) y * (mv (v + 1) (uM g) a (y 0) * mv (v + 1) (uM g) b (y 1) * mv (v + 1) (uM g) c (y 2) * gw g o y)) = …
    rw [E3_sum ht _ fun t => ((tt_mt3 _ _).mul (WW_tt _ _ _).1).mul (((((tm _ _).pi 0).mul ((tm _ _).pi 1)).mul ((tm _ _).pi 2)).mul tg), sum_range, mul_sum]
    --> ⊢ (∑ i, E3 fun x => mt3 (↑i) v x * WW RR v (n + Pi.single i 1) x * (mv (v + 1) (uM g) a (x 0) * mv (v + 1) (uM g) b (x 1) * mv (v + 1) (uM g) c (x 2) * gw g o x)) = ∑ i, (∫ (y : V1), G1 y) ^ 3 * uRec (v + 1 - 1) g o (3 * a + uExp (↑i) 0) (3 * b + uExp (↑i) 1) (3 * c + uExp (↑i) 2) (∑ t, n t * 17 ^ ↑t + p17 ↑i)
    refine sum_congr rfl fun t _ => ?_
    --> t : Fin 10;  x✝ : t ∈ univ
    --> ⊢ (E3 fun x => mt3 (↑t) v x * WW RR v (n + Pi.single t 1) x * …) = (∫ (y : V1), G1 y) ^ 3 * uRec (v + 1 - 1) g o (3 * a + uExp (↑t) 0) (3 * b + uExp (↑t) 1) (3 * c + uExp (↑t) 2) (∑ t, n t * 17 ^ ↑t + p17 ↑t)
    have e0 := F1.2.1 t t.2 0 (by omega); have e1 := F1.2.1 t t.2 1 (by omega); have e2 := F1.2.1 t t.2 2 (by omega)
    --> e0 : uExp (↑t) 0 < 3;  e1 : uExp (↑t) 1 < 3;  e2 : uExp (↑t) 2 < 3
    have pw : 3 ^ (uM g - v) = 3 * 3 ^ (uM g - (v + 1)) := by rw [← pow_succ']; congr 1; /-> ⊢ uM g - v = uM g - (v + 1) + 1 -/ omega
    have := ih v (by omega) (by omega) (3 * a + uExp t 0) (by omega) (3 * b + uExp t 1) (by omega) (3 * c + uExp t 2) (by omega) (n + Pi.single t 1)
      fun s => by have := hn s; simp only [Pi.add_apply, Pi.single_apply]; /-> s : Fin 10;  this : n s + (v + 1) < 17  ⊢ (n s + if s = t then 1 else 0) + v < 17 -/ split_ifs <;> omega
    --> this : S v (3 * a + uExp (↑t) 0) (3 * b + uExp (↑t) 1) (3 * c + uExp (↑t) 2) (n + Pi.single t 1) = (∫ (y : V1), G1 y) ^ 3 * uRec v g o (3 * a + uExp (↑t) 0) (3 * b + uExp (↑t) 1) (3 * c + uExp (↑t) 2) (∑ t_1, (n + Pi.single t 1) t_1 * 17 ^ ↑t_1)
    refine Eq.trans (congrArg E3 ?_) (this.trans (by simp [add_mul, sum_add_distrib, Pi.single_apply, p17]))
    --> ⊢ (fun x => …) = fun y => WW RR v (n + Pi.single t 1) y * (mv v (uM g) (3 * a + uExp (↑t) 0) (y 0) * mv v (uM g) (3 * b + uExp (↑t) 1) (y 1) * mv v (uM g) (3 * c + uExp (↑t) 2) (y 2) * gw g o y)
    ext y; rw [mv_step hv e0, mv_step hv e1, mv_step hv e2, mt3, Fin.prod_univ_three]; simp only [Fin.val_zero, Fin.val_one, Fin.val_two]; /-> y : V3  ⊢ (long) -/ ring
  have := main (uM g) le_rfl 0 (by simp) 0 (by simp) 0 (by simp) 0 fun _ => by simp; /-> x✝ : Fin 10  ⊢ uM g < 17 -/ omega
  --> this : S (uM g) 0 0 0 0 = (∫ (y : V1), G1 y) ^ 3 * uRec (uM g) g o 0 0 0 (∑ t, 0 t * 17 ^ ↑t)
  simp only [S, mv, Nat.sub_self, mono, prod_range_zero, one_mul, Pi.zero_apply, zero_mul, sum_const_zero] at this
  --> this : (E3 fun y => WW RR (uM g) 0 y * gw g o y) = (∫ (y : V1), G1 y) ^ 3 * uRec (uM g) g o 0 0 0 0
  rw [H (uM g) (by omega) _ tg fun y z h => ?_, this, uVal]; /-> ⊢ k * (↑(16 - uM g).factorial * ((∫ (y : V1), G1 y) ^ 3 * uRec (uM g) g o 0 0 0 0)) = k * (∫ (y : V1), G1 y) ^ 3 * (↑(16 - uM g).factorial * uRec (uM g) g o 0 0 0 0) -/ ring
  --> y z : V3;  h : ∀ (d : Fin 3), ∀ i < uM g, xx (y d) i = xx (z d) i  ⊢ gw g o y = gw g o z
  have : ∀ s < 5, r2 (eg' g s 0) (eg' g s 1) y = r2 (eg' g s 0) (eg' g s 1) z := fun s hs => sum_congr rfl fun d _ =>
    congrArg₂ (fun a b : ℝ => (a - b) ^ 2) (h d _ (ed s hs 0 (by omega))) (h d _ (ed s hs 1 (by omega)))
  simp (disch := omega) only [gw, sum_range_succ, sum_range_zero, this]

abbrev Mx := Fin 16 → Fin 16 → ℕ
def wa (a : Mx) (y : V3) : ℝ := Real.exp (-(∑ i, ∑ j, a i j * r2 i j y) / 2048)
def fo (a : Mx) (d : Fin 3) (i : Fin 16) (y : V3) : ℝ := ∑ j, (a i j / 512 + 1 / (16 * uT)) * (y d i - y d j)
def VE (y : V3) : ℝ := ∑ i, ∑ j, if i = j then 0 else pv (r2 i j y)
def hh (a b : Mx) (y : V3) : ℝ := wa a y * wa b y * (20.735 * ∑ d, ∑ i, fo a d i y * fo b d i y + VE y)
def Hm (a b : Mx) : ℝ := E3 fun y => WS y * hh a b y
lemma tt_wa (a : Mx) : TT (wa a) := .nexp (by unfold r2; fun_prop) fun y => by rw [neg_div, neg_nonpos]; unfold r2; /-> ⊢ 0 ≤ (∑ i, ∑ j, ↑(a i j) * ∑ d, (y d i - y d j) ^ 2) / 2048 -/ positivity
lemma tt_fo (a : Mx) (d i) : TT (fo a d i) := .sum _ fun j => (TT.const _).mul ((tt_y d i).sub (tt_y d j))
lemma tt_VE : TT VE := .sum _ fun i => .sum _ fun j => by split_ifs; /-> h✝ : i = j  ⊢ TT fun x => 0 -/ exacts [.const 0, tt_ins 0 i j]
lemma tt_hh (a b : Mx) : TT (hh a b) := ((tt_wa a).mul (tt_wa b)).mul (((TT.const _).mul (.sum _ fun d => .sum _ fun i => (tt_fo a d i).mul (tt_fo b d i))).add tt_VE)
lemma tt_DD (π) : TT fun y => DD (pm π y) := by
  simp only [DD, Matrix.det_apply', Matrix.of_apply]
  --> ⊢ TT fun y => ∏ s, ∑ σ, ↑↑(Equiv.Perm.sign σ) * ∏ i, orb (σ i) (pl (i, s)) (pm π y)
  have : ∀ h i, TT fun y => orb h i (pm π y) := fun h i => by fin_cases h; /-> i : Fin 16  ⊢ TT fun y => orb ((fun i => i) ⟨0, ⋯⟩) i (pm π y) -/ exacts [.const 1, tt_y 0 _, tt_y 1 _, tt_y 2 _]
  exact .prod _ fun s => .sum _ fun σ => (TT.const _).mul (.prod _ fun k => this _ _)
lemma tt_WS : TT WS := .sum _ fun π => (tt_DD π).pow 2
lemma E3_pm (π : Equiv.Perm (Fin 16)) (f : V3 → ℝ) : E3 (fun y => f (pm π y)) = E3 f := by
  have g : ∀ y, G3 y = G3 (pm π y) := fun y => prod_congr rfl fun d _ => by simp only [G1, dotProduct, pm]; /-> y : V3;  d : Fin 3;  x✝ : d ∈ univ  ⊢ Real.exp ((-∑ i, y d i * y d i) / uT) = Real.exp ((-∑ i, y d (π i) * y d (π i)) / uT) -/ rw [Equiv.sum_comp π fun i => y d i * y d i]
  rw [E3]; conv_lhs => enter [2, y]; rw [g]
  --> ⊢ ∫ (y : V3), f (pm π y) * G3 (pm π y) = E3 f
  exact (volume_preserving_arrowCongr' (Equiv.refl (Fin 3)) _ (volume_preserving_arrowCongr' π.symm (.refl ℝ) (.id _))).integral_comp' fun y => f y * G3 y
lemma sum2_pm (π : Equiv.Perm (Fin 16)) (f : Fin 16 → Fin 16 → ℝ) : ∑ i, ∑ j, f i j = ∑ i, ∑ j, f (π i) (π j) := by
  rw [← Equiv.sum_comp π]; /-> ⊢ ∑ i, ∑ j, f (π i) j = ∑ i, ∑ j, f (π i) (π j) -/ exact sum_congr rfl fun _ _ => (Equiv.sum_comp π _).symm
lemma wa_pm (π : Equiv.Perm (Fin 16)) {a b : Mx} (h : ∀ i j, a i j = b (π i) (π j)) (y : V3) : wa a (pm π y) = wa b y := by
  rw [wa, wa, sum2_pm π fun i j => b i j * r2 i j y]; simp only [h]; /-> ⊢ Real.exp ((-∑ x, ∑ x_1, ↑(b (π x) (π x_1)) * r2 x x_1 (pm π y)) / 2048) = Real.exp ((-∑ i, ∑ j, ↑(b (π i) (π j)) * r2 (π i) (π j) y) / 2048) -/ rfl
lemma hh_pm (π : Equiv.Perm (Fin 16)) {a b a' b' : Mx} (h : ∀ i j, a i j = a' (π i) (π j)) (g : ∀ i j, b i j = b' (π i) (π j)) (y : V3) :
    hh a b (pm π y) = hh a' b' y := by
  have f : ∀ {a b : Mx}, (∀ i j, a i j = b (π i) (π j)) → ∀ d i, fo a d i (pm π y) = fo b d (π i) y := fun h d i =>
    Fintype.sum_equiv π _ _ fun j => by rw [h]; /-> h : ∀ (i j : Fin 16), a✝ i j = b✝ (π i) (π j);  d : Fin 3;  i j : Fin 16  ⊢ (↑(b✝ (π i) (π j)) / 512 + 1 / (16 * uT)) * (pm π y d i - pm π y d j) = (↑(b✝ (π i) (π j)) / 512 + 1 / (16 * uT)) * (y d (π i) - y d (π j)) -/ rfl
  have v : VE y = VE (pm π y) := by rw [VE, sum2_pm π]; simp only [π.injective.eq_iff]; /-> ⊢ (∑ x, ∑ x_1, if x = x_1 then 0 else pv (r2 (π x) (π x_1) y)) = VE (pm π y) -/ rfl
  simp only [hh, wa_pm π h, wa_pm π g, f h, f g, ← v, fun d => Equiv.sum_comp π fun i => fo a' d i y * fo b' d i y]
lemma EW_pm (π : Equiv.Perm (Fin 16)) (f : V3 → ℝ) : E3 (fun y => WS y * f y) = E3 fun y => WS y * f (pm π y) := by
  rw [← E3_pm π]; congr 1; ext y; congr 1; /-> y : V3  ⊢ WS (pm π y) = WS y -/ exact Equiv.sum_comp (Equiv.mulLeft π) fun ρ => DD (pm ρ y) ^ 2
lemma Hm_pm (π : Equiv.Perm (Fin 16)) {a b a' b' : Mx} (h : ∀ i j, a i j = a' (π i) (π j)) (g : ∀ i j, b i j = b' (π i) (π j)) : Hm a b = Hm a' b' := by
  rw [Hm, EW_pm π]; /-> ⊢ (E3 fun y => WS y * hh a b (pm π y)) = Hm a' b' -/ simp only [hh_pm π h g, Hm]

lemma node_val (F0 : FactU0) (F1 : FactU1) (F2 : FactU2) : ∃ k > 0, ∀ n < uNodes, Hm (uA n 0 · ·) (uA n 1 · ·) = k * uNode n := by
  obtain ⟨k, k0, H⟩ := graph_val F0 F1
  --> k : ℝ;  k0 : k > 0;  H : ∀ g < uG, ∀ (o : ℕ), (E3 fun y => WS y * gw g o y) = k * uVal g o
  refine ⟨k, k0, fun n hn => ?_⟩
  --> n : ℕ;  hn : n < uNodes
  let f (o : ℕ) (i j : Fin 16) (y : V3) := WS y * (wa (uA n 0 · ·) y * wa (uA n 1 · ·) y * ins o (r2 i j y))
  have tf : ∀ o i j, TT (f o i j) := fun o i j => tt_WS.mul (((tt_wa _).mul (tt_wa _)).mul (tt_ins o i j))
  have hf : ∀ o i j, i ≠ j → E3 (f o i j) = k * uVal (uGraph n i j) o := by
    intro o i j e
    --> o : ℕ;  i j : Fin 16;  e : i ≠ j
    obtain ⟨hg, p, mk, w⟩ := (F2 n hn i i.2 j j.2).resolve_left (Fin.val_ne_of_ne e)
    --> hg : uGraph n ↑i ↑j < uG
    --> p : ∀ x < 16, uMap n (↑i) (↑j) x < 16 ∧ ∀ y < x, uMap n (↑i) (↑j) y ≠ uMap n (↑i) (↑j) x
    --> mk : 0 < uEd (uEdge (uGraph n ↑i ↑j) 4 0) (uEdge (uGraph n ↑i ↑j) 4 1) (uMap n ↑i ↑j ↑i) (uMap n ↑i ↑j ↑j)
    --> w : ∀ x < 16, ∀ y < 16, uA n 0 x y + uA n 1 x y = ∑ s ∈ range 4, uWeight (uGraph n ↑i ↑j) s * uEd (uEdge (uGraph n ↑i ↑j) s 0) (uEdge (uGraph n ↑i ↑j) s 1) (uMap n (↑i) (↑j) x) (uMap n (↑i) (↑j) y)
    obtain ⟨π, hπ⟩ := perm_ex p
    --> π : Equiv.Perm (Fin 16);  hπ : ∀ (i_1 : Fin 16), ↑(π i_1) = uMap n ↑i ↑j ↑i_1
    generalize uGraph n i j = g at *
    --> g : ℕ;  hg : g < uG;  mk : 0 < uEd (uEdge g 4 0) (uEdge g 4 1) (uMap n ↑i ↑j ↑i) (uMap n ↑i ↑j ↑j)
    --> w : ∀ x < 16, ∀ y < 16, uA n 0 x y + uA n 1 x y = ∑ s ∈ range 4, uWeight g s * uEd (uEdge g s 0) (uEdge g s 1) (uMap n (↑i) (↑j) x) (uMap n (↑i) (↑j) y)
    --> ⊢ E3 (f o i j) = k * uVal g o
    obtain ⟨m1, ed, -⟩ := F0.2.2 g hg
    --> m1 : uM g ≤ 10;  ed : ∀ s < 5, ∀ e < 2, uEdge g s e < uM g
    have ev : ∀ s < 5, ∀ e < 2, uEdge g s e = eg' g s e := fun s a e b => (Nat.mod_eq_of_lt (by have := ed s a e b; omega)).symm
    rw [← H g hg, EW_pm π]; congr 1; ext y; refine congrArg _ (congrArg₂ _ ?_ (congrArg _ ?_))
    --> y : V3
    --> ⊢ wa (fun x1 x2 => uA n 0 ↑x1 ↑x2) (pm π y) * wa (fun x1 x2 => uA n 1 ↑x1 ↑x2) (pm π y) = Real.exp (-∑ s ∈ range 4, ↑(uWeight g s) / 1024 * r2 (eg' g s 0) (eg' g s 1) y)
    · rw [wa, wa, ← Real.exp_add, ← add_div, ← neg_add]; congr 1
      --> ⊢ -(∑ i, ∑ j, ↑(uA n 0 ↑i ↑j) * r2 i j (pm π y) + ∑ i, ∑ j, ↑(uA n 1 ↑i ↑j) * r2 i j (pm π y)) / 2048 = -…
      simp only [← sum_add_distrib, ← add_mul, ← Nat.cast_add, fun a b : Fin 16 => w a a.2 b b.2, ← hπ]
      --> ⊢ (-∑ x, ∑ x_1, ↑(∑ x_2 ∈ range 4, uWeight g x_2 * uEd (uEdge g x_2 0) (uEdge g x_2 1) ↑(π x) ↑(π x_1)) * r2 x x_1 (pm π y)) / 2048 = …
      erw [← sum2_pm π fun a b => (∑ s ∈ range 4, uWeight g s * uEd (uEdge g s 0) (uEdge g s 1) a b : ℕ) * r2 a b y]
      --> ⊢ (-∑ i, ∑ j, ↑(∑ s ∈ range 4, uWeight g s * uEd (uEdge g s 0) (uEdge g s 1) ↑i ↑j) * r2 i j y) / 2048 = …
      push_cast; simp only [sum_mul]; rw [sum_congr rfl fun _ _ => sum_comm, sum_comm, neg_div, sum_div]
      --> ⊢ -∑ i ∈ range 4, (∑ x, ∑ x_1, ↑(uWeight g i) * ↑(uEd (uEdge g i 0) (uEdge g i 1) ↑x ↑x_1) * r2 x x_1 y) / 2048 = …
      refine congrArg _ (sum_congr rfl fun s hs => ?_)
      --> s : ℕ;  hs : s ∈ range 4
      --> ⊢ (∑ x, ∑ x_1, ↑(uWeight g s) * ↑(uEd (uEdge g s 0) (uEdge g s 1) ↑x ↑x_1) * r2 x x_1 y) / 2048 = …
      have := mem_range.1 hs
      --> this : s < 4
      rw [ev s (by omega) 0 (by omega), ev s (by omega) 1 (by omega)]
      --> ⊢ (∑ x, ∑ x_1, ↑(uWeight g s) * ↑(uEd ↑(eg' g s 0) ↑(eg' g s 1) ↑x ↑x_1) * r2 x x_1 y) / 2048 = …
      simp [uEd, Fin.val_inj, ite_and, mul_add, add_mul, sum_add_distrib, r2_comm (eg' g s 1)]; /-> ⊢ (↑(uWeight g s) * r2 (eg' g s 0) (eg' g s 1) y + ↑(uWeight g s) * r2 (eg' g s 0) (eg' g s 1) y) / 2048 = … -/ ring
    --> y : V3  ⊢ r2 i j (pm π y) = r2 (eg' g 4 0) (eg' g 4 1) y
    · rw [ev 4 (by omega) 0 (by omega), ev 4 (by omega) 1 (by omega), ← hπ, ← hπ] at mk
      --> mk : 0 < uEd ↑(eg' g 4 0) ↑(eg' g 4 1) ↑(π i) ↑(π j)
      obtain ⟨a, b⟩ | ⟨a, b⟩ : eg' g 4 0 = π i ∧ eg' g 4 1 = π j ∨ eg' g 4 1 = π i ∧ eg' g 4 0 = π j := by
        simp only [uEd, Fin.val_inj] at mk; clear * - mk; /-> mk : 0 < (if eg' g 4 0 = π i ∧ eg' g 4 1 = π j then 1 else 0) + if eg' g 4 1 = π i ∧ eg' g 4 0 = π j then 1 else 0 -/ grind
      · rw [a, b]; /-> ⊢ r2 i j (pm π y) = r2 (π i) (π j) y -/ rfl
      · rw [a, b, r2_comm]; /-> ⊢ r2 j i (pm π y) = r2 (π j) (π i) y -/ rfl
  let c (i j : Fin 16) := 20.735 / 2 * ∑ k : Fin 16, (uK n 0 i j * uK n 1 i k + uK n 0 i k * uK n 1 i j - uK n 0 k i * uK n 1 k j)
  have tt : ∀ i j, TT fun y => if i = j then 0 else f 0 i j y + c i j * f 1 i j y := fun i j => by
    --> i j : Fin 16  ⊢ TT fun y => if i = j then 0 else f 0 i j y + c i j * f 1 i j y
    split_ifs; /-> h✝ : i = j  ⊢ TT fun y => 0 -/ exacts [.const 0, (tf _ _ _).add ((TT.const _).mul (tf _ _ _))]
  trans E3 fun y => ∑ i, ∑ j, if i = j then 0 else f 0 i j y + c i j * f 1 i j y
  --> ⊢ … = E3 fun y => ∑ i, ∑ j, if i = j then 0 else f 0 i j y + c i j * f 1 i j y
  · refine congrArg E3 (funext fun y => ?_)
    --> y : V3  ⊢ WS y * hh (fun x1 x2 => uA n 0 ↑x1 ↑x2) (fun x1 x2 => uA n 1 ↑x1 ↑x2) y = …
    have e : 20.735 * ∑ d, ∑ i, fo (uA n 0 · ·) d i y * fo (uA n 1 · ·) d i y = ∑ i, ∑ j, c i j * r2 i j y := by
      trans 20.735 / 2 * ∑ i : Fin 16, ∑ j : Fin 16, ∑ k : Fin 16, uK n 0 i j * uK n 1 i k * (r2 i j y + r2 i k y - r2 j k y)
      --> ⊢ … = 20.735 / 2 * ∑ i, ∑ j, ∑ k, uK n 0 ↑i ↑j * uK n 1 ↑i ↑k * (r2 i j y + r2 i k y - r2 j k y)
      · simp only [Fin.sum_univ_three, fo, sum_mul_sum]; simp only [← sum_add_distrib, mul_sum]
        refine sum_congr rfl fun i _ => sum_congr rfl fun j _ => sum_congr rfl fun k _ => ?_
        --> k0 : k✝ > 0;  H : ∀ g < uG, ∀ (o : ℕ), (E3 fun y => WS y * gw g o y) = k✝ * uVal g o
        --> hf : ∀ (o : ℕ) (i j : Fin 16), i ≠ j → E3 (f o i j) = k✝ * uVal (uGraph n ↑i ↑j) o;  i : Fin 16
        --> x✝² : i ∈ univ;  j : Fin 16;  x✝¹ : j ∈ univ;  k : Fin 16;  x✝ : k ∈ univ  ⊢ (long)
        simp only [r2, Fin.sum_univ_three, uK]; ring
      --> ⊢ 20.735 / 2 * ∑ i, ∑ j, ∑ k, uK n 0 ↑i ↑j * uK n 1 ↑i ↑k * (r2 i j y + r2 i k y - r2 j k y) = ∑ i, ∑ j, c i j * r2 i j y
      simp only [c, mul_assoc (20.735 / 2 : ℝ), ← mul_sum (a := (20.735 / 2 : ℝ))]; congr 1
      --> ⊢ … = ∑ i, ∑ i_1, (∑ k, (uK n 0 ↑i ↑i_1 * uK n 1 ↑i ↑k + uK n 0 ↑i ↑k * uK n 1 ↑i ↑i_1 - uK n 0 ↑k ↑i * uK n 1 ↑k ↑i_1)) * r2 i i_1 y
      simp only [sum_mul, mul_add, mul_sub, add_mul, sub_mul, sum_add_distrib, sum_sub_distrib]
      --> ⊢ ∑ x, ∑ x_1, ∑ x_2, uK n 0 ↑x ↑x_1 * uK n 1 ↑x ↑x_2 * r2 x x_1 y + ∑ x, ∑ x_1, ∑ x_2, uK n 0 ↑x ↑x_1 * uK n 1 ↑x ↑x_2 * r2 x x_2 y - ∑ x, ∑ x_1, ∑ x_2, uK n 0 ↑x ↑x_1 * uK n 1 ↑x ↑x_2 * r2 x_1 x_2 y = ∑ x, ∑ x_1, ∑ i, uK n 0 ↑x ↑x_1 * uK n 1 ↑x ↑i * r2 x x_1 y + ∑ x, ∑ x_1, ∑ i, uK n 0 ↑x ↑i * uK n 1 ↑x ↑x_1 * r2 x x_1 y - ∑ x, ∑ x_1, ∑ i, uK n 0 ↑i ↑x * uK n 1 ↑i ↑x_1 * r2 x x_1 y
      refine congrArg₂ _ (congrArg _ (sum_congr rfl fun _ _ => sum_comm)) (sum_comm.trans (sum_congr rfl fun _ _ => sum_comm))
    clear_value c
    rw [hh, e, VE]; simp only [← sum_add_distrib, mul_sum]; refine sum_congr rfl fun i _ => sum_congr rfl fun j _ => ?_
    --> i : Fin 16;  x✝¹ : i ∈ univ;  j : Fin 16;  x✝ : j ∈ univ
    --> ⊢ WS y * (wa (fun x1 x2 => uA n 0 ↑x1 ↑x2) y * wa (fun x1 x2 => uA n 1 ↑x1 ↑x2) y * (c i j * r2 i j y + if i = j then 0 else pv (r2 i j y))) = …
    split_ifs with h
    --> h : i = j
    --> ⊢ WS y * (wa (fun x1 x2 => uA n 0 ↑x1 ↑x2) y * wa (fun x1 x2 => uA n 1 ↑x1 ↑x2) y * (c i j * r2 i j y + 0)) = 0
    · simp [h, r2]
    --> h : ¬i = j  ⊢ WS y * (… * (c i j * r2 i j y + pv (r2 i j y))) = f 0 i j y + c i j * f 1 i j y
    · simp only [f, ins, if_true, one_ne_zero, if_false]; /-> ⊢ … = WS y * (wa (fun x1 x2 => uA n 0 ↑x1 ↑x2) y * wa (fun x1 x2 => uA n 1 ↑x1 ↑x2) y * pv (r2 i j y)) + c i j * (WS y * (wa (fun x1 x2 => uA n 0 ↑x1 ↑x2) y * wa (fun x1 x2 => uA n 1 ↑x1 ↑x2) y * r2 i j y)) -/ ring
  --> ⊢ (E3 fun y => ∑ i, ∑ j, if i = j then 0 else f 0 i j y + c i j * f 1 i j y) = k * uNode n
  rw [E3_sum F0.1 _ fun i => .sum _ (tt i), uNode, sum_range, mul_sum]; refine sum_congr rfl fun i _ => ?_
  --> i : Fin 16;  x✝ : i ∈ univ
  --> ⊢ (E3 fun x => ∑ i_1, if i = i_1 then 0 else f 0 i i_1 x + c i i_1 * f 1 i i_1 x) = k * ∑ j ∈ range 16, if ↑i = j then 0 else uVal (uGraph n (↑i) j) 0 + (20.735 / 2 * ∑ k ∈ range 16, (uK n 0 (↑i) j * uK n 1 (↑i) k + uK n 0 (↑i) k * uK n 1 (↑i) j - uK n 0 k ↑i * uK n 1 k j)) * uVal (uGraph n (↑i) j) 1
  rw [E3_sum F0.1 _ (tt i), sum_range, mul_sum]; refine sum_congr rfl fun j _ => ?_
  --> j : Fin 16;  x✝ : j ∈ univ
  --> ⊢ (E3 fun y => if i = j then 0 else f 0 i j y + c i j * f 1 i j y) = k * if ↑i = ↑j then 0 else uVal (uGraph n ↑i ↑j) 0 + (20.735 / 2 * ∑ k ∈ range 16, (uK n 0 ↑i ↑j * uK n 1 (↑i) k + uK n 0 (↑i) k * uK n 1 ↑i ↑j - uK n 0 k ↑i * uK n 1 k ↑j)) * uVal (uGraph n ↑i ↑j) 1
  simp only [Fin.val_inj]; split_ifs with h
  --> h : i = j  ⊢ (E3 fun y => 0) = k * 0
  · simp [E3]
  --> h : ¬i = j  ⊢ (E3 fun y => f 0 i j y + c i j * f 1 i j y) = k * (uVal (uGraph n ↑i ↑j) 0 + …)
  · rw [E3_add F0.1 (tf _ _ _) ((TT.const _).mul (tf _ _ _)), E3_mul, hf _ _ _ h, hf _ _ _ h, sum_range]; /-> ⊢ k * uVal (uGraph n ↑i ↑j) 0 + c i j * (k * uVal (uGraph n ↑i ↑j) 1) = k * (uVal (uGraph n ↑i ↑j) 0 + (20.735 / 2 * ∑ i_1, (uK n 0 ↑i ↑j * uK n 1 ↑i ↑i_1 + uK n 0 ↑i ↑i_1 * uK n 1 ↑i ↑j - uK n 0 ↑i_1 ↑i * uK n 1 ↑i_1 ↑j)) * uVal (uGraph n ↑i ↑j) 1) -/ ring

abbrev Em := Fin 4 ↪ Fin 16
def tm (k : ℕ) (v : Em) : Mx := fun i j => uTm k (v 0) (v 1) (v 2) (v 3) i j
lemma tm_pm (k : ℕ) (π : Equiv.Perm (Fin 16)) (v : Em) (i j : Fin 16) : tm k v i j = tm k (π • v) (π i) (π j) := by
  simp [tm, uTm, uEd, Fin.val_inj]
/-- The sum over the terms of the trial function. -/
def TS (f : Mx → ℝ) : ℝ := ∑ p ∈ range uTerms ×ˢ univ (α := Em), uCoef p.1 * f (tm p.1 p.2)
lemma TS_pm (π : Equiv.Perm (Fin 16)) {f g : Mx → ℝ} (h : ∀ a b : Mx, (∀ i j, a i j = b (π i) (π j)) → f a = g b) : TS f = TS g := by
  simp only [TS, sum_product]; /-> ⊢ ∑ x ∈ range uTerms, ∑ x_1, uCoef x * f (tm x x_1) = ∑ x ∈ range uTerms, ∑ x_1, uCoef x * g (tm x x_1) -/ exact sum_congr rfl fun k _ => Fintype.sum_equiv (MulAction.toPerm π) _ _ fun v => congrArg _ (h _ _ (tm_pm k π v))
lemma tt_TS {f : Mx → V3 → ℝ} (h : ∀ a, TT (f a)) : TT fun y => TS (f · y) := .sum _ fun _ => (TT.const _).mul (h _)
lemma TS_mul (c : ℝ) (f : Mx → ℝ) : c * TS f = TS fun a => c * f a := by simp only [TS, mul_sum, mul_left_comm]

lemma trial_neg (F0 : FactU0) (F1 : FactU1) (F2 : FactU2) (F3 : FactU3) (F4 : FactU4) (F5 : FactU5) :
    E3 (fun y => DD y ^ 2 * TS fun a => TS fun b => hh a b y) < 0 := by
  obtain ⟨c, c0, H⟩ := node_val F0 F1 F2
  --> c : ℝ;  c0 : c > 0
  --> H : ∀ n < uNodes, (Hm (fun x1 x2 => uA n 0 ↑x1 ↑x2) fun x1 x2 => uA n 1 ↑x1 ↑x2) = c * uNode n
  have t := tt_TS fun a => tt_TS (tt_hh a)
  --> t : TT fun y => TS fun x => TS fun x_1 => hh x x_1 y
  have e1 : ∀ {f : Mx → V3 → ℝ}, (∀ a, TT (f a)) → E3 (fun y => TS (f · y)) = TS fun a => E3 (f a) := fun h => by
    --> f✝ : Mx → V3 → ℝ;  h : ∀ (a : Mx), TT (f✝ a)
    --> ⊢ (E3 fun y => TS fun x => f✝ x y) = TS fun a => E3 (f✝ a)
    simp only [TS, ← E3_mul]; /-> ⊢ (E3 fun y => ∑ x ∈ range uTerms ×ˢ univ, uCoef x.1 * f✝ (tm x.1 x.2) y) = ∑ x ∈ range uTerms ×ˢ univ, E3 fun y => uCoef x.1 * f✝ (tm x.1 x.2) y -/ exact E3_sum F0.1 _ fun _ => (TT.const _).mul (h _)
  have e2 : ∑ π : Equiv.Perm (Fin 16), E3 (fun y => DD y ^ 2 * TS fun a => TS fun b => hh a b y) = TS fun a => TS (Hm a) := by
    trans E3 fun y => WS y * TS fun a => TS fun b => hh a b y
    --> ⊢ … = E3 fun y => WS y * TS fun a => TS fun b => hh a b y
    · simp only [WS, sum_mul]; rw [E3_sum F0.1 _ fun π => ((tt_DD π).pow 2).mul t]; refine sum_congr rfl fun π _ => ?_
      --> π : Equiv.Perm (Fin 16);  x✝ : π ∈ univ
      --> ⊢ (E3 …) = E3 fun x => DD (pm π x) ^ 2 * TS fun x_1 => TS fun x_2 => hh x_1 x_2 x
      rw [← E3_pm π]; /-> ⊢ (E3 fun y => DD (pm π y) ^ 2 * TS fun a => TS fun b => hh a b (pm π y)) = … -/ exact congrArg E3 (funext fun y => congrArg _ (TS_pm π fun _ _ h => TS_pm π fun _ _ g => hh_pm π h g y))
    --> ⊢ (E3 fun y => WS y * TS fun a => TS fun b => hh a b y) = TS fun a => TS (Hm a)
    · simp only [TS_mul]; rw [e1 fun a => tt_TS fun b => tt_WS.mul (tt_hh a b)]
      --> ⊢ (TS fun a => E3 fun y => TS fun x => WS y * hh a x y) = TS fun a => TS (Hm a)
      exact congrArg TS (funext fun a => e1 fun b => tt_WS.mul (tt_hh a b))
  let ι : Em := Fin.castLEEmb (by omega)
  have e3 : ∀ k < uTerms, ∀ l < uTerms, ∀ v, ∑ w, Hm (tm k v) (tm l w) = c * ∑ a ∈ range 16, ∑ b ∈ range 16, ∑ c ∈ range 16, ∑ d ∈ range 16,
      if a ≠ b ∧ a ≠ c ∧ a ≠ d ∧ b ≠ c ∧ b ≠ d ∧ c ≠ d then uNode (uLink k l (uPat a b c d)) else 0 := by
    intro k hk l hl v
    --> k : ℕ;  hk : k < uTerms;  l : ℕ;  hl : l < uTerms;  v : Em
    obtain ⟨π, rfl⟩ := (Equiv.Perm.isMultiplyPretransitive (Fin 16) 4).exists_smul_eq ι v
    --> π : Equiv.Perm (Fin 16)  ⊢ ∑ w, Hm (tm k (π • ι)) (tm l w) = …
    rw [← Fintype.sum_equiv (MulAction.toPerm π) (fun w => Hm (tm k ι) (tm l w)) _ fun w => Hm_pm π (tm_pm k π ι) (tm_pm l π w), ← sum_fun4, mul_sum]
    --> ⊢ ∑ x, Hm (tm k ι) (tm l x) = ∑ i, c * if ↑(i 0) ≠ ↑(i 1) ∧ ↑(i 0) ≠ ↑(i 2) ∧ ↑(i 0) ≠ ↑(i 3) ∧ ↑(i 1) ≠ ↑(i 2) ∧ ↑(i 1) ≠ ↑(i 3) ∧ ↑(i 2) ≠ ↑(i 3) then uNode (uLink k l (uPat ↑(i 0) ↑(i 1) ↑(i 2) ↑(i 3))) else 0
    refine Fintype.sum_of_injective (fun w : Em => ⇑w) DFunLike.coe_injective _ _ (fun w hw => ?_) fun w => ?_
    --> w : Fin 4 → Fin 16;  hw : w ∉ Set.range fun w => ⇑w
    --> ⊢ (c * if ↑(w 0) ≠ ↑(w 1) ∧ ↑(w 0) ≠ ↑(w 2) ∧ ↑(w 0) ≠ ↑(w 3) ∧ ↑(w 1) ≠ ↑(w 2) ∧ ↑(w 1) ≠ ↑(w 3) ∧ ↑(w 2) ≠ ↑(w 3) then uNode (uLink k l (uPat ↑(w 0) ↑(w 1) ↑(w 2) ↑(w 3))) else 0) = 0
    · rw [if_neg, mul_zero]; refine fun h => hw ⟨⟨w, fun a b e => ?_⟩, rfl⟩
      --> h : ↑(w 0) ≠ ↑(w 1) ∧ ↑(w 0) ≠ ↑(w 2) ∧ ↑(w 0) ≠ ↑(w 3) ∧ ↑(w 1) ≠ ↑(w 2) ∧ ↑(w 1) ≠ ↑(w 3) ∧ ↑(w 2) ≠ ↑(w 3)
      --> a b : Fin 4;  e : w a = w b  ⊢ a = b
      fin_cases a <;> fin_cases b <;> first | rfl | (exfalso; simp at e; simp [e] at h)
    --> w : Em
    --> ⊢ Hm (tm k ι) (tm l w) = c * if ↑(w 0) ≠ ↑(w 1) ∧ ↑(w 0) ≠ ↑(w 2) ∧ ↑(w 0) ≠ ↑(w 3) ∧ ↑(w 1) ≠ ↑(w 2) ∧ ↑(w 1) ≠ ↑(w 3) ∧ ↑(w 2) ≠ ↑(w 3) then uNode (uLink k l (uPat ↑(w 0) ↑(w 1) ↑(w 2) ↑(w 3))) else 0
    have d : (w 0 : ℕ) ≠ w 1 ∧ (w 0 : ℕ) ≠ w 2 ∧ (w 0 : ℕ) ≠ w 3 ∧ (w 1 : ℕ) ≠ w 2 ∧ (w 1 : ℕ) ≠ w 3 ∧ (w 2 : ℕ) ≠ w 3 := by simp [Fin.val_inj]
    obtain ⟨hp, p1, fx, r0, r1, r2, r3⟩ := (F3 _ (w 0).2 _ (w 1).2 _ (w 2).2 _ (w 3).2).neg_resolve_left d
    --> hp : uPat ↑(w 0) ↑(w 1) ↑(w 2) ↑(w 3) < uPats
    --> p1 : ∀ x < 16, uMove (↑(w 0)) (↑(w 1)) (↑(w 2)) (↑(w 3)) x < 16 ∧ ∀ y < x, uMove (↑(w 0)) (↑(w 1)) (↑(w 2)) (↑(w 3)) y ≠ uMove (↑(w 0)) (↑(w 1)) (↑(w 2)) (↑(w 3)) x
    --> fx : ∀ x < 4, uMove (↑(w 0)) (↑(w 1)) (↑(w 2)) (↑(w 3)) x = x
    --> r0 : uMove ↑(w 0) ↑(w 1) ↑(w 2) ↑(w 3) ↑(w 0) = uRep (uPat ↑(w 0) ↑(w 1) ↑(w 2) ↑(w 3)) 0
    --> r1 : uMove ↑(w 0) ↑(w 1) ↑(w 2) ↑(w 3) ↑(w 1) = uRep (uPat ↑(w 0) ↑(w 1) ↑(w 2) ↑(w 3)) 1
    --> r2 : uMove ↑(w 0) ↑(w 1) ↑(w 2) ↑(w 3) ↑(w 2) = uRep (uPat ↑(w 0) ↑(w 1) ↑(w 2) ↑(w 3)) 2
    --> r3 : uMove ↑(w 0) ↑(w 1) ↑(w 2) ↑(w 3) ↑(w 3) = uRep (uPat ↑(w 0) ↑(w 1) ↑(w 2) ↑(w 3)) 3
    obtain ⟨hn, p2, m⟩ := F4 k hk l hl _ hp
    --> hn : uLink k l (uPat ↑(w 0) ↑(w 1) ↑(w 2) ↑(w 3)) < uNodes
    --> p2 : ∀ x < 16, uTurn k l (uPat ↑(w 0) ↑(w 1) ↑(w 2) ↑(w 3)) x < 16 ∧ ∀ y < x, uTurn k l (uPat ↑(w 0) ↑(w 1) ↑(w 2) ↑(w 3)) y ≠ uTurn k l (uPat ↑(w 0) ↑(w 1) ↑(w 2) ↑(w 3)) x
    obtain ⟨σ, hσ⟩ := perm_ex p1; obtain ⟨τ, hτ⟩ := perm_ex p2
    --> σ : Equiv.Perm (Fin 16);  hσ : ∀ (i : Fin 16), ↑(σ i) = uMove ↑(w 0) ↑(w 1) ↑(w 2) ↑(w 3) ↑i
    --> τ : Equiv.Perm (Fin 16)
    --> hτ : ∀ (i : Fin 16), ↑(τ i) = uTurn k l (uPat ↑(w 0) ↑(w 1) ↑(w 2) ↑(w 3)) ↑i
    have : σ • ι = ι := by ext s; /-> s : Fin 4  ⊢ ↑((σ • ι) s) = ↑(ι s) -/ exact (hσ _).trans (fx s s.2)
    rw [if_pos d, ← H _ hn, Hm_pm σ (tm_pm k σ ι) (tm_pm l σ w), this]
    --> ⊢ Hm (tm k ι) (tm l (σ • w)) = Hm (fun x1 x2 => uA … 0 ↑x1 ↑x2) fun x1 x2 => uA (uLink k l (uPat ↑(w 0) ↑(w 1) ↑(w 2) ↑(w 3))) 1 ↑x1 ↑x2
    refine Hm_pm τ (fun i j => ?_) fun i j => ?_ <;> simp only [hτ]
    --> i j : Fin 16
    --> ⊢ tm k ι i j = uA … 0 (uTurn k l (uPat ↑(w 0) ↑(w 1) ↑(w 2) ↑(w 3)) ↑i) (uTurn k l (uPat ↑(w 0) ↑(w 1) ↑(w 2) ↑(w 3)) ↑j)
    · exact (m i i.2 j j.2).1
    --> i j : Fin 16
    --> ⊢ tm l (σ • w) i j = uA … 1 (uTurn k l (uPat ↑(w 0) ↑(w 1) ↑(w 2) ↑(w 3)) ↑i) (uTurn k l (uPat ↑(w 0) ↑(w 1) ↑(w 2) ↑(w 3)) ↑j)
    · rw [← (m i i.2 j j.2).2, ← r0, ← r1, ← r2, ← r3]; simp only [← hσ]; /-> ⊢ tm l (σ • w) i j = uTm l ↑(σ (w 0)) ↑(σ (w 1)) ↑(σ (w 2)) ↑(σ (w 3)) ↑i ↑j -/ rfl
  by_contra! h
  --> h : 0 ≤ E3 fun y => DD y ^ 2 * TS fun a => TS fun b => hh a b y  ⊢ False
  refine (sum_nonneg fun _ _ => h).not_gt (e2.trans_lt ?_)
  --> ⊢ (TS fun a => TS (Hm a)) < 0
  simp only [TS]; rw [sum_product_right]; refine sum_neg (fun v _ => ?_) ⟨ι, mem_univ _⟩
  --> v : Em;  x✝ : v ∈ univ
  --> ⊢ ∑ x ∈ range uTerms, uCoef (x, v).1 * ∑ p ∈ range uTerms ×ˢ univ, uCoef p.1 * Hm (tm (x, v).1 (x, v).2) (tm p.1 p.2) < 0
  refine Eq.trans_lt ?_ (mul_neg_of_pos_of_neg c0 F5)
  --> ⊢ … = c * ∑ k ∈ range uTerms, ∑ l ∈ range uTerms, uCoef k * uCoef l * ∑ a ∈ range 16, ∑ b ∈ range 16, ∑ c ∈ range 16, ∑ d ∈ range 16, if a ≠ b ∧ a ≠ c ∧ a ≠ d ∧ b ≠ c ∧ b ≠ d ∧ c ≠ d then uNode (uLink k l (uPat a b c d)) else 0
  rw [mul_sum]; refine sum_congr rfl fun k hk => ?_
  --> k : ℕ;  hk : k ∈ range uTerms
  --> ⊢ uCoef (k, v).1 * ∑ p ∈ range uTerms ×ˢ univ, uCoef p.1 * Hm (tm (k, v).1 (k, v).2) (tm p.1 p.2) = c * …
  rw [sum_product, mul_sum, mul_sum]; refine sum_congr rfl fun l hl => ?_
  --> l : ℕ;  hl : l ∈ range uTerms
  --> ⊢ uCoef (k, v).1 * ∑ y, uCoef (l, y).1 * Hm (tm (k, v).1 (k, v).2) (tm (l, y).1 (l, y).2) = c * (uCoef k * uCoef l * …)
  simp only [← mul_sum]; rw [e3 k (mem_range.1 hk) l (mem_range.1 hl)]; /-> ⊢ uCoef k * (uCoef l * (c * …)) = c * (uCoef k * uCoef l * ∑ a ∈ range 16, ∑ b ∈ range 16, ∑ c ∈ range 16, ∑ d ∈ range 16, if a ≠ b ∧ a ≠ c ∧ a ≠ d ∧ b ≠ c ∧ b ≠ d ∧ c ≠ d then uNode (uLink k l (uPat a b c d)) else 0) -/ ring

def tet (y : V3) (a b c d : Fin 16) : ℝ :=
  (y 0 b - y 0 a) * ((y 1 c - y 1 a) * (y 2 d - y 2 a) - (y 2 c - y 2 a) * (y 1 d - y 1 a)) -
  (y 1 b - y 1 a) * ((y 0 c - y 0 a) * (y 2 d - y 2 a) - (y 2 c - y 2 a) * (y 0 d - y 0 a)) +
  (y 2 b - y 2 a) * ((y 0 c - y 0 a) * (y 1 d - y 1 a) - (y 1 c - y 1 a) * (y 0 d - y 0 a))
lemma DD_eq (y : V3) : DD y = ∏ s, tet y (pl (0, s)) (pl (1, s)) (pl (2, s)) (pl (3, s)) := prod_congr rfl fun s _ => by
  --> ⊢ (Matrix.of fun h k => orb h (pl (k, s)) y).det = tet y (pl (0, s)) (pl (1, s)) (pl (2, s)) (pl (3, s))
  rw [Matrix.det_succ_row_zero]; simp [Fin.sum_univ_four, Matrix.det_fin_three, orb, Fin.succAbove, tet]; ring
lemma DD_line (d : Fin 3) (i : Fin 16) (y : V3) (t : ℝ) : DD (y + t • dy d i) = DD y + t * (DD (y + dy d i) - DD y) := by
  obtain ⟨⟨k, s⟩, rfl⟩ := pl.surjective i
  --> k s : Fin 4  ⊢ DD (y + t • dy d (pl (k, s))) = DD y + t * (DD (y + dy d (pl (k, s))) - DD y)
  have : ∀ t : ℝ, DD (y + t • dy d (pl (k, s))) = tet (y + t • dy d (pl (k, s))) (pl (0, s)) (pl (1, s)) (pl (2, s)) (pl (3, s)) *
      ∏ s ∈ univ.erase s, tet y (pl (0, s)) (pl (1, s)) (pl (2, s)) (pl (3, s)) := fun t => by
    --> ⊢ DD (y + t • dy d (pl (k, s))) = tet (y + t • dy d (pl (k, s))) (pl (0, s)) (pl (1, s)) (pl (2, s)) (pl (3, s)) * ∏ s ∈ univ.erase s, tet y (pl (0, s)) (pl (1, s)) (pl (2, s)) (pl (3, s))
    rw [DD_eq, ← mul_prod_erase _ _ (mem_univ s)]; /-> ⊢ … * ∏ x ∈ univ.erase s, tet (y + t • dy d (pl (k, s))) (pl (0, x)) (pl (1, x)) (pl (2, x)) (pl (3, x)) = tet (y + t • dy d (pl (k, s))) (pl (0, s)) (pl (1, s)) (pl (2, s)) (pl (3, s)) * … -/ exact congrArg _ (prod_congr rfl fun u hu => by simp [tet, dy_apply, ne_of_mem_erase hu])
  have a := this 0; have b := this 1; rw [zero_smul, add_zero] at a; rw [one_smul] at b
  --> a : DD y = tet y (pl (0, s)) (pl (1, s)) (pl (2, s)) (pl (3, s)) * ∏ s ∈ univ.erase s, tet y (pl (0, s)) (pl (1, s)) (pl (2, s)) (pl (3, s))
  --> b : DD (y + dy d (pl (k, s))) = tet (y + dy d (pl (k, s))) (pl (0, s)) (pl (1, s)) (pl (2, s)) (pl (3, s)) * ∏ s ∈ univ.erase s, tet y (pl (0, s)) (pl (1, s)) (pl (2, s)) (pl (3, s))
  rw [this, a, b, ← sub_mul, ← mul_assoc, ← add_mul]; congr 1
  --> ⊢ tet (y + t • dy d (pl (k, s))) (pl (0, s)) (pl (1, s)) (pl (2, s)) (pl (3, s)) = tet y (pl (0, s)) (pl (1, s)) (pl (2, s)) (pl (3, s)) + t * (tet (y + dy d (pl (k, s))) (pl (0, s)) (pl (1, s)) (pl (2, s)) (pl (3, s)) - tet y (pl (0, s)) (pl (1, s)) (pl (2, s)) (pl (3, s)))
  fin_cases d <;> fin_cases k <;> simp [tet, dy_apply] <;> ring
lemma DD_swap {i j : Fin 16} (h : i ≠ j) (e : i.val % 4 = j.val % 4) (y : V3) : DD (pm (Equiv.swap i j) y) = -DD y := by
  obtain ⟨⟨k, s⟩, rfl⟩ := pl.surjective i; obtain ⟨⟨l, u⟩, rfl⟩ := pl.surjective j
  --> k s l u : Fin 4;  h : pl (k, s) ≠ pl (l, u);  e : ↑(pl (k, s)) % 4 = ↑(pl (l, u)) % 4
  --> ⊢ DD (pm (Equiv.swap (pl (k, s)) (pl (l, u))) y) = -DD y
  obtain rfl : s = u := by change (s + 4 * k : ℕ) % 4 = (u + 4 * l : ℕ) % 4 at e; omega
  --> ⊢ DD (pm (Equiv.swap (pl (k, s)) (pl (l, s))) y) = -DD y
  simp only [DD, ← mul_prod_erase _ _ (mem_univ s), ← neg_mul]; congr 1
  --> ⊢ (Matrix.of fun h k_1 => orb h (pl (k_1, s)) …).det = -(Matrix.of fun h k => orb h (pl (k, s)) y).det
  · have := Matrix.det_permute' (Equiv.swap k l) (Matrix.of fun h k : Fin 4 => orb h (pl (k, s)) y)
    --> this : ((Matrix.of fun h k => orb h (pl (k, s)) y).submatrix id ⇑(Equiv.swap k l)).det = ↑↑(Equiv.Perm.sign (Equiv.swap k l)) * (Matrix.of fun h k => orb h (pl (k, s)) y).det
    rw [Equiv.Perm.sign_swap (by simpa using h)] at this
    --> this : … = ↑↑(-1) * …
    refine Eq.trans (congrArg _ ?_) (this.trans (by simp)); ext a b
    --> a b : Fin 4  ⊢ Matrix.of (fun h k_1 => …) a b = ….submatrix id (⇑(Equiv.swap k l)) a b
    have : Equiv.swap (pl (k, s)) (pl (l, s)) (pl (b, s)) = pl (Equiv.swap k l b, s) := by simp [Equiv.swap_apply_def]; /-> ⊢ (if b = k then pl (l, s) else if b = l then pl (k, s) else pl (b, s)) = pl (if b = k then l else if b = l then k else b, s) -/ split_ifs <;> rfl
    simp [orb, pm, this]
  --> ⊢ ∏ s_1 ∈ univ.erase s, (Matrix.of fun h k_1 => orb h (pl (k_1, s_1)) …).det = ∏ s ∈ univ.erase s, (Matrix.of fun h k => orb h (pl (k, s)) y).det
  · exact prod_congr rfl fun u hu => by simp [orb, pm, Equiv.swap_apply_def, ne_of_mem_erase hu]

def toY (x : Cf 16) : V3 := fun d i => x i d
lemma VE_eq (x : Cf 16) : VE (toY x) = potential x - energyUp := by
  have : ∀ i j, pv (r2 i j (toY x)) = _root_.pair ‖x i - x j‖ / 2 + -energyUp / 240 := fun i j => by
    --> i j : Fin 16  ⊢ pv (r2 i j (toY x)) = pair ‖x i - x j‖ / 2 + -energyUp / 240
    rw [show r2 i j (toY x) = ‖x i - x j‖ ^ 2 by rw [nsq, r2, Fin.sum_univ_three]; /-> ⊢ (toY x 0 i - toY x 0 j) ^ 2 + (toY x 1 i - toY x 1 j) ^ 2 + (toY x 2 i - toY x 2 j) ^ 2 = (x i - x j).ofLp 0 ^ 2 + (x i - x j).ofLp 1 ^ 2 + (x i - x j).ofLp 2 ^ 2 -/ rfl]
    --> ⊢ pv (‖x i - x j‖ ^ 2) = pair ‖x i - x j‖ / 2 + -energyUp / 240
    simp [pv, uV, _root_.pair, show vRep = repulsion by norm_num [vRep, repulsion], show vAtt = attraction by norm_num [vAtt, attraction]]; /-> ⊢ -energyUp / 240 + repulsion / 2 * Real.exp (-((0.82 ^ 2)⁻¹ * ‖x i - x j‖ ^ 2)) + -attraction / 2 * Real.exp (-((1.6 ^ 2)⁻¹ * ‖x i - x j‖ ^ 2)) = (repulsion * Real.exp (-(‖x i - x j‖ / 0.82) ^ 2) - attraction * Real.exp (-(‖x i - x j‖ / 1.6) ^ 2)) / 2 + -energyUp / 240 -/ ring_nf
  trans ∑ i : Fin 16, ∑ j ∈ univ.erase i, pv (r2 i j (toY x))
  --> ⊢ VE (toY x) = ∑ i, ∑ j ∈ univ.erase i, pv (r2 i j (toY x))
  · simp only [VE, ← filter_ne, sum_filter, ite_not]
  --> ⊢ ∑ i, ∑ j ∈ univ.erase i, pv (r2 i j (toY x)) = potential x - energyUp
  · simp only [this, sum_add_distrib, ← sum_div, pot_eq, sum_ne1 fun _ => _]; simp; /-> ⊢ (∑ x_1, ∑ i, pair ‖x x_1 - x i‖ - 16 * pair 0) / 2 + -((16 - 1) * (16 * energyUp)) / 240 = (∑ x_1, ∑ i, pair ‖x x_1 - x i‖ - 16 * pair 0) / 2 - energyUp -/ ring
def ones (d : Fin 3) : V3 := ∑ i, dy d i
lemma ones_apply (d e : Fin 3) (i : Fin 16) : ones d e i = if e = d then 1 else 0 := by simp [ones, dy_apply]
def dz (d : Fin 3) (i : Fin 16) : V3 := dy d i - (1 / 16 : ℝ) • ones d

set_option maxHeartbeats 1000000 in
lemma claim_compact (C : Claim energyUp) {f : V3 → ℝ} (sm : ContDiff ℝ (⊤ : ℕ∞) f) (cs : HasCompactSupport f)
    (an : ∀ i j : Fin 16, i ≠ j → i.val % 4 = j.val % 4 → ∀ y, f (pm (Equiv.swap i j) y) = -f y) {ε : ℝ} (hε : ε ≠ 0) :
    0 ≤ ∫ y, 20.735 * ∑ d, ∑ i, fderiv ℝ f y (dz d i + (ε / 16) • ones d) ^ 2 + VE y * f y ^ 2 := by
  obtain ⟨L, hL⟩ : ∃ L : Cf 16 ≃L[ℝ] V3, ∀ x d i, L x d i = x i d + (ε - 1) / 16 * ∑ j, x j d :=
    ⟨LinearEquiv.toContinuousLinearEquiv
      { toFun x d i := x i d + (ε - 1) / 16 * ∑ j, x j d
        invFun y i := WithLp.toLp 2 fun d => y d i + (ε⁻¹ - 1) / 16 * ∑ j, y d j
        map_add' _ _ := by ext; simp [sum_add_distrib]; /-> x✝³ x✝² : Cf 16;  x✝¹ : Fin 3;  x✝ : Fin 16  ⊢ (x✝³ x✝).ofLp x✝¹ + (x✝² x✝).ofLp x✝¹ + (ε - 1) / 16 * (∑ x, (x✝³ x).ofLp x✝¹ + ∑ x, (x✝² x).ofLp x✝¹) = (x✝³ x✝).ofLp x✝¹ + (ε - 1) / 16 * ∑ x, (x✝³ x).ofLp x✝¹ + ((x✝² x✝).ofLp x✝¹ + (ε - 1) / 16 * ∑ x, (x✝² x).ofLp x✝¹) -/ ring
        map_smul' _ _ := by ext; simp [← mul_sum]; /-> x✝² : Cf 16;  x✝¹ : Fin 3;  x✝ : Fin 16  ⊢ x✝³ * (x✝² x✝).ofLp x✝¹ + (ε - 1) / 16 * (x✝³ * ∑ i, (x✝² i).ofLp x✝¹) = x✝³ * ((x✝² x✝).ofLp x✝¹ + (ε - 1) / 16 * ∑ i, (x✝² i).ofLp x✝¹) -/ ring
        left_inv _ := by ext; simp [sum_add_distrib]; field_simp; /-> x✝¹ : Cf 16;  x✝ : Fin 16;  i✝ : Fin 3  ⊢ ε * ((x✝¹ x✝).ofLp i✝ * 16 + (ε - 1) * ∑ x, (x✝¹ x).ofLp i✝) + (∑ x, (x✝¹ x).ofLp i✝) * (1 - ε) * (1 + (ε - 1)) = (x✝¹ x✝).ofLp i✝ * ε * 16 -/ ring
        right_inv _ := by ext; simp [sum_add_distrib]; field_simp; ring }, fun _ _ _ => rfl⟩
  have s1 : ContDiff ℝ (⊤ : ℕ∞) (f ∘ L) := sm.comp L.contDiff
  have c1 : HasCompactSupport (f ∘ L) := cs.comp_homeomorph L.toHomeomorph
  have i1 : ∀ {V : Cf 16 → ℝ}, Continuous V → Integrable fun x => V x * f (L x) ^ 2 := fun c =>
    (c.mul (s1.continuous.pow 2)).integrable_of_hasCompactSupport (.intro c1 fun x hx => by
      --> V✝ : Cf 16 → ℝ;  c : Continuous V✝;  x : Cf 16;  hx : x ∉ tsupport (f ∘ ⇑L)
      --> ⊢ (V✝ * f ∘ ⇑L ^ 2) x = 0
      have : f (L x) = 0 := image_eq_zero_of_notMem_tsupport (f := f ∘ L) hx
      simp [this])
  have i2 : Integrable fun x => ∑ i, ∑ k, fderiv ℝ (f ∘ L) x (dir i k) ^ 2 := by
    have := s1.continuous_fderiv (by simp)
    --> this : Continuous (fderiv ℝ (f ∘ ⇑L))
    exact Continuous.integrable_of_hasCompactSupport (by fun_prop) (.intro c1 fun x hx => by simp [fderiv_of_notMem_tsupport ℝ hx])
  have key : energyUp * ∫ x, f (L x) ^ 2 ≤ 20.735 * (∫ x, ∑ i, ∑ k, fderiv ℝ (f ∘ L) x (dir i k) ^ 2) + ∫ x, potential x * f (L x) ^ 2 := by
    rcases (show 0 ≤ ∫ x, f (L x) ^ 2 by positivity).eq_or_lt with z | z
    --> z : 0 = ∫ (x : Cf 16), f (L x) ^ 2
    · have := (integral_eq_zero_iff_of_nonneg (fun _ => sq_nonneg _) (by simpa using i1 (continuous_const (y := 1)))).1 z.symm
      --> this : (fun x => f (L x) ^ 2) =ᵐ[volume] 0
      rw [← z, integral_eq_zero_of_ae (f := fun x => potential x * f (L x) ^ 2) (this.mono fun x h => mul_eq_zero_of_right _ h), mul_zero]; /-> ⊢ 0 ≤ (20.735 * ∫ (x : Cf 16), ∑ i, ∑ k, (fderiv ℝ (f ∘ ⇑L) x) (dir i k) ^ 2) + 0 -/ positivity
    --> z : 0 < ∫ (x : Cf 16), f (L x) ^ 2
    obtain ⟨c, hc⟩ : ∃ c : ℝ, c ^ 2 = (∫ x, f (L x) ^ 2)⁻¹ := ⟨_, Real.sq_sqrt (inv_pos.2 z).le⟩
    have := C (c • (f ∘ L)) ⟨s1.const_smul c, c1.mul_left (f := fun _ => c), fun i j h e x => by
      --> i j : Fin nucleons;  h : i ≠ j;  e : ↑i % 4 = ↑j % 4;  x : Fin nucleons → Space
      --> ⊢ (c • f ∘ ⇑L) (x ∘ ⇑(Equiv.swap i j)) = -(c • f ∘ ⇑L) x
      have : L (x ∘ Equiv.swap i j) = pm (Equiv.swap i j) (L x) := by ext d k; /-> d : Fin 3;  k : Fin 16  ⊢ L (x ∘ ⇑(Equiv.swap i j)) d k = pm (Equiv.swap i j) (L x) d k -/ simp only [hL, pm, comp_apply, Equiv.sum_comp (Equiv.swap i j) (x · d)]
      simp [this, an i j h e], by simp [mul_pow, integral_const_mul, hc, z.ne']⟩
    --> this : energyUp ≤ energy potential (c • f ∘ ⇑L)
    simp only [energy, kinetic, fderiv_const_smul (s1.differentiable (by simp) _), ContinuousLinearMap.smul_apply, Pi.smul_apply, smul_eq_mul, mul_pow, ← mul_sum,
      mul_left_comm _ (c ^ 2), integral_const_mul] at this
    --> this : energyUp ≤ c ^ 2 * (20.735 * ∫ (a : Fin nucleons → Space), ∑ i, ∑ i_1, (fderiv ℝ (f ∘ ⇑L) a) (Pi.single i (EuclideanSpace.single i_1 1)) ^ 2) + c ^ 2 * ∫ (a : Fin nucleons → Space), potential a * (f ∘ ⇑L) a ^ 2
    rwa [← mul_add, hc, le_inv_mul_iff₀' z] at this
  have : ∀ g : V3 → ℝ, 0 ≤ ∫ x, g (L x) → 0 ≤ ∫ y, g y := fun g h => by
    --> g : V3 → ℝ;  h : 0 ≤ ∫ (x : Cf 16), g (L x)  ⊢ 0 ≤ ∫ (y : V3), g y
    have e := L.toHomeomorph.measurableEmbedding.integral_map (μ := volume) g
    --> e : ∫ (y : V3), g y ∂Measure.map (⇑L.toHomeomorph) volume = ∫ (x : Cf 16), g (L.toHomeomorph x)
    rw [ContinuousLinearEquiv.coe_toHomeomorph, Measure.isAddLeftInvariant_eq_smul (volume.map L) volume, integral_smul_nnreal_measure] at e
    --> e : (Measure.map (⇑L) volume).addHaarScalarFactor volume • ∫ (x : V3), g x ∂volume = ∫ (x : Cf 16), g (L x)
    exact nonneg_of_mul_nonneg_right (h.trans e.ge) (Measure.addHaarScalarFactor_pos_of_isAddHaarMeasure _ _)
  apply this
  --> ⊢ 0 ≤ ∫ (x : Cf 16), 20.735 * ∑ d, ∑ i, (fderiv ℝ f (L x)) (dz d i + (ε / 16) • ones d) ^ 2 + VE (L x) * f (L x) ^ 2
  rw [← sub_nonneg, ← integral_const_mul, ← integral_const_mul, ← integral_add (i2.const_mul _) (i1 pot_tt.cont),
    ← integral_sub ((i2.const_mul _).fun_add (i1 pot_tt.cont)) (i1 continuous_const)] at key
  --> key : 0 ≤ ∫ (a : Cf 16), 20.735 * ∑ i, ∑ k, (fderiv ℝ (f ∘ ⇑L) a) (dir i k) ^ 2 + potential a * f (L a) ^ 2 - energyUp * f (L a) ^ 2
  refine key.trans_eq (integral_congr_ae (.of_forall fun x => ?_))
  --> x : Cf 16
  --> ⊢ (fun a => 20.735 * ∑ i, ∑ k, (fderiv ℝ (f ∘ ⇑L) a) (dir i k) ^ 2 + potential a * f (L a) ^ 2 - energyUp * f (L a) ^ 2) x = (fun x => …) x
  have e1 : VE (L x) = VE (toY x) := by simp only [VE, r2, hL, add_sub_add_right_eq_sub]; /-> ⊢ (∑ x_1, ∑ x_2, if x_1 = x_2 then 0 else pv (∑ x_3, ((x x_1).ofLp x_3 - (x x_2).ofLp x_3) ^ 2)) = ∑ i, ∑ j, if i = j then 0 else pv (∑ d, (toY x d i - toY x d j) ^ 2) -/ rfl
  have e2 : ∀ i k, L (dir i k) = dz k i + (ε / 16) • ones k := fun i k => by
    --> i : Fin 16;  k : Fin 3  ⊢ L (dir i k) = dz k i + (ε / 16) • ones k
    have : ∀ j d, dir i k j d = dy k i d j := fun j d => by rw [dy_apply]; /-> j : Fin 16;  d : Fin 3  ⊢ (dir i k j).ofLp d = if d = k then if j = i then 1 else 0 else 0 -/ by_cases e : j = i <;> simp [dir, ee, e]
    ext d j; by_cases e : d = k <;> simp [hL, this, dz, ones_apply, dy_apply, e]; /-> d : Fin 3;  j : Fin 16;  e : d = k  ⊢ (if j = i then 1 else 0) + (ε - 1) / 16 = (if j = i then 1 else 0) - 16⁻¹ + ε / 16 -/ ring
  simp only [e1, VE_eq, L.comp_right_fderiv, ContinuousLinearMap.comp_apply, ContinuousLinearEquiv.coe_coe, e2]; rw [sum_comm]; /-> ⊢ 20.735 * ∑ y, ∑ x_1, (fderiv ℝ f (L x)) (dz y x_1 + (ε / 16) • ones y) ^ 2 + potential x * f (L x) ^ 2 - energyUp * f (L x) ^ 2 = … + (potential x - energyUp) * f (L x) ^ 2 -/ ring

lemma claim_nice (C : Claim energyUp) {f : V3 → ℝ} (sm : ContDiff ℝ (⊤ : ℕ∞) f)
    (an : ∀ i j : Fin 16, i ≠ j → i.val % 4 = j.val % 4 → ∀ y, f (pm (Equiv.swap i j) y) = -f y)
    (i0 : Integrable fun y => f y ^ 2) (i1 : Integrable fun y => VE y * f y ^ 2) (i2 : ∀ v, Integrable fun y => fderiv ℝ f y v ^ 2) :
    0 ≤ ∫ y, 20.735 * ∑ d, ∑ i, fderiv ℝ f y (dz d i) ^ 2 + VE y * f y ^ 2 := by
  obtain ⟨b, bs, bc, b0, bp⟩ : ∃ b : V3 → ℝ, ContDiff ℝ (⊤ : ℕ∞) b ∧ HasCompactSupport b ∧ b 0 = 1 ∧ ∀ π y, b (pm π y) = b y := by
    refine ⟨fun y => Real.smoothTransition (1 - ∑ d, ∑ i, y d i * y d i), Real.smoothTransition.contDiff.comp (by fun_prop),
      .intro (isCompact_closedBall 0 1) fun y hy => Real.smoothTransition.zero_of_nonpos ?_, by simp, fun π y => by simp only [pm, fun d => Equiv.sum_comp π fun i => y d i * y d i]⟩
    --> y : V3;  hy : y ∉ Metric.closedBall 0 1  ⊢ 1 - ∑ d, ∑ i, y d i * y d i ≤ 0
    exact sub_nonpos.2 ((one_le_pow₀ (le_of_lt (by simpa using hy))).trans ((pi_sq y).trans (sum_le_sum fun _ _ => v1_sq _)))
  have cb := bs.continuous; have cb' := bs.continuous_fderiv (by simp); have cf := sm.continuous; have cf' := sm.continuous_fderiv (by simp); have := tt_VE.cont
  --> cb : Continuous b;  cb' : Continuous (fderiv ℝ b);  cf : Continuous f;  cf' : Continuous (fderiv ℝ f)
  --> this : Continuous VE
  obtain ⟨A, hA⟩ := bc.exists_bound_of_continuous cb; obtain ⟨B, hB⟩ := (bc.fderiv ℝ).exists_bound_of_continuous cb'
  --> A : ℝ;  hA : ∀ (x : V3), ‖b x‖ ≤ A;  B : ℝ;  hB : ∀ (x : V3), ‖fderiv ℝ b x‖ ≤ B
  let D (ε : ℝ) (y v : V3) := b (ε • y) * fderiv ℝ f y v + ε * fderiv ℝ b (ε • y) v * f y
  let M (y v : V3) := 2 * (A ^ 2 * fderiv ℝ f y v ^ 2 + (1 * (B * ‖v‖)) ^ 2 * f y ^ 2)
  have sq : ∀ {a b A B : ℝ} (x y : ℝ), ‖a‖ ≤ A → ‖b‖ ≤ B → (a * x + b * y) ^ 2 ≤ 2 * (A ^ 2 * x ^ 2 + B ^ 2 * y ^ 2) := fun x y h g => by
    --> x y : ℝ;  h : ‖a✝‖ ≤ A✝;  g : ‖b✝‖ ≤ B✝
    --> ⊢ (a✝ * x + b✝ * y) ^ 2 ≤ 2 * (A✝ ^ 2 * x ^ 2 + B✝ ^ 2 * y ^ 2)
    grw [← h, ← g, add_sq_le]; /-> ⊢ 2 * ((a✝ * x) ^ 2 + (b✝ * y) ^ 2) ≤ 2 * (‖a✝‖ ^ 2 * x ^ 2 + ‖b✝‖ ^ 2 * y ^ 2) -/ simp [mul_pow]
  have T : ContinuousAt (fun ε : ℝ => ∫ y, 20.735 * ∑ d, ∑ i, (1 * D ε y (dz d i) + ε / 16 * D ε y (ones d)) ^ 2 + b (ε • y) ^ 2 * (VE y * f y ^ 2)) 0 := by
    have iM : ∀ v, Integrable (M · v) := fun v => (((i2 v).const_mul _).add (i0.const_mul _)).const_mul _
    refine continuousAt_of_dominated (bound := fun y => 20.735 * ∑ d, ∑ i, 2 * (M y (dz d i) + M y (ones d)) + A ^ 2 * ‖VE y * f y ^ 2‖)
      (.of_forall fun ε => Continuous.aestronglyMeasurable (by fun_prop)) ?_
      (((integrable_finset_sum _ fun d _ => integrable_finset_sum _ fun i _ => ((iM _).add (iM _)).const_mul _).const_mul _).add (i1.norm.const_mul _))
      (.of_forall fun y => Continuous.continuousAt (by fun_prop))
    --> ⊢ ∀ᶠ (x : ℝ) in nhds 0, ∀ᵐ (a : V3), ‖20.735 * ∑ d, ∑ i, (1 * D x a (dz d i) + x / 16 * D x a (ones d)) ^ 2 + b (x • a) ^ 2 * (VE a * f a ^ 2)‖ ≤ 20.735 * ∑ d, ∑ i, 2 * (M a (dz d i) + M a (ones d)) + A ^ 2 * ‖VE a * f a ^ 2‖
    filter_upwards [Metric.closedBall_mem_nhds (0:ℝ) one_pos] with ε hε
    --> ε : ℝ;  hε : ε ∈ Metric.closedBall 0 1
    --> ⊢ ∀ᵐ (a : V3), ‖20.735 * ∑ d, ∑ i, (1 * D ε a (dz d i) + ε / 16 * D ε a (ones d)) ^ 2 + b (ε • a) ^ 2 * (VE a * f a ^ 2)‖ ≤ …
    rw [mem_closedBall_zero_iff] at hε
    --> hε : ‖ε‖ ≤ 1
    refine .of_forall fun y => norm_add_le_of_le ?_ (by rw [norm_mul, norm_pow]; /-> y : V3  ⊢ ‖b (ε • y)‖ ^ 2 * ‖VE y * f y ^ 2‖ ≤ A ^ 2 * ‖VE y * f y ^ 2‖ -/ grw [hA])
    --> y : V3
    --> ⊢ ‖20.735 * ∑ d, ∑ i, (1 * D ε y (dz d i) + ε / 16 * D ε y (ones d)) ^ 2‖ ≤ 20.735 * ∑ d, ∑ i, 2 * (M y (dz d i) + M y (ones d))
    have m : ∀ v, D ε y v ^ 2 ≤ M y v := fun v => sq _ _ (hA _) (norm_mul_le_of_le hε (ContinuousLinearMap.le_of_opNorm_le _ (hB _) v))
    rw [Real.norm_of_nonneg (by positivity)]; gcongr with d _ i _
    --> d : Fin 3;  a✝¹ : d ∈ univ;  i : Fin 16;  a✝ : i ∈ univ
    --> ⊢ (1 * D ε y (dz d i) + ε / 16 * D ε y (ones d)) ^ 2 ≤ 2 * (M y (dz d i) + M y (ones d))
    refine (sq (A := 1) (B := 1) _ _ (by simp) (by rw [norm_div]; norm_num at hε ⊢; linarith)).trans (by linarith [m (dz d i), m (ones d)])
  refine (ge_of_tendsto (T.mono_left (nhdsWithin_le_nhds (s := {0}ᶜ))) (eventually_nhdsWithin_of_forall fun ε (hε : ε ≠ 0) => ?_)).trans_eq (by simp [D, b0])
  --> ε : ℝ;  hε : ε ≠ 0
  --> ⊢ 0 ≤ ∫ (y : V3), 20.735 * ∑ d, ∑ i, (1 * D ε y (dz d i) + ε / 16 * D ε y (ones d)) ^ 2 + b (ε • y) ^ 2 * (VE y * f y ^ 2)
  refine (claim_compact C (f := fun y => b (ε • y) * f y) (by fun_prop) (bc.comp_smul hε).mul_right
    (fun i j h e y => by rw [an i j h e, mul_neg, ← bp (Equiv.swap i j) (ε • y)]; rfl) hε).trans_eq (integral_congr_ae (.of_forall fun y => ?_))
  --> y : V3
  --> ⊢ (fun y => 20.735 * ∑ d, ∑ i, (fderiv ℝ (fun y => b (ε • y) * f y) y) (dz d i + (ε / 16) • ones d) ^ 2 + VE y * (b (ε • y) * f y) ^ 2) y = (fun y => …) y
  have := (((bs.differentiable (by simp) _).hasFDerivAt.comp y ((hasFDerivAt_id y).const_smul ε)).fun_mul (sm.differentiable (by simp) y).hasFDerivAt).fderiv
  --> this : fderiv ℝ (fun i => (b ∘ (ε • id)) i * f i) y = (b ∘ (ε • id)) y • fderiv ℝ f y + f y • fderiv ℝ b ((ε • id) y) ∘SL (ε • ContinuousLinearMap.id ℝ V3)
  refine congrArg₂ _ (congrArg _ (sum_congr rfl fun d _ => sum_congr rfl fun i _ => ?_)) (by ring)
  --> d : Fin 3;  x✝¹ : d ∈ univ;  i : Fin 16;  x✝ : i ∈ univ
  --> ⊢ (fderiv ℝ (fun y => b (ε • y) * f y) y) (dz d i + (ε / 16) • ones d) ^ 2 = (1 * D ε y (dz d i) + ε / 16 * D ε y (ones d)) ^ 2
  erw [this]; simp [D]; /-> ⊢ (b (ε • y) * ((fderiv ℝ f y) (dz d i) + ε / 16 * (fderiv ℝ f y) (ones d)) + f y * (ε * ((fderiv ℝ b (ε • y)) (dz d i) + ε / 16 * (fderiv ℝ b (ε • y)) (ones d)))) ^ 2 = (b (ε • y) * (fderiv ℝ f y) (dz d i) + ε * (fderiv ℝ b (ε • y)) (dz d i) * f y + ε / 16 * (b (ε • y) * (fderiv ℝ f y) (ones d) + ε * (fderiv ℝ b (ε • y)) (ones d) * f y)) ^ 2 -/ ring

set_option maxHeartbeats 1000000 in
theorem upper_bound (F0 : FactU0) (F1 : FactU1) (F2 : FactU2) (F3 : FactU3) (F4 : FactU4) (F5 : FactU5) : ¬Claim energyUp := by
  intro C
  --> C : Claim energyUp  ⊢ False
  have ht := F0.1
  --> ht : 0 < uT
  refine (trial_neg F0 F1 F2 F3 F4 F5).not_ge ?_
  --> ⊢ 0 ≤ E3 fun y => DD y ^ 2 * TS fun a => TS fun b => hh a b y
  let g (y : V3) := Real.exp (-(∑ d, ∑ i, y d i ^ 2) / (2 * uT))
  have gg : ∀ y, G3 y = g y ^ 2 := fun y => by
    --> y : V3  ⊢ G3 y = g y ^ 2
    simp only [g, G3, G1, ← Real.exp_sum, ← sum_div, sum_neg_distrib, dotProduct, ← Real.exp_nat_mul]; simp only [sq]; congr 1; push_cast; /-> ⊢ (-∑ x, ∑ i, y x i * y x i) / uT = 2 * ((-∑ x, ∑ x_1, y x x_1 * y x x_1) / (2 * uT)) -/ ring
  have ly : ∀ (y v : V3) d i, HasDerivAt (fun t : ℝ => (y + t • v) d i) (v d i) 0 := fun y v d i => (hasDerivAt_mul_const _).const_add _
  let q (a : Mx) (v y : V3) := -(∑ i, ∑ j, a i j * ∑ d, 2 * (y d i - y d j) * (v d i - v d j)) / 2048 + -(∑ d, ∑ i, 2 * y d i * v d i) / (2 * uT)
  let U (y : V3) := TS (wa · y)
  let U' (v y : V3) := TS fun a => wa a y * q a v y
  have dU : ∀ v y, HasDerivAt (fun t : ℝ => g (y + t • v) * U (y + t • v)) (g y * U' v y) 0 := fun v y => by
    --> v y : V3  ⊢ HasDerivAt (fun t => g (y + t • v) * U (y + t • v)) (g y * U' v y) 0
    simp only [U, U', TS_mul]; refine HasDerivAt.fun_sum fun p _ => HasDerivAt.const_mul _ ?_
    --> p : ℕ × Em;  x✝ : p ∈ range uTerms ×ˢ univ
    --> ⊢ HasDerivAt (fun t => (fun a => g (y + t • v) * wa a (y + t • v)) (tm p.1 p.2)) ((fun a => g y * (wa a y * q a v y)) (tm p.1 p.2)) 0
    refine (((HasDerivAt.fun_sum fun d _ => HasDerivAt.fun_sum fun i _ => (ly y v d i).fun_pow 2).fun_neg.div_const _).exp.fun_mul
      ((HasDerivAt.fun_sum fun i _ => HasDerivAt.fun_sum fun j _ => (HasDerivAt.fun_sum fun d _ =>
        ((ly y v d i).fun_sub (ly y v d j)).fun_pow 2).const_mul _).fun_neg.div_const _).exp).congr_deriv ?_
    simp only [g, wa, r2, q, zero_smul, add_zero, Nat.add_one_sub_one, pow_one, Nat.cast_ofNat]; ring
  have tU : TT U := tt_TS tt_wa
  have tU' : ∀ v, TT (U' v) := fun v => tt_TS fun a => (tt_wa a).mul (by have := tt_y; simp only [q]; clear * - this; /-> v : V3;  a : Mx;  this : ∀ (d : Fin 3) (i : Fin 16), TT fun y => y d i  ⊢ TT fun y => (-∑ i, ∑ j, ↑(a i j) * ∑ d, 2 * (y d i - y d j) * (v d i - v d j)) / 2048 + (-∑ d, ∑ i, 2 * y d i * v d i) / (2 * uT) -/ tame)
  have eU : ∀ d i y, U' (dz d i) y = -TS fun a => wa a y * fo a d i y := fun d i y => by
    --> d : Fin 3;  i : Fin 16;  y : V3  ⊢ U' (dz d i) y = -TS fun a => wa a y * fo a d i y
    simp only [U', TS, ← sum_neg_distrib, ← mul_neg]; refine sum_congr rfl fun p _ => congrArg _ (congrArg _ ?_)
    --> p : ℕ × Em;  x✝ : p ∈ range uTerms ×ˢ univ  ⊢ q (tm p.1 p.2) (dz d i) y = -fo (tm p.1 p.2) d i y
    have s : ∀ j, tm p.1 p.2 j i = tm p.1 p.2 i j := fun j => by simp only [tm, uTm, uEd, and_comm (a := _ = j.1)]; /-> j : Fin 16  ⊢ (long) -/ ring
    generalize tm p.1 p.2 = a at *
    --> a : Mx;  s : ∀ (j : Fin 16), a j i = a i j  ⊢ q a (dz d i) y = -fo a d i y
    have e : ∀ e j k, dz d i e j - dz d i e k = dy d i e j - dy d i e k := by simp [dz, ones_apply]
    simp only [q, e]; simp only [dz, Pi.sub_apply, Pi.smul_apply, ones_apply, dy_apply, mul_sub _ (ite _ _ _), mul_sub (Nat.cast _), sum_sub_distrib,
      smul_eq_mul, mul_ite, mul_zero, mul_one, sum_ite_irrel, sum_ite_eq', mem_univ, if_true, sum_const_zero, s, fo]
    --> ⊢ -(∑ x, ↑(a i x) * (2 * (y d i - y d x)) - ∑ x, ↑(a i x) * (2 * (y d x - y d i))) / 2048 + -(2 * y d i - ∑ x, 2 * y d x * (1 / 16)) / (2 * uT) = -∑ j, (↑(a i j) / 512 + 1 / (16 * uT)) * (y d i - y d j)
    rw [show 2 * y d i = ∑ j : Fin 16, y d i / 8 by simp; /-> ⊢ 2 * y d i = 16 * (y d i / 8) -/ ring]
    --> ⊢ … + -(∑ j, y d i / 8 - ∑ x, 2 * y d x * (1 / 16)) / (2 * uT) = …
    simp only [← sum_sub_distrib, ← sum_neg_distrib, sum_div, ← sum_add_distrib]; /-> ⊢ ∑ x, (-(↑(a i x) * (2 * (y d i - y d x)) - ↑(a i x) * (2 * (y d x - y d i))) / 2048 + -(y d i / 8 - 2 * y d x * (1 / 16)) / (2 * uT)) = ∑ x, -((↑(a i x) / 512 + 1 / (16 * uT)) * (y d i - y d x)) -/ exact sum_congr rfl fun _ _ => by ring
  have sD : ContDiff ℝ (⊤ : ℕ∞) DD := by rw [funext DD_eq]; unfold tet; fun_prop
  have tD : TT DD := tt_DD 1
  have dD := fun y v => (sD.differentiable (by simp) y).hasFDerivAt.hasLineDerivAt v
  --> dD : ∀ (y v : V3), HasLineDerivAt ℝ DD ((fderiv ℝ DD y) v) y v
  have eD : ∀ d i y, fderiv ℝ DD y (dy d i) = DD (y + dy d i) - DD y := fun d i y =>
    HasDerivAt.unique (dD y _) (by simp only [DD_line]; /-> d : Fin 3;  i : Fin 16;  y : V3  ⊢ HasDerivAt (fun t => DD y + t * (DD (y + dy d i) - DD y)) (DD (y + dy d i) - DD y) 0 -/ exact (hasDerivAt_mul_const _).const_add _)
  have zD : ∀ d y, fderiv ℝ DD y (ones d) = 0 := fun d y => HasDerivAt.unique (dD y _) (by
    --> d : Fin 3;  y : V3  ⊢ HasDerivAt (fun t => DD (y + t • ones d)) 0 0
    simp only [DD_eq, tet, Pi.add_apply, Pi.smul_apply, ones_apply, add_sub_add_right_eq_sub]; exact hasDerivAt_const _ _)
  have tD' : ∀ v, TT (fderiv ℝ DD · v) := fun v => by
    --> v : V3  ⊢ TT fun x => (fderiv ℝ DD x) v
    rw [show v = ∑ d, ∑ i, v d i • dy d i by ext; simp [dy_apply]]; simp only [map_sum, map_smul, eD]
    --> ⊢ TT fun x => ∑ x_1, ∑ x_2, v x_1 x_2 • (DD (x + dy x_1 x_2) - DD x)
    exact .sum _ fun d => .sum _ fun i => (TT.const _).mul ((tD.comp (by fun_prop) (1 + ‖dy d i‖) fun y => by
      --> d : Fin 3;  i : Fin 16;  y : V3  ⊢ ‖y + dy d i‖ ≤ (1 + ‖dy d i‖) * (1 + ‖y‖)
      nlinarith [norm_add_le y (dy d i), mul_nonneg (norm_nonneg y) (norm_nonneg (dy d i))]).sub tD)
  have sU : ContDiff ℝ (⊤ : ℕ∞) fun y => g y * U y := by simp only [g, U, TS, wa, r2]; /-> ⊢ ContDiff ℝ ↑⊤ fun y => Real.exp ((-∑ d, ∑ i, y d i ^ 2) / (2 * uT)) * ∑ p ∈ range uTerms ×ˢ univ, uCoef p.1 * Real.exp ((-∑ i, ∑ j, ↑(tm p.1 p.2 i j) * ∑ d, (y d i - y d j) ^ 2) / 2048) -/ fun_prop
  have df : ∀ y v, fderiv ℝ (fun y => DD y * (g y * U y)) y v = (fderiv ℝ DD y v * U y + DD y * U' v y) * g y := fun y v =>
    HasDerivAt.unique (((sD.mul sU).differentiable (by simp) y).hasFDerivAt.hasLineDerivAt v) ((HasDerivAt.fun_mul (dD y v) (dU v y)).congr_deriv (by simp; /-> y v : V3  ⊢ (fderiv ℝ DD y) v * (g y * U y) + DD y * (g y * U' v y) = ((fderiv ℝ DD y) v * U y + DD y * U' v y) * g y -/ ring))
  have I := fun {f : V3 → ℝ} (t : TT f) => t.int (G3_nice ht)
  --> I : ∀ {f : V3 → ℝ}, TT f → Integrable (fun x => f x * G3 x) volume
  refine (claim_nice C (sD.mul sU) (fun i j h e y => ?_) ((I ((tD.mul tU).pow 2)).congr (.of_forall fun y => by simp only [gg]; /-> y : V3  ⊢ (DD y * U y) ^ 2 * g y ^ 2 = (DD y * (g y * U y)) ^ 2 -/ ring))
    ((I (tt_VE.mul ((tD.mul tU).pow 2))).congr (.of_forall fun y => by simp only [gg]; /-> y : V3  ⊢ VE y * (DD y * U y) ^ 2 * g y ^ 2 = VE y * (DD y * (g y * U y)) ^ 2 -/ ring))
    fun v => (I ((((tD' v).mul tU).add (tD.mul (tU' v))).pow 2)).congr (.of_forall fun y => by simp only [gg, df]; ring)).trans_eq ?_
  --> i j : Fin 16;  h : i ≠ j;  e : ↑i % 4 = ↑j % 4;  y : V3
  --> ⊢ DD (pm (Equiv.swap i j) y) * (g (pm (Equiv.swap i j) y) * U (pm (Equiv.swap i j) y)) = -(DD y * (g y * U y))
  · rw [DD_swap h e, show U (pm (Equiv.swap i j) y) = U y from TS_pm _ fun _ _ h => wa_pm _ h y, neg_mul]
    --> ⊢ -(DD y * (g (pm (Equiv.swap i j) y) * U y)) = -(DD y * (g y * U y))
    simp only [g, pm, fun d => Equiv.sum_comp (Equiv.swap i j) (y d · ^ 2)]
  --> ⊢ ∫ (y : V3), 20.735 * ∑ d, ∑ i, (fderiv ℝ (fun x => DD x * (g x * U x)) y) (dz d i) ^ 2 + VE y * (DD y * (g y * U y)) ^ 2 = …
  let Z (d : Fin 3) (i : Fin 16) (y : V3) := fderiv ℝ DD y (dy d i) * (fderiv ℝ DD y (dy d i) * U y ^ 2 + 2 * DD y * U y * U' (dy d i) y)
  have tZ : ∀ d i, TT (Z d i) := fun d i => (tD' _).mul (((tD' _).mul (tU.pow 2)).add ((((TT.const 2).mul tD).mul tU).mul (tU' _)))
  have Z0 : E3 (fun y => ∑ d, ∑ i, Z d i y) = 0 := by
    rw [E3_sum ht _ fun d => .sum _ (tZ d)]; refine sum_eq_zero fun d _ => (E3_sum ht _ (tZ d)).trans (sum_eq_zero fun i _ => ?_)
    --> d : Fin 3;  x✝¹ : d ∈ univ;  i : Fin 16;  x✝ : i ∈ univ  ⊢ E3 (Z d i) = 0
    refine ibp0 (dy d i) (I ((tD' (dy d i)).mul (tD.mul (tU.pow 2)))) (I (tZ d i)) fun y => ?_
    --> y : V3
    --> ⊢ HasDerivAt (fun t => (fderiv ℝ DD (y + t • dy d i)) (dy d i) * (DD (y + t • dy d i) * U (y + t • dy d i) ^ 2) * G3 (y + t • dy d i)) (Z d i y * G3 y) 0
    have e : ∀ t : ℝ, fderiv ℝ DD (y + t • dy d i) (dy d i) = fderiv ℝ DD y (dy d i) := fun t => by
      --> t : ℝ  ⊢ (fderiv ℝ DD (y + t • dy d i)) (dy d i) = (fderiv ℝ DD y) (dy d i)
      rw [eD, eD, show y + t • dy d i + dy d i = y + (t + 1) • dy d i by module, DD_line, DD_line]; /-> ⊢ DD y + (t + 1) * (DD (y + dy d i) - DD y) - (DD y + t * (DD (y + dy d i) - DD y)) = DD (y + dy d i) - DD y -/ ring
    simp only [e, gg, show ∀ a b c d : ℝ, a * (b * c ^ 2) * d ^ 2 = a * (b * (d * c) ^ 2) from fun _ _ _ _ => by ring]
    --> ⊢ HasDerivAt (fun t => (fderiv ℝ DD y) (dy d i) * (DD (y + t • dy d i) * (g (y + t • dy d i) * U (y + t • dy d i)) ^ 2)) (Z d i y * g y ^ 2) 0
    exact ((HasDerivAt.fun_mul (dD y _) ((dU (dy d i) y).fun_pow 2)).const_mul _).congr_deriv (by simp [Z]; /-> ⊢ (fderiv ℝ DD y) (dy d i) * ((fderiv ℝ DD y) (dy d i) * (g y * U y) ^ 2 + DD y * (2 * (g y * U y) * (g y * U' (dy d i) y))) = (fderiv ℝ DD y) (dy d i) * ((fderiv ℝ DD y) (dy d i) * U y ^ 2 + 2 * DD y * U y * U' (dy d i) y) * g y ^ 2 -/ ring)
  rw [← add_zero (E3 _), ← mul_eq_zero_of_right 20.735 Z0, ← E3_mul,
    ← E3_add ht ((tD.pow 2).mul (tt_TS fun a => tt_TS (tt_hh a))) ((TT.const _).mul (.sum _ fun d => .sum _ (tZ d)))]
  --> ⊢ … = E3 fun y => (DD y ^ 2 * TS fun x => TS fun x_1 => hh x x_1 y) + 20.735 * ∑ i, ∑ i_1, Z i i_1 y
  refine integral_congr_ae (.of_forall fun y => ?_)
  --> y : V3  ⊢ (fun y => …) y = (fun y => (fun y => …) y * G3 y) y
  have e1 : (TS fun a => TS fun b => hh a b y) = 20.735 * ∑ d, ∑ i, U' (dz d i) y ^ 2 + VE y * U y ^ 2 := by
    simp only [eU, neg_sq, U, TS, hh, ← Fintype.sum_prod_type' (α₁ := Fin 3)]; simp only [sq, sum_mul_sum]
    rw [sum_comm (s := univ)]; simp only [mul_sum, ← sum_add_distrib]; refine sum_congr rfl fun a _ => ?_
    --> a : ℕ × Em;  x✝ : a ∈ range uTerms ×ˢ univ  ⊢ (long)
    rw [sum_comm (s := univ), ← sum_add_distrib]; refine sum_congr rfl fun b _ => ?_
    --> b : ℕ × Em;  x✝ : b ∈ range uTerms ×ˢ univ
    --> ⊢ uCoef a.1 * (uCoef b.1 * (wa (tm a.1 a.2) y * wa (tm b.1 b.2) y * (∑ i, 20.735 * (fo (tm a.1 a.2) i.1 i.2 y * fo (tm b.1 b.2) i.1 i.2 y) + VE y))) = ∑ x, 20.735 * (uCoef a.1 * (wa (tm a.1 a.2) y * fo (tm a.1 a.2) x.1 x.2 y) * (uCoef b.1 * (wa (tm b.1 b.2) y * fo (tm b.1 b.2) x.1 x.2 y))) + VE y * (uCoef a.1 * wa (tm a.1 a.2) y * (uCoef b.1 * wa (tm b.1 b.2) y))
    simp only [mul_add, mul_sum]; /-> ⊢ ∑ i, uCoef a.1 * (uCoef b.1 * (… * (20.735 * …))) + uCoef a.1 * (uCoef b.1 * (wa (tm a.1 a.2) y * wa (tm b.1 b.2) y * VE y)) = … -/ exact congrArg₂ _ (sum_congr rfl fun _ _ => by ring) (by ring)
  have e2 : ∀ d, ∑ i, ((fderiv ℝ DD y (dz d i) * U y + DD y * U' (dz d i) y) * g y) ^ 2 = (DD y ^ 2 * ∑ i, U' (dz d i) y ^ 2 + ∑ i, Z d i y) * g y ^ 2 := by
    intro d
    --> d : Fin 3
    have l := fun v => HasDerivAt.unique (dU v y) ((sU.differentiable (by simp) y).hasFDerivAt.hasLineDerivAt v)
    --> l : ∀ (v : V3), g y * U' v y = (fderiv ℝ (fun y => g y * U y) y) v
    have z := congrArg (· * (-2 / 16 * DD y * U y * g y * (g y * U' (ones d) y))) ((map_sum (fderiv ℝ DD y) _ _).symm.trans (zD d y))
    --> z : (∑ x, (fderiv ℝ DD y) (dy d x)) * (-2 / 16 * DD y * U y * g y * (g y * U' (ones d) y)) = 0 * (-2 / 16 * DD y * U y * g y * (g y * U' (ones d) y))
    rw [← sub_eq_zero]; refine Eq.trans ?_ (z.trans (zero_mul _))
    --> ⊢ … - … = (∑ x, (fderiv ℝ DD y) (dy d x)) * (-2 / 16 * DD y * U y * g y * (g y * U' (ones d) y))
    simp only [mul_sum, sum_mul, ← sum_add_distrib, ← sum_sub_distrib]; refine sum_congr rfl fun i _ => ?_
    --> i : Fin 16;  x✝ : i ∈ univ
    --> ⊢ … - (DD y ^ 2 * U' (dz d i) y ^ 2 + Z d i y) * g y ^ 2 = (fderiv ℝ DD y) (dy d i) * …
    have : g y * U' (dz d i) y = g y * U' (dy d i) y - 1 / 16 * (g y * U' (ones d) y) := by rw [l, l, l, dz, map_sub, map_smul]; /-> ⊢ (fderiv ℝ (fun y => g y * U y) y) (dy d i) - (1 / 16) • (fderiv ℝ (fun y => g y * U y) y) (ones d) = (fderiv ℝ (fun y => g y * U y) y) (dy d i) - 1 / 16 * (fderiv ℝ (fun y => g y * U y) y) (ones d) -/ rfl
    rw [show fderiv ℝ DD y (dz d i) = fderiv ℝ DD y (dy d i) by simp [dz, zD]]; simp only [Z]
    --> ⊢ (((fderiv ℝ DD y) (dy d i) * U y + DD y * U' (dz d i) y) * g y) ^ 2 - (DD y ^ 2 * U' (dz d i) y ^ 2 + (fderiv ℝ DD y) (dy d i) * ((fderiv ℝ DD y) (dy d i) * U y ^ 2 + 2 * DD y * U y * U' (dy d i) y)) * g y ^ 2 = …
    linear_combination 2 * fderiv ℝ DD y (dy d i) * U y * DD y * g y * this
  simp only [df, e1, e2, gg, Fin.sum_univ_three]; /-> ⊢ 20.735 * ((DD y ^ 2 * ∑ i, U' (dz 0 i) y ^ 2 + ∑ i, Z 0 i y) * g y ^ 2 + (DD y ^ 2 * ∑ i, U' (dz 1 i) y ^ 2 + ∑ i, Z 1 i y) * g y ^ 2 + (DD y ^ 2 * ∑ i, U' (dz 2 i) y ^ 2 + ∑ i, Z 2 i y) * g y ^ 2) + VE y * (DD y * (g y * U y)) ^ 2 = (DD y ^ 2 * (20.735 * (∑ i, U' (dz 0 i) y ^ 2 + ∑ i, U' (dz 1 i) y ^ 2 + ∑ i, U' (dz 2 i) y ^ 2) + VE y * U y ^ 2) + 20.735 * (∑ i, Z 0 i y + ∑ i, Z 1 i y + ∑ i, Z 2 i y)) * g y ^ 2 -/ ring

end Upper
end HP
end

theorem facts_split (h : Facts) : FactM0 ∧ FactA0 ∧ FactQ0 ∧ FactQ1 ∧ FactQ2 ∧ FactQ3 ∧ FactQ4 ∧ FactQ5 ∧ FactQ6 ∧ FactF0 ∧ FactC0 ∧ FactC1 ∧ FactC2 ∧ FactU0 ∧ FactU1 ∧ FactU2 ∧ FactU3 ∧ FactU4 ∧ FactU5 ∧ True := h

theorem main : Facts → Claim (-1138.007) ∧ ¬Claim (-1127.026) := by
  intro h
  --> h : Facts
  obtain ⟨M0, A0, Q0, Q1, Q2, Q3, Q4, Q5, Q6, F0, C0, C1, C2, U0, U1, U2, U3, U4, U5, -⟩ := facts_split h
  --> M0 : FactM0;  A0 : FactA0;  Q0 : FactQ0;  Q1 : FactQ1;  Q2 : FactQ2;  Q3 : FactQ3;  Q4 : FactQ4
  --> Q5 : FactQ5;  Q6 : FactQ6;  F0 : FactF0;  C0 : FactC0;  C1 : FactC1;  C2 : FactC2;  U0 : FactU0
  --> U1 : FactU1;  U2 : FactU2;  U3 : FactU3;  U4 : FactU4;  U5 : FactU5
  have lower : Claim (-1138.007) := fun ψ hψ =>
    HP.lower_bound A0 ⟨M0, Q0, Q1, Q2, Q3, Q4, Q5, Q6⟩ F0 C0 C1 C2 (show Numerics.nP = nucleons from rfl) hψ
  exact ⟨lower, HP.upper_bound U0 U1 U2 U3 U4 U5⟩
```
